# BeHeH₃⁵⁺: unpaired electrons: bounds proved in Lean

## Problem

I want rigorous lower and upper bounds on the number of effectively unpaired electrons in the ground state of BeHeH₃⁵⁺ in a linear arrangement. That is Σ n (2 − n) over the natural orbitals, whose occupations n, summed over spin, lie between 0 and 2. The Hamiltonian is the nonrelativistic Coulomb one, with fixed point nuclei, whose positions the Lean file below gives in bohr. If the lowest level is degenerate, I want the least value over its real wave functions.

## Result

The exact value is between 0.0717888 and 0.0814862. The bounds differ by 12% of the upper one.

## The claim in Lean 4

```lean
import Mathlib

open MeasureTheory

abbrev Space := EuclideanSpace ℝ (Fin 3)

/-- `N` quantum particles: their masses, their potential energy, and a condition on their wave function. -/
structure Particles (N : ℕ) where
  mass : Fin N → ℝ
  potential : (Fin N → Space) → ℝ
  Allowed : ((Fin N → Space) → ℝ) → Prop

def Particles.IsState {N : ℕ} (S : Particles N) (ψ : (Fin N → Space) → ℝ) : Prop :=
  ContDiff ℝ (⊤ : ℕ∞) ψ ∧ HasCompactSupport ψ ∧ S.Allowed ψ ∧ ∫ x, ψ x ^ 2 = 1

noncomputable def kinetic {N : ℕ} (mass : Fin N → ℝ) (ψ : (Fin N → Space) → ℝ)
    (x : Fin N → Space) : ℝ :=
  ∑ i, ∑ k, fderiv ℝ ψ x (Pi.single i (EuclideanSpace.single k 1)) ^ 2 / (2 * mass i)

noncomputable def Particles.energy {N : ℕ} (S : Particles N) (ψ : (Fin N → Space) → ℝ) : ℝ :=
  ∫ x, (kinetic S.mass ψ x + S.potential x * ψ x ^ 2)

noncomputable def Particles.groundEnergy {N : ℕ} (S : Particles N) : ℝ :=
  sInf (S.energy '' {ψ | S.IsState ψ})

/-- The Pauli principle for electrons, of which the first `up` have spin up and the rest spin down. -/
def Pauli {N : ℕ} (up : ℕ) (ψ : (Fin N → Space) → ℝ) : Prop :=
  ∀ i j : Fin N, i ≠ j → (i.val < up ↔ j.val < up) → ∀ x, ψ (x ∘ Equiv.swap i j) = -ψ x

/-- The Coulomb energy of electrons at `x`, among nuclei given as (charge, position). -/
noncomputable def coulomb {N : ℕ} (nuclei : List (ℝ × Space)) (x : Fin N → Space) : ℝ :=
  ∑ i, ((∑ j ∈ Finset.Iio i, 1 / ‖x i - x j‖) - (nuclei.map fun n => n.1 / ‖x i - n.2‖).sum)

/-- The Coulomb repulsion of the nuclei, with each pair counted once. -/
noncomputable def nuclearRepulsion : List (ℝ × Space) → ℝ
  | [] => 0
  | n :: rest => (rest.map fun m => n.1 * m.1 / ‖n.2 - m.2‖).sum + nuclearRepulsion rest

/-- `N` electrons, `up` of them with spin up, among fixed nuclei. -/
noncomputable def molecule (N up : ℕ) (nuclei : List (ℝ × Space)) : Particles N where
  mass _ := 1
  potential x := coulomb nuclei x + nuclearRepulsion nuclei
  Allowed := Pauli up

/-- The same particles, with a further condition on their wave function. -/
def Particles.restrict {N : ℕ} (S : Particles N) (P : ((Fin N → Space) → ℝ) → Prop) : Particles N :=
  { S with Allowed := fun ψ => S.Allowed ψ ∧ P ψ }

/-- The same particles, with `V` added to their potential energy. -/
def Particles.perturb {N : ℕ} (S : Particles N) (V : (Fin N → Space) → ℝ) : Particles N :=
  { S with potential := fun x => S.potential x + V x }

/-- The energy levels, by the min-max principle. They are counted from 0, with multiplicity. -/
noncomputable def Particles.level {N : ℕ} (S : Particles N) (k : ℕ) : ℝ :=
  sInf {E | ∃ ψ : Fin (k + 1) → (Fin N → Space) → ℝ, ∀ c : Fin (k + 1) → ℝ, ∑ a, c a ^ 2 = 1 →
    S.IsState (∑ a, c a • ψ a) ∧ S.energy (∑ a, c a • ψ a) ≤ E}

noncomputable def mean {N : ℕ} (f ψ : (Fin N → Space) → ℝ) : ℝ :=
  ∫ x, f x * ψ x ^ 2

/-- The value of `A` in the ground state, or its least value if there are several: the lower limit of
`A ψ` as the energy of `ψ` tends to the lowest. -/
noncomputable def Particles.groundValue {N : ℕ} (S : Particles N) (A : ((Fin N → Space) → ℝ) → ℝ) : ℝ :=
  sSup {a | ∃ ε > 0, ∀ ψ, S.IsState ψ → S.energy ψ ≤ S.groundEnergy + ε → a ≤ A ψ}

/-- The trace of 2γ - γ², where γ is the one-electron density matrix summed over spin. -/
noncomputable def unpaired {N : ℕ} (ψ : (Fin N → Space) → ℝ) : ℝ :=
  2 * N - ∑ i, ∑ j, ∫ x, ∫ y,
    ψ x * ψ y * ψ (Function.update x i (y j)) * ψ (Function.update y j (x i))

noncomputable def nuclei : List (ℝ × Space) :=
  [(4, !₂[0, 0, -1.292]), (2, !₂[0, 0, 0.843]), (1, !₂[0, 0, 3.079]),
   (1, !₂[0, 0, -4.462]), (1, !₂[0, 0, 4.866])]

noncomputable def quantity : ℝ :=
  (molecule 4 2 nuclei).groundValue unpaired

def Claim (bound : ℝ) : Prop :=
  bound ≤ quantity
```

## Numerical facts

These assertions were checked in ball arithmetic. The proof assumes them, as the proposition `Facts` about exact real numbers, with their definitions in the namespace `Numerics`. A body of `...` stands for an array in the certificate.

```python
bits = 128

# ---------- Gaussian integrals ----------
def Zn(a: Nat) -> Real:
    return real(4) if a == 0 else real(2) if a == 1 else real(1)
def Rn(a: Nat) -> Real:
    return -1.292 if a == 0 else 0.843 if a == 1 else 3.079 if a == 2 else -4.462 if a == 3 else 4.866
Pii = pi
Rpi = sqrt(pi) / 2
@table(40, 40)
def Ch(n: Nat, k: Nat) -> Real:
    return choose(n, k)
@table(40)
def Fa(n: Nat) -> Real:
    return factorial(n)
@table(40, 40)
def Chs(n: Nat, k: Nat) -> Real:
    return choose(n, k) * (-1) ** k
def P32(x: Real) -> Real:
    return x * sqrt(x)
def Up(n: Nat, f: Real, e: Real, h: Real) -> Real:
    return f if n == 0 else (real(2 * n - 1) * Up(n - 1, f, e, h) - e) * h
@table(40)
def Xsw(n: Nat) -> Real:
    return (n * n * n + 1) / 30000
def Bsum(op: Nat, x: Real, a: Nat, j: Nat, d: Nat, c0: Real, c1: Real) -> Real:
    big = 1 if Xsw(a + j + d) < x else 0
    s = sqrt(x) if big == 1 else real(1)
    f0 = Rpi * erf(s) / s if big == 1 else real(0)
    ex = exp(-x) if big == 1 and 0 < a + j + d + op else real(0)
    h = 1 / (2 * x) if big == 1 else real(0)
    def b(n: Nat) -> Real:
        return Up(n, f0, ex, h) if big == 1 and (n == 0 or 0 < a + j + d + op) else boys(n, x)
    def k(n: Nat) -> Real:
        return b(n) if op == 0 else (1 + x) * b(0) - x * b(1) if n == 0 else (b(n) - b(n - 1)) / 2
    def g(n: Nat) -> Real:
        return k(n) if j == 0 else sum(Chs(j, e) * k(n + e) for e in range(j + 1))
    return g(a) if d == 0 else sum(Ch(d, f) * c1 ** f * c0 ** (d - f) * g(a + f) for f in range(d + 1))
def Bin(op: Nat, v: Real, x: Real, a: Nat, j: Nat, d: Nat, c0: Real, c1: Real) -> Real:
    return Bsum(op, x, a, j, d, c0, c1) / (Rpi * sqrt(v)) if op == 0 else Bsum(op, x, a, j, d, c0, c1) * sqrt(v) / Rpi
def Sgn(a: Nat) -> Real:
    return real(1) if a % 4 < 2 else -1
def Yv(m: Nat, a: Nat, x: Real, y: Real) -> Real:
    return (Sgn(a) if a % 2 == 0 else real(0)) if m == 0 else x * Yv(m - 1, a, x, y) - y * Yv(m - 1, a + 1, x, y)
def Angc(m: Nat, a: Nat, n: Nat, b: Nat) -> Real:
    return (1 - real(a) if m == 0 else 1 / 2) if m == n and a == b else real(0)
def Ang(m: Nat, a: Nat, n: Nat, b: Nat, x: Real, y: Real, v: Real) -> Real:
    return Yv(m, a, x, y) * Yv(n, b, x, y) if m == 0 or n == 0 else Angc(m, a, n, b) * Fa(m) * v ** m
def Hf(j: Nat, m: Nat, t: Real, d: Real) -> Real:
    return P32(t) * t ** m * exp(-t * d) * (real(1) if j == 0 else 2 * t * (3 / 2 + m - t * d) if j == 1 else 4 * t * t * ((3 / 2 + m - t * d) * (3 / 2 + m - t * d + 1) - t * d))

# Shares of kinetic energy, of nuclear attraction and of norm, and heat-kernel majorants of the resolvent.
def Sha(s: Nat) -> Real: ...
def Shs(s: Nat) -> Real: ...
def Shc(s: Nat) -> Real: ...
def Kap() -> Real: ...
def Eup() -> Real: ...
def Hn(s: Nat) -> Nat: ...
def Hw(s: Nat, j: Nat) -> Real: ...
def Ht(s: Nat, j: Nat) -> Real: ...
def Hg(i: Nat) -> Real:
    return (exp(i / 500) - 1) / 100
assert all(0 <= Sha(s) and 0 < Shs(s) and 0 < Shc(s) and 0 < Hn(s) and Ht(s, 0) == 0 and all(0 <= Hw(s, j) and 0 <= Ht(s, j) for j in range(Hn(s)))
           and 1 <= (2 * Sha(s) * Hg(11000) + Shc(s)) * Hw(s, 0)
           and all(1 <= (2 * Sha(s) * Hg(i) + Shc(s)) * sum(Hw(s, j) * exp(-Ht(s, j) * Hg(i + 1)) for j in range(Hn(s))) for i in range(11000)) for s in range(3)) and Sha(2) == Sha(0) and Shc(2) == Shc(0)

# Kinds: 0 overlap, 1 kinetic, 2 attraction, 3-7 distances to the nuclei, 8-10 heat kernels with 0-2 Laplacians.
def Pm(k: Nat, s: Nat, m: Nat, a: Nat, p: Real, x: Real, y: Real, z: Real, n: Nat, b: Nat, q: Real, x2: Real, y2: Real, z2: Real) -> Real:
    d = (x2 - x) ** 2 + (y2 - y) ** 2 + (z2 - z) ** 2
    def pot() -> Real:
        u = p + q
        c = p / u
        e = q / u
        px = c * x + e * x2
        py = c * y + e * y2
        pz = c * z + e * z2
        v = 1 / u
        r = px ** 2 + py ** 2
        def nu(op: Nat, i: Nat) -> Real:
            return Bin(op, v, u * (r + (Rn(i) - pz) ** 2), 0, max(m, n), 0, 1, 1)
        return exp(-(p * q / u) * d) * (Ang(m, a, n, b, px, py, v) * P32(Pii / u)) * (real(1) if k == 0 else sum(Zn(i) * nu(0, i) for i in range(5)) if k == 2 else nu(1, k - 3))
    def kin() -> Real:
        c = 1 / p
        e = 1 / q
        return P32(Pii / (p * q)) * Ang(m, a, n, b, e * x + c * x2, e * y + c * y2, 1 / (p * q)) * (Hf(1, max(m, n), 1 / (c + e), d) if k == 1 else sum(Hw(s, j) * Hf(k - 8, max(m, n), 1 / (c + e + Ht(s, j)), d) for j in range(Hn(s))))
    return kin() if k == 1 or 8 <= k else pot()
def Pax(k: Nat, b: Nat, p: Real, z: Real, q: Real, z2: Real) -> Real:
    return Pm(k, 0, b // 2, b % 2, p, 0, 0, z, b // 2, b % 2, q, 0, 0, z2)

# ---------- Orbitals. Block b has angular momentum b // 2, and is a cosine or sine according to b % 2. ----------
def NB() -> Nat: ...
def MM() -> Nat: ...
def M1() -> Nat: ...
def M0() -> Nat: ...
def Np(m: Nat) -> Nat: ...
def Np1(m: Nat) -> Nat: ...
def Np2(m: Nat) -> Nat: ...
def Nm(m: Nat) -> Nat: ...
def Pe(m: Nat, a: Nat) -> Real: ...
def Pz(m: Nat, a: Nat) -> Real: ...
def C0(m: Nat, i: Nat, a: Nat) -> Real: ...
def Ob(p: Nat) -> Nat: ...
def Oi(p: Nat) -> Nat: ...
assert 2 <= M0() and M0() <= M1() and M1() <= MM() and all(Np1(m) <= Np(m) and Np2(m) <= Np(m) and all(0 < Pe(m, a) for a in range(Np(m))) for m in range(NB()))
assert all(Ob(p) // 2 < NB() and Ob(p) != 1 and Oi(p) < Nm(Ob(p) // 2) and all(p == q or Ob(p) != Ob(q) or Oi(p) != Oi(q) for q in range(MM())) for p in range(MM()))
@table(11, 2 * NB(), Np(0), Np(0))
def MatA(k: Nat, b: Nat, i: Nat, l: Nat) -> Real:
    m = b // 2
    return Pax(k, b, Pe(m, i), Pz(m, i), Pe(m, l), Pz(m, l)) if i < Np(m) and l < Np(m) else 0
@table(NB(), Nm(0), Np(0))
def SC0(m: Nat, j: Nat, a: Nat) -> Real:
    return sum(MatA(0, 2 * m, a, l) * C0(m, j, l) for l in range(Np(m))) if j < Nm(m) else 0
@table(NB(), Nm(0), Nm(0))
def Gr(m: Nat, i: Nat, j: Nat) -> Real:
    return sum(C0(m, i, a) * SC0(m, j, a) for a in range(Np(m)))
# Gram-Schmidt: phase 0 has the projections, phase 1 the squared norm, and phase 2 the coefficients.
@table(NB(), Nm(0), 3, Nm(0))
def GS(m: Nat, i: Nat, f: Nat, j: Nat) -> Real:
    return (0 if Nm(m) <= i or i < j else
            (sum(Gr(m, i, a) * GS(m, j, 2, a) for a in range(j + 1)) if j < i else 0) if f == 0 else
            (Gr(m, i, i) - sum(GS(m, i, 0, l) ** 2 for l in range(i)) if j == 0 else 0) if f == 1 else
            ((real(1) if i == j else real(0)) - sum(GS(m, i, 0, l) * GS(m, l, 2, j) for l in range(i))) / sqrt(GS(m, i, 1, 0)))
assert all(0 < GS(m, i, 1, 0) for m in range(NB()) for i in range(Nm(m)))
@table(NB(), Nm(0), Np(0))
def Co(m: Nat, i: Nat, a: Nat) -> Real:
    return sum(GS(m, i, 2, j) * C0(m, j, a) for j in range(Nm(m)))
@table(MM(), Np(0))
def Oc(p: Nat, a: Nat) -> Real:
    return Co(Ob(p) // 2, Oi(p), a)
def Npl(n: Nat, b: Nat) -> Nat:
    return Np1(b // 2) if n <= M1() else Np2(b // 2)
assert all((a < Np2(Ob(p) // 2) and (M1() <= p or a < Np1(Ob(p) // 2))) or Oc(p, a) == 0 for p in range(MM()) for a in range(Np(Ob(p) // 2)))
@table(MM(), Np(0))
def Hc(q: Nat, a: Nat) -> Real:
    b = Ob(q)
    return sum((MatA(1, b, a, l) - MatA(2, b, a, l) + Kap() * MatA(0, b, a, l)) * Oc(q, l) for l in range(Np(b // 2))) if a < Np(b // 2) else 0
@table(MM(), MM())
def Hk(p: Nat, q: Nat) -> Real:
    return sum(Oc(p, a) * Hc(q, a) for a in range(Np(Ob(q) // 2))) if Ob(p) == Ob(q) else 0

# ---------- Sum1-electron residuals of the orbitals, beyond the first Lev(v) orbitals ----------
def Kc(k: Nat) -> Nat:
    return 1 if k <= 2 else k if k <= 8 else 0
def Lev(v: Nat) -> Nat:
    return M1() if v == 0 else MM() if v == 1 else M0()
def UfA(m: Nat, c: Nat, i: Nat, a: Nat) -> Real: ...
def CuA(c: Nat, j: Nat, a: Nat) -> Real:
    return UfA(Ob(j) // 2, c, Oi(j), a)
def CwA(v: Nat, j: Nat, a: Nat) -> Real:
    return Kap() * Oc(j, a) - sum((Hk(p, j) * Oc(p, a) if Ob(p) == Ob(j) else 0) for p in range(Lev(v)))
@table(3, 9, MM(), Np(0))
def CvA(v: Nat, c: Nat, j: Nat, a: Nat) -> Real:
    return (Oc(j, a) if c == 0 else Oc(j, a) if c == 1 else sum(Zn(n) * CuA(n, j, a) for n in range(5)) if c == 2 else
            CwA(v, j, a) - sum(Zn(n) * CuA(n, j, a) for n in range(5)) if c == 8 else CuA(c - 3, j, a)) if a < Np(Ob(j) // 2) else 0
@table(3, 11, MM(), Np(0))
def MpA(v: Nat, k: Nat, j: Nat, a: Nat) -> Real:
    b = Ob(j)
    c = Kc(k)
    return sum(MatA(k, b, a, l) * CvA(v, c, j, l) for l in range(Np(b // 2))) if a < Np(b // 2) and k != 1 else 0
@table(3, MM(), MM())
def GamA(v: Nat, i: Nat, j: Nat) -> Real:
    def q(c: Nat, k: Nat) -> Real:
        return sum(CvA(v, c, i, a) * MpA(v, k, j, a) for a in range(Np(Ob(j) // 2)))
    return 1 / Shs(0) * (q(1, 2) - 2 * q(2, 0) + sum(Zn(n) * q(n + 3, n + 3) for n in range(5))) + q(0, 10) + (2 * q(8, 9) + q(8, 8)) if Ob(i) == Ob(j) else 0

# ---------- A cover of the nuclear attraction by Gaussians, for the Poincare inequality ----------
def Nr() -> Nat: ...
def Rs(j: Nat) -> Nat: ...
def Ra(j: Nat) -> Real: ...
def Rzz(j: Nat) -> Real: ...
def Lr(k: Nat) -> Nat: ...
def Lx(k: Nat) -> Real: ...
def Ly(k: Nat) -> Real: ...
def Lw(k: Nat) -> Real: ...
def Eta(a: Nat) -> Real: ...
def Gn(g: Nat) -> Nat: ...
def Gp(g: Nat, i: Nat) -> Real: ...
def Nbin() -> Nat: ...
def Bix(i: Nat, j: Nat) -> Nat: ...
def Blo(b: Nat, j: Nat) -> Real: ...
def Bhi(b: Nat, j: Nat) -> Real: ...
def Brho(b: Nat) -> Real: ...
Nq = Rs(Nr())
Fz = 1 + Shs(0) + Shs(1)
Tau = 1 - Sha(0) - Sha(1) - sum(Eta(a) for a in range(5))
def Dl(g: Nat, i: Nat, c: Real) -> Real:
    return max(max(real(0), real(0) if i == 0 else Gp(g, i - 1) - c), real(0) if i == Gn(g) else c - Gp(g, i)) ** 2
def Gb(u: Nat, g: Nat, i: Nat, a: Real, c: Real) -> Real:
    return (real(0) if i == 0 or i == Gn(g) else exp(-a * max(Gp(g, i) - c, c - Gp(g, i - 1)) ** 2)) if u == 0 else exp(-a * Dl(g, i, c))
@table(2, Gn(0) + 1, Nq)
def Gx(u: Nat, i: Nat, k: Nat) -> Real:
    return Lw(k) * (Gb(u, 0, i, Ra(Lr(k)), Lx(k)) + Gb(u, 0, i, Ra(Lr(k)), -Lx(k)))
@table(2, Gn(0) + 1, Nq)
def Gy(u: Nat, i: Nat, k: Nat) -> Real:
    return Gb(u, 0, i, Ra(Lr(k)), Ly(k)) + Gb(u, 0, i, Ra(Lr(k)), -Ly(k))
@table(2, Gn(1) + 1, Nr())
def Gz(u: Nat, i: Nat, j: Nat) -> Real:
    return Gb(0, 1, i, Ra(j), Rzz(j)) if u == 0 else Gb(1, 1, i, Ra(j), Rzz(j)) / Ra(j)
@table(Gn(1) + 1, 5)
def Dz(i: Nat, a: Nat) -> Real:
    return Dl(1, i, Rn(a))
def Cap(z: Real, e: Real, r: Real) -> Real:
    s = max(r, e / (4 * z))
    return z / s - e / (8 * s ** 2)
def Rng(u: Nat, i: Nat, l: Nat, j: Nat) -> Real:
    return sum(Gx(u, i, Rs(j) + t) * Gy(u, l, Rs(j) + t) for t in range(Rs(j + 1) - Rs(j)))
assert (Rs(0) == 0 and 0 < Gn(0) and Gp(0, 0) < 0 and all(0 < Eta(a) for a in range(5)) and all(0 <= Lw(k) and 0 < Ra(Lr(k)) for k in range(Nq))
        and all(Rs(j) <= Rs(j + 1) and 0 < Ra(j) and all(Lr(Rs(j) + t) == j and 0 <= Lw(Rs(j) + t) for t in range(Rs(j + 1) - Rs(j))) for j in range(Nr())))
assert all(Bix(i, l) < Nbin() and Brho(Bix(i, l)) <= Dl(0, i + 1, 0) + Dl(0, l + 1, 0)
           and all(Blo(Bix(i, l), j) <= Rng(0, i + 1, l + 1, j) and Rng(1, i + 1, l + 1, j) <= Bhi(Bix(i, l), j) for j in range(Nr())) for i in range(Gn(0)) for l in range(Gn(0)))
assert all(sum(Cap(Fz * Zn(a), Eta(a), sqrt(Brho(b) + Dz(i, a))) for a in range(5)) <= Kap() - Shc(0) - Shc(1) + sum(Blo(b, j) * Gz(0, i, j) for j in range(Nr()))
           and sum(Bhi(b, j) * Gz(1, i, j) for j in range(Nr())) <= Tau for b in range(Nbin()) for i in range(Gn(1) + 1))

# ---------- The finite-rank lower bound on the one-electron Hamiltonian, in four parity classes ----------
def Nx(b: Nat) -> Nat: ...
def Xb(b: Nat, i: Nat) -> Nat: ...
def Xp(b: Nat, i: Nat) -> Real: ...
def Xx(b: Nat, i: Nat) -> Real: ...
def Xy(b: Nat, i: Nat) -> Real: ...
def Xz(b: Nat, i: Nat) -> Real: ...
def Xo(j: Nat) -> Nat: ...
def Xc(c: Nat, j: Nat, i: Nat) -> Real: ...
def Xm(j: Nat, k: Nat) -> Real: ...
def A1(i: Nat, j: Nat) -> Real: ...
Ny = M0() + 4 * Nq
Nxm = max(max(Nx(0), Nx(1)), max(Nx(2), Nx(3)))
def Pcl(b: Nat) -> Nat:
    return b % 2 + 2 * ((b // 2 + b) % 2)
def Chi(c: Nat, s: Nat) -> Real:
    return real(1) if (c % 2 * (s % 2) + c // 2 * (s // 2)) % 2 == 0 else -1
def Bl(j: Nat) -> Nat:
    return Pcl(Ob(j)) if j < M0() else (j - M0()) % 4
assert all(Nq <= Nx(b) and all(0 < Xp(b, i) and (Xb(b, i) == 0 or (Xx(b, i) == 0 and Xy(b, i) == 0)) for i in range(Nx(b)))
           and all(Xb(b, k) == 0 and Xp(b, k) == Ra(Lr(k)) and Xx(b, k) == Lx(k) and Xy(b, k) == Ly(k) and Xz(b, k) == Rzz(Lr(k)) for k in range(Nq)) for b in range(4))
assert all(Xo(j) + a < Nx(Bl(j)) and Xb(Bl(j), Xo(j) + a) == Ob(j) and Xp(Bl(j), Xo(j) + a) == Pe(Ob(j) // 2, a) and Xx(Bl(j), Xo(j) + a) == 0
           and Xy(Bl(j), Xo(j) + a) == 0 and Xz(Bl(j), Xo(j) + a) == Pz(Ob(j) // 2, a) for j in range(M0()) for a in range(Np1(Ob(j) // 2)))
def Img(k: Nat, b: Nat, i: Nat, l: Nat, s: Nat) -> Real:
    return Pm(k, 1, Xb(b, i) // 2, Xb(b, i) % 2, Xp(b, i), Xx(b, i), Xy(b, i), Xz(b, i), Xb(b, l) // 2, Xb(b, l) % 2, Xp(b, l), Chi(2, s) * Xx(b, l), Chi(1, s) * Xy(b, l), Xz(b, l))
def Nul(b: Nat, i: Nat) -> Nat:
    return 1 if Xb(b, i) == 0 and ((b % 2 == 1 and Xy(b, i) == 0) or (b // 2 == 1 and Xx(b, i) == 0)) else 0
@table(11, 4, Nxm, Nxm)
def MatL(k: Nat, b: Nat, i: Nat, l: Nat) -> Real:
    return (real(0) if Nul(b, i) == 1 or Nul(b, l) == 1 else Img(k, b, i, l, 0) if Xx(b, l) == 0 and Xy(b, l) == 0 and Pcl(Xb(b, l)) == b else
            sum(Chi(b, s) * Chi(Pcl(Xb(b, l)), s) * Img(k, b, i, l, s) for s in range(4)) / 4) if i <= l and l < Nx(b) else 0
@table(11, 4, Nxm, Nxm)
def MatB(k: Nat, b: Nat, i: Nat, l: Nat) -> Real:
    return MatL(k, b, i, l) if i <= l else MatL(k, b, l, i)
@table(Ny, Nxm)
def Pf(j: Nat, i: Nat) -> Real:
    return sum((Oc(j, a) if Xo(j) + a == i else 0) for a in range(Np1(Ob(j) // 2))) if j < M0() else real(1) if (j - M0()) // 4 == i else real(0)
def Cm(j: Nat, k: Nat) -> Real:
    return Xm(j, k) if Bl(k) == Bl(j) else 0
def Lmb0(p: Nat, j: Nat) -> Real: ...
def Lmb(p: Nat, j: Nat) -> Real:
    return Lmb0(p, j) if Bl(p) == Bl(j) else 0
@table(3, Ny, Nxm)
def Cd(t: Nat, j: Nat, i: Nat) -> Real:
    return Xc(5, j, i) - sum(Lmb(p, j) * Pf(p, i) for p in range(M0())) if t == 1 and j < M0() else Xc(5, j, i)
def CwB(j: Nat, a: Nat) -> Real:
    return Kap() * Cd(0, j, a) - Shc(0) * Cd(1, j, a) - sum((Xm(j, k) * Pf(k, a) if Bl(k) == Bl(j) else 0) for k in range(Ny))
@table(9, Ny, Nxm)
def CvB(c: Nat, j: Nat, a: Nat) -> Real:
    return (Cd(0, j, a) - Sha(0) * Cd(1, j, a) if c == 0 else Cd(0, j, a) + Shs(0) * Cd(1, j, a) if c == 1 else sum(Zn(n) * Xc(n, j, a) for n in range(5)) if c == 2 else
            CwB(j, a) - sum(Zn(n) * Xc(n, j, a) for n in range(5)) if c == 8 else Xc(c - 3, j, a)) if a < Nx(Bl(j)) else 0
@table(11, Ny, Nxm)
def MpB(k: Nat, j: Nat, a: Nat) -> Real:
    b = Bl(j)
    c = Kc(k)
    return sum(MatB(k, b, a, l) * CvB(c, j, l) for l in range(Nx(b))) if a < Nx(b) and k != 1 else 0
@table(Ny, Ny)
def GamB(i: Nat, j: Nat) -> Real:
    def q(c: Nat, k: Nat) -> Real:
        return sum(CvB(c, i, a) * MpB(k, j, a) for a in range(Nx(Bl(j))))
    return 1 / Shs(1) * (q(1, 2) - 2 * q(2, 0) + sum(Zn(n) * q(n + 3, n + 3) for n in range(5))) + q(0, 10) + (2 * q(8, 9) + q(8, 8)) if Bl(i) == Bl(j) else 0
@table(3, 4, Nxm, Nxm)
def MatC(t: Nat, b: Nat, i: Nat, l: Nat) -> Real:
    return (MatB(1, b, i, l) - MatB(2, b, i, l) + Kap() * MatB(0, b, i, l) if t == 0 else
            Sha(0) * MatB(1, b, i, l) + Shs(0) * MatB(2, b, i, l) + Shc(0) * MatB(0, b, i, l) if t == 1 else MatB(0, b, i, l))
@table(3, Ny, Nxm)
def MpC(t: Nat, j: Nat, a: Nat) -> Real:
    b = Bl(j)
    return sum(MatC(t, b, a, l) * Cd(t, j, l) for l in range(Nx(b))) if a < Nx(b) else 0
@table(3, Ny, Ny)
def QC(t: Nat, i: Nat, j: Nat) -> Real:
    return sum((Pf(i, a) if t == 2 else Cd(t, i, a)) * MpC(t, j, a) for a in range(Nx(Bl(j)))) if Bl(i) == Bl(j) else 0
@table(Ny, Ny)
def Ef(j: Nat, k: Nat) -> Real:
    return (real(1) if j == k else real(0)) - QC(2, k, j)
@table(4 * Nq)
def Df(k: Nat) -> Real:
    return 4 * (Lw(k // 4) / P32(Pii / Ra(Lr(k // 4))))
assert psd(Ny, lambda i, j: QC(0, i, j) - QC(1, i, j) - GamB(i, j) + 2 * sum((Cm(i, k) * Ef(j, k) if Bl(k) == Bl(j) else 0) for k in range(Ny))
           - sum((Df(k) * (Ef(i, M0() + k) * Ef(j, M0() + k)) if Bl(M0() + k) == Bl(j) else 0) for k in range(4 * Nq)) - ((A1(i, j) if j < M0() else 0) if i < M0() else 0))

# ---------- Two-electron integrals of 1/r (op = 0) and r (op = 1) over the first M1 orbitals ----------
# List 0 has pairs of primitives, list 1 an orbital and a primitive, list 2 pairs of orbitals. Item g is number g % 256 of shell g // 256.
def NL() -> Nat: ...
def Ln(t: Nat, m: Nat) -> Nat: ...
def Lo(t: Nat, m: Nat) -> Nat: ...
def Lm(t: Nat, u: Nat) -> Nat: ...
def La(t: Nat, m: Nat, u: Nat) -> Nat: ...
def Lb(t: Nat, m: Nat, u: Nat) -> Nat: ...
def Li(t: Nat, m: Nat, g: Nat, h: Nat) -> Nat: ...
def Lk(t: Nat, m: Nat, u: Nat) -> Nat:
    return (La(t, m, u) // 256 + Lb(t, m, u) // 256 - m) // 2
def Nl(t: Nat) -> Nat:
    return max(Ln(t, 0), max(Ln(t, 1), Ln(t, 2)))
@table(NL(), Nl(1), Np1(0))
def Ia(m: Nat, w: Nat, a: Nat) -> Nat:
    return Li(0, m, La(1, m, w) // 256 * Np1(0) + a, Lb(1, m, w) // 256 * Np1(0) + Lb(1, m, w) % 256)
@table(NL(), Nl(2), Np1(0))
def Ib(m: Nat, x: Nat, a: Nat) -> Nat:
    return Li(1, m, La(2, m, x) // 256 * Np1(0) + La(2, m, x) % 256, Lb(2, m, x) // 256 * Np1(0) + a)
assert all(Np1(m) <= 256 for m in range(NB())) and all(all(Lm(t, Lo(t, m) + u) == m for t in range(3) for u in range(Ln(t, m)))
           and all(0 < Pe(La(0, m, u) // 256, La(0, m, u) % 256) and 0 < Pe(Lb(0, m, u) // 256, Lb(0, m, u) % 256) for u in range(Ln(0, m)))
           and all(a < 256 and Ia(m, w, a) < Ln(0, m) and ((La(0, m, Ia(m, w, a)) == La(1, m, w) // 256 * 256 + a and Lb(0, m, Ia(m, w, a)) == Lb(1, m, w))
                   or (La(0, m, Ia(m, w, a)) == Lb(1, m, w) and Lb(0, m, Ia(m, w, a)) == La(1, m, w) // 256 * 256 + a)) for w in range(Ln(1, m)) for a in range(Np1(La(1, m, w) // 256)))
           and all(a < 256 and Ib(m, x, a) < Ln(1, m) and La(1, m, Ib(m, x, a)) == La(2, m, x) and Lb(1, m, Ib(m, x, a)) == Lb(2, m, x) // 256 * 256 + a
                   for x in range(Ln(2, m)) for a in range(Np1(Lb(2, m, x) // 256))) for m in range(NL()))
def Mw(p: Real, x: Real, q: Real, y: Real) -> Real:
    return exp(-(p * q / (p + q)) * (x - y) ** 2)
def Mc(p: Real, x: Real, q: Real, y: Real) -> Real:
    return (p * x + q * y) / (p + q)
@table(NL(), Nl(0), 3)
def Den(m: Nat, u: Nat, t: Nat) -> Real:
    p = Pe(La(0, m, u) // 256, La(0, m, u) % 256)
    x = Pz(La(0, m, u) // 256, La(0, m, u) % 256)
    q = Pe(Lb(0, m, u) // 256, Lb(0, m, u) % 256)
    y = Pz(Lb(0, m, u) // 256, Lb(0, m, u) % 256)
    return 1 / (p + q) if t == 0 else Mc(p, x, q, y) if t == 1 else Mw(p, x, q, y) * P32(Pii / (p + q))
def Radn(op: Nat, m: Nat, k: Nat, l: Nat, s: Real, t: Real, d: Real) -> Real:
    return sum(Ch(m + k, j) * Ch(k, j) * Fa(j) * Fa(m + (k - j + l)) * (s ** j * t ** (m + (k - j + l)) * (s / (s + t)) ** (m + 2 * (k - j)))
               * Bin(op, s + t, d * d / (s + t), m + 2 * (k - j), j, l - k, 1, -(t / (s + t))) for j in range(k + 1))
def Ao1(op: Nat, m: Nat, u: Nat, v: Nat) -> Real:
    return Den(m, u, 2) * Den(m, v, 2) * Radn(op, m, Lk(0, m, u), Lk(0, m, v), Den(m, u, 0), Den(m, v, 0), Den(m, u, 1) - Den(m, v, 1))
@table(2, Lo(0, NL()), Nl(0))
def AoL(op: Nat, g: Nat, v: Nat) -> Real:
    m = Lm(0, g)
    u = g - Lo(0, m)
    return (Ao1(op, m, u, v) if Lk(0, m, u) <= Lk(0, m, v) else Ao1(op, m, v, u)) if v <= u else 0
@table(2, Lo(0, NL()), Nl(0))
def AoF(op: Nat, g: Nat, v: Nat) -> Real:
    o = Lo(0, Lm(0, g))
    return AoL(op, o + max(g - o, v), min(g - o, v)) if v < Ln(0, Lm(0, g)) else 0
@table(2, Lo(0, NL()), Nl(1))
def Tr1(op: Nat, g: Nat, w: Nat) -> Real:
    m = Lm(0, g)
    n = La(1, m, w) // 256
    i = La(1, m, w) % 256
    return sum(Co(n, i, a) * AoF(op, g, Ia(m, w, a)) for a in range(Np1(n))) if w < Ln(1, m) else 0
@table(2, Lo(0, NL()), Nl(2))
def Tr2(op: Nat, g: Nat, x: Nat) -> Real:
    m = Lm(0, g)
    n = Lb(2, m, x) // 256
    i = Lb(2, m, x) % 256
    return sum(Co(n, i, a) * Tr1(op, g, Ib(m, x, a)) for a in range(Np1(n))) if x < Ln(2, m) else 0
@table(2, Lo(2, NL()), Nl(0))
def Tr2T(op: Nat, g: Nat, u: Nat) -> Real:
    m = Lm(2, g)
    return Tr2(op, Lo(0, m) + u, g - Lo(2, m)) if u < Ln(0, m) else 0
@table(2, Lo(2, NL()), Nl(1))
def Tr3(op: Nat, g: Nat, w: Nat) -> Real:
    m = Lm(2, g)
    x = g - Lo(2, m)
    n = La(1, m, w) // 256
    i = La(1, m, w) % 256
    return sum(Co(n, i, a) * Tr2T(op, g, Ia(m, w, a)) for a in range(Np1(n))) if w < Ln(1, m) and La(2, m, x) <= La(1, m, w) else 0
@table(2, Lo(2, NL()), Nl(2))
def Tr4(op: Nat, g: Nat, x: Nat) -> Real:
    m = Lm(2, g)
    n = Lb(2, m, x) // 256
    i = Lb(2, m, x) % 256
    return sum(Co(n, i, a) * Tr3(op, g, Ib(m, x, a)) for a in range(Np1(n))) if x < Ln(2, m) and La(2, m, g - Lo(2, m)) <= La(2, m, x) else 0
def Mo(op: Nat, m: Nat, x: Nat, y: Nat) -> Real:
    return Tr4(op, Lo(2, m) + x, y) if La(2, m, x) <= La(2, m, y) else Tr4(op, Lo(2, m) + y, x)
# A product of two angular functions has one or two terms.
def Bn(b: Nat, c: Nat) -> Nat:
    return 1 if b == 0 or c == 0 else 2
def Bm(b: Nat, c: Nat, s: Nat) -> Nat:
    return b // 2 + c // 2 if s == 0 else (b // 2 - c // 2) + (c // 2 - b // 2)
def Bp(b: Nat, c: Nat, s: Nat) -> Nat:
    return b % 2 + c % 2 if s == 0 else b % 2 + 3 * (c % 2) if c // 2 <= b // 2 else c % 2 + 3 * (b % 2)
def Oid(p: Nat, q: Nat, s: Nat) -> Nat: ...
def Og(p: Nat) -> Nat:
    return Ob(p) // 2 * 256 + Oi(p)
@table(M1(), M1(), 2)
def Key(p: Nat, q: Nat, s: Nat) -> Nat:
    return 2 * Bm(Ob(p), Ob(q), s) + Bp(Ob(p), Ob(q), s) % 2
@table(M1(), M1(), 2)
def Sg1(p: Nat, q: Nat, s: Nat) -> Real:
    return Sgn(Bp(Ob(p), Ob(q), s)) / Bn(Ob(p), Ob(q))
@table(M1(), M1(), 2)
def Sg2(p: Nat, q: Nat, s: Nat) -> Real:
    return Sg1(p, q, s) * Angc(Key(p, q, s) // 2, Key(p, q, s) % 2, Key(p, q, s) // 2, Key(p, q, s) % 2)
assert all(Oi(p) < 256 and all(Key(p, q, s) // 2 < NL() and Oid(p, q, s) < Ln(2, Key(p, q, s) // 2)
           and ((La(2, Key(p, q, s) // 2, Oid(p, q, s)) == Og(p) and Lb(2, Key(p, q, s) // 2, Oid(p, q, s)) == Og(q))
                or (La(2, Key(p, q, s) // 2, Oid(p, q, s)) == Og(q) and Lb(2, Key(p, q, s) // 2, Oid(p, q, s)) == Og(p)))
           for q in range(M1()) for s in range(Bn(Ob(p), Ob(q)))) for p in range(M1()))
def Eri(op: Nat, p: Nat, r: Nat, q: Nat, s: Nat) -> Real:
    def f(i: Nat, j: Nat) -> Real:
        return Sg2(p, q, i) * Sg1(r, s, j) * Mo(op, Key(p, q, i) // 2, Oid(p, q, i), Oid(r, s, j)) if Key(p, q, i) == Key(r, s, j) else 0
    def g(i: Nat) -> Real:
        return f(i, 0) if Ob(r) == 0 or Ob(s) == 0 else f(i, 0) + f(i, 1)
    return g(0) if Ob(p) == 0 or Ob(q) == 0 else g(0) + g(1)

# ---------- The gap ----------
def NU() -> Nat: ...
def Ui(p: Nat, r: Nat) -> Nat: ...
def Un(l: Nat) -> Nat: ...
def Uia(l: Nat, t: Nat) -> Nat: ...
def Uib(l: Nat, t: Nat) -> Nat: ...
def Uv(l: Nat, t: Nat) -> Real: ...
def GK0(k: Nat, c: Nat, p: Nat, q: Nat) -> Real: ...
def Gw0(k: Nat, a: Nat, b: Nat) -> Real: ...
def Gd0(e: Nat, a: Nat, b: Nat, c: Nat, d: Nat) -> Real: ...
def GK(k: Nat, c: Nat, p: Nat, q: Nat) -> Real:
    return 0 if c == 3 else GK0(k, c, p, q)
def Gw(k: Nat, a: Nat, b: Nat) -> Real:
    return 0 if a == 3 or b == 3 else Gw0(k, a, b)
def Gd(e: Nat, a: Nat, b: Nat, c: Nat, d: Nat) -> Real:
    return 0 if d == 3 else Gd0(e, a, b, c, d)
def Cl(p: Nat) -> Nat:
    return min(p, 2) if p < M0() else 3
def Ko(a: Nat, b: Nat) -> Nat:
    return (1 - a) + (1 - b)
assert all(Uia(Ui(p, r), t) < M0() and Uib(Ui(p, r), t) < M0() for p in range(M0()) for r in range(M0()) for t in range(Un(Ui(p, r))))
@table(M1(), M1(), NU())
def Uc(p: Nat, r: Nat, l: Nat) -> Real:
    return sum((Uv(l, t) if Uia(l, t) == p and Uib(l, t) == r else 0) for t in range(Un(l)))
@table(M1(), M1(), NU())
def RU(p: Nat, r: Nat, l: Nat) -> Real:
    return sum(Uv(l, t) * Eri(1, p, r, Uia(l, t), Uib(l, t)) for t in range(Un(l)))
@table(NU(), NU())
def RUU(k: Nat, l: Nat) -> Real:
    return sum(Uv(k, t) * RU(Uia(k, t), Uib(k, t), l) for t in range(Un(k)))
def Pair(k: Nat, p: Nat, r: Nat, q: Nat, s: Nat) -> Real:
    return (2 * Uc(q, s, Ui(p, r)) - RUU(Ui(q, s), Ui(p, r)) - (((Gw(k, Cl(p), Cl(r)) if p == q else 0) if r == s else 0)
            + (GK(min(k, 2), Cl(r), p, q) if r == s else 0) + (GK(min(k, 2), Cl(p), r, s) if p == q else 0)))
assert all(psd(M0() * M0(), lambda i, j: Pair(k, i // M0(), i % M0(), j // M0(), j % M0())) for k in range(4))
assert all(psd(M0(), lambda p, q: A1(p, q) + GK(Ko(b, c), a, p, q) + GK(Ko(a, c), b, p, q) + GK(Ko(a, b), c, p, q) - (Gd(d, a, b, c, Cl(p)) if p == q else 0))
           for d in range(2) for a in range(4) for b in range(4) for c in range(4))
def Kd(d: Nat, k: Nat) -> Nat:
    return 3 if d == 1 and k == 2 else k
def Wh(d: Nat, p: Nat, q: Nat, r: Nat, s: Nat) -> Real:
    return 2 * Gd(d, q, r, s, p) + 2 * Gw(Kd(d, Ko(q, s)), p, r) + Gw(Kd(d, Ko(r, s)), p, q)
Base = 4 * Kap() + Eup()
def Wgt(d: Nat, p: Nat, q: Nat, r: Nat, s: Nat) -> Real:
    return (Wh(d, p, q, r, s) + Wh(d, q, p, s, r) + Wh(d, r, s, p, q) + Wh(d, s, r, q, p) + real(1) * (Wh(d, q, p, r, s) + Wh(d, p, q, s, r) + Wh(d, s, r, p, q) + Wh(d, r, s, q, p))) / 4 - Base
# The weights of the excitation levels, for the upper (d = 0) and lower (d = 1) bound.
def Gl(d: Nat, n: Nat) -> Real:
    return (-0.0156373 if n == 0 else 0.2457320 if n == 1 else 1.5156540 if n == 2 else 1.6572030 if n == 3 else 2.8104700 if n == 4 else 3.1774760) if d == 0 else (0.0245022 if n == 0 else 0.3955170 if n == 1 else -2.6780890 if n == 2 else -1.9885910 if n == 3 else 0.3901710 if n == 4 else -4.3191350)
def Nv(p: Nat, q: Nat) -> Nat:
    return 0 if p < 2 and q < 2 else 1 if p < 2 or q < 2 else 3
def Om() -> Real: ...
def Omg(r: Nat, j: Nat) -> Real:
    return abs((real(1) if r == j else real(0)) + Lmb(r, j))
def Sl(d: Nat, n: Nat) -> Real: ...
def Cw(c: Nat) -> Nat:
    return 0 if c == 0 else 1 if c == 1 else 5 if c == 2 else 25
assert all((p == q and p < 2) or (r == s and r < 2) or (-100 <= Wgt(d, p, q, r, s) and ((p < 2 and q < 2 and r < 2 and s < 2) or (1 / 10 <= Wgt(d, p, q, r, s)
           and Gl(d, Nv(p, q) + Nv(r, s)) + Sl(d, Cw(p) + Cw(q) + Cw(r) + Cw(s)) <= Wgt(d, p, q, r, s))))
           for d in range(2) for p in range(4) for q in range(4) for r in range(4) for s in range(4)) and all(0 < Sl(d, n) for d in range(2) for n in range(101)) and 0 < Om() and all(
           sum(Omg(r, j) * sum(Omg(r, k) for k in range(M0())) for r in range(M0())) <= Om() for j in range(M0()))

# ---------- Correlated Gaussians for the singular part of 1/r times a pair function ----------
def NZ() -> Nat: ...
def Zk(u: Nat) -> Nat: ...
def Zl(u: Nat) -> Nat: ...
def Za(u: Nat, j: Nat) -> Real: ...
def Zz(u: Nat, j: Nat) -> Real: ...
def Zg(u: Nat, j: Nat) -> Real: ...
def Zw(u: Nat, j: Nat) -> Real: ...
def Theta() -> Real: ...
assert 0 < Theta() and Theta() < 1 and all(M0() <= Zl(u) and Zl(u) <= MM() and all(0 < Za(u, j) and 0 < Zg(u, j) for j in range(Zk(u))) for u in range(NZ()))
def Two(op: Nat, b: Nat, p: Real, x: Real, q: Real, y: Real, g: Real) -> Real:
    m = b // 2
    d = p * q + g * (p + q)
    return (Angc(m, b % 2, m, b % 2) * (P32(Pii * Pii / d) * exp(-(p * q * g / d) * (x - y) ** 2) * Fa(m)) * ((g / d) ** m if op == 0 else
            Bin(1, (p + q) / d, p * q / ((p + q) * d) * p * q * (x - y) ** 2, 0, 0, m, g / d, p * q / ((p + q) * d))))
def G3(b: Nat, p: Real, x: Real, q: Real, y: Real, t: Real, l: Real, d: Real) -> Real:
    m = b // 2
    s = p + q + t * l * l
    return exp(-(p * q * (x - y) ** 2 + t * (p * (l * x + d) ** 2 + q * (l * y + d) ** 2)) / s) * (Angc(m, b % 2, m, b % 2) * (Fa(m) / s ** m * P32(Pii / s)))
Zkm = max(max(Zk(0), Zk(1)), max(Zk(2), Zk(3)))
@table(NZ(), Zkm, 4)
def Zq(u: Nat, j: Nat, t: Nat) -> Real:
    p = Za(u, j) + Zg(u, j)
    return p if t == 0 else Za(u, j) + Za(u, j) * Zg(u, j) / p if t == 1 else Zg(u, j) / p if t == 2 else Za(u, j) / p * Zz(u, j)
@table(NZ(), NB(), Np2(0), Zkm, 6)
def Zp(u: Nat, m: Nat, a: Nat, j: Nat, t: Nat) -> Real:
    p = Za(u, j) + Pe(m, a)
    x = Mc(Za(u, j), Zz(u, j), Pe(m, a), Pz(m, a))
    w = Mw(Za(u, j), Zz(u, j), Pe(m, a), Pz(m, a))
    g = Zg(u, j)
    q = p * g / (p + g)
    return (p if t == 0 else x if t == 1 else w if t == 2 else Za(u, j) + q if t == 3 else Mc(Za(u, j), Zz(u, j), q, x) if t == 4 else
            Zw(u, j) * (w * (P32(Pii / (p + g)) * (g / (p + g)) ** m) * Mw(Za(u, j), Zz(u, j), q, x)))
def Kax(b: Nat, p: Real, x: Real, q: Real, y: Real) -> Real:
    m = b // 2
    s = 1 / p + 1 / q
    d = (y - x) ** 2
    return P32(Pii / (p * q)) * (Angc(m, b % 2, m, b % 2) * Fa(m) * (1 / (p * q)) ** m) * sum(Hw(2, j) * Hf(0, m, 1 / (s + Ht(2, j)), d) for j in range(Hn(2)))
def Zx(u: Nat, b: Nat, a: Nat, c: Nat, j: Nat, t: Real) -> Real:
    m = b // 2
    return P32(Pii / (Zq(u, j, 0) * Pe(m, a)) * t) * (Zq(u, j, 2) / Pe(m, a) * t) ** m * G3(b, Zq(u, j, 1), Zz(u, j), Pe(m, c), Pz(m, c), t, Zq(u, j, 2), Zq(u, j, 3) - Pz(m, a))
def Zv(u: Nat, k: Nat, e: Nat) -> Nat:
    return MM() if k == 0 else M1() if k == 1 else M0() if k == 4 or (k == 5 and e == 1) else Zl(u)
@table(NZ(), 6, 2 * NB())
def Zu(u: Nat, k: Nat, b: Nat) -> Nat:
    return sum((1 if Ob(r) == b else 0) for r in range(Zv(u, k, 1)))
def Zt0(u: Nat, k: Nat, b: Nat, a: Nat, c: Nat) -> Real:
    m = b // 2
    return (sum(Zw(u, j) * (Zp(u, m, a, j, 2) * Zp(u, m, c, j, 2) * Two(k, b, Zp(u, m, a, j, 0), Zp(u, m, a, j, 1), Zp(u, m, c, j, 0), Zp(u, m, c, j, 1), Zg(u, j))) for j in range(Zk(u))) if k < 2 else
            sum(Zw(u, j) * sum(Hw(2, i) * Zx(u, b, a, c, j, 1 / (1 / Zq(u, j, 0) + 1 / Pe(m, a) + Ht(2, i))) for i in range(Hn(2))) for j in range(Zk(u))) if k == 2 else
            Kax(b, Pe(m, a), Pz(m, a), Pe(m, c), Pz(m, c)) if k == 3 else
            sum(Zp(u, m, a, j, 5) * sum(Kax(b, Zp(u, m, a, j, 3), Zp(u, m, a, j, 4), Zp(u, m, c, l, 3), Zp(u, m, c, l, 4)) * Zp(u, m, c, l, 5) for l in range(Zk(u))) for j in range(Zk(u))) if k == 4 else
            sum(Kax(b, Pe(m, a), Pz(m, a), Zp(u, m, c, l, 3), Zp(u, m, c, l, 4)) * Zp(u, m, c, l, 5) for l in range(Zk(u))))
# A sine block has the same integrals as its cosine block.
@table(NZ(), 6, NB(), Np2(0), Np2(0))
def Zt1(u: Nat, k: Nat, m: Nat, a: Nat, c: Nat) -> Real:
    return 0 if k == 4 and a < c else Zt0(u, k, 2 * m, a, c) if 0 < Zu(u, k, 2 * m) + Zu(u, k, 2 * m + 1) and a < Npl(Zv(u, k, 0), 2 * m) and c < Npl(Zv(u, k, 1), 2 * m) else 0
def Zt(u: Nat, k: Nat, m: Nat, a: Nat, c: Nat) -> Real:
    return Zt1(u, k, m, c, a) if k == 4 and a < c else Zt1(u, k, m, a, c)
@table(NZ(), 6, MM(), Np2(0))
def Zh(u: Nat, k: Nat, r: Nat, a: Nat) -> Real:
    return sum(Zt(u, k, Ob(r) // 2, a, c) * Oc(r, c) for c in range(Npl(Zv(u, k, 1), Ob(r)))) if r < Zv(u, k, 1) and a < Npl(Zv(u, k, 0), Ob(r)) else 0
@table(NZ(), 6, MM(), MM())
def Zo(u: Nat, k: Nat, p: Nat, r: Nat) -> Real:
    return sum(Oc(p, a) * Zh(u, k, r, a) for a in range(Npl(Zv(u, k, 0), Ob(r)))) if Ob(p) == Ob(r) and p < Zv(u, k, 0) and r < Zv(u, k, 1) else 0
@table(NZ(), MM())
def Zkv(u: Nat, r: Nat) -> Real:
    return sum((Zo(u, 0, p, r) * sum(Zo(u, 3, p, q) * Zo(u, 0, q, r) for q in range(Zl(u))) if Ob(p) == Ob(r) else 0) for p in range(Zl(u)))
def Zy(u: Nat, j: Nat, l: Nat, t: Real) -> Real:
    return P32(Pii / (Zq(u, j, 0) * Zq(u, l, 0)) * t) * G3(0, Zq(u, j, 1), Zz(u, j), Zq(u, l, 1), Zz(u, l), t, Zq(u, j, 2) - Zq(u, l, 2), Zq(u, j, 3) - Zq(u, l, 3))
@table(NZ())
def Zkt(u: Nat) -> Real:
    return (sum(Zw(u, j) * sum(Zw(u, l) * sum(Hw(2, i) * Zy(u, j, l, 1 / (1 / Zq(u, j, 0) + 1 / Zq(u, l, 0) + Ht(2, i))) for i in range(Hn(2))) for l in range(Zk(u))) for j in range(Zk(u)))
            - 2 * sum(Zo(u, 0, p, r) * Zo(u, 2, p, r) for r in range(Zl(u)) for p in range(Zl(u))) + sum(Zkv(u, r) for r in range(Zl(u))))
@table(NZ())
def Zkl(u: Nat) -> Real:
    return sum(Zo(u, 4, r, r) - 2 * sum(Zo(u, 0, p, r) * Zo(u, 5, p, r) for p in range(Zl(u))) + Zkv(u, r) for r in range(M0()))
def Zr1(u: Nat, j: Nat, l: Nat) -> Real:
    p = Za(u, j) + Za(u, l)
    x = Mc(Za(u, j), Zz(u, j), Za(u, l), Zz(u, l))
    w = Mw(Za(u, j), Zz(u, j), Za(u, l), Zz(u, l))
    return w * w * Two(1, 0, p, x, p, x, Zg(u, j) + Zg(u, l))
@table(NZ())
def Zrr(u: Nat) -> Real:
    return sum(Zw(u, j) * sum(Zr1(u, j, l) * Zw(u, l) for l in range(Zk(u))) for j in range(Zk(u)))

# ---------- Sparse four-index tensors ----------
# Pattern t has rows (b, c), each with fibers a, each with entries p. Even patterns have the indices (p, r; q, s), odd ones (p, q; r, s).
# Patterns 0 and 1 hold the three variational functions, 2 and 3 the two functions for the lower bound, and 4 and 5 their products with 1/r.
def Tn(t: Nat) -> Nat: ...
def Tlen(t: Nat, b: Nat, c: Nat) -> Nat: ...
def Tcnt(i: Nat) -> Nat: ...
def Tp(k: Nat) -> Nat: ...
def Ta(k: Nat) -> Nat: ...
def Tb(k: Nat) -> Nat: ...
def Tc(k: Nat) -> Nat: ...
def Tt(k: Nat) -> Nat: ...
def Traw(v: Nat, k: Nat) -> Real: ...
def Ymu(q: Nat, s: Nat) -> Nat: ...
def Y0(d: Nat, q: Nat, s: Nat) -> Real: ...
def Phi() -> Real: ...
@table(6 * MM() * MM() + 1)
def Toff(i: Nat) -> Nat:
    return 0 if i == 0 else Toff(i - 1) + Tlen((i - 1) // MM() // MM(), (i - 1) // MM() % MM(), (i - 1) % MM())
@table(Toff(6 * MM() * MM()) + 1)
def Tptr(i: Nat) -> Nat:
    return 0 if i == 0 else Tptr(i - 1) + Tcnt(i - 1)
@table(6, MM(), MM())
def Row(t: Nat, b: Nat, c: Nat) -> Nat:
    return Toff((t * MM() + b) * MM() + c)
def Fn(t: Nat, a: Nat, b: Nat, c: Nat) -> Nat:
    return Tcnt(Row(t, b, c) + a) if a < Tlen(t, b, c) else 0
def Fs(t: Nat, a: Nat, b: Nat, c: Nat) -> Nat:
    return Tptr(Row(t, b, c) + a)
def Rsize(t: Nat, b: Nat, c: Nat) -> Nat:
    return Fs(t, Tlen(t, b, c), b, c) - Fs(t, 0, b, c)
def Raw(v: Nat, t: Nat, p: Nat, a: Nat, b: Nat, c: Nat) -> Real:
    o = Fs(t, a, b, c)
    return Traw(v, o + sum((k if Tp(o + k) == p else 0) for k in range(Fn(t, a, b, c))))
def Osg(p: Nat, q: Nat) -> Real:
    return real(1) if p < q else -1
def Can(v: Nat, t: Nat, p: Nat, q: Nat, r: Nat, s: Nat) -> Real:
    a = min(p, q)
    b = max(p, q)
    c = min(r, s)
    d = max(r, s)
    return Osg(p, q) * Osg(r, s) * (Raw(v, t, a, c, b, d) if a * MM() + b <= c * MM() + d else Raw(v, t, c, a, d, b))
@table(3, Tn(6))
def Tv(v: Nat, k: Nat) -> Real:
    t = Tt(k)
    p = Tp(k)
    a = Ta(k)
    b = Tb(k)
    c = Tc(k)
    return (real(0) if v == 2 and 2 <= t else (Raw(v, 4, p, a, b, c) if b <= c else Raw(v, 4, a, p, c, b)) if t == 4 else
            Osg(p, a) * Osg(b, c) * Raw(v, 5, min(p, a), max(p, a), min(b, c), max(b, c)) if t == 5 else Can(v, t, p, b, a, c) if t % 2 == 0 else Can(v, t - 1, p, a, b, c))
def Find(v: Nat, o: Nat, n: Nat, p: Nat) -> Real:
    h = sum((1 if Tp(o + k) == p else 0) for k in range(n))
    return real(0) if h == 0 else Tv(v, o + sum((k if Tp(o + k) == p else 0) for k in range(n))) if h == 1 else sum((Tv(v, o + k) if Tp(o + k) == p else 0) for k in range(n))
def Get(v: Nat, t: Nat, p: Nat, a: Nat, b: Nat, c: Nat) -> Real:
    return real(0) if Fn(t, a, b, c) == 0 else Find(v, Fs(t, a, b, c), Fn(t, a, b, c), p)
def Tm(t: Nat) -> Nat:
    return MM() if t // 2 == 1 else M1()
assert all(Tlen(t, b, c) <= Tm(t) and all(Ta(Fs(t, a, b, c) + k) == a and Tp(Fs(t, a, b, c) + k) < Tm(t) for a in range(Tlen(t, b, c)) for k in range(Fn(t, a, b, c)))
           for t in range(6) for b in range(MM()) for c in range(MM()))
def Sym0(v: Nat, t: Nat, p: Nat, q: Nat, r: Nat, s: Nat) -> Nat:
    x = Get(v, t, p, r, q, s)
    return 1 if Get(v, t, q, r, p, s) == -x and Get(v, t, r, p, s, q) == x and Get(v, t + 1, p, q, r, s) == x else 0
assert all(all(Sym0(v, 2 * t, Tp(Fs(2 * t, a, b, c) + k), b, a, c) == 1 for a in range(Tlen(2 * t, b, c)) for k in range(Fn(2 * t, a, b, c)))
           and all(Get(v, 2 * t, Tp(Fs(2 * t + 1, a, b, c) + k), b, a, c) != 0 for a in range(Tlen(2 * t + 1, b, c)) for k in range(Fn(2 * t + 1, a, b, c)))
           for t in range(2) for v in range(3 - t) for b in range(MM()) for c in range(MM()))
def Qrow(op: Nat, v: Nat, o: Nat, i: Nat) -> Real:
    p = Tp(o + i)
    a = Ta(o + i)
    return Tv(v, o + i) * (Tv(v, o + i) * Eri(op, p, a, p, a) + 2 * sum(Tv(v, o + j) * Eri(op, p, a, Tp(o + j), Ta(o + j)) for j in range(i)))
# The sum over a row is split into 64 parts, to share it out evenly.
def Qpart(op: Nat, v: Nat, o: Nat, n: Nat, e: Nat) -> Real:
    return sum(Qrow(op, v, o, 64 * i + e) for i in range((n + 63 - e) // 64))
def Quad(op: Nat, v: Nat, t: Nat) -> Real:
    return sum((real(0) if Tlen(t, b, c) == 0 else Qpart(op, v, Fs(t, 0, b, c), Rsize(t, b, c), e)) for e in range(64) for b in range(MM()) for c in range(MM()))
def Flev(q: Nat, r: Nat, s: Nat) -> Nat:
    return 1 if min(q // 2, 1) + min(r // 2, 1) + min(s // 2, 1) <= 1 else 0 if max(q, max(r, s)) < M1() else 2
# Sum1-electron matrices: 0 to 2 with the residuals subtracted, 3 the identity, 4 for the variational energy.
@table(5, MM(), MM())
def H1(w: Nat, p: Nat, q: Nat) -> Real:
    e = real(1) if p == q else real(0)
    return Hk(p, q) - 1 / (1 - Theta()) * GamA(w, p, q) if w < 3 else Hk(p, q) - Base / 4 * e if w == 4 else e
def Fq(w: Nat, v: Nat, o: Nat, n: Nat) -> Real:
    return sum(Tv(v, o + i) * sum(H1(w, Tp(o + i), Tp(o + j)) * Tv(v, o + j) for j in range(n)) for i in range(n))
def Sum1(w: Nat, v: Nat, t: Nat) -> Real:
    return sum(Fq(Flev(q, r, s) if w == 0 else w, v, Fs(t, r, q, s), Fn(t, r, q, s)) for q in range(MM()) for s in range(MM()) for r in range(Tlen(t, q, s)))
@table(3)
def Ey(v: Nat) -> Real:
    return 4 * Sum1(4, v, 0) + 4 * Quad(0, v, 0) + 2 * Quad(0, v, 1)
assert show(Ey(2)) <= 0 and 0 < Sum1(3, 2, 0)
def Yq(d: Nat, q: Nat, s: Nat) -> Real:
    return Y0(d, q, s) if q < M0() and s < M0() else 0
def Act(p: Nat, q: Nat, r: Nat, s: Nat) -> Nat:
    o = Fs(2, r, q, s)
    n = Lev(Flev(q, r, s))
    b = Ob(p)
    return sum((1 if Tp(o + k) == p or (p < n and b == Ob(Tp(o + k))) else 0) for k in range(Fn(2, r, q, s)))
assert all(Ymu(q, s) < NZ() and Ymu(s, q) == Ymu(q, s) and all(Y0(d, s, q) == Y0(d, q, s) and (Y0(d, q, s) == 0 or
           all(Ob(p) != Ob(r) or p == q or r == s or 0 < Act(p, q, r, s) for p in range(Zl(Ymu(q, s))) for r in range(Zl(Ymu(q, s))))) for d in range(2)) for q in range(M0()) for s in range(M0()))
assert all(all(Tp(Fs(4 * t, a, b, c) + k) == b or a == c or 0 < Act(Tp(Fs(4 * t, a, b, c) + k), b, a, c) for t in range(2) for a in range(Tlen(4 * t, b, c)) for k in range(Fn(4 * t, a, b, c)))
           and all(0 < Act(Tp(Fs(5, a, b, c) + k), a, b, c) for a in range(Tlen(5, b, c)) for k in range(Fn(5, a, b, c))) for b in range(MM()) for c in range(MM()))
def Lin(d: Nat, t: Nat) -> Real:
    def f(b: Nat, c: Nat, o: Nat) -> Real:
        return sum(Tv(d, o + k) * Get(d, t + 2, Tp(o + k), Ta(o + k), b, c) for k in range(Rsize(t + 4, b, c)))
    return sum(f(b, c, Fs(t + 4, 0, b, c)) for b in range(MM()) for c in range(MM()))
def Zdot(d: Nat, t: Nat, j: Nat, q: Nat, s: Nat) -> Real:
    o = Fs(t, 0, q, s)
    return sum(Tv(d, o + k) * Zo(Ymu(q, s), j, Tp(o + k), Ta(o + k)) for k in range(Rsize(t, q, s)))
def Zterm(d: Nat, q: Nat, s: Nat) -> Real:
    u = Ymu(q, s)
    return Yq(d, q, s) * (2 * Zdot(d, 2, 0, q, s) - 2 * Zdot(d, 4, 1, q, s) - Yq(d, q, s) * Zrr(u))
def Low(d: Nat) -> Real:
    return (2 * Sum1(0, d, 2) + 2 * (2 * Lin(d, 0) - Quad(1, d, 4) + sum(Zterm(d, q, s) for q in range(M0()) for s in range(M0()))) + (2 * Lin(d, 1) - Quad(1, d, 5))
            - 2 * sum(Yq(d, q, s) ** 2 * ((Zkt(Ymu(q, s)) / 2 + Om() * Zkl(Ymu(q, s))) / Theta()) for q in range(M0()) for s in range(M0())))
@table(MM())
def Cv(p: Nat) -> Nat:
    return Cw(Cl(p))
@table(2, 101)
def Isl0(d: Nat, n: Nat) -> Real:
    return 1 / Sl(d, n)
def Isl(d: Nat, p: Nat, q: Nat, r: Nat, s: Nat) -> Real:
    return Isl0(d, Cv(p) + Cv(q) + Cv(r) + Cv(s))
@table(2, 7)
def Gt(d: Nat, n: Nat) -> Real:
    return Gl(d, n)
def Zeta(d: Nat, t: Nat, b: Nat, c: Nat, l: Nat) -> Real:
    o = Fs(t + 2, 0, b, c)
    e = Fs(t + 4, 0, b, c)
    return (sum((Tv(d, o + k) * Uc(Tp(o + k), Ta(o + k), l) if Tp(o + k) < M0() and Ta(o + k) < M0() else 0) for k in range(Rsize(t + 2, b, c)))
            - sum(Tv(d, e + k) * RU(Tp(e + k), Ta(e + k), l) for k in range(Rsize(t + 4, b, c)))
            - (Yq(d, b, c) * sum(Uv(l, k) * Zo(Ymu(b, c), 1, Uia(l, k), Uib(l, k)) for k in range(Un(l))) if t == 0 and Yq(d, b, c) != 0 else 0))
def Ul(p: Nat) -> Nat: ...
assert 0 < Phi() and Phi() < 1 and all(Ul(p) <= M0() and all(r < Ul(p) or Un(Ui(p, r)) == 0 for r in range(M0())) for p in range(M0()))
def Znorm(d: Nat, t: Nat) -> Real:
    return sum((real(0) if Tlen(t + 2, b, c) == 0 and Tlen(t + 4, b, c) == 0 and (M0() <= b or M0() <= c) else
                sum(Isl(d, p, r, b, c) * Zeta(d, t, b, c, Ui(p, r)) ** 2 for p in range(M0()) for r in range(Ul(p)))) for b in range(MM()) for c in range(MM()))
# Half of the residual, before antisymmetrization.
def Res1(d: Nat, p: Nat, q: Nat, r: Nat, s: Nat) -> Real:
    o = Fs(2, r, q, s)
    z = Get(d, 2, p, r, q, s)
    return (2 * ((sum((Hk(p, Tp(o + k)) * Tv(d, o + k) if Ob(p) == Ob(Tp(o + k)) else 0) for k in range(Fn(2, r, q, s))) if p < Lev(Flev(q, r, s)) else 0) + Get(d, 4, p, r, q, s)
                 + (Y0(d, q, s) * Zo(Ymu(q, s), 0, p, r) if q < M0() and s < M0() and p < Zl(Ymu(q, s)) and r < Zl(Ymu(q, s)) else 0))
            + Get(d, 5, p, q, r, s) - (Base * z + Gt(d, Nv(p, q) + Nv(r, s)) * (Get(d, 0, p, r, q, s) + z)) * 0.5)
def Res(d: Nat, p: Nat, q: Nat, r: Nat, s: Nat) -> Real:
    return real(0) if p == q or r == s or Fn(2, r, q, s) == 0 else Res1(d, p, q, r, s)
def Rterm(d: Nat, p: Nat, q: Nat, r: Nat, s: Nat) -> Real:
    x = Res(d, p, q, r, s)
    return x * (Isl(d, p, q, r, s) * (x + Res(d, q, p, s, r) + Res(d, r, s, p, q) + Res(d, s, r, q, p)
                                      - (Res(d, q, p, r, s) + Res(d, p, q, s, r) + Res(d, s, r, p, q) + Res(d, r, s, q, p))))
@table(2, MM(), MM())
def Rrow(d: Nat, q: Nat, s: Nat) -> Real:
    return sum((real(0) if Fn(2, r, q, s) == 0 else sum((real(0) if Act(p, q, r, s) == 0 else Rterm(d, p, q, r, s)) for p in range(MM()))) for r in range(Tlen(2, q, s)))
def Diag(d: Nat, t: Nat) -> Real:
    def f(p: Nat, q: Nat, r: Nat, s: Nat) -> Real:
        z = Get(d, 2, p, r, q, s)
        return (Base * z if t == 2 else 0) + Gt(d, Nv(p, q) + Nv(r, s)) * (Get(d, 0, p, r, q, s) + z)
    return sum(Tv(d, Fs(t, 0, q, s) + k) * f(Tp(Fs(t, 0, q, s) + k), q, Ta(Fs(t, 0, q, s) + k), s) for q in range(MM()) for s in range(MM()) for k in range(Rsize(t, q, s)))
assert all(Get(d, 0, 0, 0, 1, 1) + Get(d, 2, 0, 0, 1, 1) == 1 / 2 and Sum1(3, d, 0) <= 4 * Get(d, 2, 0, 0, 1, 1) ** 2 for d in range(2))
@table(2)
def Margin(d: Nat) -> Real:
    return show(show(2 * Low(d) - Ey(d) - (Diag(d, 0) + Diag(d, 2))) - show(sum(Rrow(d, q, s) for q in range(MM()) for s in range(MM())) / 2) / (1 - Phi())
                - show(4 * (6 * Znorm(d, 0) + 3 * Znorm(d, 1))) / Phi())
assert all(0 <= Margin(d) for d in range(2))
```

The certificate's arrays, by value or by size: Sha = [0.321, 0.0115, 0.321]; Shs = [0.012, 0.0105, 0.012]; Shc = [0.014, 0.103, 0.014]; Kap = 2.09; Hn = [9, 3, 6]; Hw: 3 × 9; Ht: 3 × 9; NB = 10; MM = 738; M1 = 160; M0 = 48; Np = [226, 114, 70, 46, 33, 24, 17, 12, 8, 5]; Np1 = [66, 29, 16, 8, 3, 0, 0, 0, 0, 0]; Np2 = [156, 84, 62, 46, 33, 24, 17, 12, 8, 5]; Nm = [156, 84, 62, 46, 33, 24, 17, 12, 8, 5]; Pe: 10 × 226; Pz: 10 × 226; C0: 10 × 156 × 226; Ob: 738; Oi: 738; UfA: 10 × 5 × 156 × 226; Nr = 90; Rs: 91; Ra: 90; Rzz: 90; Lr: 193; Lx: 193; Ly: 193; Lw: 193; Eta = [0.012, 0.006, 0.003, 0.003, 0.003]; Gn = [638, 3579]; Gp: 2 × 3579; Nbin = 860; Bix: 638 × 638; Blo: 860 × 90; Bhi: 860 × 90; Brho: 860; Nx = [526, 381, 403, 311]; Xb: 4 × 526; Xp: 4 × 526; Xx: 4 × 526; Xy: 4 × 526; Xz: 4 × 526; Xo: 48; Xc: 6 × 820 × 526; Xm: 820 × 820; A1: 48 × 48; NL = 9; Ln: 3 × 9; Lo: 3 × 10; Lm: 3 × 11178; La: 3 × 9 × 4441; Lb: 3 × 9 × 4441; Li: 2 × 9 × 330 × 330; Oid: 160 × 160 × 2; Lmb0: 48 × 48; Om = 19.680562361602103; NU = 132; Ui: 48 × 48; Un: 132; Uia: 131 × 300; Uib: 131 × 300; Uv: 131 × 300; GK0: 3 × 4 × 48 × 48; Gw0: 4 × 4 × 4; Gd0: 2 × 4 × 4 × 4 × 4; Ul: 48; Sl: 2 × 101; NZ = 4; Zk = [20, 20, 28, 10]; Zl = [738, 160, 738, 738]; Za: 4 × 28; Zz: 4 × 28; Zg: 4 × 28; Zw: 4 × 28; Theta = 0.63; Phi = 0.35; Eup = -23.46765067207389; Tn = [0, 227312, 454624, 1772628, 3090632, 4040615, 4158651]; Tlen: 6 × 738 × 738; ….

The calls to `show` printed:

```text
[-2.018923297229723897416553e-7 +/- 1.20e-24]
[1.672455329158902855338987e-5 +/- 7.65e-30]
[4.639064409150914065112908e-5 +/- 2.33e-23]
[0.0001192553291703006245033113 +/- 3.69e-15]
[1.006695150871391292078819e-7 +/- 3.69e-15]
[2.880194531651961818557616e-6 +/- 1.55e-30]
[1.320733322965894381912492e-5 +/- 8.11e-24]
[2.861446402488946012430507e-5 +/- 1.67e-15]
[6.636259212284263148666367e-8 +/- 1.67e-15]
```

## Proof

Comments that start with `-->` or `/->` are Lean's own output: what is new in the first goal and its hypotheses before the next tactic, apart from very long entries. In them, … is a subterm that hasn't changed since that goal or hypothesis was last shown.

```lean
open Real Finset Filter Topology
noncomputable section
set_option maxHeartbeats 400000

abbrev Sch := SchwartzMap Space ℝ

section dom
variable {α : Type*} [MeasureSpace α]

def Dom (w : α → ℝ) : Submodule ℝ (α → ℝ) where
  carrier := {f | Measurable f ∧ ∃ C, ∀ x, |f x| ≤ C * w x}
  zero_mem' := ⟨measurable_const, 0, by simp⟩
  add_mem' := by
    rintro f g ⟨hf, C, hC⟩ ⟨hg, D, hD⟩
    exact ⟨hf.add hg, C + D, fun x => (abs_add_le _ _).trans (by linarith [hC x, hD x])⟩
  smul_mem' := by
    rintro c f ⟨hf, C, hC⟩
    refine ⟨hf.const_smul c, |c| * C, fun x => ?_⟩
    simp only [Pi.smul_apply, smul_eq_mul, abs_mul, mul_assoc]
    exact mul_le_mul_of_nonneg_left (hC x) (abs_nonneg c)

def Wt (w k : α → ℝ) : Prop := Measurable k ∧ Integrable (fun x => k x * (w x * w x))

lemma Wt.int {w k f g : α → ℝ} (h : Wt w k) (hf : f ∈ Dom w) (hg : g ∈ Dom w) :
    Integrable (fun x => k x * (f x * g x)) := by
  obtain ⟨hf, C, hC⟩ := hf
  --> hf : Measurable f;  C : ℝ;  hC : ∀ (x : α), |f x| ≤ C * w x
  obtain ⟨hg, D, hD⟩ := hg
  --> hg : Measurable g;  D : ℝ;  hD : ∀ (x : α), |g x| ≤ D * w x
  refine (h.2.norm.const_mul (C * D)).mono' (h.1.mul (hf.mul hg)).aestronglyMeasurable
    (ae_of_all _ fun x => ?_)
  --> x : α  ⊢ ‖k x * (f x * g x)‖ ≤ C * D * ‖k x * (w x * w x)‖
  simp only [norm_eq_abs, abs_mul, abs_mul_abs_self]
  --> ⊢ |k x| * (|f x| * |g x|) ≤ C * D * (|k x| * (w x * w x))
  have := mul_le_mul (hC x) (hD x) (abs_nonneg _) ((abs_nonneg _).trans (hC x))
  --> this : |f x| * |g x| ≤ C * w x * (D * w x)
  nlinarith [mul_le_mul_of_nonneg_left this (abs_nonneg (k x))]

def wform {w k : α → ℝ} (h : Wt w k) : LinearMap.BilinForm ℝ (Dom w) :=
  LinearMap.mk₂ ℝ (fun f g => ∫ x, k x * (f.1 x * g.1 x))
    (fun f f' g => by
      --> ⊢ ∫ (x : α), k x * (↑(f + f') x * ↑g x) = (∫ (x : α), k x * (↑f x * ↑g x)) + ∫ (x : α), k x * (↑f' x * ↑g x)
      rw [← integral_add (h.int f.2 g.2) (h.int f'.2 g.2)]; congr 1; ext x; simp; /-> x : α  ⊢ k x * ((↑f x + ↑f' x) * ↑g x) = k x * (↑f x * ↑g x) + k x * (↑f' x * ↑g x) -/ ring)
    (fun c f g => by rw [← integral_smul]; congr 1; ext x; simp; /-> x : α  ⊢ k x * (c * ↑f x * ↑g x) = c * (k x * (↑f x * ↑g x)) -/ ring)
    (fun f g g' => by
      --> ⊢ ∫ (x : α), k x * (↑f x * ↑(g + g') x) = (∫ (x : α), k x * (↑f x * ↑g x)) + ∫ (x : α), k x * (↑f x * ↑g' x)
      rw [← integral_add (h.int f.2 g.2) (h.int f.2 g'.2)]; congr 1; ext x; simp; /-> x : α  ⊢ k x * (↑f x * (↑g x + ↑g' x)) = k x * (↑f x * ↑g x) + k x * (↑f x * ↑g' x) -/ ring)
    (fun c f g => by rw [← integral_smul]; congr 1; ext x; simp; /-> x : α  ⊢ k x * (↑f x * (c * ↑g x)) = c * (k x * (↑f x * ↑g x)) -/ ring)

lemma wform_apply {w k : α → ℝ} (h : Wt w k) (f g : Dom w) :
    wform h f g = ∫ x, k x * (f.1 x * g.1 x) := rfl

lemma wform_symm {w k : α → ℝ} (h : Wt w k) (f g : Dom w) : wform h f g = wform h g f := by
  simp only [wform_apply, mul_comm]

lemma Wt.memLp {w f : α → ℝ} (h : Wt w fun _ => 1) (hf : f ∈ Dom w) : MemLp f 2 :=
  (memLp_two_iff_integrable_sq hf.1.aestronglyMeasurable).2 (by simpa [sq] using h.int hf hf)
end dom

def kr (op : ℕ) (r : ℝ) : ℝ := if op = 0 then 1 / r else r
@[fun_prop] lemma ker_meas (op : ℕ) : Measurable (kr op) := by
  unfold kr; split_ifs <;> fun_prop
lemma ker_nonneg (op : ℕ) {r : ℝ} (h : 0 ≤ r) : 0 ≤ kr op r := by
  unfold kr; /-> ⊢ 0 ≤ if op = 0 then 1 / r else r -/ split_ifs <;> positivity

def w1 (x : Space) : ℝ := ((1 + ‖x‖) ^ 4)⁻¹
lemma w1_pos (x : Space) : 0 < w1 x := by unfold w1; positivity
@[fun_prop] lemma w1_meas : Measurable w1 := by unfold w1; fun_prop
lemma w1_le (x : Space) : (1 + ‖x‖) * w1 x ≤ 1 := by
  unfold w1
  rw [← div_eq_mul_inv, div_le_one (by positivity)]
  exact le_self_pow₀ (by simp) (by simp)
lemma w1_le1 (x : Space) : w1 x ≤ 1 := by nlinarith [w1_le x, w1_pos x, norm_nonneg x]
lemma w1_int : Integrable w1 := by
  refine (integrable_one_add_norm (E := Space) (μ := volume) (r := 4) (by simp; norm_num)).congr
    (ae_of_all _ fun x => ?_)
  simp only [w1]; rw [rpow_neg (by positivity)]; norm_cast

def yuk (x : Space) : ℝ := exp (-‖x‖) / ‖x‖
lemma yuk_int : Integrable yuk := by
  refine (integrable_fun_norm_addHaar (E := Space) volume (f := fun r => exp (-r) / r)).2 ?_
  --> ⊢ IntegrableOn (fun y => y ^ (Module.finrank ℝ Space - 1) • (rexp (-y) / y)) (Set.Ioi 0) volume
  refine (Real.GammaIntegral_convergent (s := 2) two_pos).congr_fun (fun r hr => ?_) measurableSet_Ioi
  --> r : ℝ;  hr : r ∈ Set.Ioi 0
  --> ⊢ (fun x => rexp (-x) * x ^ (2 - 1)) r = r ^ (Module.finrank ℝ Space - 1) • (rexp (-r) / r)
  have : r ≠ 0 := ne_of_gt hr
  norm_num; /-> ⊢ rexp (-r) * r = r ^ 2 * (rexp (-r) / r) -/ field_simp

lemma ker_le (op : ℕ) (x y : Space) : kr op ‖x - y‖ ≤ yuk (x - y) + (1 + ‖x‖) * (1 + ‖y‖) := by
  have h0 : 0 ≤ yuk (x - y) := by unfold yuk; /-> ⊢ 0 ≤ rexp (-‖x - y‖) / ‖x - y‖ -/ positivity
  have h1 := norm_nonneg x; have h2 := norm_nonneg y
  --> h1 : 0 ≤ ‖x‖;  h2 : 0 ≤ ‖y‖
  unfold kr; split_ifs
  --> h✝ : op = 0  ⊢ 1 / ‖x - y‖ ≤ yuk (x - y) + (1 + ‖x‖) * (1 + ‖y‖)
  · have : 1 / ‖x - y‖ - yuk (x - y) ≤ 1 := by
      rw [yuk, ← sub_div]
      --> ⊢ (1 - rexp (-‖x - y‖)) / ‖x - y‖ ≤ 1
      exact div_le_one_of_le₀ (by linarith [add_one_le_exp (-‖x - y‖)]) (norm_nonneg _)
    nlinarith
  --> h✝ : ¬op = 0  ⊢ ‖x - y‖ ≤ yuk (x - y) + (1 + ‖x‖) * (1 + ‖y‖)
  · nlinarith [norm_sub_le x y]

lemma ker_bd (op : ℕ) (x y : Space) : kr op ‖x - y‖ * (w1 x * w1 y * w1 x) ≤ yuk (x - y) + w1 x := by
  have h0 : 0 ≤ yuk (x - y) := by unfold yuk; positivity
  have := w1_pos x; have := w1_pos y
  --> this✝ : 0 < w1 x;  this : 0 < w1 y
  calc _ ≤ (yuk (x - y) + (1 + ‖x‖) * (1 + ‖y‖)) * (w1 x * w1 y * w1 x) := by
        gcongr; /-> ⊢ kr op ‖x - y‖ ≤ yuk (x - y) + (1 + ‖x‖) * (1 + ‖y‖) -/ exact ker_le op x y
    _ = yuk (x - y) * (w1 x * w1 y * w1 x) + ((1 + ‖x‖) * w1 x) * ((1 + ‖y‖) * w1 y) * w1 x := by ring
    _ ≤ yuk (x - y) * (1 * 1 * 1) + 1 * 1 * w1 x := by
        gcongr <;> first | apply w1_le1 | apply w1_le
    _ = _ := by ring

lemma wt_bdd {k : Space → ℝ} (hk : Measurable k) {C : ℝ} (h : ∀ x, |k x| ≤ C) : Wt w1 k :=
  ⟨hk, (w1_int.bdd_mul (c := 1) w1_meas.aestronglyMeasurable (ae_of_all _ fun x => by
    --> ⊢ ‖w1 x‖ ≤ 1
    simpa [abs_of_pos (w1_pos x)] using w1_le1 x)).bdd_mul hk.aestronglyMeasurable (ae_of_all _ h)⟩
lemma wt1 : Wt w1 fun _ => 1 := wt_bdd measurable_const fun _ => le_rfl

lemma wt_ker (op : ℕ) (y : Space) : Wt w1 fun x => kr op ‖x - y‖ := by
  refine ⟨by fun_prop, (((yuk_int.comp_sub_right y).add w1_int).div_const (w1 y)).mono'
    (Measurable.aestronglyMeasurable (by fun_prop)) (ae_of_all _ fun x => ?_)⟩
  --> x : Space  ⊢ ‖(fun x => kr op ‖x - y‖) x * (w1 x * w1 x)‖ ≤ ((fun t => yuk (t - y)) + w1) x / w1 y
  rw [norm_of_nonneg (mul_nonneg (ker_nonneg _ (norm_nonneg _)) (mul_self_nonneg _)),
    le_div_iff₀ (w1_pos y)]
  --> ⊢ kr op ‖x - y‖ * (w1 x * w1 x) * w1 y ≤ ((fun t => yuk (t - y)) + w1) x
  simp only [Pi.add_apply]
  --> ⊢ kr op ‖x - y‖ * (w1 x * w1 x) * w1 y ≤ yuk (x - y) + w1 x
  linarith [ker_bd op x y]

def w2 (p : Space × Space) : ℝ := w1 p.1 * w1 p.2
lemma wt2 : Wt w2 fun _ => 1 :=
  ⟨measurable_const, (wt1.2.mul_prod wt1.2).congr (ae_of_all _ fun p => by simp only [w2]; /-> ⊢ 1 * (w1 p.1 * w1 p.1) * (1 * (w1 p.2 * w1 p.2)) = 1 * (w1 p.1 * w1 p.2 * (w1 p.1 * w1 p.2)) -/ ring)⟩
lemma wt2_ker (op : ℕ) : Wt w2 fun p => kr op ‖p.1 - p.2‖ := by
  have h := w1_int.convolution_integrand (ContinuousLinearMap.mul ℝ ℝ) yuk_int
  --> h : Integrable (fun p => ((ContinuousLinearMap.mul ℝ ℝ) (w1 p.2)) (yuk (p.1 - p.2))) (volume.prod volume)
  refine ⟨by fun_prop, (h.add (w1_int.mul_prod w1_int)).mono'
    (Measurable.aestronglyMeasurable (by unfold w2; fun_prop)) (ae_of_all _ fun p => ?_)⟩
  --> p : Space × Space
  --> ⊢ ‖(fun p => kr op ‖p.1 - p.2‖) p * (w2 p * w2 p)‖ ≤ ((fun p => ((ContinuousLinearMap.mul ℝ ℝ) (w1 p.2)) (yuk (p.1 - p.2))) + fun z => w1 z.1 * w1 z.2) p
  rw [norm_of_nonneg (mul_nonneg (ker_nonneg _ (norm_nonneg _)) (mul_self_nonneg _))]
  --> ⊢ kr op ‖p.1 - p.2‖ * (w2 p * w2 p) ≤ …
  simp only [Pi.add_apply, w2, ContinuousLinearMap.mul_apply']
  --> ⊢ kr op ‖p.1 - p.2‖ * (w1 p.1 * w1 p.2 * (w1 p.1 * w1 p.2)) ≤ w1 p.2 * yuk (p.1 - p.2) + w1 p.1 * w1 p.2
  linarith [mul_le_mul_of_nonneg_left (ker_bd op p.1 p.2) (w1_pos p.2).le]

lemma sch_dom (f : Sch) : ⇑f ∈ Dom w1 := by
  refine ⟨f.continuous.measurable, ?_⟩
  --> ⊢ ∃ C, ∀ (x : Space), |f x| ≤ C * w1 x
  have := fun x => SchwartzMap.one_add_le_sup_seminorm_apply (𝕜 := ℝ) (m := (4, 0)) (k := 4) (n := 0)
    le_rfl le_rfl f x
  --> this : ∀ (x : Space), (1 + ‖x‖) ^ 4 * ‖iteratedFDeriv ℝ 0 (⇑f) x‖ ≤ 2 ^ (4, 0).1 * ((Iic (4, 0)).sup fun m => SchwartzMap.seminorm ℝ m.1 m.2) f
  refine ⟨_, fun x => (le_mul_inv_iff₀' (by positivity)).2 (le_trans ?_ (this x))⟩
  --> x : Space  ⊢ (1 + ‖x‖) ^ 4 * |f x| ≤ (1 + ‖x‖) ^ 4 * ‖iteratedFDeriv ℝ 0 (⇑f) x‖
  simp

def toDom : Sch →ₗ[ℝ] Dom w1 where
  toFun f := ⟨f, sch_dom f⟩
  map_add' _ _ := rfl
  map_smul' _ _ := rfl

abbrev BF := LinearMap.BilinForm ℝ Sch
def sform {k : Space → ℝ} (h : Wt w1 k) : BF := (wform h).compl₁₂ toDom toDom
lemma sform_apply {k : Space → ℝ} (h : Wt w1 k) (f g : Sch) :
    sform h f g = ∫ x, k x * (f x * g x) := rfl
lemma Wt.sint {k : Space → ℝ} (h : Wt w1 k) (f g : Sch) : Integrable fun x => k x * (f x * g x) :=
  h.int (sch_dom f) (sch_dom g)
lemma sch_int (f g : Sch) : Integrable fun x => f x * g x := by simpa using wt1.sint f g
def II : BF := sform wt1
lemma II_apply (f g : Sch) : II f g = ∫ x, f x * g x := by simp [II, sform_apply]
lemma II_symm (f g : Sch) : II f g = II g f := wform_symm wt1 _ _
lemma II_nonneg (f : Sch) : 0 ≤ II f f := by
  rw [II_apply]; /-> ⊢ 0 ≤ ∫ (x : Space), f x * f x -/ exact integral_nonneg fun _ => mul_self_nonneg _
def VV (op : ℕ) (R : Space) : BF := sform (wt_ker op R)
lemma VV_symm (op R) (f g : Sch) : VV op R f g = VV op R g f := wform_symm (wt_ker op R) _ _
lemma VV_nonneg (op R) (f : Sch) : 0 ≤ VV op R f f :=
  integral_nonneg fun _ => mul_nonneg (ker_nonneg _ (norm_nonneg _)) (mul_self_nonneg _)

def ee (k : Fin 3) : Space := EuclideanSpace.single k 1
def DD (k : Fin 3) : Sch →ₗ[ℝ] Sch := (LineDeriv.lineDerivOpCLM ℝ Sch (ee k)).toLinearMap
lemma DD_apply (k : Fin 3) (f : Sch) (x : Space) : DD k f x = fderiv ℝ f x (ee k) := rfl
def TT : BF := (1 / 2 : ℝ) • ∑ k, II.compl₁₂ (DD k) (DD k)
lemma TT_apply (f g : Sch) : TT f g = 1 / 2 * ∑ k, II (DD k f) (DD k g) := by simp [TT]
lemma TT_symm (f g : Sch) : TT f g = TT g f := by simp only [TT_apply, II_symm]
lemma TT_nonneg (f : Sch) : 0 ≤ TT f f := by
  rw [TT_apply]; /-> ⊢ 0 ≤ 1 / 2 * ∑ k, (II ((DD k) f)) ((DD k) f) -/ exact mul_nonneg (by norm_num) (sum_nonneg fun _ _ => II_nonneg _)

abbrev D2 := Dom w2
def WW (op : ℕ) : LinearMap.BilinForm ℝ D2 := wform (wt2_ker op)
lemma tp_dom (f g : Sch) : (fun p : Space × Space => f p.1 * g p.2) ∈ D2 := by
  obtain ⟨hf, C, hC⟩ := sch_dom f
  --> hf : Measurable ⇑f;  C : ℝ;  hC : ∀ (x : Space), |f x| ≤ C * w1 x
  obtain ⟨hg, D, hD⟩ := sch_dom g
  --> hg : Measurable ⇑g;  D : ℝ;  hD : ∀ (x : Space), |g x| ≤ D * w1 x
  refine ⟨by fun_prop, C * D, fun p => ?_⟩
  --> p : Space × Space  ⊢ |(fun p => f p.1 * g p.2) p| ≤ C * D * w2 p
  rw [abs_mul, w2]
  --> ⊢ |f p.1| * |g p.2| ≤ C * D * (w1 p.1 * w1 p.2)
  linarith [mul_le_mul (hC p.1) (hD p.2) (abs_nonneg _) ((abs_nonneg _).trans (hC p.1))]
def tp : Sch →ₗ[ℝ] Sch →ₗ[ℝ] D2 :=
  LinearMap.mk₂ ℝ (fun f g => ⟨_, tp_dom f g⟩)
    (fun _ _ _ => by ext; simp; ring) (fun _ _ _ => by ext; simp; /-> x✝ : Space × Space  ⊢ x✝³ * x✝² x✝.1 * x✝¹ x✝.2 = x✝³ * (x✝² x✝.1 * x✝¹ x✝.2) -/ ring)
    (fun _ _ _ => by ext; simp; ring) (fun _ _ _ => by ext; simp; /-> x✝ : Space × Space  ⊢ x✝² x✝.1 * (x✝³ * x✝¹ x✝.2) = x✝³ * (x✝² x✝.1 * x✝¹ x✝.2) -/ ring)
@[simp] lemma tp_apply (f g : Sch) (p) : (tp f g).1 p = f p.1 * g p.2 := rfl

lemma ae_ne1 (R : Space) : ∀ᵐ x : Space, 0 < ‖x - R‖ := by
  simp only [norm_pos_iff, sub_ne_zero]; exact Measure.ae_ne _ _
lemma ae_ne2 : ∀ᵐ p : Space × Space, 0 < ‖p.1 - p.2‖ := by
  refine (Measure.ae_prod_iff_ae_ae (measurableSet_lt measurable_const (by fun_prop))).2
    (ae_of_all _ fun x => ?_)
  simpa only [norm_sub_rev] using ae_ne1 x

lemma bazley {α : Type*} [MeasureSpace α] {w r : α → ℝ} (h1 : Wt w fun _ => 1)
    (h : ∀ op, Wt w fun x => kr op (r x)) (hr : ∀ᵐ x, 0 < r x) (f u : Dom w) :
    2 * wform h1 f u ≤ wform (h 0) f f + wform (h 1) u u := by
  simp only [wform_apply]
  --> ⊢ 2 * ∫ (x : α), 1 * (↑f x * ↑u x) ≤ (∫ (x : α), kr 0 (r x) * (↑f x * ↑f x)) + ∫ (x : α), kr 1 (r x) * (↑u x * ↑u x)
  rw [← integral_const_mul, ← integral_add ((h 0).int f.2 f.2) ((h 1).int u.2 u.2)]
  --> ⊢ ∫ (a : α), 2 * (1 * (↑f a * ↑u a)) ≤ ∫ (a : α), kr 0 (r a) * (↑f a * ↑f a) + kr 1 (r a) * (↑u a * ↑u a)
  refine integral_mono_ae ((h1.int f.2 u.2).const_mul _) (((h 0).int f.2 f.2).add ((h 1).int u.2 u.2)) ?_
  --> ⊢ (fun a => 2 * (1 * (↑f a * ↑u a))) ≤ᵐ[volume] fun a => kr 0 (r a) * (↑f a * ↑f a) + kr 1 (r a) * (↑u a * ↑u a)
  filter_upwards [hr] with x hx
  --> x : α;  hx : 0 < r x
  --> ⊢ 2 * (1 * (↑f x * ↑u x)) ≤ kr 0 (r x) * (↑f x * ↑f x) + kr 1 (r x) * (↑u x * ↑u x)
  simp only [kr, if_true, one_ne_zero, if_false]
  --> ⊢ 2 * (1 * (↑f x * ↑u x)) ≤ 1 / r x * (↑f x * ↑f x) + r x * (↑u x * ↑u x)
  field_simp
  --> ⊢ 2 * ↑f x * ↑u x * r x ≤ ↑f x ^ 2 + ↑u x ^ 2 * r x ^ 2
  nlinarith [sq_nonneg (f.1 x - r x * u.1 x)]

def ga (p : ℝ) (P x : Space) : ℝ := exp (-p * ‖x - P‖ ^ 2)
def p32 (x : ℝ) : ℝ := x * √x
lemma p32_mul {x : ℝ} (hx : 0 ≤ x) (y : ℝ) : p32 x * p32 y = p32 (x * y) := by
  unfold p32; rw [sqrt_mul hx]; ring
lemma p32_rpow {x : ℝ} (hx : 0 < x) : p32 x = x ^ (3 / 2 : ℝ) := by
  rw [p32, sqrt_eq_rpow, show (3 / 2 : ℝ) = 1 + 1 / 2 by norm_num, rpow_add hx, rpow_one]
def ax (z : ℝ) : Space := !₂[0, 0, z]
lemma nsq (x : Space) : ‖x‖ ^ 2 = x 0 ^ 2 + x 1 ^ 2 + x 2 ^ 2 := by
  simp [EuclideanSpace.norm_sq_eq, Fin.sum_univ_three]
@[simp] lemma ax0 (z) : ax z 0 = 0 := rfl
@[simp] lemma ax1 (z) : ax z 1 = 0 := rfl
@[simp] lemma ax2 (z) : ax z 2 = z := rfl
lemma ax_dist (a b) : ‖ax a - ax b‖ ^ 2 = (a - b) ^ 2 := by simp [nsq]
lemma ax_comb (a b A B : ℝ) : a • ax A + b • ax B = ax (a * A + b * B) := by
  ext i; fin_cases i <;> simp
@[fun_prop] lemma ga_cont (p P) : Continuous (ga p P) := by unfold ga; fun_prop
lemma ga_pos (p P x) : 0 < ga p P x := exp_pos _
lemma ga_le {p} (hp : 0 ≤ p) (P x) : |ga p P x| ≤ 1 := by
  rw [abs_of_pos (ga_pos _ _ _), ga, exp_le_one_iff]; nlinarith [sq_nonneg ‖x - P‖]

lemma ga_mul {a b : ℝ} (h : a + b ≠ 0) (A B x : Space) : ga a A x * ga b B x =
    ga (a * b / (a + b)) A B * ga (a + b) ((a / (a + b)) • A + (b / (a + b)) • B) x := by
  simp only [ga, ← exp_add, nsq]; congr 1; simp; field_simp; ring

lemma ga_mul_ax {a b : ℝ} (h : a + b ≠ 0) (A B : ℝ) (x : Space) : ga a (ax A) x * ga b (ax B) x =
    exp (-(a * b / (a + b)) * (A - B) ^ 2) * ga (a + b) (ax ((a * A + b * B) / (a + b))) x := by
  simp only [ga, ← exp_add, nsq]; congr 1; simp; field_simp; /-> ⊢ (-(a * (x.ofLp 0 ^ 2 + x.ofLp 1 ^ 2 + (x.ofLp 2 - A) ^ 2)) + -(b * (x.ofLp 0 ^ 2 + x.ofLp 1 ^ 2 + (x.ofLp 2 - B) ^ 2))) * (a + b) ^ 2 = -(a * b * (a + b) * (A - B) ^ 2) + (-b + -a) * ((x.ofLp 0 ^ 2 + x.ofLp 1 ^ 2) * (a + b) ^ 2 + (x.ofLp 2 * (a + b) - (a * A + b * B)) ^ 2) -/ ring

lemma ga_sch {p : ℝ} (hp : 0 < p) (P : Space) : ∃ f : Sch, ⇑f = ga p P := …  -- left out, as it's proved elsewhere

def wv (x : Space) : ℂ := x 0 + x 1 * Complex.I
def YY (m a : ℕ) (x : Space) : ℝ := ((-Complex.I) ^ a * wv x ^ m).re
def rho (x : Space) : ℝ := Complex.normSq (wv x)
@[simp] lemma wv_ax (z) : wv (ax z) = 0 := by simp [wv]
@[simp] lemma wv_add (x y) : wv (x + y) = wv x + wv y := by simp [wv]; ring
@[simp] lemma wv_smul (c : ℝ) (x) : wv (c • x) = c * wv x := by simp [wv]; ring

open Function in
lemma wv_temp : wv.HasTemperateGrowth :=
  (Complex.hasTemperateGrowth_ofReal.comp (EuclideanSpace.proj (0 : Fin 3) : Space →L[ℝ] ℝ).hasTemperateGrowth).add
    ((Complex.hasTemperateGrowth_ofReal.comp (EuclideanSpace.proj (1 : Fin 3) : Space →L[ℝ] ℝ).hasTemperateGrowth).mul (.const _))
lemma YY_temp (m a) : (YY m a).HasTemperateGrowth :=
  Complex.reCLM.hasTemperateGrowth.comp ((Function.HasTemperateGrowth.const _).mul (wv_temp.pow m))
lemma wc_temp : (fun x => starRingEnd ℂ (wv x)).HasTemperateGrowth :=
  Complex.conjCLE.hasTemperateGrowth.comp wv_temp
lemma rho_temp : rho.HasTemperateGrowth := by
  convert Complex.reCLM.hasTemperateGrowth.comp (wv_temp.mul wc_temp)
  --> ⊢ rho = ⇑Complex.reCLM ∘ (wv * fun x => (starRingEnd ℂ) (wv x))
  ext x; /-> x : Space  ⊢ rho x = (⇑Complex.reCLM ∘ (wv * fun x => (starRingEnd ℂ) (wv x))) x -/ simp [rho, Complex.normSq_apply]

lemma temp_sch {F : Type} [NormedAddCommGroup F] [NormedSpace ℝ F] {h : Space → F} (hh : h.HasTemperateGrowth)
    {p : ℝ} (hp : 0 < p) (P : Space) : ∃ f : SchwartzMap Space F, ∀ x, f x = ga p P x • h x := by
  obtain ⟨f, hf⟩ := ga_sch hp P
  --> f : Sch;  hf : ⇑f = ga p P
  exact ⟨SchwartzMap.bilinLeftCLM (ContinuousLinearMap.lsmul ℝ ℝ) hh f, fun x => by simp [hf]⟩

lemma temp_int {F : Type} [NormedAddCommGroup F] [NormedSpace ℝ F] {h : Space → F} (hh : h.HasTemperateGrowth)
    {p : ℝ} (hp : 0 < p) (P : Space) : Integrable fun x => ga p P x • h x := by
  obtain ⟨f, hf⟩ := temp_sch hh hp P
  --> f : SchwartzMap Space F;  hf : ∀ (x : Space), f x = ga p P x • h x
  simpa only [← hf] using f.integrable

def gk (m a k : ℕ) (p : ℝ) (P : Space) : Sch :=
  if h : 0 < p then (temp_sch ((YY_temp m a).mul (rho_temp.pow k)) h P).choose else 0
lemma gk_apply (m a k) {p} (h : 0 < p) (P x) : gk m a k p P x = ga p P x * (YY m a x * rho x ^ k) := by
  rw [gk, dif_pos h]; /-> ⊢ ⋯.choose x = ga p P x * (YY m a x * rho x ^ k) -/ exact (temp_sch ((YY_temp m a).mul (rho_temp.pow k)) h P).choose_spec x
def gs (m a : ℕ) (p : ℝ) (P : Space) : Sch := gk m a 0 p P
lemma gs_apply (m a) {p} (h : 0 < p) (P x) : gs m a p P x = ga p P x * YY m a x := by
  simp [gs, gk_apply _ _ _ h]

def mon (a b : ℕ) (z : ℂ) : ℂ := z ^ a * starRingEnd ℂ z ^ b
lemma mon_int (a b) {p} (hp : 0 < p) (P) : Integrable fun x => ga p P x • mon a b (wv x) :=
  temp_int ((wv_temp.pow a).mul (wc_temp.pow b)) hp P

lemma momC (a b : ℕ) {p : ℝ} (hp : 0 < p) : ∫ z : ℂ, exp (-p * ‖z‖ ^ 2) • mon a b z =
    ((if a = b then a.factorial / p ^ a * (π / p) else 0 : ℝ) : ℂ) := by
  split_ifs with h
  --> h : a = b  ⊢ ∫ (z : ℂ), rexp (-p * ‖z‖ ^ 2) • mon a b z = ↑(↑a.factorial / p ^ a * (π / p))
  · subst h
    --> ⊢ ∫ (z : ℂ), rexp (-p * ‖z‖ ^ 2) • mon a a z = ↑(↑a.factorial / p ^ a * (π / p))
    have := Complex.integral_rpow_mul_exp_neg_mul_rpow (p := 2) (q := (2 * a : ℕ)) (by norm_num)
      (lt_of_lt_of_le (by norm_num) (Nat.cast_nonneg _)) hp
    --> this : ∫ (x : ℂ), ‖x‖ ^ ↑(2 * a) * rexp (-p * ‖x‖ ^ 2) = 2 * π / 2 * p ^ (-(↑(2 * a) + 2) / 2) * Gamma ((↑(2 * a) + 2) / 2)
    rw [show -(((2 * a : ℕ) : ℝ) + 2) / 2 = -((a + 1 : ℕ) : ℝ) by push_cast; /-> ⊢ -(2 * ↑a + 2) / 2 = -(↑a + 1) -/ ring,
      show (((2 * a : ℕ) : ℝ) + 2) / 2 = a + 1 by push_cast; ring, Real.Gamma_nat_eq_factorial,
      rpow_neg hp.le] at this
    --> this : ∫ (x : ℂ), ‖x‖ ^ ↑(2 * a) * rexp (-p * ‖x‖ ^ 2) = 2 * π / 2 * (p ^ ↑(a + 1))⁻¹ * ↑a.factorial
    simp only [rpow_natCast, rpow_two] at this
    --> this : ∫ (x : ℂ), ‖x‖ ^ (2 * a) * rexp (-p * ‖x‖ ^ 2) = 2 * π / 2 * (p ^ (a + 1))⁻¹ * ↑a.factorial
    rw [show (a.factorial / p ^ a * (π / p) : ℝ) = 2 * π / 2 * (p ^ (a + 1))⁻¹ * a.factorial by field_simp; /-> ⊢ p ^ (a + 1) = p ^ a * p -/ ring,
      ← this, ← integral_complex_ofReal]
    --> ⊢ ∫ (z : ℂ), rexp (-p * ‖z‖ ^ 2) • mon a a z = ∫ (x : ℂ), ↑(‖x‖ ^ (2 * a) * rexp (-p * ‖x‖ ^ 2))
    congr 1; ext z
    --> z : ℂ  ⊢ rexp (-p * ‖z‖ ^ 2) • mon a a z = ↑(‖z‖ ^ (2 * a) * rexp (-p * ‖z‖ ^ 2))
    simp only [mon, ← mul_pow, Complex.mul_conj', Complex.real_smul]; push_cast; /-> ⊢ Complex.exp (-↑p * ↑‖z‖ ^ 2) * (↑‖z‖ ^ 2) ^ a = ↑‖z‖ ^ (2 * a) * Complex.exp (-↑p * ↑‖z‖ ^ 2) -/ ring
  --> h : ¬a = b  ⊢ ∫ (z : ℂ), rexp (-p * ‖z‖ ^ 2) • mon a b z = ↑0
  · have hab : (a : ℂ) - b ≠ 0 := sub_ne_zero.2 (mod_cast h)
    have := (rotation (Circle.exp (π / (a - b)))).measurePreserving.integral_comp
      (rotation _).toHomeomorph.measurableEmbedding (fun z : ℂ => exp (-p * ‖z‖ ^ 2) • mon a b z)
    --> this : ∫ (x : ℂ), rexp (-p * ‖(rotation (Circle.exp (π / (↑a - ↑b)))) x‖ ^ 2) • mon a b ((rotation (Circle.exp (π / (↑a - ↑b)))) x) ∂volume = ∫ (y : ℂ), rexp (-p * ‖y‖ ^ 2) • mon a b y ∂volume
    have e : ∀ z, mon a b (rotation (Circle.exp (π / (a - b))) z) = -mon a b z := by
      intro z
      --> z : ℂ
      have : mon a b (Circle.exp (π / (a - b))) = -1 := by
        rw [mon, Circle.coe_exp, ← Complex.exp_conj, ← Complex.exp_nat_mul, ← Complex.exp_nat_mul,
          ← Complex.exp_add, ← Complex.exp_pi_mul_I, map_mul, Complex.conj_ofReal, Complex.conj_I]
        --> ⊢ Complex.exp (↑a * (↑(π / (↑a - ↑b)) * Complex.I) + ↑b * (↑(π / (↑a - ↑b)) * -Complex.I)) = Complex.exp (↑π * Complex.I)
        congr 1; push_cast; field_simp; /-> ⊢ ↑a + -↑b = ↑a - ↑b -/ ring
      simp only [mon, rotation_apply, map_mul, mul_pow] at this ⊢
      --> this : ↑(Circle.exp (π / (↑a - ↑b))) ^ a * (starRingEnd ℂ) ↑(Circle.exp (π / (↑a - ↑b))) ^ b = -1
      --> ⊢ ↑(Circle.exp (π / (↑a - ↑b))) ^ a * z ^ a * ((starRingEnd ℂ) ↑(Circle.exp (π / (↑a - ↑b))) ^ b * (starRingEnd ℂ) z ^ b) = -(z ^ a * (starRingEnd ℂ) z ^ b)
      linear_combination (z ^ a * starRingEnd ℂ z ^ b) * this
    simp only [e, LinearIsometryEquiv.norm_map, smul_neg, integral_neg] at this
    --> this : -∫ (a_1 : ℂ), rexp (-p * ‖a_1‖ ^ 2) • mon a b a_1 ∂volume = ∫ (y : ℂ), rexp (-p * ‖y‖ ^ 2) • mon a b y ∂volume
    rw [Complex.ofReal_zero]; /-> ⊢ ∫ (z : ℂ), rexp (-p * ‖z‖ ^ 2) • mon a b z = 0 -/ linear_combination -this / 2

lemma mom0 (a b : ℕ) {p : ℝ} (hp : 0 < p) : ∫ x, ga p 0 x • mon a b (wv x) =
    ((if a = b then a.factorial / p ^ a * p32 (π / p) else 0 : ℝ) : ℂ) := by
  let e : Space ≃ᵐ ℝ × ℂ := ((MeasurableEquiv.toLp 2 (Fin 3 → ℝ)).symm.trans
    (MeasurableEquiv.piFinSuccAbove (fun _ => ℝ) 2)).trans
    ((MeasurableEquiv.refl ℝ).prodCongr Complex.measurableEquivPi.symm)
  have he : MeasurePreserving e := ((MeasurePreserving.id volume).prod
    Complex.volume_preserving_equiv_pi.symm).comp ((volume_preserving_piFinSuccAbove (fun _ => ℝ) 2).comp
      (PiLp.volume_preserving_ofLp (Fin 3)))
  have h := he.integral_comp' fun q => exp (-p * q.1 ^ 2) • (exp (-p * ‖q.2‖ ^ 2) • mon a b q.2)
  --> h : ∫ (x : Space), rexp (-p * (e x).1 ^ 2) • rexp (-p * ‖(e x).2‖ ^ 2) • mon a b (e x).2 ∂volume = ∫ (y : ℝ × ℂ), rexp (-p * y.1 ^ 2) • rexp (-p * ‖y.2‖ ^ 2) • mon a b y.2 ∂volume
  rw [Measure.volume_eq_prod, integral_prod_smul (fun t : ℝ => exp (-p * t ^ 2))
    (fun z : ℂ => exp (-p * ‖z‖ ^ 2) • mon a b z), momC a b hp, integral_gaussian] at h
  --> h : … = √(π / p) • ↑(if a = b then ↑a.factorial / p ^ a * (π / p) else 0)
  refine Eq.trans ?_ (h.trans ?_)
  --> ⊢ … = ∫ (x : Space), rexp (-p * (e x).1 ^ 2) • rexp (-p * ‖(e x).2‖ ^ 2) • mon a b (e x).2 ∂volume
  · congr 1; ext x
    --> x : Space
    --> ⊢ ga p 0 x • mon a b (wv x) = rexp (-p * (e x).1 ^ 2) • rexp (-p * ‖(e x).2‖ ^ 2) • mon a b (e x).2
    rw [show e x = (x 2, wv x) from rfl, smul_smul, ga, ← exp_add, sub_zero, nsq, Complex.sq_norm]
    --> ⊢ rexp (-p * (x.ofLp 0 ^ 2 + x.ofLp 1 ^ 2 + x.ofLp 2 ^ 2)) • mon a b (wv x) = rexp (-p * (x.ofLp 2, wv x).1 ^ 2 + -p * Complex.normSq (x.ofLp 2, wv x).2) • mon a b (x.ofLp 2, wv x).2
    simp only [wv, Complex.normSq_add_mul_I]; congr 2; /-> ⊢ -p * (x.ofLp 0 ^ 2 + x.ofLp 1 ^ 2 + x.ofLp 2 ^ 2) = -p * x.ofLp 2 ^ 2 + -p * (x.ofLp 0 ^ 2 + x.ofLp 1 ^ 2) -/ ring
  --> ⊢ √(π / p) • ↑(if a = b then ↑a.factorial / p ^ a * (π / p) else 0) = …
  · split_ifs <;> simp only [p32, Complex.real_smul] <;> push_cast <;> ring

lemma mom (a b : ℕ) {p : ℝ} (hp : 0 < p) (P : Space) : ∫ x, ga p P x • mon a b (wv x) =
    ∑ j ∈ range (b + 1), (a.choose j * b.choose j * j.factorial / p ^ j * p32 (π / p) : ℝ) •
      mon (a - j) (b - j) (wv P) := by
  rw [← integral_add_right_eq_self _ P]
  --> ⊢ ∫ (x : Space), ga p P (x + P) • mon a b (wv (x + P)) ∂volume = …
  have : ∀ x, ga p P (x + P) • mon a b (wv (x + P)) = ∑ j ∈ range (b + 1), ∑ i ∈ range (a + 1),
      (a.choose i * b.choose j * mon (a - i) (b - j) (wv P)) * (ga p 0 x • mon i j (wv x)) := by
    intro x
    --> x : Space
    simp only [mon, wv_add, map_add]
    --> ⊢ ga p P (x + P) • ((wv x + wv P) ^ a * ((starRingEnd ℂ) (wv x) + (starRingEnd ℂ) (wv P)) ^ b) = ∑ j ∈ range (b + 1), ∑ i ∈ range (a + 1), ↑(a.choose i) * ↑(b.choose j) * (wv P ^ (a - i) * (starRingEnd ℂ) (wv P) ^ (b - j)) * ga p 0 x • (wv x ^ i * (starRingEnd ℂ) (wv x) ^ j)
    rw [add_pow, add_pow, sum_mul_sum, sum_comm]
    --> ⊢ ga p P (x + P) • ∑ y ∈ range (b + 1), ∑ x_1 ∈ range (a + 1), wv x ^ x_1 * wv P ^ (a - x_1) * ↑(a.choose x_1) * ((starRingEnd ℂ) (wv x) ^ y * (starRingEnd ℂ) (wv P) ^ (b - y) * ↑(b.choose y)) = …
    simp only [ga, add_sub_cancel_right, sub_zero, Complex.real_smul, mul_sum]
    --> ⊢ ∑ x_1 ∈ range (b + 1), ∑ i ∈ range (a + 1), ↑(rexp (-p * ‖x‖ ^ 2)) * (wv x ^ i * wv P ^ (a - i) * ↑(a.choose i) * ((starRingEnd ℂ) (wv x) ^ x_1 * (starRingEnd ℂ) (wv P) ^ (b - x_1) * ↑(b.choose x_1))) = ∑ x_1 ∈ range (b + 1), ∑ x_2 ∈ range (a + 1), ↑(a.choose x_2) * ↑(b.choose x_1) * (wv P ^ (a - x_2) * (starRingEnd ℂ) (wv P) ^ (b - x_1)) * (↑(rexp (-p * ‖x‖ ^ 2)) * (wv x ^ x_2 * (starRingEnd ℂ) (wv x) ^ x_1))
    refine sum_congr rfl fun _ _ => sum_congr rfl fun _ _ => by ring
  simp only [this]
  --> ⊢ ∫ (x : Space), ∑ j ∈ range (b + 1), ∑ i ∈ range (a + 1), ↑(a.choose i) * ↑(b.choose j) * mon (a - i) (b - j) (wv P) * ga p 0 x • mon i j (wv x) ∂volume = …
  rw [integral_finset_sum _ fun j _ => integrable_finset_sum _ fun i _ => (mon_int i j hp 0).const_mul _]
  --> ⊢ ∑ i ∈ range (b + 1), ∫ (a_1 : Space), ∑ i_1 ∈ range (a + 1), ↑(a.choose i_1) * ↑(b.choose i) * mon (a - i_1) (b - i) (wv P) * ga p 0 a_1 • mon i_1 i (wv a_1) = …
  refine sum_congr rfl fun j _ => ?_
  --> j : ℕ;  x✝ : j ∈ range (b + 1)
  --> ⊢ ∫ (a_1 : Space), ∑ i ∈ range (a + 1), ↑(a.choose i) * ↑(b.choose j) * mon (a - i) (b - j) (wv P) * ga p 0 a_1 • mon i j (wv a_1) = …
  rw [integral_finset_sum _ fun i _ => (mon_int i j hp 0).const_mul _]
  --> ⊢ ∑ i ∈ range (a + 1), ∫ (a_1 : Space), … = …
  simp only [integral_const_mul, mom0 _ _ hp]
  --> ⊢ ∑ x ∈ range (a + 1), ↑(a.choose x) * ↑(b.choose j) * mon (a - x) (b - j) (wv P) * ↑(if x = j then ↑x.factorial / p ^ x * p32 (π / p) else 0) = …
  rw [sum_eq_single j (fun i _ h => by simp [h])
    (fun h => by simp [Nat.choose_eq_zero_of_lt (show a < j by simpa using h)])]
  --> ⊢ ↑(a.choose j) * ↑(b.choose j) * mon (a - j) (b - j) (wv P) * ↑(if j = j then ↑j.factorial / p ^ j * p32 (π / p) else 0) = …
  simp; /-> ⊢ … * (↑j.factorial / ↑p ^ j * ↑(p32 (π / p))) = … / ↑p ^ j * ↑(p32 (π / p)) * mon (a - j) (b - j) (wv P) -/ ring

lemma Yrho (m a k x) : YY m a x * rho x ^ k = ((-Complex.I) ^ a * mon (m + k) k (wv x)).re := by
  rw [YY, ← Complex.re_mul_ofReal, rho]; push_cast; rw [← Complex.mul_conj, mon]; congr 1; /-> ⊢ (-Complex.I) ^ a * wv x ^ m * (wv x * (starRingEnd ℂ) (wv x)) ^ k = (-Complex.I) ^ a * (wv x ^ (m + k) * (starRingEnd ℂ) (wv x) ^ k) -/ ring

lemma gk_int (m a k : ℕ) {p : ℝ} (hp : 0 < p) (P : Space) : ∫ x, gk m a k p P x =
    ∑ j ∈ range (k + 1), (m + k).choose j * k.choose j * j.factorial / p ^ j * p32 (π / p) *
      (YY m a P * rho P ^ (k - j)) := by
  have := integral_re ((mon_int (m + k) k hp P).const_mul ((-Complex.I) ^ a))
  --> this : ∫ (x : Space), RCLike.re ((-Complex.I) ^ a * ga p P x • mon (m + k) k (wv x)) = RCLike.re (∫ (x : Space), (-Complex.I) ^ a * ga p P x • mon (m + k) k (wv x))
  rw [integral_const_mul, mom _ _ hp, mul_sum, map_sum] at this
  --> this : … = ∑ x ∈ range (k + 1), RCLike.re ((-Complex.I) ^ a * (↑((m + k).choose x) * ↑(k.choose x) * ↑x.factorial / p ^ x * p32 (π / p)) • mon (m + k - x) (k - x) (wv P))
  simp only [mul_smul_comm, RCLike.re_to_complex, Complex.smul_re, smul_eq_mul] at this
  --> this : ∫ (x : Space), ga p P x * ((-Complex.I) ^ a * mon (m + k) k (wv x)).re = ∑ x ∈ range (k + 1), … * p32 (π / p) * ((-Complex.I) ^ a * mon (m + k - x) (k - x) (wv P)).re
  simp only [gk_apply _ _ _ hp, Yrho, this]
  --> ⊢ ∑ x ∈ range (k + 1), ↑((m + k).choose x) * ↑(k.choose x) * ↑x.factorial / p ^ x * p32 (π / p) * ((-Complex.I) ^ a * mon (m + k - x) (k - x) (wv P)).re = ∑ x ∈ range (k + 1), ↑((m + k).choose x) * ↑(k.choose x) * ↑x.factorial / p ^ x * p32 (π / p) * ((-Complex.I) ^ a * mon (m + (k - x)) (k - x) (wv P)).re
  refine sum_congr rfl fun j hj => ?_
  --> j : ℕ;  hj : j ∈ range (k + 1)
  --> ⊢ ↑((m + k).choose j) * ↑(k.choose j) * ↑j.factorial / p ^ j * p32 (π / p) * ((-Complex.I) ^ a * mon (m + k - j) (k - j) (wv P)).re = ↑((m + k).choose j) * ↑(k.choose j) * ↑j.factorial / p ^ j * p32 (π / p) * ((-Complex.I) ^ a * mon (m + (k - j)) (k - j) (wv P)).re
  rw [Nat.add_sub_assoc (Nat.lt_succ_iff.1 (mem_range.1 hj))]

def cs (a : ℕ) : ℝ := ((-Complex.I) ^ a).re
lemma YY_zero (a x) : YY 0 a x = cs a := by simp [YY, cs]
lemma YY_scale {x y : Space} {c : ℝ} (h : wv x = c * wv y) (m a) : YY m a x = c ^ m * YY m a y := by
  rw [YY, YY, ← Complex.re_ofReal_mul, h]; congr 1; push_cast; /-> ⊢ (-Complex.I) ^ a * (↑c * wv y) ^ m = ↑c ^ m * ((-Complex.I) ^ a * wv y ^ m) -/ ring

lemma gk_int0 (m a k : ℕ) {p : ℝ} (hp : 0 < p) {P : Space} (hP : wv P = 0) : ∫ x, gk m a k p P x =
    (if m = 0 then cs a else 0) * (k.factorial / p ^ k * p32 (π / p)) := by
  rw [gk_int _ _ _ hp]
  --> ⊢ ∑ j ∈ range (k + 1), ↑((m + k).choose j) * ↑(k.choose j) * ↑j.factorial / p ^ j * p32 (π / p) * (YY m a P * rho P ^ (k - j)) = …
  split_ifs with h
  --> h : m = 0
  --> ⊢ ∑ j ∈ range (k + 1), ↑((m + k).choose j) * ↑(k.choose j) * ↑j.factorial / p ^ j * p32 (π / p) * (YY m a P * rho P ^ (k - j)) = cs a * (↑k.factorial / p ^ k * p32 (π / p))
  · rw [sum_range_succ, sum_eq_zero fun j hj => by
      --> j : ℕ;  hj : j ∈ range k
      --> ⊢ ↑((m + k).choose j) * ↑(k.choose j) * ↑j.factorial / p ^ j * p32 (π / p) * (YY m a P * rho P ^ (k - j)) = 0
      simp [rho, hP, show k - j ≠ 0 by have := mem_range.1 hj; /-> this : j < k -/ omega]]
    --> ⊢ 0 + ↑((m + k).choose k) * ↑(k.choose k) * ↑k.factorial / p ^ k * p32 (π / p) * (YY m a P * rho P ^ (k - k)) = …
    simp [h, YY_zero]; /-> ⊢ ↑k.factorial / p ^ k * p32 (π / p) * cs a = cs a * (↑k.factorial / p ^ k * p32 (π / p)) -/ ring
  --> h : ¬m = 0
  --> ⊢ ∑ j ∈ range (k + 1), ↑((m + k).choose j) * ↑(k.choose j) * ↑j.factorial / p ^ j * p32 (π / p) * (YY m a P * rho P ^ (k - j)) = 0 * (↑k.factorial / p ^ k * p32 (π / p))
  · simp [YY, hP, h]

lemma YY_mul (d m a b : ℕ) (x : Space) : YY (d + m) a x * YY m b x =
    (YY (d + m + m) (a + b) x + YY d (a + 3 * b) x * rho x ^ m) / 2 := by
  have h : ∀ z w : ℂ, z.re * w.re = ((z * w).re + (z * starRingEnd ℂ w).re) / 2 := by
    intro z w; /-> z w : ℂ -/ simp
  rw [Yrho]; unfold YY; rw [h]
  --> ⊢ (((-Complex.I) ^ a * wv x ^ (d + m) * ((-Complex.I) ^ b * wv x ^ m)).re + ((-Complex.I) ^ a * wv x ^ (d + m) * (starRingEnd ℂ) ((-Complex.I) ^ b * wv x ^ m)).re) / 2 = (((-Complex.I) ^ (a + b) * wv x ^ (d + m + m)).re + ((-Complex.I) ^ (a + 3 * b) * mon (d + m) m (wv x)).re) / 2
  congr 3
  --> ⊢ (-Complex.I) ^ a * wv x ^ (d + m) * ((-Complex.I) ^ b * wv x ^ m) = (-Complex.I) ^ (a + b) * wv x ^ (d + m + m)
  · ring
  --> ⊢ (-Complex.I) ^ a * wv x ^ (d + m) * … = (-Complex.I) ^ (a + 3 * b) * mon (d + m) m (wv x)
  · rw [pow_add _ a, pow_mul, show (-Complex.I) ^ 3 = Complex.I by simp [pow_succ], mon]
    --> ⊢ … = (-Complex.I) ^ a * Complex.I ^ b * (wv x ^ (d + m) * (starRingEnd ℂ) (wv x) ^ m)
    simp only [map_mul, map_pow, map_neg, Complex.conj_I, neg_neg]; /-> ⊢ (-Complex.I) ^ a * wv x ^ (d + m) * (Complex.I ^ b * (starRingEnd ℂ) (wv x) ^ m) = … -/ ring

def angc (m a m' b : ℕ) : ℝ := if m = m' ∧ a = b then (if m = 0 then 1 - a else 1 / 2) else 0
lemma angc_symm (m a m' b) : angc m a m' b = angc m' b m a := by
  unfold angc; /-> ⊢ (if m = m' ∧ a = b then if m = 0 then 1 - ↑a else 1 / 2 else 0) = if m' = m ∧ b = a then if m' = 0 then 1 - ↑b else 1 / 2 else 0 -/ grind

lemma YY_int (m m' k : ℕ) {a b : ℕ} (ha : a < 2) (hb : b < 2) {p : ℝ} (hp : 0 < p) {P : Space} (hP : wv P = 0) :
    ∫ x, ga p P x * (YY m a x * YY m' b x * rho x ^ k) =
    angc m a m' b * ((m + k).factorial / p ^ (m + k) * p32 (π / p)) := by
  wlog h : m' ≤ m generalizing m m' a b
  --> this : ∀ (m m' : ℕ) {a b : ℕ}, a < 2 → b < 2 → m' ≤ m → ∫ (x : Space), ga p P x * (YY m a x * YY m' b x * rho x ^ k) = angc m a m' b * (↑(m + k).factorial / p ^ (m + k) * p32 (π / p))
  --> h : ¬m' ≤ m
  · simp only [mul_comm (YY m a _)]
    --> ⊢ ∫ (x : Space), ga p P x * (YY m' b x * YY m a x * rho x ^ k) = …
    rw [this m' m hb ha (by omega)]; /-> ⊢ angc m' b m a * (↑(m' + k).factorial / p ^ (m' + k) * p32 (π / p)) = … -/ simp [angc, show m ≠ m' by omega, show m' ≠ m by omega]
  --> h : m' ≤ m
  obtain ⟨d, rfl⟩ := Nat.exists_eq_add_of_le' h
  --> d : ℕ;  h : m' ≤ d + m'
  --> ⊢ ∫ (x : Space), ga p P x * (YY (d + m') a x * YY m' b x * rho x ^ k) = angc (d + m') a m' b * (↑(d + m' + k).factorial / p ^ (d + m' + k) * p32 (π / p))
  have : ∀ x, ga p P x * (YY (d + m') a x * YY m' b x * rho x ^ k) =
      (gk (d + m' + m') (a + b) k p P x + gk d (a + 3 * b) (m' + k) p P x) / 2 := by
    intro x; simp only [YY_mul, gk_apply _ _ _ hp]; /-> x : Space  ⊢ ga p P x * ((YY (d + m' + m') (a + b) x + YY d (a + 3 * b) x * rho x ^ m') / 2 * rho x ^ k) = (ga p P x * (YY (d + m' + m') (a + b) x * rho x ^ k) + ga p P x * (YY d (a + 3 * b) x * rho x ^ (m' + k))) / 2 -/ ring
  simp only [this]
  --> ⊢ ∫ (x : Space), ((gk (d + m' + m') (a + b) k p P) x + (gk d (a + 3 * b) (m' + k) p P) x) / 2 = …
  rw [integral_div, integral_add (SchwartzMap.integrable _) (SchwartzMap.integrable _),
    gk_int0 _ _ _ hp hP, gk_int0 _ _ _ hp hP]
  --> ⊢ ((if d + m' + m' = 0 then cs (a + b) else 0) * (↑k.factorial / p ^ k * p32 (π / p)) + (if d = 0 then cs (a + 3 * b) else 0) * (↑(m' + k).factorial / p ^ (m' + k) * p32 (π / p))) / 2 = …
  by_cases hd : d = 0
  --> hd : d = 0
  · subst hd
    --> h : m' ≤ 0 + m'
    --> this : ∀ (x : Space), ga p P x * (YY (0 + m') a x * YY m' b x * rho x ^ k) = ((gk (0 + m' + m') (a + b) k p P) x + (gk 0 (a + 3 * b) (m' + k) p P) x) / 2
    --> ⊢ ((if 0 + m' + m' = 0 then cs (a + b) else 0) * … + (if 0 = 0 then cs (a + 3 * b) else 0) * …) / 2 = angc (0 + m') a m' b * (↑(0 + m' + k).factorial / p ^ (0 + m' + k) * p32 (π / p))
    by_cases hm : m' = 0 <;> interval_cases a <;> interval_cases b <;>
      simp [angc, cs, hm, pow_succ] <;> ring
  --> hd : ¬d = 0
  · simp [angc, hd]

def ang (m a m' b : ℕ) (P : Space) (v : ℝ) : ℝ :=
  if m = 0 ∨ m' = 0 then YY m a P * YY m' b P else angc m a m' b * m.factorial * v ^ m

lemma ang_int (m m' : ℕ) {a b : ℕ} (ha : a < 2) (hb : b < 2) {p : ℝ} (hp : 0 < p) {P : Space}
    (hP : m ≠ 0 → m' ≠ 0 → wv P = 0) :
    ∫ x, ga p P x * (YY m a x * YY m' b x) = ang m a m' b P (1 / p) * p32 (π / p) := by
  have h0 : ∀ m a, ∫ x, ga p P x * YY m a x = p32 (π / p) * YY m a P := fun m a => by
    --> ha : a✝ < 2;  hP : m✝ ≠ 0 → m' ≠ 0 → wv P = 0
    --> ⊢ ∫ (x : Space), ga p P x * YY m a x = p32 (π / p) * YY m a P
    simpa [gk_apply _ _ _ hp] using gk_int m a 0 hp P
  unfold ang; split_ifs with h
  --> h : m = 0 ∨ m' = 0
  --> ⊢ ∫ (x : Space), ga p P x * (YY m a x * YY m' b x) = YY m a P * YY m' b P * p32 (π / p)
  · rcases h with rfl | rfl
    --> hP : 0 ≠ 0 → m' ≠ 0 → wv P = 0
    --> ⊢ ∫ (x : Space), ga p P x * (YY 0 a x * YY m' b x) = YY 0 a P * YY m' b P * p32 (π / p)
    · simp only [YY_zero, mul_left_comm _ (cs a), integral_const_mul, h0]; /-> ⊢ cs a * (p32 (π / p) * YY m' b P) = cs a * YY m' b P * p32 (π / p) -/ ring
    --> hP : m ≠ 0 → 0 ≠ 0 → wv P = 0
    --> ⊢ ∫ (x : Space), ga p P x * (YY m a x * YY 0 b x) = YY m a P * YY 0 b P * p32 (π / p)
    · simp only [YY_zero, ← mul_assoc, integral_mul_const, h0]; /-> ⊢ p32 (π / p) * YY m a P * cs b = YY m a P * cs b * p32 (π / p) -/ ring
  --> h : ¬(m = 0 ∨ m' = 0)
  --> ⊢ ∫ (x : Space), ga p P x * (YY m a x * YY m' b x) = angc m a m' b * ↑m.factorial * (1 / p) ^ m * p32 (π / p)
  · have := YY_int m m' 0 ha hb hp (hP (by tauto) (by tauto))
    --> this : ∫ (x : Space), ga p P x * (YY m a x * YY m' b x * rho x ^ 0) = angc m a m' b * (↑(m + 0).factorial / p ^ (m + 0) * p32 (π / p))
    simp only [pow_zero, mul_one, add_zero] at this
    --> this : ∫ (x : Space), ga p P x * (YY m a x * YY m' b x) = angc m a m' b * (↑m.factorial / p ^ m * p32 (π / p))
    rw [this]; /-> ⊢ angc m a m' b * (↑m.factorial / p ^ m * p32 (π / p)) = … -/ ring

lemma ang_scale (m a m' b : ℕ) {P Q : Space} {c : ℝ} (h : wv P = c * wv Q) (v : ℝ) :
    ang m a m' b P (c * v) = c ^ max m m' * ang m a m' b Q v := by
  unfold ang; split_ifs with h1
  --> h1 : m = 0 ∨ m' = 0  ⊢ YY m a P * YY m' b P = c ^ max m m' * (YY m a Q * YY m' b Q)
  · simp only [YY_scale h]; /-> ⊢ c ^ m * YY m a Q * (c ^ m' * YY m' b Q) = c ^ max m m' * (YY m a Q * YY m' b Q) -/ rcases h1 with rfl | rfl <;> simp <;> ring
  --> h1 : ¬(m = 0 ∨ m' = 0)
  --> ⊢ angc m a m' b * ↑m.factorial * (c * v) ^ m = c ^ max m m' * (angc m a m' b * ↑m.factorial * v ^ m)
  · by_cases h2 : m = m'
    --> h2 : m = m'
    · simp [h2]; /-> ⊢ angc m' a m' b * ↑m'.factorial * (c * v) ^ m' = c ^ m' * (angc m' a m' b * ↑m'.factorial * v ^ m') -/ ring
    --> h2 : ¬m = m'
    · simp [angc, h2]
section lap
variable {α : Type*} [MeasureSpace α] [SigmaFinite (volume : Measure α)]

lemma lap_int {D X : α → ℝ} (hD : Integrable D) (hX : Measurable X) (h0 : ∀ x, 0 ≤ X x) {t : ℝ} (ht : 0 ≤ t) :
    Integrable fun x => D x * exp (-t * X x) :=
  hD.mul_bdd (c := 1) (Measurable.aestronglyMeasurable (by fun_prop)) (ae_of_all _ fun x => by
    --> ⊢ ‖rexp (-t * X x)‖ ≤ 1
    simpa using mul_nonneg ht (h0 x))

lemma lap_deriv {D X : α → ℝ} (hD : Integrable D) (hX : Measurable X) (h0 : ∀ x, 0 ≤ X x) {t d : ℝ} (ht : 0 < t)
    {g : ℝ → ℝ} (hg : ∀ s > 0, ∫ x, D x * exp (-s * X x) = g s) (hd : HasDerivAt g (-d) t) :
    ∫ x, D x * X x * exp (-t * X x) = d := by
  have := (hasDerivAt_integral_of_dominated_loc_of_deriv_le (μ := volume) (x₀ := t)
    (F := fun s x => D x * exp (-s * X x)) (F' := fun s x => -(D x * X x * exp (-s * X x)))
    (bound := fun x => |D x| * (2 / t)) (Ioi_mem_nhds (half_lt_self ht))
    (Eventually.of_forall fun s => hD.1.mul (Measurable.aestronglyMeasurable (by fun_prop)))
    (lap_int hD hX h0 ht.le)
    ((hD.1.mul hX.aestronglyMeasurable).mul (Measurable.aestronglyMeasurable (by fun_prop))).neg
    (ae_of_all _ fun x s (hs : t / 2 < s) => by
      --> x : α;  s : ℝ;  hs : t / 2 < s  ⊢ ‖-(D x * X x * rexp (-s * X x))‖ ≤ |D x| * (2 / t)
      simp only [norm_neg, norm_mul, norm_eq_abs, abs_exp, abs_of_nonneg (h0 x), mul_assoc]
      --> ⊢ |D x| * (X x * rexp (-s * X x)) ≤ |D x| * (2 / t)
      gcongr
      --> ⊢ X x * rexp (-s * X x) ≤ 2 / t
      rw [neg_mul, exp_neg, ← div_eq_mul_inv, div_le_div_iff₀ (exp_pos _) ht]
      --> ⊢ X x * t ≤ 2 * rexp (s * X x)
      nlinarith [add_one_le_exp (s * X x), h0 x])
    (hD.abs.mul_const _)
    (ae_of_all _ fun x s _ =>
      (((hasDerivAt_neg s).mul_const (X x)).exp.const_mul (D x)).congr_deriv (by ring))).2
  --> this : HasDerivAt (fun n => ∫ (a : α), D a * rexp (-n * X a)) (∫ (a : α), -(D a * X a * rexp (-t * X a))) t
  have := (hd.congr_of_eventuallyEq (eventually_of_mem (Ioi_mem_nhds ht) hg)).unique this
  --> this : -d = ∫ (a : α), -(D a * X a * rexp (-t * X a))
  rw [integral_neg] at this; /-> this : -d = -∫ (a : α), D a * X a * rexp (-t * X a) -/ linarith

lemma coul {D r : α → ℝ} (hD : Measurable D) (hr : Measurable r) (h0 : ∀ᵐ x, 0 < r x)
    (hi : Integrable fun x => 1 / r x * D x) {v : ℝ} (hv : 0 < v) {h : ℝ → ℝ} (hh : Continuous h)
    (hg : ∀ s > 0, ∫ x, D x * exp (-s * r x ^ 2) = p32 (1 / (1 + s * v)) * h (1 - 1 / (1 + s * v))) :
    ∫ x, 1 / r x * D x = 2 / √π / √v * ∫ t in (0:ℝ)..1, h (t ^ 2) := by
  have g1 : ∀ ρ : ℝ, 0 < ρ → ∫ s in Set.Ioi (0:ℝ), exp (-ρ ^ 2 * s ^ 2) = √π / 2 * (1 / ρ) := by
    intro ρ hρ; rw [integral_gaussian_Ioi, sqrt_div pi_pos.le, sqrt_sq hρ.le]; /-> ρ : ℝ;  hρ : 0 < ρ  ⊢ √π / ρ / 2 = √π / 2 * (1 / ρ) -/ ring
  have hI : Integrable (Function.uncurry fun x (s : ℝ) => D x * exp (-r x ^ 2 * s ^ 2))
      (volume.prod (volume.restrict (Set.Ioi 0))) := by
    refine (integrable_prod_iff (Measurable.aestronglyMeasurable (by fun_prop))).2 ⟨?_, ?_⟩
    --> ⊢ ∀ᵐ (x : α), Integrable (fun y => Function.uncurry (fun x s => D x * rexp (-r x ^ 2 * s ^ 2)) (x, y)) (volume.restrict (Set.Ioi 0))
    · filter_upwards [h0] with x hx
      --> x : α;  hx : 0 < r x
      exact ((integrable_exp_neg_mul_sq (pow_pos hx 2)).const_mul (D x)).integrableOn
    --> ⊢ Integrable (fun x => ∫ (y : ℝ) in Set.Ioi 0, ‖Function.uncurry (fun x s => D x * rexp (-r x ^ 2 * s ^ 2)) (x, y)‖) volume
    · refine (hi.abs.const_mul (√π / 2)).congr ?_
      --> ⊢ (fun x => √π / 2 * |1 / r x * D x|) =ᵐ[volume] fun x => …
      filter_upwards [h0] with x hx
      --> x : α;  hx : 0 < r x  ⊢ √π / 2 * |1 / r x * D x| = …
      simp only [Function.uncurry_apply_pair, norm_mul, norm_eq_abs, abs_exp, integral_const_mul, g1 _ hx,
        abs_mul, abs_of_pos (one_div_pos.2 hx)]; /-> ⊢ √π / 2 * (1 / r x * |D x|) = |D x| * (√π / 2 * (1 / r x)) -/ ring
  have sv := sqrt_pos.2 hv
  --> sv : 0 < √v
  have e1 : ∀ s ∈ Set.Ioi (0:ℝ), ∫ x, D x * exp (-r x ^ 2 * s ^ 2) =
      p32 (1 / (1 + s ^ 2 * v)) * h (1 - 1 / (1 + s ^ 2 * v)) := fun s hs => by
    --> s : ℝ;  hs : s ∈ Set.Ioi 0
    --> ⊢ ∫ (x : α), D x * rexp (-r x ^ 2 * s ^ 2) = p32 (1 / (1 + s ^ 2 * v)) * h (1 - 1 / (1 + s ^ 2 * v))
    rw [← hg _ (pow_pos hs 2)]; congr 1; ext x; congr 2; /-> x : α  ⊢ -r x ^ 2 * s ^ 2 = -s ^ 2 * r x ^ 2 -/ ring
  have e2 := integral_integral_swap hI
  --> e2 : ∫ (x : α), ∫ (y : ℝ) in Set.Ioi 0, D x * rexp (-r x ^ 2 * y ^ 2) = ∫ (y : ℝ) in Set.Ioi 0, ∫ (x : α), D x * rexp (-r x ^ 2 * y ^ 2)
  rw [setIntegral_congr_fun measurableSet_Ioi e1,
    integral_congr_ae (g := fun x => √π / 2 * (1 / r x * D x)) (by
      --> e2 : … = ∫ (x : ℝ) in Set.Ioi 0, p32 (1 / (1 + x ^ 2 * v)) * h (1 - 1 / (1 + x ^ 2 * v)) ∂volume
      --> ⊢ (fun x => ∫ (y : ℝ) in Set.Ioi 0, D x * rexp (-r x ^ 2 * y ^ 2)) =ᵐ[volume] fun x => √π / 2 * (1 / r x * D x)
      filter_upwards [h0] with x hx; rw [integral_const_mul, g1 _ hx]; ring), integral_const_mul] at e2
  --> e2 : √π / 2 * ∫ (a : α), 1 / r a * D a = ∫ (x : ℝ) in Set.Ioi 0, p32 (1 / (1 + x ^ 2 * v)) * h (1 - 1 / (1 + x ^ 2 * v)) ∂volume
  have hH := fun u => ((show Continuous fun t : ℝ => h (t ^ 2) by fun_prop).integral_hasStrictDerivAt 0 u).hasDerivAt
  --> hH : ∀ (u : ℝ), HasDerivAt (fun u => ∫ (x : ℝ) in 0..u, h (x ^ 2)) (h (u ^ 2)) u
  rw [integral_Ioi_of_hasDerivAt_of_tendsto' (f := fun s => (∫ t in (0:ℝ)..sin (arctan (s * √v)), h (t ^ 2)) / √v)
    (m := (∫ t in (0:ℝ)..1, h (t ^ 2)) / √v) ?_
    (IntegrableOn.congr_fun hI.integral_prod_right e1 measurableSet_Ioi) ?_] at e2
  --> e2 : √π / 2 * ∫ (a : α), 1 / r a * D a = (∫ (t : ℝ) in 0..1, h (t ^ 2)) / √v - (∫ (t : ℝ) in 0..sin (arctan (0 * √v)), h (t ^ 2)) / √v
  · have := sqrt_pos.2 pi_pos
    --> this : 0 < √π
    simp only [zero_mul, arctan_zero, sin_zero, intervalIntegral.integral_same, zero_div, sub_zero] at e2
    --> e2 : √π / 2 * ∫ (a : α), 1 / r a * D a = (∫ (t : ℝ) in 0..1, h (t ^ 2)) / √v
    rw [div_mul_comm, ← e2]; generalize (∫ x, 1 / r x * D x) = z; /-> z : ℝ  ⊢ z = √π / 2 * z * (2 / √π) -/ field_simp
  --> ⊢ ∀ x ∈ Set.Ici 0, HasDerivAt (fun s => (∫ (t : ℝ) in 0..sin (arctan (s * √v)), h (t ^ 2)) / √v) (p32 (1 / (1 + x ^ 2 * v)) * h (1 - 1 / (1 + x ^ 2 * v))) x
  · intro s _
    --> s : ℝ;  a✝ : s ∈ Set.Ici 0
    --> ⊢ HasDerivAt … (p32 (1 / (1 + s ^ 2 * v)) * h (1 - 1 / (1 + s ^ 2 * v))) s
    refine (((hH _).comp s ((hasDerivAt_id' s).mul_const √v).arctan.sin).div_const √v).congr_deriv ?_
    --> ⊢ h (sin (arctan (s * √v)) ^ 2) * (cos (arctan (s * √v)) * (1 / (1 + (s * √v) ^ 2) * (1 * √v))) / √v = p32 (1 / (1 + s ^ 2 * v)) * h (1 - 1 / (1 + s ^ 2 * v))
    have hp : 0 < 1 + s ^ 2 * v := by positivity
    rw [sin_sq, cos_sq_arctan, cos_arctan, mul_pow, sq_sqrt hv.le, p32, sqrt_div zero_le_one, sqrt_one]
    --> ⊢ h (1 - 1 / (1 + s ^ 2 * v)) * (1 / √(1 + s ^ 2 * v) * (1 / (1 + s ^ 2 * v) * (1 * √v))) / √v = 1 / (1 + s ^ 2 * v) * (1 / √(1 + s ^ 2 * v)) * h (1 - 1 / (1 + s ^ 2 * v))
    generalize h _ = z; /-> z : ℝ  ⊢ z * … / √v = … * z -/ field_simp
  --> ⊢ Tendsto (fun s => (∫ (t : ℝ) in 0..sin (arctan (s * √v)), h (t ^ 2)) / √v) atTop (𝓝 ((∫ (t : ℝ) in 0..1, h (t ^ 2)) / √v))
  · refine ((hH 1).continuousAt.tendsto.comp ?_).div_const _
    --> ⊢ Tendsto (fun s => sin (arctan (s * √v))) atTop (𝓝 1)
    rw [← sin_pi_div_two]
    --> ⊢ Tendsto (fun s => sin (arctan (s * √v))) atTop (𝓝 (sin (π / 2)))
    exact (continuous_sin.tendsto _).comp ((tendsto_arctan_atTop.mono_right nhdsWithin_le_nhds).comp
      (tendsto_id.atTop_mul_const sv))

open Polynomial

def Bo (x : ℝ) : ℝ[X] →ₗ[ℝ] ℝ where
  toFun P := ∫ t in (0:ℝ)..1, P.eval (t ^ 2) * exp (-x * t ^ 2)
  map_add' P Q := by
    --> ⊢ ∫ (t : ℝ) in 0..1, eval (t ^ 2) (P + Q) * rexp (-x * t ^ 2) = (∫ (t : ℝ) in 0..1, eval (t ^ 2) P * rexp (-x * t ^ 2)) + ∫ (t : ℝ) in 0..1, eval (t ^ 2) Q * rexp (-x * t ^ 2)
    simp only [eval_add, add_mul]
    --> ⊢ ∫ (t : ℝ) in 0..1, eval (t ^ 2) P * rexp (-x * t ^ 2) + eval (t ^ 2) Q * rexp (-x * t ^ 2) = …
    exact intervalIntegral.integral_add (Continuous.intervalIntegrable (by fun_prop) _ _)
      (Continuous.intervalIntegrable (by fun_prop) _ _)
  map_smul' c P := by simp [mul_assoc]

def Lam (op : ℕ) (v x : ℝ) : ℝ[X] →ₗ[ℝ] ℝ := if op = 0 then (2 / √π / √v) • Bo x else
  (2 / √π / √v * v) • Bo x ∘ₗ (LinearMap.mulLeft ℝ (C (3 / 2) * (1 - X) + C x * (1 - X) ^ 2) -
    LinearMap.mulLeft ℝ ((1 - X) ^ 2) ∘ₗ derivative)

lemma p32_deriv {f : ℝ → ℝ} {f' t : ℝ} (h : HasDerivAt f f' t) (h0 : 0 < f t) :
    HasDerivAt (fun s => p32 (f s)) (3 / 2 * p32 (f t) * f' / f t) t := by
  refine (h.mul (h.sqrt h0.ne')).congr_deriv ?_
  --> ⊢ f' * √(f t) + f t * (f' / (2 * √(f t))) = 3 / 2 * p32 (f t) * f' / f t
  have := sqrt_pos.2 h0
  --> this : 0 < √(f t)
  unfold p32; field_simp; rw [sq_sqrt h0.le]; /-> ⊢ f' * (f t * 2 + f t) = f' * f t * 3 -/ ring

lemma radial {D r : α → ℝ} (hD : Measurable D) (hD1 : Integrable D) (hr : Measurable r) (h0 : ∀ᵐ x, 0 < r x) (op : ℕ)
    (hi : Integrable fun x => kr op (r x) * D x) {v : ℝ} (hv : 0 < v) (y : ℝ) (P : ℝ[X])
    (hg : ∀ s > 0, ∫ x, D x * exp (-s * r x ^ 2) =
      p32 (1 / (1 + s * v)) * (P.eval (1 - 1 / (1 + s * v)) * exp (-y * (1 - 1 / (1 + s * v))))) :
    ∫ x, kr op (r x) * D x = Lam op v y P := by
  by_cases ho : op = 0 <;> simp only [kr, Lam, ho, if_true, if_false] at hi ⊢
  --> ho : op = 0;  hi : Integrable (fun x => 1 / r x * D x) volume
  --> ⊢ ∫ (x : α), 1 / r x * D x = ((2 / √π / √v) • Bo y) P
  · exact coul hD hr h0 hi hv (h := fun u => P.eval u * exp (-y * u)) (by fun_prop) hg
  --> ho : ¬op = 0;  hi : Integrable (fun x => r x * D x) volume
  --> ⊢ ∫ (x : α), r x * D x = ((2 / √π / √v * v) • Bo y ∘ₗ (LinearMap.mulLeft ℝ (C (3 / 2) * (1 - X) + C y * (1 - X) ^ 2) - LinearMap.mulLeft ℝ ((1 - X) ^ 2) ∘ₗ derivative)) P
  have e : ∀ x, r x * D x = 1 / r x * (D x * r x ^ 2) := fun x => by
    --> x : α  ⊢ r x * D x = 1 / r x * (D x * r x ^ 2)
    by_cases h : r x = 0
    --> h : r x = 0
    · simp [h]
    --> h : ¬r x = 0
    · field_simp
  simp only [e] at hi ⊢
  --> hi : Integrable (fun x => 1 / r x * (D x * r x ^ 2)) volume
  --> ⊢ ∫ (x : α), 1 / r x * (D x * r x ^ 2) = …
  rw [coul (by fun_prop) hr h0 hi hv (h := fun u => v * (((C (3 / 2) * (1 - X) + C y * (1 - X) ^ 2) * P -
    (1 - X) ^ 2 * derivative P).eval u * exp (-y * u))) (by fun_prop), intervalIntegral.integral_const_mul, ← mul_assoc]
  --> ⊢ 2 / √π / √v * v * ∫ (x : ℝ) in 0..1, eval (x ^ 2) (… * P - (1 - X) ^ 2 * derivative P) * rexp (-y * x ^ 2) = ((2 / √π / √v * v) • Bo y ∘ₗ (LinearMap.mulLeft ℝ (C (3 / 2) * (1 - X) + C y * (1 - X) ^ 2) - …)) P
  · rfl
  --> ⊢ ∀ s > 0, ∫ (x : α), D x * r x ^ 2 * rexp (-s * r x ^ 2) = p32 (1 / (1 + s * v)) * (v * (eval (1 - 1 / (1 + s * v)) (… * P - (1 - X) ^ 2 * derivative P) * rexp (-y * (1 - 1 / (1 + s * v)))))
  intro s hs
  --> s : ℝ;  hs : s > 0
  refine lap_deriv hD1 (hr.pow_const 2) (fun _ => sq_nonneg _) hs hg ?_
  --> ⊢ HasDerivAt (fun s => p32 (1 / (1 + s * v)) * (eval (1 - 1 / (1 + s * v)) P * rexp (-y * (1 - 1 / (1 + s * v))))) (-(p32 (1 / (1 + s * v)) * …)) s
  have hp : 0 < 1 + s * v := by positivity
  have d1 : HasDerivAt (fun s => 1 / (1 + s * v)) (-v * (1 / (1 + s * v)) ^ 2) s :=
    ((hasDerivAt_const s 1).div (((hasDerivAt_id' s).mul_const v).const_add 1) hp.ne').congr_deriv (by field_simp; /-> ⊢ 0 * (1 + s * v) - v = -v -/ ring)
  have hq := one_div_pos.2 hp
  --> hq : 0 < 1 / (1 + s * v)
  refine ((p32_deriv d1 hq).mul (((P.hasDerivAt _).comp s (d1.const_sub 1)).mul
    ((d1.const_sub 1).const_mul (-y)).exp)).congr_deriv ?_
  simp only [Pi.mul_apply, Function.comp, eval_sub, eval_mul, eval_add, eval_C, eval_pow, eval_one, eval_X]
  generalize 1 / (1 + s * v) = ρ at *
  --> ρ : ℝ;  d1 : HasDerivAt (fun s => 1 / (1 + s * v)) (-v * ρ ^ 2) s;  hq : 0 < ρ
  --> ⊢ 3 / 2 * p32 ρ * (-v * ρ ^ 2) / ρ * (eval (1 - ρ) P * rexp (-y * (1 - ρ))) + p32 ρ * (eval (1 - ρ) (derivative P) * -(-v * ρ ^ 2) * rexp (-y * (1 - ρ)) + eval (1 - ρ) P * (rexp (-y * (1 - ρ)) * (-y * -(-v * ρ ^ 2)))) = -(p32 ρ * (v * (((3 / 2 * (1 - (1 - ρ)) + y * (1 - (1 - ρ)) ^ 2) * eval (1 - ρ) P - (1 - (1 - ρ)) ^ 2 * eval (1 - ρ) (derivative P)) * rexp (-y * (1 - ρ)))))
  generalize exp _ = z; field_simp; /-> z : ℝ  ⊢ p32 ρ * ρ * z * (-(3 * eval (1 - ρ) P) + 2 * ρ * (eval (1 - ρ) (derivative P) + -(eval (1 - ρ) P * y))) = -(p32 ρ * z * (1 - (1 - ρ)) * (eval (1 - ρ) P * (3 + 2 * y * (1 - (1 - ρ))) - 2 * eval (1 - ρ) (derivative P) * (1 - (1 - ρ)))) -/ ring

open Numerics in
lemma boys_rec (n : ℕ) (x : ℝ) : (2 * n + 1) * boys n x - 2 * x * boys (n + 1) x = exp (-x) := …  -- left out, as it's proved elsewhere

open Numerics in
lemma boys_erf {x : ℝ} (hx : 0 < x) : boys 0 x = √π / 2 * erf √x / √x := by
  have h := sqrt_pos.2 hx; have := sqrt_pos.2 pi_pos
  have e := intervalIntegral.integral_comp_mul_left (a := 0) (b := 1) (fun t => exp (-t ^ 2)) h.ne'
  simp only [mul_pow, sq_sqrt hx.le, mul_zero, mul_one, smul_eq_mul] at e
  simp only [boys, erf, mul_zero, pow_zero, one_mul, neg_mul, e]; field_simp

open Numerics in
def Kq (op : ℕ) (x : ℝ) (n : ℕ) : ℝ := if op = 0 then boys n x else
  if n = 0 then (1 + x) * boys 0 x - x * boys 1 x else (boys n x - boys (n - 1) x) / 2

lemma Lam_pow (op : ℕ) (v x : ℝ) (n : ℕ) :
    Lam op v x (X ^ n) = (if op = 0 then 2 / √π / √v else 2 / √π * √v) * Kq op x n := by
  have hB : ∀ n, Bo x (X ^ n) = Numerics.boys n x := fun n => by simp [Bo, Numerics.boys, pow_mul]
  have hv : 2 / √π / √v * v = 2 / √π * √v := by rw [div_mul_comm, div_sqrt]; /-> ⊢ √v * (2 / √π) = 2 / √π * √v -/ ring
  by_cases ho : op = 0 <;> simp only [Kq, Lam, ho, if_true, if_false, LinearMap.smul_apply, hB, smul_eq_mul, hv]
  --> ho : ¬op = 0
  --> ⊢ 2 / √π * √v * (Bo x ∘ₗ (LinearMap.mulLeft ℝ (C (3 / 2) * (1 - X) + C x * (1 - X) ^ 2) - LinearMap.mulLeft ℝ ((1 - X) ^ 2) ∘ₗ derivative)) (X ^ n) = 2 / √π * √v * if n = 0 then (1 + x) * Numerics.boys 0 x - x * Numerics.boys 1 x else (Numerics.boys n x - Numerics.boys (n - 1) x) / 2
  congr 1
  --> ⊢ (Bo x ∘ₗ (LinearMap.mulLeft ℝ (C (3 / 2) * (1 - X) + C x * (1 - X) ^ 2) - LinearMap.mulLeft ℝ ((1 - X) ^ 2) ∘ₗ derivative)) (X ^ n) = if n = 0 then (1 + x) * Numerics.boys 0 x - x * Numerics.boys 1 x else (Numerics.boys n x - Numerics.boys (n - 1) x) / 2
  simp only [LinearMap.comp_apply, LinearMap.sub_apply, LinearMap.mulLeft_apply]
  --> ⊢ (Bo x) (… * X ^ n - (1 - X) ^ 2 * derivative (X ^ n)) = …
  rcases n with _ | n
  --> ⊢ (Bo x) (… * X ^ 0 - (1 - X) ^ 2 * derivative (X ^ 0)) = if 0 = 0 then … else (Numerics.boys 0 x - Numerics.boys (0 - 1) x) / 2
  · rw [show (C (3 / 2) * (1 - X) + C x * (1 - X) ^ 2) * X ^ 0 - (1 - X) ^ 2 * derivative (X ^ 0 : ℝ[X]) =
      (3 / 2 + x) • X ^ 0 - (3 / 2 + x + x) • X ^ 1 + x • X ^ 2 by simp only [smul_eq_C_mul, C_add]; simp; /-> ⊢ C (3 / 2) * (1 - X) + C x * (1 - X) ^ 2 = C (3 / 2) + C x - (C (3 / 2) + C x + C x) * X + C x * X ^ 2 -/ ring]
    --> ⊢ (Bo x) ((3 / 2 + x) • X ^ 0 - (3 / 2 + x + x) • X ^ 1 + x • X ^ 2) = …
    simp only [map_add, map_sub, map_smul, hB, smul_eq_mul, if_true]
    --> ⊢ (3 / 2 + x) * Numerics.boys 0 x - (3 / 2 + x + x) * Numerics.boys 1 x + x * Numerics.boys 2 x = …
    have h0 := boys_rec 0 x; have h1 := boys_rec 1 x
    --> h0 : (2 * ↑0 + 1) * Numerics.boys 0 x - 2 * x * Numerics.boys (0 + 1) x = rexp (-x)
    --> h1 : (2 * ↑1 + 1) * Numerics.boys 1 x - 2 * x * Numerics.boys (1 + 1) x = rexp (-x)
    push_cast at h0 h1; /-> h0 : (2 * 0 + 1) * Numerics.boys 0 x - 2 * x * Numerics.boys 1 x = rexp (-x);  h1 : (2 * 1 + 1) * Numerics.boys 1 x - 2 * x * Numerics.boys 2 x = rexp (-x) -/ linarith
  --> ⊢ (Bo x) (… * X ^ (n + 1) - (1 - X) ^ 2 * derivative (X ^ (n + 1))) = if n + 1 = 0 then … else (Numerics.boys (n + 1) x - Numerics.boys (n + 1 - 1) x) / 2
  · rw [show (C (3 / 2) * (1 - X) + C x * (1 - X) ^ 2) * X ^ (n + 1) - (1 - X) ^ 2 * derivative (X ^ (n + 1) : ℝ[X]) =
      (3 / 2 + x + (n + 1) + (n + 1)) • X ^ (n + 1) - (3 / 2 + x + x + (n + 1)) • X ^ (n + 1 + 1) + x • X ^ (n + 1 + 1 + 1)
        - (n + 1 : ℝ) • X ^ n by simp only [smul_eq_C_mul, C_add, derivative_X_pow_succ]; /-> ⊢ … - (1 - X) ^ 2 * ((C ↑n + C 1) * X ^ n) = (C (3 / 2) + C x + (C ↑n + C 1) + (C ↑n + C 1)) * X ^ (n + 1) - (C (3 / 2) + C x + C x + (C ↑n + C 1)) * X ^ (n + 1 + 1) + C x * X ^ (n + 1 + 1 + 1) - (C ↑n + C 1) * X ^ n -/ ring]
    --> ⊢ (Bo x) ((3 / 2 + x + (↑n + 1) + (↑n + 1)) • X ^ (n + 1) - (3 / 2 + x + x + (↑n + 1)) • X ^ (n + 1 + 1) + x • X ^ (n + 1 + 1 + 1) - (↑n + 1) • X ^ n) = …
    simp only [map_add, map_sub, map_smul, hB, smul_eq_mul, Nat.succ_ne_zero, if_false, Nat.add_sub_cancel]
    --> ⊢ (3 / 2 + x + (↑n + 1) + (↑n + 1)) * Numerics.boys (n + 1) x - (3 / 2 + x + x + (↑n + 1)) * Numerics.boys (n + 1 + 1) x + x * Numerics.boys (n + 1 + 1 + 1) x - (↑n + 1) * Numerics.boys n x = (Numerics.boys (n + 1) x - Numerics.boys n x) / 2
    have h0 := boys_rec n x; have h1 := boys_rec (n + 1) x; have h2 := boys_rec (n + 1 + 1) x
    --> h0 : (2 * ↑n + 1) * Numerics.boys n x - 2 * x * Numerics.boys (n + 1) x = rexp (-x)
    --> h1 : (2 * ↑(n + 1) + 1) * Numerics.boys (n + 1) x - 2 * x * Numerics.boys (n + 1 + 1) x = rexp (-x)
    --> h2 : (2 * ↑(n + 1 + 1) + 1) * Numerics.boys (n + 1 + 1) x - 2 * x * Numerics.boys (n + 1 + 1 + 1) x = rexp (-x)
    push_cast at h0 h1 h2; /-> h1 : (2 * (↑n + 1) + 1) * Numerics.boys (n + 1) x - 2 * x * Numerics.boys (n + 1 + 1) x = rexp (-x);  h2 : (2 * (↑n + 1 + 1) + 1) * Numerics.boys (n + 1 + 1) x - 2 * x * Numerics.boys (n + 1 + 1 + 1) x = rexp (-x) -/ linarith

def Bi (op : ℕ) (v x : ℝ) (a j d : ℕ) (c0 c1 : ℝ) : ℝ :=
  Lam op v x (X ^ a * ((C (-1) * X + 1) ^ j * (C c1 * X + C c0) ^ d))

lemma Bi_eq (op v x a j d c0 c1) : Bi op v x a j d c0 c1 = (if op = 0 then 2 / √π / √v else 2 / √π * √v) *
    ∑ f ∈ range (d + 1), d.choose f * c1 ^ f * c0 ^ (d - f) *
      ∑ e ∈ range (j + 1), j.choose e * (-1) ^ e * Kq op x (a + f + e) := by
  have : X ^ a * ((C (-1) * X + 1) ^ j * (C c1 * X + C c0) ^ d) = ∑ f ∈ range (d + 1), ∑ e ∈ range (j + 1),
      (d.choose f * c1 ^ f * c0 ^ (d - f) * (j.choose e * (-1) ^ e) : ℝ) • (X : ℝ[X]) ^ (a + f + e) := by
    rw [add_pow, add_pow, sum_mul_sum, sum_comm]
    --> ⊢ X ^ a * ∑ y ∈ range (d + 1), ∑ x ∈ range (j + 1), (C (-1) * X) ^ x * 1 ^ (j - x) * ↑(j.choose x) * ((C c1 * X) ^ y * C c0 ^ (d - y) * ↑(d.choose y)) = …
    simp only [mul_sum]
    --> ⊢ ∑ x ∈ range (d + 1), ∑ i ∈ range (j + 1), X ^ a * ((C (-1) * X) ^ i * 1 ^ (j - i) * ↑(j.choose i) * ((C c1 * X) ^ x * C c0 ^ (d - x) * ↑(d.choose x))) = …
    refine sum_congr rfl fun _ _ => sum_congr rfl fun _ _ => ?_
    --> x✝² : x✝³ ∈ range (d + 1);  x✝ : x✝¹ ∈ range (j + 1)
    --> ⊢ X ^ a * ((C (-1) * X) ^ x✝¹ * 1 ^ (j - x✝¹) * ↑(j.choose x✝¹) * ((C c1 * X) ^ x✝³ * C c0 ^ (d - x✝³) * ↑(d.choose x✝³))) = (↑(d.choose x✝³) * c1 ^ x✝³ * c0 ^ (d - x✝³) * (↑(j.choose x✝¹) * (-1) ^ x✝¹)) • X ^ (a + x✝³ + x✝¹)
    simp only [smul_eq_C_mul, map_mul, map_pow, map_natCast]; /-> ⊢ … = ↑(d.choose x✝³) * C c1 ^ x✝³ * C c0 ^ (d - x✝³) * (↑(j.choose x✝¹) * C (-1) ^ x✝¹) * X ^ (a + x✝³ + x✝¹) -/ ring
  simp only [Bi, this, map_sum, map_smul, Lam_pow, mul_sum, smul_eq_mul]
  --> ⊢ ∑ x_1 ∈ range (d + 1), ∑ x_2 ∈ range (j + 1), ↑(d.choose x_1) * c1 ^ x_1 * c0 ^ (d - x_1) * (↑(j.choose x_2) * (-1) ^ x_2) * (… * Kq op x (a + x_1 + x_2)) = ∑ x_1 ∈ range (d + 1), ∑ i ∈ range (j + 1), (if op = 0 then 2 / √π / √v else 2 / √π * √v) * (↑(d.choose x_1) * c1 ^ x_1 * c0 ^ (d - x_1) * (↑(j.choose i) * (-1) ^ i * Kq op x (a + x_1 + i)))
  exact sum_congr rfl fun _ _ => sum_congr rfl fun _ _ => by ring

def Sg (m a : ℕ) (p : ℝ) (A : Space) (m' b : ℕ) (q : ℝ) (B : Space) : ℝ :=
  ga (p * q / (p + q)) A B * (ang m a m' b ((p / (p + q)) • A + (q / (p + q)) • B) (1 / (p + q)) * p32 (π / (p + q)))

structure Ok (m a : ℕ) (p : ℝ) (A : Space) : Prop where
  a : a < 2
  p : 0 < p
  A : m ≠ 0 → wv A = 0

lemma gs_mul {m a p A m' b q B} (h : Ok m a p A) (k : Ok m' b q B) (x) : gs m a p A x * gs m' b q B x =
    ga (p * q / (p + q)) A B * (ga (p + q) ((p / (p + q)) • A + (q / (p + q)) • B) x * (YY m a x * YY m' b x)) := by
  rw [← mul_assoc, ← ga_mul (add_pos h.p k.p).ne', gs_apply _ _ h.p, gs_apply _ _ k.p]; /-> ⊢ ga p A x * YY m a x * (ga q B x * YY m' b x) = ga p A x * ga q B x * (YY m a x * YY m' b x) -/ ring

lemma II_gs {m a p A m' b q B} (h : Ok m a p A) (k : Ok m' b q B) :
    II (gs m a p A) (gs m' b q B) = Sg m a p A m' b q B := by
  simp only [II_apply, gs_mul h k, integral_const_mul]
  --> ⊢ ga (p * q / (p + q)) A B * ∫ (a_1 : Space), ga (p + q) ((p / (p + q)) • A + (q / (p + q)) • B) a_1 * (YY m a a_1 * YY m' b a_1) = Sg m a p A m' b q B
  rw [ang_int _ _ h.a k.a (add_pos h.p k.p) fun h1 h2 => by simp [h.A h1, k.A h2], Sg]

lemma VV_gs {m a p A m' b q B} (h : Ok m a p A) (k : Ok m' b q B) (op : ℕ) (R : ℝ) :
    VV op (ax R) (gs m a p A) (gs m' b q B) = Sg m a p A m' b q B *
      Bi op (1 / (p + q)) ((p + q) * ‖ax R - ((p / (p + q)) • A + (q / (p + q)) • B)‖ ^ 2) 0 (max m m') 0 1 1 := by
  have hp := add_pos h.p k.p
  --> hp : 0 < p + q
  rw [Bi, ← smul_eq_mul, ← map_smul]
  --> ⊢ … = (Lam op (1 / (p + q)) …) (Sg m a p A m' b q B • (X ^ 0 * ((C (-1) * X + 1) ^ max m m' * (C 1 * X + C 1) ^ 0)))
  refine radial ((sch_dom _).1.mul (sch_dom _).1) (sch_int _ _) (by fun_prop) (ae_ne1 _) op ((wt_ker op _).sint _ _)
    (one_div_pos.2 hp) _ _ fun s hs => ?_
  --> s : ℝ;  hs : s > 0
  --> ⊢ ∫ (x : Space), (⇑(gs m a p A) * ⇑(gs m' b q B)) x * rexp (-s * ‖x - ax R‖ ^ 2) = p32 (1 / (1 + s * (1 / (p + q)))) * (eval (1 - 1 / (1 + s * (1 / (p + q)))) … * rexp (-((p + q) * ‖ax R - ((p / (p + q)) • A + (q / (p + q)) • B)‖ ^ 2) * (1 - 1 / (1 + s * (1 / (p + q))))))
  have hP : m ≠ 0 → m' ≠ 0 → wv ((p / (p + q)) • A + (q / (p + q)) • B) = 0 := fun h1 h2 => by
    --> h1 : m ≠ 0;  h2 : m' ≠ 0  ⊢ wv ((p / (p + q)) • A + (q / (p + q)) • B) = 0
    simp [h.A h1, k.A h2]
  change ∫ x, gs m a p A x * gs m' b q B x * ga s (ax R) x = _
  --> ⊢ ∫ (x : Space), (gs m a p A) x * (gs m' b q B) x * ga s (ax R) x = …
  simp only [gs_mul h k, Sg]
  generalize (p / (p + q)) • A + (q / (p + q)) • B = P at *
  --> P : Space;  hP : m ≠ 0 → m' ≠ 0 → wv P = 0
  --> ⊢ ∫ (x : Space), ga (p * q / (p + q)) A B * (ga (p + q) P x * (YY m a x * YY m' b x)) * ga s (ax R) x = p32 (1 / (1 + s * (1 / (p + q)))) * (eval (1 - 1 / (1 + s * (1 / (p + q)))) ((ga (p * q / (p + q)) A B * (ang m a m' b P (1 / (p + q)) * p32 (π / (p + q)))) • …) * rexp (-((p + q) * ‖ax R - P‖ ^ 2) * (1 - 1 / (1 + s * (1 / (p + q))))))
  generalize ga (p * q / (p + q)) A B = K
  --> K : ℝ
  --> ⊢ ∫ (x : Space), K * … * ga s (ax R) x = p32 (1 / (1 + s * (1 / (p + q)))) * (eval (1 - 1 / (1 + s * (1 / (p + q)))) ((K * …) • …) * …)
  generalize p + q = u at *
  --> u : ℝ;  hp : 0 < u
  --> ⊢ ∫ (x : Space), K * (ga u P x * (YY m a x * YY m' b x)) * ga s (ax R) x = p32 (1 / (1 + s * (1 / u))) * (eval (1 - 1 / (1 + s * (1 / u))) ((K * (ang m a m' b P (1 / u) * p32 (π / u))) • …) * rexp (-(u * ‖ax R - P‖ ^ 2) * (1 - 1 / (1 + s * (1 / u)))))
  have hu := add_pos hp hs
  --> hu : 0 < u + s
  have e : ∀ x, K * (ga u P x * (YY m a x * YY m' b x)) * ga s (ax R) x = K * ga (u * s / (u + s)) P (ax R) *
      (ga (u + s) ((u / (u + s)) • P + (s / (u + s)) • ax R) x * (YY m a x * YY m' b x)) := fun x => by
    --> x : Space
    --> ⊢ … = K * ga (u * s / (u + s)) P (ax R) * (ga (u + s) ((u / (u + s)) • P + (s / (u + s)) • ax R) x * (YY m a x * YY m' b x))
    linear_combination K * (YY m a x * YY m' b x) * ga_mul hu.ne' P (ax R) x
  simp only [e, integral_const_mul]
  --> ⊢ K * ga (u * s / (u + s)) P (ax R) * ∫ (a_1 : Space), ga (u + s) ((u / (u + s)) • P + (s / (u + s)) • ax R) a_1 * (YY m a a_1 * YY m' b a_1) = …
  rw [ang_int _ _ h.a k.a hu fun h1 h2 => by simp [hP h1 h2],
    show 1 / (u + s) = u / (u + s) * (1 / u) by field_simp, ang_scale (Q := P) _ _ _ _ (by simp),
    show 1 / (1 + s * (1 / u)) = u / (u + s) by field_simp,
    show π / (u + s) = u / (u + s) * (π / u) by field_simp, ← p32_mul (by positivity), ga,
    show -(u * ‖ax R - P‖ ^ 2) * (1 - u / (u + s)) = -(u * s / (u + s)) * ‖ax R - P‖ ^ 2 by field_simp; /-> ⊢ -(‖ax R - P‖ ^ 2 * (u + s - u)) = -(‖ax R - P‖ ^ 2 * s) -/ ring]
  --> ⊢ K * rexp (-(u * s / (u + s)) * ‖ax R - P‖ ^ 2) * ((u / (u + s)) ^ max m m' * ang m a m' b P (1 / u) * (p32 (u / (u + s)) * p32 (π / u))) = p32 (u / (u + s)) * (eval (1 - u / (u + s)) … * rexp (-(u * s / (u + s)) * ‖ax R - P‖ ^ 2))
  simp; /-> ⊢ K * rexp (-(u * s / (u + s) * ‖ax R - P‖ ^ 2)) * ((u / (u + s)) ^ max m m' * ang m a m' b P u⁻¹ * (p32 (u / (u + s)) * p32 (π / u))) = p32 (u / (u + s)) * (K * (ang m a m' b P u⁻¹ * p32 (π / u)) * (u / (u + s)) ^ max m m' * rexp (-(u * s / (u + s) * ‖ax R - P‖ ^ 2))) -/ ring

lemma conv_gk (m a k : ℕ) {p g : ℝ} (hp : 0 < p) (hg : 0 < g) {P : Space} (hP : wv P = 0 ∨ m = 0 ∧ k = 0) (y : Space) :
    ∫ x, gk m a k p P x * ga g y x = ∑ j ∈ range (k + 1), (m + k).choose j * k.choose j * j.factorial / (p + g) ^ j *
      p32 (π / (p + g)) * (g / (p + g)) ^ (m + 2 * (k - j)) * gk m a (k - j) (p * g / (p + g)) P y := by
  have hu := add_pos hp hg
  --> hu : 0 < p + g
  have e : ∀ x, gk m a k p P x * ga g y x = ga (p * g / (p + g)) P y *
      gk m a k (p + g) ((p / (p + g)) • P + (g / (p + g)) • y) x := fun x => by
    --> x : Space
    --> ⊢ (gk m a k p P) x * ga g y x = ga (p * g / (p + g)) P y * (gk m a k (p + g) ((p / (p + g)) • P + (g / (p + g)) • y)) x
    rw [gk_apply _ _ _ hp, gk_apply _ _ _ hu]
    --> ⊢ ga p P x * (YY m a x * rho x ^ k) * ga g y x = ga (p * g / (p + g)) P y * (ga (p + g) … x * (YY m a x * rho x ^ k))
    linear_combination (YY m a x * rho x ^ k) * ga_mul hu.ne' P y x
  simp only [e, integral_const_mul, gk_int _ _ _ hu, mul_sum]
  --> ⊢ ∑ i ∈ range (k + 1), ga (p * g / (p + g)) P y * (↑((m + k).choose i) * ↑(k.choose i) * ↑i.factorial / (p + g) ^ i * p32 (π / (p + g)) * (YY m a ((p / (p + g)) • P + (g / (p + g)) • y) * rho ((p / (p + g)) • P + (g / (p + g)) • y) ^ (k - i))) = …
  refine sum_congr rfl fun j _ => ?_
  --> j : ℕ;  x✝ : j ∈ range (k + 1)
  --> ⊢ ga (p * g / (p + g)) P y * (… * (YY m a ((p / (p + g)) • P + (g / (p + g)) • y) * rho ((p / (p + g)) • P + (g / (p + g)) • y) ^ (k - j))) = ↑((m + k).choose j) * ↑(k.choose j) * ↑j.factorial / (p + g) ^ j * p32 (π / (p + g)) * (g / (p + g)) ^ (m + 2 * (k - j)) * …
  rw [gk_apply _ _ _ (by positivity)]
  --> ⊢ … = … * (ga (p * g / (p + g)) P y * (YY m a y * rho y ^ (k - j)))
  generalize g / (p + g) = c; generalize p / (p + g) = d
  --> c d : ℝ
  --> ⊢ ga (p * g / (p + g)) P y * (… * (YY m a (d • P + c • y) * rho (d • P + c • y) ^ (k - j))) = … * c ^ (m + 2 * (k - j)) * …
  rcases hP with hP | ⟨rfl, rfl⟩
  --> hP : wv P = 0
  · have : wv (d • P + c • y) = c * wv y := by simp [hP]
    simp only [YY_scale this, rho, this, map_mul, Complex.normSq_ofReal]; /-> ⊢ ga (p * g / (p + g)) P y * (… * (c ^ m * YY m a y * (c * c * Complex.normSq (wv y)) ^ (k - j))) = … * (ga (p * g / (p + g)) P y * (YY m a y * Complex.normSq (wv y) ^ (k - j))) -/ ring
  --> x✝ : j ∈ range (0 + 1)
  --> e : ∀ (x : Space), (gk 0 a 0 p P) x * ga g y x = ga (p * g / (p + g)) P y * (gk 0 a 0 (p + g) …) x
  --> ⊢ ga (p * g / (p + g)) P y * (↑((0 + 0).choose j) * ↑(Nat.choose 0 j) * ↑j.factorial / (p + g) ^ j * p32 (π / (p + g)) * (YY 0 a (d • P + c • y) * rho (d • P + c • y) ^ (0 - j))) = ↑((0 + 0).choose j) * ↑(Nat.choose 0 j) * ↑j.factorial / (p + g) ^ j * p32 (π / (p + g)) * c ^ (0 + 2 * (0 - j)) * (ga (p * g / (p + g)) P y * (YY 0 a y * rho y ^ (0 - j)))
  · simp [YY_zero]; /-> ⊢ ga (p * g / (p + g)) P y * (↑(Nat.choose 0 j) * ↑(Nat.choose 0 j) * ↑j.factorial / (p + g) ^ j * p32 (π / (p + g)) * cs a) = ↑(Nat.choose 0 j) * ↑(Nat.choose 0 j) * ↑j.factorial / (p + g) ^ j * p32 (π / (p + g)) * (ga (p * g / (p + g)) P y * cs a) -/ ring

lemma conv_gs {m a p P} (h : Ok m a p P) {g : ℝ} (hg : 0 < g) (y : Space) :
    ∫ x, gs m a p P x * ga g y x = p32 (π / (p + g)) * (g / (p + g)) ^ m * gs m a (p * g / (p + g)) P y := by
  simpa [gs] using conv_gk m a 0 h.p hg (P := P) (by have := h.A; tauto) y

lemma II_gk (m m' k l : ℕ) {a b : ℕ} (ha : a < 2) (hb : b < 2) {p q : ℝ} (hp : 0 < p) (hq : 0 < q) (P Q : ℝ) :
    II (gk m a k p (ax P)) (gk m' b l q (ax Q)) = exp (-(p * q / (p + q)) * (P - Q) ^ 2) *
      (angc m a m' b * ((m + (k + l)).factorial / (p + q) ^ (m + (k + l)) * p32 (π / (p + q)))) := by
  rw [← YY_int m m' _ ha hb (add_pos hp hq) (wv_ax ((p * P + q * Q) / (p + q))), ← integral_const_mul, II_apply]
  --> ⊢ ∫ (x : Space), (gk m a k p (ax P)) x * (gk m' b l q (ax Q)) x = ∫ (a_1 : Space), … * (ga (p + q) (ax ((p * P + q * Q) / (p + q))) a_1 * (YY m a a_1 * YY m' b a_1 * rho a_1 ^ (k + l)))
  congr 1; ext x
  --> x : Space
  --> ⊢ … = … * (ga (p + q) (ax ((p * P + q * Q) / (p + q))) x * (YY m a x * YY m' b x * rho x ^ (k + l)))
  rw [gk_apply _ _ _ hp, gk_apply _ _ _ hq]
  --> ⊢ ga p (ax P) x * (YY m a x * rho x ^ k) * (ga q (ax Q) x * (YY m' b x * rho x ^ l)) = …
  linear_combination (YY m a x * YY m' b x * rho x ^ (k + l)) * ga_mul_ax (add_pos hp hq).ne' P Q x

lemma two_int (f g : Sch) {s : ℝ} (hs : 0 ≤ s) :
    Integrable fun z : Space × Space => f z.1 * g z.2 * exp (-s * ‖z.1 - z.2‖ ^ 2) :=
  lap_int (α := Space × Space) (f.integrable.mul_prod g.integrable) (by fun_prop) (fun _ => sq_nonneg _) hs

lemma two_gk (m m' k l : ℕ) {a b : ℕ} (ha : a < 2) (hb : b < 2) {p q g : ℝ} (hp : 0 < p) (hq : 0 < q) (hg : 0 < g) (P Q : ℝ) :
    ∫ z : Space × Space, gk m a k p (ax P) z.1 * gk m' b l q (ax Q) z.2 * exp (-g * ‖z.1 - z.2‖ ^ 2) =
    p32 (π * π / (p * q + g * (p + q))) * exp (-(p * q * g / (p * q + g * (p + q))) * (P - Q) ^ 2) * angc m a m' b *
    ∑ j ∈ range (k + 1), (m + k).choose j * k.choose j * j.factorial * (m + (k - j + l)).factorial *
      ((1 / (p + g)) ^ j * (g / (p + g)) ^ (m + 2 * (k - j)) * ((p + g) / (p * q + g * (p + q))) ^ (m + (k - j + l))) := by
  rw [Measure.volume_eq_prod, integral_prod_symm _ (two_int _ _ hg.le)]
  --> ⊢ ∫ (y : Space) (x : Space), (gk m a k p (ax P)) (x, y).1 * (gk m' b l q (ax Q)) (x, y).2 * rexp (-g * ‖(x, y).1 - (x, y).2‖ ^ 2) = …
  simp only [mul_right_comm _ (gk m' b l q _ _), integral_mul_const]
  --> ⊢ ∫ (y : Space), (∫ (a_1 : Space), (gk m a k p (ax P)) a_1 * rexp (-g * ‖a_1 - y‖ ^ 2)) * (gk m' b l q (ax Q)) y = …
  have := conv_gk m a k hp hg (Or.inl (wv_ax P)); unfold ga at this
  --> this : ∀ (y : Space), ∫ (x : Space), (gk m a k p (ax P)) x * rexp (-g * ‖x - y‖ ^ 2) = ∑ j ∈ range (k + 1), ↑((m + k).choose j) * ↑(k.choose j) * ↑j.factorial / (p + g) ^ j * p32 (π / (p + g)) * (g / (p + g)) ^ (m + 2 * (k - j)) * (gk m a (k - j) (p * g / (p + g)) (ax P)) y
  simp only [this, sum_mul, mul_assoc _ (gk _ _ _ _ _ _)]
  --> ⊢ ∫ (y : Space), ∑ x ∈ range (k + 1), ↑((m + k).choose x) * ↑(k.choose x) * ↑x.factorial / (p + g) ^ x * p32 (π / (p + g)) * (g / (p + g)) ^ (m + 2 * (k - x)) * ((gk m a (k - x) (p * g / (p + g)) (ax P)) y * (gk m' b l q (ax Q)) y) = …
  rw [integral_finset_sum _ fun j _ => (sch_int _ _).const_mul _, mul_sum]
  refine sum_congr rfl fun j _ => ?_
  --> j : ℕ;  x✝ : j ∈ range (k + 1)
  --> ⊢ ∫ (a_1 : Space), … / (p + g) ^ j * p32 (π / (p + g)) * (g / (p + g)) ^ (m + 2 * (k - j)) * ((gk m a (k - j) (p * g / (p + g)) (ax P)) a_1 * (gk m' b l q (ax Q)) a_1) = p32 (π * π / (p * q + g * (p + q))) * rexp (-(p * q * g / (p * q + g * (p + q))) * (P - Q) ^ 2) * angc m a m' b * (↑((m + k).choose j) * ↑(k.choose j) * ↑j.factorial * ↑(m + (k - j + l)).factorial * …)
  rw [integral_const_mul, ← II_apply, II_gk _ _ _ _ ha hb (by positivity) hq,
    show p * g / (p + g) * q / (p * g / (p + g) + q) = p * q * g / (p * q + g * (p + q)) by field_simp; /-> ⊢ p * q + g * (p + q) = p * g + (p + g) * q -/ ring,
    show π * π / (p * q + g * (p + q)) = π / (p + g) * (π / (p * g / (p + g) + q)) by field_simp; /-> ⊢ p * g + q * (p + g) = p * q + g * (p + q) -/ ring,
    ← p32_mul (by positivity), show (p + g) / (p * q + g * (p + q)) = 1 / (p * g / (p + g) + q) by field_simp; /-> ⊢ p * g + (p + g) * q = p * q + g * (p + q) -/ ring]
  --> ⊢ … * (… * (angc m a m' b * (↑(m + (k - j + l)).factorial / (p * g / (p + g) + q) ^ (m + (k - j + l)) * p32 (π / (p * g / (p + g) + q))))) = p32 (π / (p + g)) * p32 (π / (p * g / (p + g) + q)) * rexp (-(p * q * g / (p * q + g * (p + q))) * (P - Q) ^ 2) * angc m a m' b * (… * (… * (1 / (p * g / (p + g) + q)) ^ (m + (k - j + l))))
  generalize p * g / (p + g) + q = u; generalize p + g = w; generalize exp _ = z
  --> u w z : ℝ
  --> ⊢ … / w ^ j * p32 (π / w) * (g / w) ^ (m + 2 * (k - j)) * (z * (angc m a m' b * (↑(m + (k - j + l)).factorial / u ^ (m + (k - j + l)) * p32 (π / u)))) = p32 (π / w) * p32 (π / u) * z * angc m a m' b * (… * ((1 / w) ^ j * (g / w) ^ (m + 2 * (k - j)) * (1 / u) ^ (m + (k - j + l))))
  ring

def Rad (op m k l : ℕ) (s t d : ℝ) : ℝ :=
  ∑ j ∈ range (k + 1), (m + k).choose j * k.choose j * j.factorial * (m + (k - j + l)).factorial *
    (s ^ j * t ^ (m + (k - j + l)) * (s / (s + t)) ^ (m + 2 * (k - j))) *
    Bi op (s + t) (d * d / (s + t)) (m + 2 * (k - j)) j (l - k) 1 (-(t / (s + t)))

lemma sch_dom8 (f : Sch) : ∃ C, ∀ x, |f x| ≤ C * (w1 x * w1 x) := by
  have := fun x => SchwartzMap.one_add_le_sup_seminorm_apply (𝕜 := ℝ) (m := (8, 0)) (k := 4 + 4) (n := 0)
    le_rfl le_rfl f x
  --> this : ∀ (x : Space), (1 + ‖x‖) ^ (4 + 4) * ‖iteratedFDeriv ℝ 0 (⇑f) x‖ ≤ 2 ^ (8, 0).1 * ((Iic (8, 0)).sup fun m => SchwartzMap.seminorm ℝ m.1 m.2) f
  simp only [w1, ← mul_inv, ← pow_add]
  --> ⊢ ∃ C, ∀ (x : Space), |f x| ≤ C * ((1 + ‖x‖) ^ (4 + 4))⁻¹
  refine ⟨_, fun x => (le_mul_inv_iff₀' (by positivity)).2 (le_trans ?_ (this x))⟩
  --> x : Space  ⊢ (1 + ‖x‖) ^ (4 + 4) * |f x| ≤ (1 + ‖x‖) ^ (4 + 4) * ‖iteratedFDeriv ℝ 0 (⇑f) x‖
  simp

lemma cc_int (op : ℕ) (f g : Sch) : Integrable fun z : Space × Space => kr op ‖z.1 - z.2‖ * (f z.1 * g z.2) := by
  obtain ⟨C, hC⟩ := sch_dom8 f
  --> C : ℝ;  hC : ∀ (x : Space), |f x| ≤ C * (w1 x * w1 x)
  obtain ⟨D, hD⟩ := sch_dom8 g
  --> D : ℝ;  hD : ∀ (x : Space), |g x| ≤ D * (w1 x * w1 x)
  refine ((wt2_ker op).2.const_mul (C * D)).mono' (Measurable.aestronglyMeasurable (by fun_prop)) (ae_of_all _ fun z => ?_)
  --> z : Space × Space
  --> ⊢ ‖kr op ‖z.1 - z.2‖ * (f z.1 * g z.2)‖ ≤ C * D * ((fun p => kr op ‖p.1 - p.2‖) z * (w2 z * w2 z))
  have h := ker_nonneg op (norm_nonneg (z.1 - z.2))
  --> h : 0 ≤ kr op ‖z.1 - z.2‖
  simp only [norm_eq_abs, abs_mul, abs_of_nonneg h, w2]
  --> ⊢ kr op ‖z.1 - z.2‖ * (|f z.1| * |g z.2|) ≤ C * D * (kr op ‖z.1 - z.2‖ * (w1 z.1 * w1 z.2 * (w1 z.1 * w1 z.2)))
  linarith [mul_le_mul_of_nonneg_left (mul_le_mul (hC z.1) (hD z.2) (abs_nonneg _) ((abs_nonneg _).trans (hC z.1))) h]

def CC (op : ℕ) : BF :=
  LinearMap.mk₂ ℝ (fun f g => ∫ z : Space × Space, kr op ‖z.1 - z.2‖ * (f z.1 * g z.2))
    (fun f f' g => by rw [← integral_add (cc_int _ _ _) (cc_int _ _ _)]; congr 1; ext x; simp; /-> x : Space × Space  ⊢ kr op ‖x.1 - x.2‖ * ((f x.1 + f' x.1) * g x.2) = kr op ‖x.1 - x.2‖ * (f x.1 * g x.2) + kr op ‖x.1 - x.2‖ * (f' x.1 * g x.2) -/ ring)
    (fun c f g => by rw [← integral_smul]; congr 1; ext x; simp; /-> x : Space × Space  ⊢ kr op ‖x.1 - x.2‖ * (c * f x.1 * g x.2) = c * (kr op ‖x.1 - x.2‖ * (f x.1 * g x.2)) -/ ring)
    (fun f g g' => by rw [← integral_add (cc_int _ _ _) (cc_int _ _ _)]; congr 1; ext x; simp; /-> x : Space × Space  ⊢ kr op ‖x.1 - x.2‖ * (f x.1 * (g x.2 + g' x.2)) = kr op ‖x.1 - x.2‖ * (f x.1 * g x.2) + kr op ‖x.1 - x.2‖ * (f x.1 * g' x.2) -/ ring)
    (fun c f g => by rw [← integral_smul]; congr 1; ext x; simp; /-> x : Space × Space  ⊢ kr op ‖x.1 - x.2‖ * (f x.1 * (c * g x.2)) = c * (kr op ‖x.1 - x.2‖ * (f x.1 * g x.2)) -/ ring)
lemma CC_apply (op) (f g : Sch) : CC op f g = ∫ z : Space × Space, kr op ‖z.1 - z.2‖ * (f z.1 * g z.2) := rfl
lemma CC_symm (op) (f g : Sch) : CC op f g = CC op g f := by
  rw [CC_apply, CC_apply, Measure.volume_eq_prod, ← integral_prod_swap]
  --> ⊢ ∫ (z : Space × Space), kr op ‖z.swap.1 - z.swap.2‖ * (f z.swap.1 * g z.swap.2) ∂volume.prod volume = ∫ (z : Space × Space), kr op ‖z.1 - z.2‖ * (g z.1 * f z.2) ∂volume.prod volume
  simp [norm_sub_rev, mul_comm]

lemma CC_gk (op m m' : ℕ) {k l a b : ℕ} (hk : k ≤ l) (ha : a < 2) (hb : b < 2) {p q : ℝ} (hp : 0 < p) (hq : 0 < q) (P Q : ℝ) :
    CC op (gk m a k p (ax P)) (gk m' b l q (ax Q)) =
      angc m a m' b * (p32 (π / p) * p32 (π / q)) * Rad op m k l (1 / p) (1 / q) (P - Q) := by
  have hL : ∀ v x (c : ℝ) R, c * Lam op v x R = Lam op v x (c • R) := fun _ _ _ _ => by simp
  simp only [Rad, Bi, hL, ← map_sum]
  refine radial (α := Space × Space) (by fun_prop) ((SchwartzMap.integrable _).mul_prod (SchwartzMap.integrable _))
    (by fun_prop) ae_ne2 op (cc_int _ _ _) (by positivity) _ _ fun g hg => ?_
  --> g : ℝ;  hg : g > 0  ⊢ (long)
  rw [two_gk _ _ _ _ ha hb hp hq hg]
  have hD : 0 < p * q + g * (p + q) := by positivity
  rw [show 1 / (1 + g * (1 / p + 1 / q)) = p * q / (p * q + g * (p + q)) by field_simp; /-> ⊢ p * q + g * (p + q) = p * q + g * (q + p) -/ ring,
    show π * π / (p * q + g * (p + q)) = p * q / (p * q + g * (p + q)) * (π / p * (π / q)) by field_simp,
    ← p32_mul (by positivity), ← p32_mul (by positivity),
    show -((P - Q) * (P - Q) / (1 / p + 1 / q)) * (1 - p * q / (p * q + g * (p + q))) =
      -(p * q * g / (p * q + g * (p + q))) * (P - Q) ^ 2 by field_simp; /-> ⊢ -((P - Q) ^ 2 * (p * q + g * (p + q) - p * q)) = -((P - Q) ^ 2 * (q + p) * g) -/ ring]
  simp only [eval_smul, eval_finset_sum, eval_mul, eval_pow, eval_add, eval_C, eval_X, eval_one, smul_eq_mul, mul_sum, sum_mul]
  refine sum_congr rfl fun j hj => ?_
  --> j : ℕ;  hj : j ∈ range (k + 1)  ⊢ (long)
  obtain ⟨d, rfl⟩ := Nat.exists_eq_add_of_le hk
  --> d : ℕ;  hk : k ≤ k + d  ⊢ (long)
  obtain ⟨i, rfl⟩ := Nat.exists_eq_add_of_le (Nat.lt_succ_iff.1 (mem_range.1 hj))
  --> i : ℕ;  hj : j ∈ range (j + i + 1);  hk : j + i ≤ j + i + d  ⊢ (long)
  simp only [Nat.add_sub_cancel_left]
  have key : ∀ s t c u e w h f : ℝ, w * h = s * t * e → h = t * f → ∀ z, z * f = c * u →
      w ^ j * z ^ (m + 2 * i) * h ^ (m + (i + (j + i + d))) =
      s ^ j * t ^ (m + (i + (j + i + d))) * c ^ (m + 2 * i) * (u ^ (m + 2 * i) * (e ^ j * f ^ d)) := by
    intro s t c u e w h f h1 h2 z h3
    --> s t c u e w h f : ℝ;  h1 : w * h = s * t * e;  h2 : h = t * f;  z : ℝ;  h3 : z * f = c * u
    calc _ = (w * h) ^ j * (z * f) ^ (m + 2 * i) * t ^ (m + 2 * i + d) * f ^ d := by rw [h2]; /-> ⊢ w ^ j * z ^ (m + 2 * i) * (t * f) ^ (m + (i + (j + i + d))) = (w * (t * f)) ^ j * (z * f) ^ (m + 2 * i) * t ^ (m + 2 * i + d) * f ^ d -/ ring
      _ = _ := by rw [h1, h3]; /-> ⊢ (s * t * e) ^ j * (c * u) ^ (m + 2 * i) * t ^ (m + 2 * i + d) * f ^ d = … -/ ring
  rw [key (1 / p) (1 / q) (1 / p / (1 / p + 1 / q)) (1 - p * q / (p * q + g * (p + q)))
    (-1 * (1 - p * q / (p * q + g * (p + q))) + 1) _ _ (-(1 / q / (1 / p + 1 / q)) * (1 - p * q / (p * q + g * (p + q))) + 1)
    (by field_simp; ring) (by field_simp; ring) _ (by field_simp; /-> ⊢ g * (-(p * (p * q + g * (p + q) - p * q)) + (q + p) * (p * q + g * (p + q))) = (p + g) * q * (p * q + g * (p + q) - p * q) -/ ring)]
  generalize exp _ = z; generalize (_ : ℝ) ^ d = z1; generalize (-1 * _ + 1 : ℝ) ^ j = z2
  --> z z1 z2 : ℝ  ⊢ (long)
  generalize (1 - _ : ℝ) ^ (m + 2 * i) = z3; generalize (_ : ℝ) ^ (m + 2 * i) = z4
  --> z3 z4 : ℝ  ⊢ (long)
  ring

def Eg (m : ℕ) (p q g d : ℝ) : ℝ :=
  p32 (π * π / (p * q + g * (p + q))) * exp (-(p * q * g / (p * q + g * (p + q))) * d ^ 2) * m.factorial

end lap
section fourier
open FourierTransform
def FF : Sch →ₗ[ℝ] SchwartzMap Space ℂ :=
  (SchwartzMap.fourierTransformCLM ℝ).toLinearMap ∘ₗ (SchwartzMap.postcompCLM Complex.ofRealCLM).toLinearMap
lemma FF_apply (f : Sch) (k : Space) : FF f k = 𝓕 (fun x => (f x : ℂ)) k := rfl
def pr (f g : Sch) (k : Space) : ℝ := inner ℝ (FF f k) (FF g k)
lemma pr_intC (f g : Sch) : Integrable fun k => inner ℂ (FF f k) (FF g k) :=
  ((FF g).memLp 2).integrable_mul ((FF f).memLp 2).star
lemma pr_int (f g : Sch) : Integrable (pr f g) := (pr_intC f g).re
lemma planch (f g : Sch) : II f g = ∫ k, pr f g k := by
  have h : ∫ k, inner ℂ (FF f k) (FF g k) = ∫ x, inner ℂ (f x : ℂ) (g x) :=
    SchwartzMap.integral_inner_fourier_fourier (SchwartzMap.postcompCLM Complex.ofRealCLM f)
      (SchwartzMap.postcompCLM Complex.ofRealCLM g)
  refine Eq.trans ?_ (integral_re (pr_intC f g)).symm
  --> ⊢ (II f) g = RCLike.re (∫ (x : Space), inner ℂ ((FF f) x) ((FF g) x))
  rw [h, II_apply]
  --> ⊢ ∫ (x : Space), f x * g x = RCLike.re (∫ (x : Space), inner ℂ ↑(f x) ↑(g x))
  simp only [RCLike.inner_apply', Complex.conj_ofReal, ← Complex.ofReal_mul, integral_complex_ofReal]; /-> ⊢ ∫ (x : Space), f x * g x = RCLike.re ↑(∫ (x : Space), f x * g x) -/ rfl
lemma FF_DD (j : Fin 3) (f : Sch) (k : Space) : FF (DD j f) k = 2 * π * Complex.I * k j * FF f k := by
  have h := DFunLike.congr_fun (SchwartzMap.fourier_lineDerivOp_eq (SchwartzMap.postcompCLM Complex.ofRealCLM f) (ee j)) k
  --> h : (𝓕 (LineDeriv.lineDerivOp (ee j) ((SchwartzMap.postcompCLM Complex.ofRealCLM) f))) k = ((2 * ↑π * Complex.I) • (SchwartzMap.smulLeftCLM ℂ fun x => inner ℝ x (ee j)) (𝓕 ((SchwartzMap.postcompCLM Complex.ofRealCLM) f))) k
  have e : LineDeriv.lineDerivOp (ee j) (SchwartzMap.postcompCLM Complex.ofRealCLM f) =
      SchwartzMap.postcompCLM Complex.ofRealCLM (DD j f) := by
    ext x
    --> x : Space  ⊢ (LineDeriv.lineDerivOp (ee j) …) x = (… ((DD j) f)) x
    exact DFunLike.congr_fun (Complex.ofRealCLM.hasFDerivAt.comp x f.differentiableAt.hasFDerivAt).fderiv _
  rw [e] at h
  --> h : (𝓕 (… ((DD j) f))) k = …
  refine h.trans ?_
  --> ⊢ ((2 * ↑π * Complex.I) • (SchwartzMap.smulLeftCLM ℂ fun x => inner ℝ x (ee j)) (𝓕 ((SchwartzMap.postcompCLM Complex.ofRealCLM) f))) k = …
  rw [SchwartzMap.smul_apply, SchwartzMap.smulLeftCLM_apply_apply (Function.hasTemperateGrowth_inner_left _)]
  --> ⊢ (2 * ↑π * Complex.I) • inner ℝ k (ee j) • … k = …
  simp [ee, EuclideanSpace.inner_single_right, FF]; /-> ⊢ 2 * ↑π * Complex.I * (↑(k.ofLp j) * …) = 2 * ↑π * Complex.I * ↑(k.ofLp j) * (𝓕 ((SchwartzMap.postcompCLM Complex.ofRealCLM) f)) k -/ ring
def Lap : Sch →ₗ[ℝ] Sch := (-1 / 2 : ℝ) • ∑ j, DD j ∘ₗ DD j
def kk (k : Space) : ℝ := π ^ 2 * ‖k‖ ^ 2
lemma kk_nonneg (k) : 0 ≤ kk k := by unfold kk; positivity
@[fun_prop] lemma kk_meas : Measurable kk := by unfold kk; /-> ⊢ Measurable fun k => π ^ 2 * ‖k‖ ^ 2 -/ fun_prop
lemma FF_Lap (f : Sch) (k) : FF (Lap f) k = (2 * kk k) • FF f k := by
  simp [Lap, Fin.sum_univ_three, FF_DD, kk, nsq]
  --> ⊢ -1 / 2 * (2 * ↑π * Complex.I * ↑(k.ofLp 0) * (2 * ↑π * Complex.I * ↑(k.ofLp 0) * (FF f) k)) + -1 / 2 * (2 * ↑π * Complex.I * ↑(k.ofLp 1) * (2 * ↑π * Complex.I * ↑(k.ofLp 1) * (FF f) k)) + -1 / 2 * (2 * ↑π * Complex.I * ↑(k.ofLp 2) * (2 * ↑π * Complex.I * ↑(k.ofLp 2) * (FF f) k)) = 2 * (↑π ^ 2 * (↑(k.ofLp 0) ^ 2 + ↑(k.ofLp 1) ^ 2 + ↑(k.ofLp 2) ^ 2)) * (FF f) k
  linear_combination (-2 * π ^ 2 * ((k 0 : ℂ) ^ 2 + (k 1) ^ 2 + (k 2) ^ 2) * FF f k) * Complex.I_sq
lemma pr_symm (f g k) : pr f g k = pr g f k := real_inner_comm _ _
lemma pr_Lap (f g k) : pr f (Lap g) k = 2 * (pr f g k * kk k) := by
  simp only [pr, FF_Lap, real_inner_smul_right]; /-> ⊢ 2 * kk k * inner ℝ ((FF f) k) ((FF g) k) = 2 * (inner ℝ ((FF f) k) ((FF g) k) * kk k) -/ ring
lemma TT_Lap (f g : Sch) : TT f g = II f (Lap g) := by
  have : ∀ j h, II (DD j f) h = -II f (DD j h) := fun j h => by
    --> j : Fin 3;  h : Sch  ⊢ (II ((DD j) f)) h = -(II f) ((DD j) h)
    rw [planch, planch, ← integral_neg]; congr 1; ext k
    --> k : Space  ⊢ pr ((DD j) f) h k = -pr f ((DD j) h) k
    simp [pr, FF_DD, Complex.inner]; /-> ⊢ ((FF h) k).im * (2 * π * k.ofLp j * ((FF f) k).re) - ((FF h) k).re * (2 * π * k.ofLp j * ((FF f) k).im) = -(2 * π * k.ofLp j * ((FF h) k).re * ((FF f) k).im) + 2 * π * k.ofLp j * ((FF h) k).im * ((FF f) k).re -/ ring
  simp [TT_apply, Lap, this]; /-> ⊢ -(2⁻¹ * ∑ x, (II f) ((DD x) ((DD x) g))) = -1 / 2 * ∑ x, (II f) ((DD x) ((DD x) g)) -/ ring

def HH (t : ℝ) : BF :=
  have h := fun f g => lap_int (pr_int f g) kk_meas kk_nonneg (abs_nonneg t)
  LinearMap.mk₂ ℝ (fun f g => ∫ k, pr f g k * exp (-|t| * kk k))
    (fun f f' g => by
      --> ⊢ ∫ (k : Space), pr (f + f') g k * rexp (-|t| * kk k) = (∫ (k : Space), pr f g k * rexp (-|t| * kk k)) + ∫ (k : Space), pr f' g k * rexp (-|t| * kk k)
      rw [← integral_add (h _ _) (h _ _)]; /-> ⊢ … = ∫ (a : Space), pr f g a * rexp (-|t| * kk a) + pr f' g a * rexp (-|t| * kk a) -/ simp only [pr, map_add, SchwartzMap.add_apply, inner_add_left, add_mul])
    (fun c f g => by
      --> ⊢ ∫ (k : Space), pr (c • f) g k * rexp (-|t| * kk k) = c • ∫ (k : Space), pr f g k * rexp (-|t| * kk k)
      rw [← integral_smul]; /-> ⊢ ∫ (k : Space), pr (c • f) g k * rexp (-|t| * kk k) = ∫ (a : Space), c • (pr f g a * rexp (-|t| * kk a)) -/ simp only [pr, map_smul, SchwartzMap.smul_apply, real_inner_smul_left, mul_assoc, smul_eq_mul])
    (fun f g g' => by
      --> ⊢ ∫ (k : Space), pr f (g + g') k * rexp (-|t| * kk k) = (∫ (k : Space), pr f g k * rexp (-|t| * kk k)) + ∫ (k : Space), pr f g' k * rexp (-|t| * kk k)
      rw [← integral_add (h _ _) (h _ _)]; /-> ⊢ … = ∫ (a : Space), pr f g a * rexp (-|t| * kk a) + pr f g' a * rexp (-|t| * kk a) -/ simp only [pr, map_add, SchwartzMap.add_apply, inner_add_right, add_mul])
    (fun c f g => by
      --> ⊢ ∫ (k : Space), pr f (c • g) k * rexp (-|t| * kk k) = c • ∫ (k : Space), pr f g k * rexp (-|t| * kk k)
      rw [← integral_smul]; /-> ⊢ ∫ (k : Space), pr f (c • g) k * rexp (-|t| * kk k) = ∫ (a : Space), c • (pr f g a * rexp (-|t| * kk a)) -/ simp only [pr, map_smul, SchwartzMap.smul_apply, real_inner_smul_right, mul_assoc, smul_eq_mul])
lemma HH_apply {t : ℝ} (h : 0 ≤ t) (f g) : HH t f g = ∫ k, pr f g k * exp (-t * kk k) := by
  conv_rhs => rw [← abs_of_nonneg h]
  --> ⊢ ((HH t) f) g = ∫ (k : Space), pr f g k * rexp (-|t| * kk k)
  rfl
lemma HH_symm (t f g) : HH t f g = HH t g f := by
  simp only [HH, LinearMap.mk₂_apply, pr_symm]
lemma HH_zero (f g) : HH 0 f g = II f g := by simp [HH_apply le_rfl, planch]
lemma HH_Lap (t f g) : HH t (Lap f) g = HH t f (Lap g) := by
  simp only [HH, LinearMap.mk₂_apply]; congr 1; ext k; /-> k : Space  ⊢ pr (Lap f) g k * rexp (-|t| * kk k) = pr f (Lap g) k * rexp (-|t| * kk k) -/ rw [pr_symm, pr_Lap, pr_Lap, pr_symm]
lemma HH_cont (f g) : Continuous fun t => HH t f g :=
  continuous_of_dominated (bound := fun k => ‖pr f g k‖)
    (fun t => (lap_int (pr_int f g) kk_meas kk_nonneg (abs_nonneg t)).1)
    (fun t => ae_of_all _ fun k => by
      --> ⊢ ‖pr f g k * rexp (-|t| * kk k)‖ ≤ ‖pr f g k‖
      rw [norm_mul]
      --> ⊢ ‖pr f g k‖ * ‖rexp (-|t| * kk k)‖ ≤ ‖pr f g k‖
      exact mul_le_of_le_one_right (norm_nonneg _) (by simpa using mul_nonneg (abs_nonneg t) (kk_nonneg k)))
    (pr_int f g).norm (ae_of_all _ fun k => by fun_prop)

lemma weak {a a0 : ℝ} (ha : 0 ≤ a) (h0 : 0 < a0) (J : ℕ) (w t : ℕ → ℝ) (ht : ∀ j < J, 0 ≤ t j)
    (h : ∀ x ≥ 0, 1 ≤ (2 * a * x + a0) * ∑ j ∈ range J, w j * exp (-t j * x)) (f g : Sch) :
    2 * II f g ≤ a * TT f f + a0 * II f f + ∑ j ∈ range J, w j * HH (t j) g g := by
  have i1 := fun j (hj : j ∈ range J) => (lap_int (pr_int g g) kk_meas kk_nonneg (ht j (mem_range.1 hj))).const_mul (w j)
  --> i1 : ∀ j ∈ range J, Integrable (fun x => w j * (pr g g x * rexp (-t j * kk x))) volume
  rw [sum_congr rfl fun j hj => by rw [HH_apply (ht j (mem_range.1 hj))]]
  --> ⊢ 2 * (II f) g ≤ a * (TT f) f + a0 * (II f) f + ∑ j ∈ range J, w j * ∫ (k : Space), pr g g k * rexp (-t j * kk k)
  simp only [TT_Lap, planch, ← integral_const_mul]
  --> ⊢ ∫ (a : Space), 2 * pr f g a ≤ ((∫ (a_1 : Space), a * pr f (Lap f) a_1) + ∫ (a : Space), a0 * pr f f a) + ∑ x ∈ range J, ∫ (a : Space), w x * (pr g g a * rexp (-t x * kk a))
  have i2 := (pr_int f (Lap f)).const_mul a
  --> i2 : Integrable (fun x => a * pr f (Lap f) x) volume
  have i3 := (pr_int f f).const_mul a0
  --> i3 : Integrable (fun x => a0 * pr f f x) volume
  rw [← integral_finset_sum _ i1, ← integral_add i2 i3, ← integral_add (i2.fun_add i3) (integrable_finset_sum _ i1)]
  --> ⊢ ∫ (a : Space), 2 * pr f g a ≤ ∫ (a_1 : Space), a * pr f (Lap f) a_1 + a0 * pr f f a_1 + ∑ i ∈ range J, w i * (pr g g a_1 * rexp (-t i * kk a_1))
  refine integral_mono ((pr_int _ _).const_mul _) ((i2.add i3).add (integrable_finset_sum _ i1)) fun k => ?_
  --> k : Space
  --> ⊢ 2 * pr f g k ≤ a * pr f (Lap f) k + a0 * pr f f k + ∑ i ∈ range J, w i * (pr g g k * rexp (-t i * kk k))
  simp only [pr_Lap, mul_left_comm (w _), ← mul_sum]
  --> ⊢ 2 * pr f g k ≤ a * (2 * (pr f f k * kk k)) + a0 * pr f f k + pr g g k * ∑ i ∈ range J, w i * rexp (-t i * kk k)
  have hk := kk_nonneg k
  --> hk : 0 ≤ kk k
  have h1 := mul_le_mul_of_nonneg_left (h _ hk) (real_inner_self_nonneg (x := FF g k))
  --> h1 : inner ℝ ((FF g) k) ((FF g) k) * 1 ≤ inner ℝ ((FF g) k) ((FF g) k) * ((2 * a * kk k + a0) * ∑ j ∈ range J, w j * rexp (-t j * kk k))
  have h2 := real_inner_self_nonneg (x := (2 * a * kk k + a0) • FF f k - FF g k)
  --> h2 : 0 ≤ inner ℝ ((2 * a * kk k + a0) • (FF f) k - (FF g) k) ((2 * a * kk k + a0) • (FF f) k - (FF g) k)
  simp only [inner_sub_left, inner_sub_right, real_inner_smul_left, real_inner_smul_right, real_inner_comm (FF f k)] at h2
  --> h2 : 0 ≤ (2 * a * kk k + a0) * ((2 * a * kk k + a0) * inner ℝ ((FF f) k) ((FF f) k)) - (2 * a * kk k + a0) * inner ℝ ((FF f) k) ((FF g) k) - ((2 * a * kk k + a0) * inner ℝ ((FF f) k) ((FF g) k) - inner ℝ ((FF g) k) ((FF g) k))
  refine le_of_mul_le_mul_left ?_ (show 0 < 2 * a * kk k + a0 by positivity)
  --> ⊢ (2 * a * kk k + a0) * (2 * pr f g k) ≤ (2 * a * kk k + a0) * (… + …)
  unfold pr; /-> ⊢ (2 * a * kk k + a0) * (2 * inner ℝ ((FF f) k) ((FF g) k)) ≤ (2 * a * kk k + a0) * (a * (2 * (inner ℝ ((FF f) k) ((FF f) k) * kk k)) + a0 * inner ℝ ((FF f) k) ((FF f) k) + inner ℝ ((FF g) k) ((FF g) k) * …) -/ linarith

lemma FF_heat {m a p P} (h : Ok m a p P) {t : ℝ} (ht : 0 < t) (k : Space) :
    (p32 (π * t) * exp (-t * kk k)) • FF (gs m a p P) k =
    FF ((p32 (π / (p + 1 / t)) * (1 / t / (p + 1 / t)) ^ m) • gs m a (p * (1 / t) / (p + 1 / t)) P) k := by
  have hg := one_div_pos.2 ht
  --> hg : 0 < 1 / t
  have h1 := Real.fourier_mul_convolution_eq (f₁ := fun x => (gs m a p P x : ℂ))
    (f₂ := fun x : Space => Complex.exp (-(1 / t : ℝ) * ‖x‖ ^ 2)) (gs m a p P).integrable.ofReal
    (by simpa using GaussianFourier.integrable_cexp_neg_mul_sq_norm_add (b := (1 / t : ℝ)) hg 0 (0 : Space)) k
  --> h1 : 𝓕 (MeasureTheory.convolution (fun x => ↑((gs m a p P) x)) (fun x => Complex.exp (-↑(1 / t) * ↑‖x‖ ^ 2)) (ContinuousLinearMap.mul ℂ ℂ) volume) k = 𝓕 (fun x => ↑((gs m a p P) x)) k * 𝓕 (fun x => Complex.exp (-↑(1 / t) * ↑‖x‖ ^ 2)) k
  rw [fourier_gaussian_innerProductSpace (b := (1 / t : ℝ)) hg] at h1
  --> h1 : … = 𝓕 (fun x => ↑((gs m a p P) x)) k * ((↑π / ↑(1 / t)) ^ (↑(Module.finrank ℝ Space) / 2) * Complex.exp (-↑π ^ 2 * ↑‖k‖ ^ 2 / ↑(1 / t)))
  rw [FF_apply, FF_apply, Complex.real_smul, mul_comm]
  --> ⊢ 𝓕 (fun x => ↑((gs m a p P) x)) k * ↑(p32 (π * t) * rexp (-t * kk k)) = 𝓕 (fun x => ↑(… x)) k
  convert h1.symm using 2
  --> ⊢ ↑(p32 (π * t) * rexp (-t * kk k)) = (↑π / ↑(1 / t)) ^ (↑(Module.finrank ℝ Space) / 2) * Complex.exp (-↑π ^ 2 * ↑‖k‖ ^ 2 / ↑(1 / t))
  · rw [p32_rpow (by positivity), Complex.ofReal_mul, Complex.ofReal_cpow (by positivity)]
    --> ⊢ ↑(π * t) ^ ↑(3 / 2) * ↑(rexp (-t * kk k)) = …
    congr 1
    --> ⊢ ↑(π * t) ^ ↑(3 / 2) = (↑π / ↑(1 / t)) ^ (↑(Module.finrank ℝ Space) / 2)
    · simp
    --> ⊢ ↑(rexp (-t * kk k)) = Complex.exp (-↑π ^ 2 * ↑‖k‖ ^ 2 / ↑(1 / t))
    · rw [kk]; push_cast; congr 1; simp; /-> ⊢ ↑t * (↑π ^ 2 * ↑‖k‖ ^ 2) = ↑π ^ 2 * ↑‖k‖ ^ 2 * ↑t -/ ring
  --> ⊢ … = MeasureTheory.convolution (fun x => ↑((gs m a p P) x)) (fun x => Complex.exp (-↑(1 / t) * ↑‖x‖ ^ 2)) (ContinuousLinearMap.mul ℂ ℂ) volume
  · ext y
    --> y : Space
    --> ⊢ ↑(… y) = MeasureTheory.convolution (fun x => ↑((gs m a p P) x)) … (ContinuousLinearMap.mul ℂ ℂ) volume y
    rw [SchwartzMap.smul_apply, smul_eq_mul, ← conv_gs h hg, ← integral_complex_ofReal, convolution_def]
    --> ⊢ ∫ (x : Space), ↑((gs m a p P) x * ga (1 / t) y x) = ∫ (t_1 : Space), ((ContinuousLinearMap.mul ℂ ℂ) ↑((gs m a p P) t_1)) (Complex.exp (-↑(1 / t) * ↑‖y - t_1‖ ^ 2))
    simp [ga, norm_sub_rev]

def hf (j m : ℕ) (τ d : ℝ) : ℝ := p32 τ * τ ^ m * exp (-τ * d) *
  if j = 0 then 1 else if j = 1 then 2 * τ * (3 / 2 + m - τ * d) else
    4 * τ * τ * ((3 / 2 + m - τ * d) * (3 / 2 + m - τ * d + 1) - τ * d)

def H0 (m a : ℕ) (p : ℝ) (A : Space) (m' b : ℕ) (q : ℝ) (B : Space) : ℝ :=
  p32 (π / (p * q)) * ang m a m' b ((1 / q) • A + (1 / p) • B) (1 / (p * q))

lemma HH_ext {f g : Sch} {c s d : ℝ} {j m : ℕ} (hs : 0 < s) (h : ∀ t > 0, HH t f g = c * hf j m (1 / (s + t)) d)
    {t : ℝ} (ht : 0 ≤ t) : HH t f g = c * hf j m (1 / (s + t)) d := by
  rcases ht.eq_or_lt with rfl | ht
  swap; /-> ht : 0 < t -/ exact h t ht
  --> ht : 0 ≤ 0  ⊢ ((HH 0) f) g = c * hf j m (1 / (s + 0)) d
  have h1 : Continuous fun τ => c * hf j m τ d := by unfold hf p32; /-> ⊢ Continuous fun τ => c * (τ * √τ * τ ^ m * rexp (-τ * d) * if j = 0 then 1 else if j = 1 then 2 * τ * (3 / 2 + ↑m - τ * d) else 4 * τ * τ * ((3 / 2 + ↑m - τ * d) * (3 / 2 + ↑m - τ * d + 1) - τ * d)) -/ split_ifs <;> fun_prop
  have h2 : ContinuousAt (fun t : ℝ => 1 / (s + t)) 0 := continuousAt_const.div (by fun_prop) (by simpa using hs.ne')
  exact tendsto_nhds_unique_of_eventuallyEq (l := 𝓝[>] (0:ℝ)) (((HH_cont f g).tendsto 0).mono_left nhdsWithin_le_nhds)
    ((h1.continuousAt.comp h2).tendsto.mono_left nhdsWithin_le_nhds) (eventually_nhdsWithin_of_forall h)

lemma HH_step {f g : Sch} {c s d : ℝ} {j m : ℕ} (hj : j < 2) (hs : 0 < s)
    (h : ∀ t ≥ 0, HH t f g = c * hf j m (1 / (s + t)) d)
    {t : ℝ} (ht : 0 ≤ t) : HH t f (Lap g) = c * hf (j + 1) m (1 / (s + t)) d := by
  refine HH_ext hs (fun t ht => ?_) ht
  --> ht✝ : 0 ≤ t✝;  ht : t > 0
  simp only [HH_apply ht.le, pr_Lap, mul_assoc (2:ℝ), integral_const_mul]
  --> ⊢ 2 * ∫ (a : Space), pr f g a * kk a * rexp (-t * kk a) = c * hf (j + 1) m (1 / (s + t)) d
  rw [lap_deriv (pr_int f g) kk_meas kk_nonneg ht (d := c * hf (j + 1) m (1 / (s + t)) d / 2)
    fun t ht => (HH_apply ht.le f g).symm.trans (h t ht.le)]
  --> ⊢ 2 * (c * hf (j + 1) m (1 / (s + t)) d / 2) = c * hf (j + 1) m (1 / (s + t)) d
  · ring
  --> ⊢ HasDerivAt (fun t => c * hf j m (1 / (s + t)) d) (-(c * hf (j + 1) m (1 / (s + t)) d / 2)) t
  have hp := add_pos hs ht
  --> hp : 0 < s + t
  have hq := one_div_pos.2 hp
  --> hq : 0 < 1 / (s + t)
  have d1 : HasDerivAt (fun t => 1 / (s + t)) (-(1 / (s + t)) ^ 2) t :=
    ((hasDerivAt_const t 1).div ((hasDerivAt_id' t).const_add s) hp.ne').congr_deriv (by field_simp; /-> ⊢ 0 * (s + t) - 1 = -1 -/ ring)
  have d2 : HasDerivAt (fun t => (1 / (s + t)) ^ m) (-m * (1 / (s + t)) ^ (m + 1)) t :=
    (d1.fun_pow m).congr_deriv (by generalize 1 / (s + t) = u; cases m <;> simp; /-> u : ℝ;  h : ∀ t ≥ 0, ((HH t) f) g = c * hf j (n✝ + 1) (1 / (s + t)) d  ⊢ -((↑n✝ + 1) * u ^ n✝ * u ^ 2) = (-1 + -↑n✝) * u ^ (n✝ + 1 + 1) -/ ring)
  have d3 := ((p32_deriv d1 hq).fun_mul d2).fun_mul (d1.fun_neg.mul_const d).exp
  --> d3 : HasDerivAt (fun i => p32 (1 / (s + i)) * (1 / (s + i)) ^ m * rexp (-(1 / (s + i)) * d)) ((3 / 2 * p32 (1 / (s + t)) * -(1 / (s + t)) ^ 2 / (1 / (s + t)) * (1 / (s + t)) ^ m + p32 (1 / (s + t)) * (-↑m * (1 / (s + t)) ^ (m + 1))) * rexp (-(1 / (s + t)) * d) + p32 (1 / (s + t)) * (1 / (s + t)) ^ m * (rexp (-(1 / (s + t)) * d) * (- -(1 / (s + t)) ^ 2 * d))) t
  have d4 := (d1.const_mul 2).fun_mul ((d1.mul_const d).const_sub (3 / 2 + (m:ℝ)))
  --> d4 : HasDerivAt (fun i => 2 * (1 / (s + i)) * (3 / 2 + ↑m - 1 / (s + i) * d)) (2 * -(1 / (s + t)) ^ 2 * (3 / 2 + ↑m - 1 / (s + t) * d) + 2 * (1 / (s + t)) * -(-(1 / (s + t)) ^ 2 * d)) t
  interval_cases j
  --> hj : 0 < 2;  h : ∀ t ≥ 0, ((HH t) f) g = c * hf 0 m (1 / (s + t)) d
  --> ⊢ HasDerivAt (fun t => c * hf 0 m (1 / (s + t)) d) (-(c * hf (0 + 1) m (1 / (s + t)) d / 2)) t
  · refine ((d3.mul_const 1).const_mul c).congr_deriv ?_
    --> ⊢ c * (((3 / 2 * p32 (1 / (s + t)) * -(1 / (s + t)) ^ 2 / (1 / (s + t)) * (1 / (s + t)) ^ m + p32 (1 / (s + t)) * (-↑m * (1 / (s + t)) ^ (m + 1))) * rexp (-(1 / (s + t)) * d) + p32 (1 / (s + t)) * (1 / (s + t)) ^ m * (rexp (-(1 / (s + t)) * d) * (- -(1 / (s + t)) ^ 2 * d))) * 1) = -…
    generalize 1 / (s + t) = u at *
    --> u : ℝ;  hq : 0 < u;  d1 : HasDerivAt (fun t => 1 / (s + t)) (-u ^ 2) t
    --> d2 : HasDerivAt (fun t => (1 / (s + t)) ^ m) (-↑m * u ^ (m + 1)) t
    --> d3 : HasDerivAt … ((3 / 2 * p32 u * -u ^ 2 / u * u ^ m + p32 u * (-↑m * u ^ (m + 1))) * rexp (-u * d) + p32 u * u ^ m * (rexp (-u * d) * (- -u ^ 2 * d))) t
    --> d4 : HasDerivAt … (2 * -u ^ 2 * (3 / 2 + ↑m - u * d) + 2 * u * -(-u ^ 2 * d)) t
    --> ⊢ c * (((3 / 2 * p32 u * -u ^ 2 / u * u ^ m + p32 u * (-↑m * u ^ (m + 1))) * rexp (-u * d) + p32 u * u ^ m * (rexp (-u * d) * (- -u ^ 2 * d))) * 1) = -(c * hf (0 + 1) m u d / 2)
    simp [hf]; field_simp; /-> ⊢ c * p32 u * (-(3 * u * u ^ m) + -(2 * ↑m * u ^ (m + 1)) + 2 * u ^ 2 * u ^ m * d) = -(c * p32 u * u * u ^ m * (3 + 2 * ↑m - 2 * u * d)) -/ ring
  --> hj : 1 < 2;  h : ∀ t ≥ 0, ((HH t) f) g = c * hf 1 m (1 / (s + t)) d
  --> ⊢ HasDerivAt (fun t => c * hf 1 m (1 / (s + t)) d) (-(c * hf (1 + 1) m (1 / (s + t)) d / 2)) t
  · refine ((d3.fun_mul d4).const_mul c).congr_deriv ?_
    generalize 1 / (s + t) = u at *
    --> u : ℝ;  hq : 0 < u;  d1 : HasDerivAt (fun t => 1 / (s + t)) (-u ^ 2) t
    --> d2 : HasDerivAt (fun t => (1 / (s + t)) ^ m) (-↑m * u ^ (m + 1)) t
    --> d3 : HasDerivAt … ((3 / 2 * p32 u * -u ^ 2 / u * u ^ m + p32 u * (-↑m * u ^ (m + 1))) * rexp (-u * d) + p32 u * u ^ m * (rexp (-u * d) * (- -u ^ 2 * d))) t
    --> d4 : HasDerivAt … (2 * -u ^ 2 * (3 / 2 + ↑m - u * d) + 2 * u * -(-u ^ 2 * d)) t
    --> ⊢ c * (((3 / 2 * p32 u * -u ^ 2 / u * u ^ m + p32 u * (-↑m * u ^ (m + 1))) * rexp (-u * d) + p32 u * u ^ m * (rexp (-u * d) * (- -u ^ 2 * d))) * (2 * u * (3 / 2 + ↑m - u * d)) + p32 u * u ^ m * rexp (-u * d) * (2 * -u ^ 2 * (3 / 2 + ↑m - u * d) + 2 * u * -(-u ^ 2 * d))) = -(c * hf (1 + 1) m u d / 2)
    simp [hf]; field_simp; /-> ⊢ c * 2 ^ 2 * p32 u * ((-(3 * u * u ^ m) + -(2 * ↑m * u ^ (m + 1)) + 2 * u ^ 2 * u ^ m * d) * (3 + 2 * ↑m - 2 * u * d) + 2 * u * u ^ m * (-(3 + 2 * ↑m - 2 * u * d) + 2 * u * d)) = -(c * p32 u * u * u ^ m * 4 * ((3 + 2 * ↑m - 2 * u * d) * (3 + 2 * ↑m - 2 * u * d + 2) - 2 ^ 2 * u * d)) -/ ring

lemma HH_gs0 {m a p A m' b q B} (h : Ok m a p A) (k : Ok m' b q B) {t : ℝ} (ht : 0 ≤ t) :
    HH t (gs m a p A) (gs m' b q B) = H0 m a p A m' b q B * hf 0 (max m m') (1 / (1 / p + 1 / q + t)) (‖B - A‖ ^ 2) := by
  have hp := h.p; have hq := k.p
  --> hp : 0 < p;  hq : 0 < q
  refine HH_ext (by positivity) (fun t ht => ?_) ht
  --> ht✝ : 0 ≤ t✝;  ht : t > 0
  refine mul_left_cancel₀ (show p32 (π * t) ≠ 0 by unfold p32; positivity) ?_
  --> ⊢ p32 (π * t) * ((HH t) (gs m a p A)) (gs m' b q B) = p32 (π * t) * (H0 m a p A m' b q B * …)
  have e : p32 (π * t) * HH t (gs m a p A) (gs m' b q B) = II ((p32 (π / (p + 1 / t)) * (1 / t / (p + 1 / t)) ^ m) •
      gs m a (p * (1 / t) / (p + 1 / t)) A) (gs m' b q B) := by
    rw [planch, HH_apply ht.le, ← integral_const_mul]; congr 1; ext x
    --> x : Space
    --> ⊢ p32 (π * t) * (pr (gs m a p A) (gs m' b q B) x * rexp (-t * kk x)) = pr … (gs m' b q B) x
    simp only [pr, ← FF_heat h ht, real_inner_smul_left]; /-> ⊢ p32 (π * t) * (inner ℝ ((FF (gs m a p A)) x) ((FF (gs m' b q B)) x) * rexp (-t * kk x)) = p32 (π * t) * rexp (-t * kk x) * inner ℝ ((FF (gs m a p A)) x) ((FF (gs m' b q B)) x) -/ ring
  rw [e, map_smul, LinearMap.smul_apply, II_gs ⟨h.a, by positivity, h.A⟩ k, Sg, H0, hf, if_pos rfl, smul_eq_mul]
  set u := p * (1 / t) / (p + 1 / t) with hu
  --> ⊢ p32 (π / (p + 1 / t)) * (1 / t / (p + 1 / t)) ^ m * (ga (u * q / (u + q)) A B * (ang m a m' b ((u / (u + q)) • A + (q / (u + q)) • B) (1 / (u + q)) * p32 (π / (u + q)))) = p32 (π * t) * (p32 (π / (p * q)) * ang m a m' b ((1 / q) • A + (1 / p) • B) (1 / (p * q)) * (p32 (1 / (1 / p + 1 / q + t)) * (1 / (1 / p + 1 / q + t)) ^ max m m' * rexp (-(1 / (1 / p + 1 / q + t)) * ‖B - A‖ ^ 2) * 1))
  set τ := 1 / (1 / p + 1 / q + t) with hτ
  --> ⊢ … = p32 (π * t) * (… * (p32 τ * τ ^ max m m' * rexp (-τ * ‖B - A‖ ^ 2) * 1))
  have e1 : u * q / (u + q) = τ := by rw [hu, hτ]; field_simp; /-> ⊢ q + p + p * t * q = p + (p * t + 1) * q -/ ring
  have e2 : p32 (π / (p + 1 / t)) * p32 (π / (u + q)) = p32 (π * t) * (p32 (π / (p * q)) * p32 τ) := by
    repeat rw [p32_mul (by positivity)]
    --> ⊢ p32 (π / (p + 1 / t) * (π / (u + q))) = p32 (π * t * (π / (p * q) * τ))
    congr 1; rw [hu, hτ]; field_simp; ring
  have e3 : (1 / t / (p + 1 / t)) ^ m * ang m a m' b ((u / (u + q)) • A + (q / (u + q)) • B) (1 / (u + q)) =
      τ ^ max m m' * ang m a m' b ((1 / q) • A + (1 / p) • B) (1 / (p * q)) := by
    by_cases hm : m = 0
    --> hm : m = 0
    · by_cases hn : m' = 0
      --> hn : m' = 0
      · simp [hm, hn, ang, YY_zero]
      --> hn : ¬m' = 0
      simp only [hm, ang, true_or, if_true, YY_zero, pow_zero, one_mul, Nat.zero_max]
      --> ⊢ cs a * YY m' b ((u / (u + q)) • A + (q / (u + q)) • B) = τ ^ m' * (cs a * YY m' b ((1 / q) • A + (1 / p) • B))
      rw [YY_scale (c := τ) (y := (1 / q) • A + (1 / p) • B)]; /-> ⊢ cs a * (τ ^ m' * YY m' b ((1 / q) • A + (1 / p) • B)) = τ ^ m' * (cs a * YY m' b ((1 / q) • A + (1 / p) • B)) -/ ring
      --> ⊢ wv ((u / (u + q)) • A + (q / (u + q)) • B) = ↑τ * wv ((1 / q) • A + (1 / p) • B)
      simp only [wv_add, wv_smul, k.A hn, mul_zero, add_zero, ← mul_assoc, ← Complex.ofReal_mul, ← e1]
      --> ⊢ ↑(u / (u + q)) * wv A = ↑(u * q / (u + q) * (1 / q)) * wv A
      congr 2; /-> ⊢ u / (u + q) = u * q / (u + q) * (1 / q) -/ field_simp
    --> hm : ¬m = 0
    by_cases hn : m' = 0 ∨ m = m'
    swap
    --> hn : ¬(m' = 0 ∨ m = m')
    · simp [ang, angc, hm, not_or.1 hn]
    --> hn : m' = 0 ∨ m = m'
    rw [← ang_scale (P := τ • ((1 / q) • A + (1 / p) • B)) _ _ _ _ (wv_smul _ _),
      show τ * (1 / (p * q)) = 1 / t / (p + 1 / t) * (1 / (u + q)) by rw [hu, hτ]; field_simp; /-> ⊢ p + q * (p * t + 1) = q + p + p * q * t -/ ring,
      ang_scale (Q := (u / (u + q)) • A + (q / (u + q)) • B), show max m m' = m by omega]
    --> ⊢ wv (τ • ((1 / q) • A + (1 / p) • B)) = ↑(1 / t / (p + 1 / t)) * wv ((u / (u + q)) • A + (q / (u + q)) • B)
    simp only [wv_add, wv_smul, h.A hm, mul_zero, zero_add, ← mul_assoc, ← Complex.ofReal_mul]
    --> ⊢ ↑(τ * (1 / p)) * wv B = ↑(1 / t / (p + 1 / t) * (q / (u + q))) * wv B
    congr 2; rw [hu, hτ]; field_simp; ring
  rw [e1, ga]
  --> ⊢ … * (rexp (-τ * ‖B - A‖ ^ 2) * …) = …
  linear_combination exp (-τ * ‖B - A‖ ^ 2) * congr($e2 * $e3)

lemma HH_gs1 {m a p A m' b q B} (h : Ok m a p A) (k : Ok m' b q B) {t : ℝ} (ht : 0 ≤ t) :
    HH t (gs m a p A) (Lap (gs m' b q B)) = H0 m a p A m' b q B * hf 1 (max m m') (1 / (1 / p + 1 / q + t)) (‖B - A‖ ^ 2) :=
  HH_step (j := 0) (by norm_num) (by have := h.p; have := k.p; positivity) (fun _ => HH_gs0 h k) ht
lemma HH_gs2 {m a p A m' b q B} (h : Ok m a p A) (k : Ok m' b q B) {t : ℝ} (ht : 0 ≤ t) :
    HH t (Lap (gs m a p A)) (Lap (gs m' b q B)) = H0 m a p A m' b q B * hf 2 (max m m') (1 / (1 / p + 1 / q + t)) (‖B - A‖ ^ 2) := by
  rw [HH_Lap]
  --> ⊢ ((HH t) (gs m a p A)) (Lap (Lap (gs m' b q B))) = …
  exact HH_step (j := 1) (by norm_num) (by have := h.p; have := k.p; positivity) (fun _ => HH_gs1 h k) ht
end fourier
section poincare
variable {α β : Type*} [MeasurableSpace α] [MeasurableSpace β]
def Bd (f : α → ℝ) : Prop := Measurable f ∧ ∃ C, ∀ x, |f x| ≤ C
lemma Bd.int {f : α → ℝ} (h : Bd f) {μ : Measure α} [IsFiniteMeasure μ] : Integrable f μ := by
  obtain ⟨h, C, hC⟩ := h
  exact Integrable.of_bound h.aestronglyMeasurable C (ae_of_all _ hC)
lemma Bd.const (c : ℝ) : Bd fun _ : α => c := ⟨measurable_const, _, fun _ => le_rfl⟩
lemma Bd.mul {f g : α → ℝ} (h : Bd f) (k : Bd g) : Bd fun x => f x * g x := …  -- left out, as it's much like another proof
lemma Bd.add {f g : α → ℝ} (h : Bd f) (k : Bd g) : Bd fun x => f x + g x := …  -- left out, as it's much like another proof
lemma Bd.comp {f : α → ℝ} (h : Bd f) (g : β → α) (hg : Measurable g := by fun_prop) : Bd fun x => f (g x) :=
  ⟨h.1.comp hg, h.2.imp fun _ hC _ => hC _⟩
lemma Bd.marg {f : α × β → ℝ} (h : Bd f) (ν : Measure β) [IsProbabilityMeasure ν] : Bd fun x => ∫ y, f (x, y) ∂ν := …  -- left out, as it's much like another proof
def Poi (μ : Measure α) (f g : α → ℝ) : Prop := ∫ x, f x * f x ∂μ ≤ (∫ x, f x ∂μ) * (∫ x, f x ∂μ) + ∫ x, g x ∂μ

lemma Poi.prod {μ : Measure α} {ν : Measure β} [IsProbabilityMeasure μ] [IsProbabilityMeasure ν]
    {f g h : α × β → ℝ} (hf : Bd f) (hg : Bd g) (hh : Bd h)
    (h1 : ∀ y, Poi μ (fun x => f (x, y)) fun x => g (x, y)) (h2 : ∀ x, Poi ν (fun y => f (x, y)) fun y => h (x, y)) :
    Poi (μ.prod ν) f fun z => g z + h z := by
  have mg : ∀ {k : α × β → ℝ}, Bd k → Bd fun y => ∫ x, k (x, y) ∂μ := fun hk => (hk.comp Prod.swap).marg μ
  have F := mg hf; have G := hf.marg ν
  --> F : Bd fun y => ∫ (x : α), f (x, y) ∂μ;  G : Bd fun x => ∫ (y : β), f (x, y) ∂ν
  have i1 := integral_mono (μ := ν) (mg (hf.mul hf)).int ((F.mul F).add (mg hg)).int h1
  --> i1 : ∫ (x : β), ∫ (x_1 : α), f (x_1, x) * f (x_1, x) ∂μ ∂ν ≤ ∫ (x : β), (∫ (x_1 : α), f (x_1, x) ∂μ) * ∫ (x_1 : α), f (x_1, x) ∂μ + ∫ (x_1 : α), g (x_1, x) ∂μ ∂ν
  have i2 := integral_mono (μ := μ) ((hf.mul hf).marg ν).int ((G.mul G).add (hh.marg ν)).int h2
  --> i2 : ∫ (x : α), ∫ (y : β), f (x, y) * f (x, y) ∂ν ∂μ ≤ ∫ (x : α), (∫ (y : β), f (x, y) ∂ν) * ∫ (y : β), f (x, y) ∂ν + ∫ (y : β), h (x, y) ∂ν ∂μ
  rw [integral_add (F.mul F).int (mg hg).int, ← integral_prod_symm _ hg.int, ← integral_prod_symm _ (hf.mul hf).int] at i1
  --> i1 : ∫ (z : α × β), f z * f z ∂μ.prod ν ≤ ∫ (a : β), (∫ (x : α), f (x, a) ∂μ) * ∫ (x : α), f (x, a) ∂μ ∂ν + ∫ (z : α × β), g z ∂μ.prod ν
  rw [integral_add (G.mul G).int (hh.marg ν).int, ← integral_prod _ hh.int, ← integral_prod _ (hf.mul hf).int] at i2
  --> i2 : ∫ (z : α × β), f z * f z ∂μ.prod ν ≤ ∫ (a : α), (∫ (y : β), f (a, y) ∂ν) * ∫ (y : β), f (a, y) ∂ν ∂μ + ∫ (z : α × β), h z ∂μ.prod ν
  unfold Poi; rw [integral_add hg.int hh.int]
  --> ⊢ ∫ (x : α × β), f x * f x ∂μ.prod ν ≤ (∫ (x : α × β), f x ∂μ.prod ν) * ∫ (x : α × β), f x ∂μ.prod ν + (∫ (a : α × β), g a ∂μ.prod ν + ∫ (a : α × β), h a ∂μ.prod ν)
  set m := ∫ z, f z ∂μ.prod ν
  --> ⊢ ∫ (x : α × β), f x * f x ∂μ.prod ν ≤ m * m + (∫ (a : α × β), g a ∂μ.prod ν + ∫ (a : α × β), h a ∂μ.prod ν)
  have m1 : ∫ x, ∫ y, f (x, y) ∂ν ∂μ = m := (integral_prod _ hf.int).symm
  have m2 : ∫ y, ∫ x, f (x, y) ∂μ ∂ν = m := (integral_prod_symm _ hf.int).symm
  have G' := G.add (Bd.const (-m))
  --> G' : Bd fun x => ∫ (y : β), f (x, y) ∂ν + -m
  have a := G'.comp (Prod.fst (β := β)); have b := F.comp (Prod.snd (α := α))
  --> a : Bd fun x => ∫ (y : β), f (x.1, y) ∂ν + -m;  b : Bd fun x => ∫ (x_1 : α), f (x_1, x.2) ∂μ
  have key : ∀ k : α × β → ℝ, Bd k → ∫ z, ((∫ y, f (z.1, y) ∂ν) + -m + ∫ x, f (x, z.2) ∂μ) * k z ∂μ.prod ν =
      ∫ x, ((∫ y, f (x, y) ∂ν) + -m) * ∫ y, k (x, y) ∂ν ∂μ + ∫ y, (∫ x, f (x, y) ∂μ) * ∫ x, k (x, y) ∂μ ∂ν := by
    intro k hk
    --> k : α × β → ℝ;  hk : Bd k
    simp only [add_mul (_ + _)]
    --> ⊢ ∫ (z : α × β), (∫ (y : β), f (z.1, y) ∂ν + -m) * k z + (∫ (x : α), f (x, z.2) ∂μ) * k z ∂μ.prod ν = …
    rw [integral_add (a.mul hk).int (b.mul hk).int, integral_prod _ (a.mul hk).int, integral_prod_symm _ (b.mul hk).int]
    --> ⊢ ∫ (x : α), ∫ (y : β), (∫ (y_1 : β), f ((x, y).1, y_1) ∂ν + -m) * k (x, y) ∂ν ∂μ + ∫ (y : β), ∫ (x : α), (∫ (x_1 : α), f (x_1, (x, y).2) ∂μ) * k (x, y) ∂μ ∂ν = …
    simp only [integral_const_mul]
  have k1 := key _ hf; have k2 := key _ (a.add b)
  --> k1 : ∫ (z : α × β), (∫ (y : β), f (z.1, y) ∂ν + -m + ∫ (x : α), f (x, z.2) ∂μ) * f z ∂μ.prod ν = ∫ (x : α), (∫ (y : β), f (x, y) ∂ν + -m) * ∫ (y : β), f (x, y) ∂ν ∂μ + ∫ (y : β), (∫ (x : α), f (x, y) ∂μ) * ∫ (x : α), f (x, y) ∂μ ∂ν
  --> k2 : ∫ (z : α × β), (∫ (y : β), f (z.1, y) ∂ν + -m + ∫ (x : α), f (x, z.2) ∂μ) * (∫ (y : β), f (z.1, y) ∂ν + -m + ∫ (x : α), f (x, z.2) ∂μ) ∂μ.prod ν = ∫ (x : α), (∫ (y : β), f (x, y) ∂ν + -m) * ∫ (y : β), ∫ (y_1 : β), f ((x, y).1, y_1) ∂ν + -m + ∫ (x_1 : α), f (x_1, (x, y).2) ∂μ ∂ν ∂μ + ∫ (y : β), (∫ (x : α), f (x, y) ∂μ) * ∫ (x : α), ∫ (y_1 : β), f ((x, y).1, y_1) ∂ν + -m + ∫ (x_1 : α), f (x_1, (x, y).2) ∂μ ∂μ ∂ν
  simp only [integral_add (integrable_const _) F.int, integral_add G'.int (integrable_const _),
    integral_add G.int (integrable_const _), m1, m2, integral_const, probReal_univ, one_smul, neg_add_cancel_right,
    add_neg_cancel, zero_add] at k2
  --> k2 : … = ∫ (x : α), (∫ (y : β), f (x, y) ∂ν + -m) * ∫ (y : β), f (x, y) ∂ν ∂μ + ∫ (y : β), (∫ (x : α), f (x, y) ∂μ) * ∫ (x : α), f (x, y) ∂μ ∂ν
  have i3 := integral_mono (μ := μ.prod ν) ((Bd.const 2).mul ((a.add b).mul hf)).int
    (((a.add b).mul (a.add b)).add (hf.mul hf)).int fun z => by
      --> z : α × β
      --> ⊢ 2 * ((∫ (y : β), f (z.1, y) ∂ν + -m + ∫ (x : α), f (x, z.2) ∂μ) * f z) ≤ (∫ (y : β), f (z.1, y) ∂ν + -m + ∫ (x : α), f (x, z.2) ∂μ) * (∫ (y : β), f (z.1, y) ∂ν + -m + ∫ (x : α), f (x, z.2) ∂μ) + f z * f z
      simp only [← sq, ← mul_assoc]; /-> ⊢ 2 * … * f z ≤ … ^ 2 + f z ^ 2 -/ exact two_mul_le_add_sq _ _
  --> i3 : ∫ (x : α × β), 2 * ((∫ (y : β), f (x.1, y) ∂ν + -m + ∫ (x_1 : α), f (x_1, x.2) ∂μ) * f x) ∂μ.prod ν ≤ ∫ (x : α × β), (∫ (y : β), f (x.1, y) ∂ν + -m + ∫ (x_1 : α), f (x_1, x.2) ∂μ) * (∫ (y : β), f (x.1, y) ∂ν + -m + ∫ (x_1 : α), f (x_1, x.2) ∂μ) + f x * f x ∂μ.prod ν
  rw [integral_const_mul, integral_add ((a.add b).mul (a.add b)).int (hf.mul hf).int, k1, k2] at i3
  --> i3 : 2 * (∫ (x : α), (∫ (y : β), f (x, y) ∂ν + -m) * ∫ (y : β), f (x, y) ∂ν ∂μ + ∫ (y : β), (∫ (x : α), f (x, y) ∂μ) * ∫ (x : α), f (x, y) ∂μ ∂ν) ≤ ∫ (x : α), (∫ (y : β), f (x, y) ∂ν + -m) * ∫ (y : β), f (x, y) ∂ν ∂μ + ∫ (y : β), (∫ (x : α), f (x, y) ∂μ) * ∫ (x : α), f (x, y) ∂μ ∂ν + ∫ (a : α × β), f a * f a ∂μ.prod ν
  simp only [add_mul, integral_add (G.mul G).int (G.int.const_mul _), integral_const_mul, m1] at i3
  --> i3 : 2 * (∫ (a : α), (∫ (y : β), f (a, y) ∂ν) * ∫ (y : β), f (a, y) ∂ν ∂μ + -m * m + …) ≤ ∫ (a : α), (∫ (y : β), f (a, y) ∂ν) * ∫ (y : β), f (a, y) ∂ν ∂μ + -m * m + … + ∫ (a : α × β), f a * f a ∂μ.prod ν
  linarith

lemma poi1 {a : ℝ} (ha : 0 < a) {g g' : ℝ → ℝ} (hd : ∀ t, HasDerivAt g (g' t) t) (hg : Bd g) (hg' : Bd g') (h0 : g 0 = 0) :
    ∫ t, exp (-a * t ^ 2) * (g t * g t) ≤ ∫ t, exp (-a * t ^ 2) * (1 / (2 * a) * (g' t * g' t)) := by
  have I : ∀ {k : ℝ → ℝ}, Bd k → Integrable fun t => exp (-a * t ^ 2) * k t := fun ⟨h, C, hC⟩ =>
    (integrable_exp_neg_mul_sq ha).mul_bdd h.aestronglyMeasurable (ae_of_all _ hC)
  have hc : Continuous (dslope g 0) := continuousOn_univ.1 ((continuousOn_dslope univ_mem).2
    ⟨fun t _ => (hd t).continuousAt.continuousWithinAt, (hd 0).differentiableAt⟩)
  have e : ∀ t, g t = t * dslope g 0 t := fun t => by simpa [h0] using (sub_smul_dslope g 0 t).symm
  have e0 : dslope g 0 0 = g' 0 := by simp [(hd 0).deriv]
  generalize dslope g 0 = h at *
  --> h : ℝ → ℝ;  hc : Continuous h;  e : ∀ (t : ℝ), g t = t * h t;  e0 : h 0 = g' 0
  have hb : Bd h := by
    obtain ⟨C, hC⟩ := hg'.2
    --> C : ℝ;  hC : ∀ (x : ℝ), |g' x| ≤ C
    refine ⟨hc.measurable, C, fun t => ?_⟩
    --> t : ℝ  ⊢ |h t| ≤ C
    by_cases ht : t = 0
    --> ht : t = 0
    · rw [ht, e0]; /-> ⊢ |g' 0| ≤ C -/ exact hC 0
    --> ht : ¬t = 0
    have := convex_univ.norm_image_sub_le_of_norm_hasDerivWithin_le (fun t _ => (hd t).hasDerivWithinAt)
      (fun t _ => hC t) (Set.mem_univ 0) (Set.mem_univ t)
    --> this : ‖g t - g 0‖ ≤ C * ‖t - 0‖
    simp only [h0, sub_zero, e t, norm_eq_abs, abs_mul, mul_comm |t|] at this
    --> this : |h t| * |t| ≤ C * |t|
    exact le_of_mul_le_mul_right this (abs_pos.2 ht)
  have B := (((Bd.const 2).mul (hg'.mul hb)).add ((Bd.const (-1)).mul (hb.mul hb))).add ((Bd.const (-2 * a)).mul (hg.mul hg))
  --> B : Bd fun x => 2 * (g' x * h x) + -1 * (h x * h x) + -2 * a * (g x * g x)
  have z := integral_eq_zero_of_hasDerivAt_of_integrable (fun t => ?_) (I B) (I (hg.mul hb))
  --> z : ∫ (x : ℝ), rexp (-a * x ^ 2) * (2 * (g' x * h x) + -1 * (h x * h x) + -2 * a * (g x * g x)) = 0
  · rw [← add_zero (∫ t, _ * (g t * g t)), ← mul_zero (1 / (2 * a)), ← z, ← integral_const_mul,
      ← integral_add (I (hg.mul hg)) ((I B).const_mul _)]
    --> ⊢ ∫ (a_1 : ℝ), rexp (-a * a_1 ^ 2) * (g a_1 * g a_1) + 1 / (2 * a) * (rexp (-a * a_1 ^ 2) * (2 * (g' a_1 * h a_1) + -1 * (h a_1 * h a_1) + -2 * a * (g a_1 * g a_1))) ∂volume ≤ …
    refine integral_mono ((I (hg.mul hg)).add ((I B).const_mul _)) (I ((Bd.const _).mul (hg'.mul hg'))) fun t => ?_
    --> t : ℝ
    --> ⊢ rexp (-a * t ^ 2) * (g t * g t) + 1 / (2 * a) * (rexp (-a * t ^ 2) * (2 * (g' t * h t) + -1 * (h t * h t) + -2 * a * (g t * g t))) ≤ …
    have := exp_pos (-a * t ^ 2)
    --> this : 0 < rexp (-a * t ^ 2)
    dsimp only; generalize exp _ = u at *; field_simp; /-> u : ℝ;  this : 0 < u  ⊢ g t ^ 2 * 2 * a + (h t * (2 * g' t + -h t) + -(g t ^ 2 * 2 * a)) ≤ g' t ^ 2 -/ nlinarith [sq_nonneg (g' t - h t)]
  --> t : ℝ
  --> ⊢ HasDerivAt (fun t => rexp (-a * t ^ 2) * (g t * h t)) (rexp (-a * t ^ 2) * (2 * (g' t * h t) + -1 * (h t * h t) + -2 * a * (g t * g t))) t
  have : HasDerivAt (fun t => g t * h t) (2 * (g' t * h t) - h t * h t) t := by
    by_cases ht : t = 0
    --> ht : t = 0
    · subst ht
      --> ⊢ HasDerivAt (fun t => g t * h t) (2 * (g' 0 * h 0) - h 0 * h 0) 0
      rw [hasDerivAt_iff_tendsto_slope, ← e0, show 2 * (h 0 * h 0) - h 0 * h 0 = h 0 * h 0 by ring]
      --> ⊢ Tendsto (slope (fun t => g t * h t) 0) (𝓝[≠] 0) (𝓝 (h 0 * h 0))
      refine (((hc.mul hc).tendsto 0).mono_left nhdsWithin_le_nhds).congr' (eventually_nhdsWithin_of_forall fun t (ht : t ≠ 0) => ?_)
      --> ht : t ≠ 0  ⊢ (h * h) t = slope (fun t => g t * h t) 0 t
      simp [slope, h0, e t]; /-> ⊢ h t * h t = t⁻¹ * (t * h t * h t) -/ field_simp
    --> ht : ¬t = 0
    · refine ((((hd t).mul (hd t)).div (hasDerivAt_id t) ht).congr_of_eventuallyEq ?_).congr_deriv ?_
      --> ⊢ (fun t => g t * h t) =ᶠ[𝓝 t] g * g / id
      · filter_upwards [eventually_ne_nhds ht] with s hs
        --> s : ℝ;  hs : s ≠ 0  ⊢ g s * h s = (g * g / id) s
        simp [e s]; /-> ⊢ s * h s * h s = s * h s * (s * h s) / s -/ field_simp
      --> ⊢ ((g' t * g t + g t * g' t) * id t - (g * g) t * 1) / id t ^ 2 = 2 * (g' t * h t) - h t * h t
      · simp [e t]; field_simp; /-> ⊢ h t * (g' t * (1 + 1) - h t) = h t * (g' t * 2 - h t) -/ ring
  exact (((hasDerivAt_pow 2 t).const_mul (-a)).exp.mul this).congr_deriv (by rw [e t]; push_cast; /-> ⊢ rexp (-a * t ^ 2) * (-a * (2 * t ^ 1)) * (t * h t * h t) + rexp (-a * t ^ 2) * (2 * (g' t * h t) - h t * h t) = rexp (-a * t ^ 2) * (2 * (g' t * h t) + -1 * (h t * h t) + -2 * a * (t * h t * (t * h t))) -/ ring)

lemma sch_bd (f : Sch) : Bd f := ⟨f.continuous.measurable, _, SchwartzMap.norm_le_seminorm ℝ f⟩
lemma sch_line (f : Sch) (k : Fin 3) (x : Space) (t : ℝ) :
    HasDerivAt (fun t : ℝ => f (x + t • ee k)) (DD k f (x + t • ee k)) t :=
  f.differentiableAt.hasFDerivAt.comp_hasDerivAt t (by simpa using ((hasDerivAt_id t).smul_const (ee k)).const_add x)
lemma wt_ga {a : ℝ} (ha : 0 ≤ a) (A : Space) : Wt w1 (ga a A) := wt_bdd (by fun_prop) (ga_le ha A)

lemma poi3 {a : ℝ} (ha : 0 < a) (A : Space) (f : Sch) : ∫ x, ga a A x * (f x * f x) ≤
    II f (gs 0 0 a A) ^ 2 / p32 (π / a) + 1 / (2 * a) * ∑ k, ∫ x, ga a A x * (DD k f x * DD k f x) := by
  have hc : 0 < √(π / a) := by positivity
  let μ : Measure ℝ := volume.withDensity fun t => ENNReal.ofReal (exp (-a * t ^ 2) / √(π / a))
  have h1 : ∀ g : ℝ → ℝ, ∫ t, g t ∂μ = (∫ t, exp (-a * t ^ 2) * g t) / √(π / a) := fun g => by
    --> g : ℝ → ℝ  ⊢ ∫ (t : ℝ), g t ∂μ = (∫ (t : ℝ), rexp (-a * t ^ 2) * g t) / √(π / a)
    rw [integral_withDensity_eq_integral_toReal_smul (by fun_prop) (by simp), ← integral_div]
    --> ⊢ ∫ (x : ℝ), (ENNReal.ofReal (rexp (-a * x ^ 2) / √(π / a))).toReal • g x ∂volume = ∫ (a_1 : ℝ), rexp (-a * a_1 ^ 2) * g a_1 / √(π / a)
    congr 1; ext t; rw [ENNReal.toReal_ofReal (by positivity), smul_eq_mul]; /-> t : ℝ  ⊢ rexp (-a * t ^ 2) / √(π / a) * g t = rexp (-a * t ^ 2) * g t / √(π / a) -/ ring
  have : IsProbabilityMeasure μ := by
    have := h1 fun _ => 1
    --> this : ∫ (t : ℝ), 1 ∂μ = (∫ (t : ℝ), rexp (-a * t ^ 2) * 1) / √(π / a)
    simp only [mul_one, integral_gaussian, div_self hc.ne', integral_const, smul_eq_mul] at this
    --> this : μ.real Set.univ = 1
    exact isProbabilityMeasure_iff_real.2 this
  let G := fun k x => 1 / (2 * a) * (DD k f x * DD k f x)
  have bG : ∀ k, Bd (G k) := fun k => (Bd.const _).mul ((sch_bd _).mul (sch_bd _))
  have p1 : ∀ k (c : ℝ → Space), (∀ t, c t = c 0 + t • ee k) → Poi μ (fun t => f (c t)) fun t => G k (c t) := by
    intro k c hc'
    --> k : Fin 3;  c : ℝ → Space;  hc' : ∀ (t : ℝ), c t = c 0 + t • ee k
    generalize c 0 = x at hc'; simp only [hc']
    --> x : Space;  hc' : ∀ (t : ℝ), c t = x + t • ee k
    --> ⊢ Poi μ (fun t => f (x + t • ee k)) fun t => G k (x + t • ee k)
    have b := (sch_bd f).comp fun t : ℝ => x + t • ee k
    --> b : Bd fun x_1 => f (x + x_1 • ee k)
    have h := div_le_div_of_nonneg_right (poi1 ha (fun t => (sch_line f k x t).add_const (-f x)) (b.add (Bd.const _))
      ((sch_bd _).comp fun t : ℝ => x + t • ee k) (by simp)) hc.le
    --> h : (∫ (t : ℝ), rexp (-a * t ^ 2) * ((f (x + t • ee k) + -f x) * (f (x + t • ee k) + -f x))) / √(π / a) ≤ (∫ (t : ℝ), rexp (-a * t ^ 2) * (1 / (2 * a) * (((DD k) f) (x + t • ee k) * ((DD k) f) (x + t • ee k)))) / √(π / a)
    rw [← h1, ← h1] at h
    --> h : ∫ (t : ℝ), (f (x + t • ee k) + -f x) * (f (x + t • ee k) + -f x) ∂μ ≤ ∫ (t : ℝ), 1 / (2 * a) * … ∂μ
    simp only [show ∀ u v : ℝ, (u + -v) * (u + -v) = u * u + -2 * v * u + v * v from fun _ _ => by ring] at h
    --> h : ∫ (t : ℝ), f (x + t • ee k) * f (x + t • ee k) + -2 * f x * f (x + t • ee k) + f x * f x ∂μ ≤ …
    rw [integral_add ((b.mul b).add ((Bd.const _).mul b)).int (integrable_const _),
      integral_add (b.mul b).int (b.int.const_mul _), integral_const_mul, integral_const, probReal_univ, one_smul] at h
    --> h : ∫ (a : ℝ), f (x + a • ee k) * f (x + a • ee k) ∂μ + -2 * f x * ∫ (a : ℝ), f (x + a • ee k) ∂μ + f x * f x ≤ …
    unfold Poi; /-> ⊢ ∫ (x_1 : ℝ), (fun t => f (x + t • ee k)) x_1 * (fun t => f (x + t • ee k)) x_1 ∂μ ≤ (∫ (x_1 : ℝ), (fun t => f (x + t • ee k)) x_1 ∂μ) * ∫ (x_1 : ℝ), (fun t => f (x + t • ee k)) x_1 ∂μ + ∫ (x_1 : ℝ), (fun t => G k (x + t • ee k)) x_1 ∂μ -/ linarith [sq_nonneg (∫ t, f (x + t • ee k) ∂μ - f x)]
  let e : Space ≃ᵐ ℝ × ℝ × ℝ := ((MeasurableEquiv.toLp 2 (Fin 3 → ℝ)).symm.trans
    (MeasurableEquiv.piFinSuccAbove (fun _ => ℝ) 0)).trans ((MeasurableEquiv.refl ℝ).prodCongr MeasurableEquiv.finTwoArrow)
  have he : MeasurePreserving e := ((MeasurePreserving.id volume).prod (volume_preserving_finTwoArrow ℝ)).comp
    ((volume_preserving_piFinSuccAbove (fun _ => ℝ) 0).comp (PiLp.volume_preserving_ofLp (Fin 3)))
  let c := fun z : ℝ × ℝ × ℝ => A + z.1 • ee 0 + z.2.1 • ee 1 + z.2.2 • ee 2
  have mc : Measurable c := by fun_prop
  have h3 : ∀ g : Space → ℝ, ∫ z, g (c z) ∂μ.prod (μ.prod μ) = (∫ x, ga a A x * g x) / p32 (π / a) := fun g => by
    --> g : Space → ℝ
    --> ⊢ ∫ (z : ℝ × ℝ × ℝ), g (c z) ∂μ.prod (μ.prod μ) = (∫ (x : Space), ga a A x * g x) / p32 (π / a)
    rw [prod_withDensity (by fun_prop) (by fun_prop), prod_withDensity (by fun_prop) (by fun_prop),
      integral_withDensity_eq_integral_toReal_smul (by fun_prop) (ae_of_all _ fun _ => by finiteness), ← integral_div,
      ← integral_add_right_eq_self _ A]
    --> ⊢ ∫ (x : ℝ × ℝ × ℝ), (ENNReal.ofReal (rexp (-a * x.1 ^ 2) / √(π / a)) * (ENNReal.ofReal (rexp (-a * x.2.1 ^ 2) / √(π / a)) * ENNReal.ofReal (rexp (-a * x.2.2 ^ 2) / √(π / a)))).toReal • g (c x) ∂volume.prod (volume.prod volume) = ∫ (x : Space), ga a A (x + A) * g (x + A) / p32 (π / a) ∂volume
    refine (he.integral_comp' _).symm.trans ?_
    --> ⊢ ∫ (x : Space), (ENNReal.ofReal (rexp (-a * (e x).1 ^ 2) / √(π / a)) * (ENNReal.ofReal (rexp (-a * (e x).2.1 ^ 2) / √(π / a)) * ENNReal.ofReal (rexp (-a * (e x).2.2 ^ 2) / √(π / a)))).toReal • g (c (e x)) ∂volume = …
    congr 1; ext x
    --> x : Space
    --> ⊢ (ENNReal.ofReal (rexp (-a * (e x).1 ^ 2) / √(π / a)) * (ENNReal.ofReal (rexp (-a * (e x).2.1 ^ 2) / √(π / a)) * ENNReal.ofReal (rexp (-a * (e x).2.2 ^ 2) / √(π / a)))).toReal • g (c (e x)) = ga a A (x + A) * g (x + A) / p32 (π / a)
    rw [show e x = (x 0, x 1, x 2) from rfl, show c (x 0, x 1, x 2) = x + A by
      ext i; /-> i : Fin 3  ⊢ (c (x.ofLp 0, x.ofLp 1, x.ofLp 2)).ofLp i = (x + A).ofLp i -/ fin_cases i <;> simp [c, ee, add_comm]]
    --> ⊢ (ENNReal.ofReal (rexp (-a * (x.ofLp 0, x.ofLp 1, x.ofLp 2).1 ^ 2) / √(π / a)) * (ENNReal.ofReal (rexp (-a * (x.ofLp 0, x.ofLp 1, x.ofLp 2).2.1 ^ 2) / √(π / a)) * ENNReal.ofReal (rexp (-a * (x.ofLp 0, x.ofLp 1, x.ofLp 2).2.2 ^ 2) / √(π / a)))).toReal • g (x + A) = …
    simp only [ENNReal.toReal_mul]
    --> ⊢ ((ENNReal.ofReal (rexp (-a * x.ofLp 0 ^ 2) / √(π / a))).toReal * ((ENNReal.ofReal (rexp (-a * x.ofLp 1 ^ 2) / √(π / a))).toReal * (ENNReal.ofReal (rexp (-a * x.ofLp 2 ^ 2) / √(π / a))).toReal)) • g (x + A) = …
    repeat rw [ENNReal.toReal_ofReal (by positivity)]
    --> ⊢ (rexp (-a * x.ofLp 0 ^ 2) / √(π / a) * (rexp (-a * x.ofLp 1 ^ 2) / √(π / a) * …)) • g (x + A) = …
    rw [show p32 (π / a) = √(π / a) ^ 2 * √(π / a) by rw [sq_sqrt (by positivity), p32]]
    --> ⊢ … = ga a A (x + A) * g (x + A) / (√(π / a) ^ 2 * √(π / a))
    simp only [ga, add_sub_cancel_right, nsq, mul_add, exp_add, smul_eq_mul]; /-> ⊢ rexp (-a * x.ofLp 0 ^ 2) / √(π / a) * … * g (x + A) = rexp (-a * x.ofLp 0 ^ 2) * rexp (-a * x.ofLp 1 ^ 2) * rexp (-a * x.ofLp 2 ^ 2) * g (x + A) / (√(π / a) ^ 2 * √(π / a)) -/ ring
  have h := Poi.prod (μ := μ) (ν := μ.prod μ) ((sch_bd f).comp c) ((bG 0).comp c) (((bG 1).add (bG 2)).comp c)
    (fun y => p1 0 (fun t => c (t, y)) fun t => by simp only [c]; /-> y : ℝ × ℝ;  t : ℝ  ⊢ A + t • ee 0 + y.1 • ee 1 + y.2 • ee 2 = A + 0 • ee 0 + y.1 • ee 1 + y.2 • ee 2 + t • ee 0 -/ module)
    fun x => Poi.prod ((sch_bd f).comp fun y => c (x, y)) ((bG 1).comp fun y => c (x, y)) ((bG 2).comp fun y => c (x, y))
      (fun y => p1 1 (fun t => c (x, t, y)) fun t => by simp only [c]; /-> x y t : ℝ  ⊢ A + x • ee 0 + t • ee 1 + y • ee 2 = A + x • ee 0 + 0 • ee 1 + y • ee 2 + t • ee 1 -/ module)
      (fun y => p1 2 (fun t => c (x, y, t)) fun t => by simp only [c]; /-> x y t : ℝ  ⊢ A + x • ee 0 + y • ee 1 + t • ee 2 = A + x • ee 0 + y • ee 1 + 0 • ee 2 + t • ee 2 -/ module)
  --> h : Poi (μ.prod (μ.prod μ)) (fun x => f (c x)) fun z => G 0 (c z) + (G 1 (c z) + G 2 (c z))
  rw [Poi, h3 fun x => f x * f x, h3 f, h3 fun x => G 0 x + (G 1 x + G 2 x)] at h
  --> h : (∫ (x : Space), ga a A x * (f x * f x)) / p32 (π / a) ≤ (∫ (x : Space), ga a A x * f x) / p32 (π / a) * ((∫ (x : Space), ga a A x * f x) / p32 (π / a)) + (∫ (x : Space), ga a A x * (G 0 x + (G 1 x + G 2 x))) / p32 (π / a)
  have hp : 0 < p32 (π / a) := by unfold p32; /-> ⊢ 0 < π / a * √(π / a) -/ positivity
  rw [div_le_iff₀ hp, add_mul, div_mul_cancel₀ _ hp.ne'] at h
  --> h : ∫ (x : Space), ga a A x * (f x * f x) ≤ … * p32 (π / a) + ∫ (x : Space), …
  refine h.trans (le_of_eq ?_); congr 1
  --> ⊢ (∫ (x : Space), ga a A x * f x) / p32 (π / a) * ((∫ (x : Space), ga a A x * f x) / p32 (π / a)) * p32 (π / a) = …
  · rw [show II f (gs 0 0 a A) = ∫ x, ga a A x * f x by simp [II_apply, gs_apply _ _ ha, YY, mul_comm]]; /-> ⊢ … = (∫ (x : Space), ga a A x * f x) ^ 2 / p32 (π / a) -/ field_simp
  --> ⊢ ∫ (x : Space), ga a A x * (G 0 x + (G 1 x + G 2 x)) = …
  · rw [← integral_finset_sum _ fun k _ => (wt_ga ha.le A).sint _ _, ← integral_const_mul]
    --> ⊢ … = ∫ (a_1 : Space), 1 / (2 * a) * ∑ i, ga a A a_1 * (((DD i) f) a_1 * ((DD i) f) a_1)
    congr 1; ext x; simp only [G, Fin.sum_univ_three]; /-> x : Space  ⊢ ga a A x * (1 / (2 * a) * (((DD 0) f) x * ((DD 0) f) x) + (1 / (2 * a) * (((DD 1) f) x * ((DD 1) f) x) + 1 / (2 * a) * (((DD 2) f) x * ((DD 2) f) x))) = 1 / (2 * a) * (ga a A x * (((DD 0) f) x * ((DD 0) f) x) + ga a A x * (((DD 1) f) x * ((DD 1) f) x) + ga a A x * (((DD 2) f) x * ((DD 2) f) x)) -/ ring

lemma hardy0 {ε : ℝ} (h : 0 < ε) (R : Space) (f : Sch) : ∫ x, 1 / (‖x - R‖ ^ 2 + ε) * (f x * f x) ≤ 8 * TT f f := by
  let u := fun x : Space => 1 / (‖x - R‖ ^ 2 + ε)
  have u0 : ∀ x, 0 < u x := fun x => by positivity
  have u1 : ∀ x, u x * (‖x - R‖ ^ 2 + ε) = 1 := fun x => by simp only [u]; /-> x : Space  ⊢ 1 / (‖x - R‖ ^ 2 + ε) * (‖x - R‖ ^ 2 + ε) = 1 -/ field_simp
  have bu : Bd u := ⟨by fun_prop, 1 / ε, fun x => by
    --> x : Space  ⊢ |u x| ≤ 1 / ε
    rw [abs_of_pos (u0 x)]; /-> ⊢ u x ≤ 1 / ε -/ exact one_div_le_one_div_of_le h (by simp)⟩
  have bY : ∀ k, Bd fun x => (x - R) k * u x := fun k => ⟨by fun_prop, 1 + 1 / ε, fun x => by
    --> k : Fin 3;  x : Space  ⊢ |(fun x => (x - R).ofLp k * u x) x| ≤ 1 + 1 / ε
    have h1 : |(x - R) k| ≤ ‖x - R‖ ^ 2 + ε + 1 := (PiLp.norm_apply_le (x - R) k).trans (by nlinarith [sq_nonneg (‖x - R‖ - 1)])
    have h2 : u x ≤ 1 / ε := one_div_le_one_div_of_le h (by simp)
    rw [abs_mul, abs_of_pos (u0 x)]; /-> ⊢ |(x - R).ofLp k| * u x ≤ 1 + 1 / ε -/ nlinarith [u0 x, u1 x]⟩
  have W : ∀ {k}, Bd k → Wt w1 k := fun ⟨h, C, hC⟩ => wt_bdd h hC
  have bD := fun k => bu.add ((Bd.const (-2)).mul ((bY k).mul (bY k)))
  --> bD : ∀ (k : Fin 3), Bd fun x => u x + -2 * ((x - R).ofLp k * u x * ((x - R).ofLp k * u x))
  have bE := fun k => ((Bd.const 2).mul (bD k)).add ((Bd.const (-1)).mul ((bY k).mul (bY k)))
  --> bE : ∀ (k : Fin 3), Bd fun x => 2 * (u x + -2 * ((x - R).ofLp k * u x * ((x - R).ofLp k * u x))) + -1 * ((x - R).ofLp k * u x * ((x - R).ofLp k * u x))
  have key : ∀ k, sform (W (bE k)) f f ≤ 4 * II (DD k f) (DD k f) := by
    intro k
    --> k : Fin 3
    have i1 := (W (bD k)).sint f f; have i2 := (W (bY k)).sint ((2:ℝ) • f) (DD k f)
    --> i1 : Integrable (fun x => (u x + -2 * ((x - R).ofLp k * u x * ((x - R).ofLp k * u x))) * (f x * f x)) volume
    --> i2 : Integrable (fun x => (x - R).ofLp k * u x * ((2 • f) x * ((DD k) f) x)) volume
    have := integral_bilinear_hasLineDerivAt_right_eq_neg_left_of_integrable (B := ContinuousLinearMap.mul ℝ ℝ) (v := ee k)
      i1 i2 ((W (bY k)).sint f f) (fun x _ => by
        --> x : Space;  x✝ : x ∈ tsupport fun x => f x * f x
        --> ⊢ HasLineDerivAt ℝ (fun x => (x - R).ofLp k * u x) (u x + -2 * ((x - R).ofLp k * u x * ((x - R).ofLp k * u x))) x (ee k)
        have e : ∀ t : ℝ, (x + t • ee k - R) k * u (x + t • ee k) = ((x - R) k + t) / (‖x - R‖ ^ 2 + ε + (2 * (x - R) k + t) * t) := by
          intro t; simp only [u, nsq]; /-> t : ℝ  ⊢ (x + t • ee k - R).ofLp k * (1 / ((x + t • ee k - R).ofLp 0 ^ 2 + (x + t • ee k - R).ofLp 1 ^ 2 + (x + t • ee k - R).ofLp 2 ^ 2 + ε)) = ((x - R).ofLp k + t) / ((x - R).ofLp 0 ^ 2 + (x - R).ofLp 1 ^ 2 + (x - R).ofLp 2 ^ 2 + ε + (2 * (x - R).ofLp k + t) * t) -/ fin_cases k <;> simp [ee] <;> ring
        simp only [HasLineDerivAt, e]
        --> ⊢ HasDerivAt (fun t => ((x - R).ofLp k + t) / (‖x - R‖ ^ 2 + ε + (2 * (x - R).ofLp k + t) * t)) … 0
        refine (((hasDerivAt_id' 0).const_add _).fun_div ((((hasDerivAt_id' 0).const_add _).fun_mul (hasDerivAt_id' 0)).const_add _)
          (by simp only [mul_zero]; positivity)).congr_deriv ?_
        --> ⊢ (1 * (‖x - R‖ ^ 2 + ε + (2 * (x - R).ofLp k + 0) * 0) - ((x - R).ofLp k + 0) * (1 * 0 + (2 * (x - R).ofLp k + 0) * 1)) / (‖x - R‖ ^ 2 + ε + (2 * (x - R).ofLp k + 0) * 0) ^ 2 = u x + …
        simp only [u, mul_zero, add_zero]; field_simp; /-> ⊢ ‖x - R‖ ^ 2 + ε - (x - R).ofLp k * (0 + (x - R).ofLp k * 2) = ‖x - R‖ ^ 2 + ε + -((x - R).ofLp k ^ 2 * 2) -/ ring)
      (fun x _ => ((sch_line f k x 0).fun_mul (sch_line f k x 0)).congr_deriv (by simp; /-> x : Space;  x✝ : x ∈ tsupport fun x => (x - R).ofLp k * u x  ⊢ ((DD k) f) x * f x + f x * ((DD k) f) x = 2 * f x * ((DD k) f) x -/ ring))
    --> this : ∫ (x : Space), ((ContinuousLinearMap.mul ℝ ℝ) ((x - R).ofLp k * u x)) ((2 • f) x * ((DD k) f) x) ∂volume = -∫ (x : Space), ((ContinuousLinearMap.mul ℝ ℝ) (u x + -2 * ((x - R).ofLp k * u x * ((x - R).ofLp k * u x)))) (f x * f x) ∂volume
    simp only [ContinuousLinearMap.mul_apply'] at this
    --> this : ∫ (x : Space), (x - R).ofLp k * u x * ((2 • f) x * ((DD k) f) x) ∂volume = -∫ (x : Space), … * (f x * f x) ∂volume
    rw [eq_neg_iff_add_eq_zero, ← integral_add i2 i1] at this
    --> this : ∫ (a : Space), (a - R).ofLp k * u a * ((2 • f) a * ((DD k) f) a) + (u a + -2 * ((a - R).ofLp k * u a * ((a - R).ofLp k * u a))) * (f a * f a) = 0
    rw [← add_zero (4 * _), ← mul_zero (2:ℝ), ← this, II_apply, ← integral_const_mul, ← integral_const_mul,
      ← integral_add ((sch_int _ _).const_mul _) ((i2.fun_add i1).const_mul _), sform_apply]
    --> ⊢ ∫ (x : Space), (2 * (u x + -2 * ((x - R).ofLp k * u x * ((x - R).ofLp k * u x))) + -1 * ((x - R).ofLp k * u x * ((x - R).ofLp k * u x))) * (f x * f x) ≤ ∫ (a : Space), 4 * (((DD k) f) a * ((DD k) f) a) + 2 * ((a - R).ofLp k * u a * ((2 • f) a * ((DD k) f) a) + (u a + -2 * ((a - R).ofLp k * u a * ((a - R).ofLp k * u a))) * (f a * f a))
    refine integral_mono ((W (bE k)).sint f f) (((sch_int _ _).const_mul _).add ((i2.fun_add i1).const_mul _)) fun x => ?_
    --> x : Space
    --> ⊢ … ≤ 4 * (((DD k) f) x * ((DD k) f) x) + 2 * ((x - R).ofLp k * u x * ((2 • f) x * ((DD k) f) x) + (u x + -2 * ((x - R).ofLp k * u x * ((x - R).ofLp k * u x))) * (f x * f x))
    simp only [SchwartzMap.smul_apply, smul_eq_mul]
    --> ⊢ … ≤ 4 * (((DD k) f) x * ((DD k) f) x) + 2 * ((x - R).ofLp k * u x * (2 * f x * ((DD k) f) x) + …)
    linarith [sq_nonneg (2 * DD k f x + (x - R) k * u x * f x)]
  have := sum_le_sum (s := univ) fun k _ => key k
  --> this : ∑ i, ((sform ⋯) f) f ≤ ∑ i, 4 * (II ((DD i) f)) ((DD i) f)
  simp only [sform_apply, ← mul_sum] at this
  --> this : ∑ i, ∫ (x : Space), (2 * (u x + -2 * ((x - R).ofLp i * u x * ((x - R).ofLp i * u x))) + -1 * ((x - R).ofLp i * u x * ((x - R).ofLp i * u x))) * (f x * f x) ≤ 4 * ∑ i, (II ((DD i) f)) ((DD i) f)
  rw [← integral_finset_sum _ fun k _ => (W (bE k)).sint f f] at this
  --> this : ∫ (a : Space), ∑ i, (2 * (u a + -2 * ((a - R).ofLp i * u a * ((a - R).ofLp i * u a))) + -1 * ((a - R).ofLp i * u a * ((a - R).ofLp i * u a))) * (f a * f a) ≤ 4 * ∑ i, (II ((DD i) f)) ((DD i) f)
  refine le_trans (integral_mono ((W bu).sint f f) (integrable_finset_sum _ fun k _ => (W (bE k)).sint f f) fun x => ?_)
    (this.trans (by rw [TT_apply]; /-> ⊢ 4 * ∑ i, (II ((DD i) f)) ((DD i) f) ≤ 8 * (1 / 2 * ∑ k, (II ((DD k) f)) ((DD k) f)) -/ linarith))
  --> x : Space
  --> ⊢ 1 / (‖x - R‖ ^ 2 + ε) * (f x * f x) ≤ ∑ i, (2 * (u x + -2 * ((x - R).ofLp i * u x * ((x - R).ofLp i * u x))) + -1 * ((x - R).ofLp i * u x * ((x - R).ofLp i * u x))) * (f x * f x)
  simp only [← sum_mul]
  --> ⊢ 1 / (‖x - R‖ ^ 2 + ε) * (f x * f x) ≤ (∑ i, …) * (f x * f x)
  refine mul_le_mul_of_nonneg_right ?_ (mul_self_nonneg _)
  --> ⊢ 1 / (‖x - R‖ ^ 2 + ε) ≤ ∑ i, …
  have h1 := u1 x
  --> h1 : u x * (‖x - R‖ ^ 2 + ε) = 1
  rw [nsq] at h1; rw [Fin.sum_univ_three]
  --> h1 : u x * ((x - R).ofLp 0 ^ 2 + (x - R).ofLp 1 ^ 2 + (x - R).ofLp 2 ^ 2 + ε) = 1
  --> ⊢ 1 / (‖x - R‖ ^ 2 + ε) ≤ 2 * (u x + -2 * ((x - R).ofLp 0 * u x * ((x - R).ofLp 0 * u x))) + -1 * ((x - R).ofLp 0 * u x * ((x - R).ofLp 0 * u x)) + (2 * (u x + -2 * ((x - R).ofLp 1 * u x * ((x - R).ofLp 1 * u x))) + -1 * ((x - R).ofLp 1 * u x * ((x - R).ofLp 1 * u x))) + (2 * (u x + -2 * ((x - R).ofLp 2 * u x * ((x - R).ofLp 2 * u x))) + -1 * ((x - R).ofLp 2 * u x * ((x - R).ofLp 2 * u x)))
  linarith [congr(u x * $h1), mul_pos h (mul_pos (u0 x) (u0 x))]

def cap (Z η r : ℝ) : ℝ := Z / max r (η / (4 * Z)) - η / (8 * max r (η / (4 * Z)) ^ 2)
lemma cap_ge {Z η r s : ℝ} (hZ : 0 < Z) (hη : 0 < η) (hs : 0 < s) (h : r ≤ s) : Z / s - η / (8 * s ^ 2) ≤ cap Z η r := by
  unfold cap
  --> ⊢ Z / s - η / (8 * s ^ 2) ≤ Z / max r (η / (4 * Z)) - η / (8 * max r (η / (4 * Z)) ^ 2)
  rcases le_total r (η / (4 * Z)) with h1 | h1
  --> h1 : r ≤ η / (4 * Z)
  · rw [max_eq_right h1]; field_simp; /-> ⊢ η * (Z * s * 8 - η) ≤ Z ^ 2 * s ^ 2 * 4 * (8 - 4) -/ nlinarith [sq_nonneg (4 * Z * s - η)]
  --> h1 : η / (4 * Z) ≤ r
  · have hr : 0 < r := lt_of_lt_of_le (by positivity) h1
    rw [max_eq_left h1]; rw [div_le_iff₀ (by positivity)] at h1
    --> h1 : η ≤ r * (4 * Z)  ⊢ Z / s - η / (8 * s ^ 2) ≤ Z / r - η / (8 * r ^ 2)
    have : 0 ≤ (s - r) * (8 * Z * r * s - η * (r + s)) := mul_nonneg (by linarith) (by nlinarith)
    field_simp; /-> ⊢ (Z * s * 8 - η) * r ^ 2 ≤ s ^ 2 * (Z * 8 * r - η) -/ linarith
lemma cap_mono {Z η r s : ℝ} (hZ : 0 < Z) (hη : 0 < η) (h : r ≤ s) : cap Z η s ≤ cap Z η r :=
  cap_ge hZ hη (by positivity) (h.trans (le_max_left _ _))
lemma wt_cap {Z η : ℝ} (hZ : 0 < Z) (hη : 0 < η) (R : Space) : Wt w1 fun x => cap Z η ‖x - R‖ := by
  refine wt_bdd (by unfold cap; fun_prop) (C := cap Z η 0) fun x => ?_
  --> x : Space  ⊢ |cap Z η ‖x - R‖| ≤ cap Z η 0
  rw [abs_of_nonneg]; /-> ⊢ cap Z η ‖x - R‖ ≤ cap Z η 0 -/ exact cap_mono hZ hη (norm_nonneg _)
  --> ⊢ 0 ≤ cap Z η ‖x - R‖
  have h1 := le_max_right ‖x - R‖ (η / (4 * Z))
  --> h1 : η / (4 * Z) ≤ max ‖x - R‖ (η / (4 * Z))
  unfold cap; generalize max ‖x - R‖ (η / (4 * Z)) = r at *
  --> r : ℝ;  h1 : η / (4 * Z) ≤ r  ⊢ 0 ≤ Z / r - η / (8 * r ^ 2)
  have hr : 0 < r := lt_of_lt_of_le (by positivity) h1
  rw [div_le_iff₀ (by positivity)] at h1
  --> h1 : η ≤ r * (4 * Z)
  rw [sub_nonneg]; field_simp; /-> ⊢ η ≤ 8 * r * Z -/ nlinarith

lemma hardy {Z η : ℝ} (hZ : 0 < Z) (hη : 0 < η) (R : Space) (f : Sch) :
    Z * VV 0 R f f ≤ (∫ x, cap Z η ‖x - R‖ * (f x * f x)) + η * TT f f := by
  rw [VV, sform_apply, ← integral_const_mul]
  --> ⊢ ∫ (a : Space), Z * (kr 0 ‖a - R‖ * (f a * f a)) ≤ …
  refine le_of_tendsto (x := 𝓝[>] (0:ℝ)) (f := fun ε => ∫ x, Z * (1 / √(‖x - R‖ ^ 2 + ε) * (f x * f x)))
    (tendsto_integral_filter_of_dominated_convergence _
      (Eventually.of_forall fun _ => Measurable.aestronglyMeasurable (by fun_prop))
      (eventually_nhdsWithin_of_forall fun ε (h : 0 < ε) => ?_) (((wt_ker 0 R).sint f f).const_mul Z) ?_)
    (eventually_nhdsWithin_of_forall fun ε (h : 0 < ε) => ?_)
  --> ε : ℝ;  h : 0 < ε
  --> ⊢ ∀ᵐ (a : Space), ‖Z * (1 / √(‖a - R‖ ^ 2 + ε) * (f a * f a))‖ ≤ Z * (kr 0 ‖a - R‖ * (f a * f a))
  · filter_upwards [ae_ne1 R] with x hx
    --> x : Space;  hx : 0 < ‖x - R‖
    --> ⊢ ‖Z * (1 / √(‖x - R‖ ^ 2 + ε) * (f x * f x))‖ ≤ Z * (kr 0 ‖x - R‖ * (f x * f x))
    have := mul_self_nonneg (f x)
    --> this : 0 ≤ f x * f x
    rw [norm_of_nonneg (by positivity), kr, if_pos rfl]
    --> ⊢ Z * (1 / √(‖x - R‖ ^ 2 + ε) * (f x * f x)) ≤ Z * (1 / ‖x - R‖ * (f x * f x))
    gcongr; /-> ⊢ ‖x - R‖ ≤ √(‖x - R‖ ^ 2 + ε) -/ exact le_sqrt_of_sq_le (by linarith)
  --> ⊢ ∀ᵐ (a : Space), Tendsto (fun n => Z * (1 / √(‖a - R‖ ^ 2 + n) * (f a * f a))) (𝓝[>] 0) (𝓝 (Z * (kr 0 ‖a - R‖ * (f a * f a))))
  · filter_upwards [ae_ne1 R] with x hx
    --> x : Space;  hx : 0 < ‖x - R‖
    --> ⊢ Tendsto (fun n => Z * (1 / √(‖x - R‖ ^ 2 + n) * (f x * f x))) (𝓝[>] 0) (𝓝 (Z * (kr 0 ‖x - R‖ * (f x * f x))))
    refine ((tendsto_const_nhds.div ?_ hx.ne').mul_const _).const_mul _
    --> ⊢ Tendsto (fun n => √(‖x - R‖ ^ 2 + n)) (𝓝[>] 0) (𝓝 ‖x - R‖)
    exact (Continuous.tendsto' (by fun_prop) _ _ (by simp)).mono_left nhdsWithin_le_nhds
  --> ε : ℝ;  h : 0 < ε  ⊢ ∫ (x : Space), Z * (1 / √(‖x - R‖ ^ 2 + ε) * (f x * f x)) ≤ …
  · have w : Wt w1 fun x => 1 / (‖x - R‖ ^ 2 + ε) := wt_bdd (by fun_prop) (C := 1 / ε) fun x => by
      --> x : Space  ⊢ |1 / (‖x - R‖ ^ 2 + ε)| ≤ 1 / ε
      rw [abs_of_pos (by positivity)]; /-> ⊢ 1 / (‖x - R‖ ^ 2 + ε) ≤ 1 / ε -/ exact one_div_le_one_div_of_le h (by simp)
    have i1 := (wt_cap hZ hη R).sint f f; have i2 := (w.sint f f).const_mul (η / 8)
    --> i1 : Integrable (fun x => cap Z η ‖x - R‖ * (f x * f x)) volume
    --> i2 : Integrable (fun x => η / 8 * (1 / (‖x - R‖ ^ 2 + ε) * (f x * f x))) volume
    refine (integral_mono_of_nonneg (ae_of_all _ fun x => ?_) (i1.fun_add i2) (ae_of_all _ fun x => ?_)).trans ?_
    --> x : Space  ⊢ 0 x ≤ Z * (1 / √(‖x - R‖ ^ 2 + ε) * (f x * f x))
    · have := mul_self_nonneg (f x); simp only [Pi.zero_apply]; /-> this : 0 ≤ f x * f x  ⊢ 0 ≤ Z * (1 / √(‖x - R‖ ^ 2 + ε) * (f x * f x)) -/ positivity
    --> x : Space
    --> ⊢ … ≤ (fun i => cap Z η ‖i - R‖ * (f i * f i) + η / 8 * (1 / (‖i - R‖ ^ 2 + ε) * (f i * f i))) x
    · have := cap_ge (r := ‖x - R‖) (s := √(‖x - R‖ ^ 2 + ε)) hZ hη (by positivity) (le_sqrt_of_sq_le (by linarith))
      --> this : Z / √(‖x - R‖ ^ 2 + ε) - η / (8 * √(‖x - R‖ ^ 2 + ε) ^ 2) ≤ cap Z η ‖x - R‖
      rw [sq_sqrt (by positivity), ← div_div] at this
      --> this : Z / √(‖x - R‖ ^ 2 + ε) - η / 8 / (‖x - R‖ ^ 2 + ε) ≤ cap Z η ‖x - R‖
      linear_combination mul_le_mul_of_nonneg_right this (mul_self_nonneg (f x))
    --> ⊢ ∫ (a : Space), cap Z η ‖a - R‖ * (f a * f a) + η / 8 * (1 / (‖a - R‖ ^ 2 + ε) * (f a * f a)) ≤ …
    · rw [integral_add i1 i2, integral_const_mul]; /-> ⊢ (∫ (a : Space), cap Z η ‖a - R‖ * (f a * f a)) + η / 8 * ∫ (a : Space), 1 / (‖a - R‖ ^ 2 + ε) * (f a * f a) ≤ … -/ nlinarith [hardy0 h R f]

lemma stage1 (n m : ℕ) (Z η : ℕ → ℝ) (R : ℕ → Space) (w a : ℕ → ℝ) (A : ℕ → Space) (τ κ : ℝ)
    (hZ : ∀ i < n, 0 < Z i ∧ 0 < η i) (hw : ∀ k < m, 0 ≤ w k ∧ 0 < a k)
    (h1 : ∀ x, ∑ i ∈ range n, cap (Z i) (η i) ‖x - R i‖ ≤ κ + ∑ k ∈ range m, w k * ga (a k) (A k) x)
    (h2 : ∀ x, ∑ k ∈ range m, w k / a k * ga (a k) (A k) x ≤ τ) (f : Sch) :
    ∑ i ∈ range n, Z i * VV 0 (R i) f f ≤ (τ + ∑ i ∈ range n, η i) * TT f f + κ * II f f +
      ∑ k ∈ range m, w k / p32 (π / a k) * II f (gs 0 0 (a k) (A k)) ^ 2 := by
  simp only [← mem_range] at hZ hw
  --> hZ : ∀ i ∈ range n, 0 < Z i ∧ 0 < η i;  hw : ∀ k ∈ range m, 0 ≤ w k ∧ 0 < a k
  have s1 := sum_le_sum fun i hi => hardy (hZ i hi).1 (hZ i hi).2 (R i) f
  --> s1 : ∑ i ∈ range n, Z i * ((VV 0 (R i)) f) f ≤ ∑ i ∈ range n, ((∫ (x : Space), cap (Z i) (η i) ‖x - R i‖ * (f x * f x)) + η i * (TT f) f)
  rw [sum_add_distrib, ← sum_mul] at s1
  --> s1 : … ≤ (∑ x ∈ range n, ∫ (x_1 : Space), cap (Z x) (η x) ‖x_1 - R x‖ * (f x_1 * f x_1)) + (∑ i ∈ range n, η i) * (TT f) f
  have ig := fun (c : ℕ → ℝ) (g : Sch) k hk => ((wt_ga (hw k hk).2.le (A k)).sint g g).const_mul (c k)
  --> ig : ∀ (c : ℕ → ℝ) (g : Sch), ∀ k ∈ range m, Integrable (fun x => c k * (ga (a k) (A k) x * (g x * g x))) volume
  have ic := fun i hi => (wt_cap (hZ i hi).1 (hZ i hi).2 (R i)).sint f f
  --> ic : ∀ i ∈ range n, Integrable (fun x => cap (Z i) (η i) ‖x - R i‖ * (f x * f x)) volume
  have s2 := integral_mono (integrable_finset_sum _ ic) (((sch_int f f).const_mul κ).fun_add (integrable_finset_sum _ (ig w f)))
    (fun x => by simpa only [add_mul, sum_mul, mul_assoc] using mul_le_mul_of_nonneg_right (h1 x) (mul_self_nonneg (f x)))
  --> s2 : ∫ (x : Space), ∑ i ∈ range n, cap (Z i) (η i) ‖x - R i‖ * (f x * f x) ≤ ∫ (x : Space), κ * (f x * f x) + ∑ i ∈ range m, w i * (ga (a i) (A i) x * (f x * f x))
  rw [integral_add ((sch_int f f).const_mul κ) (integrable_finset_sum _ (ig w f)), integral_finset_sum _ ic,
    integral_finset_sum _ (ig w f)] at s2
  --> s2 : ∑ i ∈ range n, ∫ (a : Space), cap (Z i) (η i) ‖a - R i‖ * (f a * f a) ≤ (∫ (a : Space), κ * (f a * f a)) + ∑ i ∈ range m, ∫ (a_1 : Space), w i * (ga (a i) (A i) a_1 * (f a_1 * f a_1))
  simp only [integral_const_mul, ← II_apply] at s2
  --> s2 : … ≤ κ * (II f) f + ∑ x ∈ range m, w x * ∫ (a_1 : Space), ga (a x) (A x) a_1 * (f a_1 * f a_1)
  have s3 : ∀ g : Sch, ∑ k ∈ range m, w k / a k * ∫ x, ga (a k) (A k) x * (g x * g x) ≤ τ * II g g := fun g => by
    --> g : Sch  ⊢ ∑ k ∈ range m, w k / a k * ∫ (x : Space), ga (a k) (A k) x * (g x * g x) ≤ τ * (II g) g
    have := integral_mono (integrable_finset_sum _ (ig (fun k => w k / a k) g)) ((sch_int g g).const_mul τ)
      fun x => by simpa only [sum_mul, mul_assoc] using mul_le_mul_of_nonneg_right (h2 x) (mul_self_nonneg (g x))
    --> this : ∫ (x : Space), ∑ i ∈ range m, w i / a i * (ga (a i) (A i) x * (g x * g x)) ≤ ∫ (x : Space), τ * (g x * g x)
    rw [integral_finset_sum _ (ig (fun k => w k / a k) g)] at this
    --> this : ∑ i ∈ range m, ∫ (a_1 : Space), w i / a i * (ga (a i) (A i) a_1 * (g a_1 * g a_1)) ≤ ∫ (x : Space), τ * (g x * g x)
    simpa only [integral_const_mul, ← II_apply] using this
  have s4 : ∑ k ∈ range m, w k * ∫ x, ga (a k) (A k) x * (f x * f x) ≤ ∑ k ∈ range m,
      (w k / p32 (π / a k) * II f (gs 0 0 (a k) (A k)) ^ 2 +
        1 / 2 * ∑ j, w k / a k * ∫ x, ga (a k) (A k) x * (DD j f x * DD j f x)) := sum_le_sum fun k hk => by
    --> k : ℕ;  hk : k ∈ range m
    --> ⊢ w k * ∫ (x : Space), ga (a k) (A k) x * (f x * f x) ≤ … + 1 / 2 * ∑ j, w k / a k * ∫ (x : Space), ga (a k) (A k) x * (((DD j) f) x * ((DD j) f) x)
    rw [← mul_sum]; /-> ⊢ … ≤ … + 1 / 2 * (w k / a k * ∑ i, ∫ (x : Space), ga (a k) (A k) x * (((DD i) f) x * ((DD i) f) x)) -/ linear_combination mul_le_mul_of_nonneg_left (poi3 (hw k hk).2 (A k) f) (hw k hk).1
  simp only [TT_apply, Fin.sum_univ_three] at s4 s1 ⊢
  --> s4 : … ≤ ∑ x ∈ range m, (w x / p32 (π / a x) * (II f) (gs 0 0 (a x) (A x)) ^ 2 + 1 / 2 * (((w x / a x * ∫ (x_1 : Space), ga (a x) (A x) x_1 * (((DD 0) f) x_1 * ((DD 0) f) x_1)) + w x / a x * ∫ (x_1 : Space), ga (a x) (A x) x_1 * (((DD 1) f) x_1 * ((DD 1) f) x_1)) + w x / a x * ∫ (x_1 : Space), ga (a x) (A x) x_1 * (((DD 2) f) x_1 * ((DD 2) f) x_1)))
  --> s1 : … ≤ … + (∑ i ∈ range n, η i) * (1 / 2 * ((II ((DD 0) f)) ((DD 0) f) + (II ((DD 1) f)) ((DD 1) f) + (II ((DD 2) f)) ((DD 2) f)))
  --> ⊢ … ≤ (τ + ∑ i ∈ range n, η i) * (1 / 2 * ((II ((DD 0) f)) ((DD 0) f) + (II ((DD 1) f)) ((DD 1) f) + (II ((DD 2) f)) ((DD 2) f))) + κ * (II f) f + …
  simp only [sum_add_distrib, ← mul_sum] at s4
  --> s4 : … ≤ ∑ x ∈ range m, … + 1 / 2 * (((∑ x ∈ range m, w x / a x * …) + ∑ x ∈ range m, …) + ∑ x ∈ range m, …)
  linear_combination s1 + s2 + s4 + (s3 (DD 0 f) + s3 (DD 1 f) + s3 (DD 2 f)) / 2

lemma cell (n : ℕ) (g : ℕ → ℝ) (x : ℝ) : ∃ i < n + 1, (i = 0 ∨ g (i - 1) ≤ x) ∧ (i = n ∨ x ≤ g i) := by
  induction n with
  --> ⊢ ∃ i < 0 + 1, (i = 0 ∨ g (i - 1) ≤ x) ∧ (i = 0 ∨ x ≤ g i)
  | zero => exact ⟨0, by simp⟩
  | succ n ih =>
    --> ih : ∃ i < n + 1, (i = 0 ∨ g (i - 1) ≤ x) ∧ (i = n ∨ x ≤ g i)
    --> ⊢ ∃ i < n + 1 + 1, (i = 0 ∨ g (i - 1) ≤ x) ∧ (i = n + 1 ∨ x ≤ g i)
    obtain ⟨i, hi, h1, h2⟩ := ih
    --> i : ℕ;  hi : i < n + 1;  h1 : i = 0 ∨ g (i - 1) ≤ x;  h2 : i = n ∨ x ≤ g i
    rcases le_total x (g n) with h | h
    --> h : x ≤ g n
    · exact ⟨i, by omega, h1, Or.inr (by rcases h2 with rfl | h2 <;> assumption)⟩
    --> h : g n ≤ x
    · exact ⟨n + 1, by omega, Or.inr h, Or.inl rfl⟩
end poincare

def lc {V : Type*} [AddCommGroup V] [Module ℝ V] (n : ℕ) (X : ℕ → V) (c : ℕ → ℝ) : V := ∑ i ∈ range n, c i • X i
def qf (n : ℕ) (M : ℕ → ℕ → ℝ) (c d : ℕ → ℝ) : ℝ := ∑ i ∈ range n, c i * ∑ l ∈ range n, M i l * d l
section lc
variable {V : Type*} [AddCommGroup V] [Module ℝ V]
lemma lc_left (B : LinearMap.BilinForm ℝ V) (n X c f) : B (lc n X c) f = ∑ i ∈ range n, c i * B (X i) f := by
  simp [lc]
lemma lc_right (B : LinearMap.BilinForm ℝ V) (n X c f) : B f (lc n X c) = ∑ i ∈ range n, B f (X i) * c i := by
  simp [lc, mul_comm]
lemma lc_qf (B : LinearMap.BilinForm ℝ V) {n : ℕ} {X Y : ℕ → V} {M : ℕ → ℕ → ℝ}
    (h : ∀ i < n, ∀ l < n, B (X i) (Y l) = M i l) (c d) : B (lc n X c) (lc n Y d) = qf n M c d := by
  rw [lc_left]; refine sum_congr rfl fun i hi => ?_
  --> i : ℕ;  hi : i ∈ range n  ⊢ c i * (B (X i)) (lc n Y d) = c i * ∑ l ∈ range n, M i l * d l
  rw [lc_right]; congr 1; /-> ⊢ ∑ i_1 ∈ range n, (B (X i)) (Y i_1) * d i_1 = ∑ l ∈ range n, M i l * d l -/ exact sum_congr rfl fun l hl => by rw [h i (mem_range.1 hi) l (mem_range.1 hl)]
lemma bil_sq (B : LinearMap.BilinForm ℝ V) (h : ∀ f g, B f g = B g f) (f g : V) :
    B (f + g) (f + g) = B f f + 2 * B f g + B g g := by
  simp only [map_add, LinearMap.add_apply, h g f]; /-> ⊢ (B f) f + (B f) g + ((B f) g + (B g) g) = (B f) f + 2 * (B f) g + (B g) g -/ ring
end lc
lemma psd_qf {n M} (h : Numerics.psd n M) (y) : 0 ≤ qf n M y y := by
  simpa only [qf, mul_sum, mul_assoc] using h y
lemma qf_add (n M N c d) : qf n (fun i j => M i j + N i j) c d = qf n M c d + qf n N c d := by
  simp only [qf, add_mul, mul_add, sum_add_distrib]
lemma qf_sub (n M N c d) : qf n (fun i j => M i j - N i j) c d = qf n M c d - qf n N c d := by
  simp only [qf, sub_mul, mul_sub, sum_sub_distrib]
lemma qf_mul (n M a c d) : qf n (fun i j => a * M i j) c d = a * qf n M c d := by
  simp only [qf, mul_sum]; exact sum_congr rfl fun _ _ => sum_congr rfl fun _ _ => by ring
lemma qf_sum (n) (s : Finset ℕ) (M : ℕ → ℕ → ℕ → ℝ) (c d) :
    qf n (fun i j => ∑ k ∈ s, M k i j) c d = ∑ k ∈ s, qf n (M k) c d := by
  simp only [qf, mul_sum, sum_mul]; rw [sum_comm (s := s)]; /-> ⊢ ∑ x ∈ range n, ∑ x_1 ∈ range n, ∑ i ∈ s, c x * (M i x x_1 * d x_1) = ∑ y ∈ range n, ∑ x ∈ s, ∑ i ∈ range n, c y * (M x y i * d i) -/ exact sum_congr rfl fun _ _ => sum_comm
lemma qf_one (n) (u v c d : ℕ → ℝ) :
    qf n (fun i j => u i * v j) c d = (∑ i ∈ range n, u i * c i) * ∑ i ∈ range n, v i * d i := by
  rw [sum_mul_sum]; simp only [qf, mul_sum]; /-> ⊢ ∑ x ∈ range n, ∑ i ∈ range n, c x * (u x * v i * d i) = ∑ i ∈ range n, ∑ j ∈ range n, u i * c i * (v j * d j) -/ exact sum_congr rfl fun _ _ => sum_congr rfl fun _ _ => by ring
lemma sum_lt {M : Type*} [AddCommMonoid M] {m n : ℕ} (h : m ≤ n) (f : ℕ → M) :
    ∑ i ∈ range n, (if i < m then f i else 0) = ∑ i ∈ range m, f i := by
  rw [← sum_filter]; congr 1; ext i; simp; omega
lemma sum_ext {M : Type*} [AddCommMonoid M] {m n : ℕ} (h : m ≤ n) {f : ℕ → M} (h0 : ∀ i < n, m ≤ i → f i = 0) :
    ∑ i ∈ range n, f i = ∑ i ∈ range m, f i :=
  (sum_subset (range_subset_range.2 h) fun i a b => h0 i (by simpa using a) (by simpa using b)).symm
lemma scongr {M : Type*} [AddCommMonoid M] {n : ℕ} {f g : ℕ → M} (h : ∀ i < n, f i = g i) :
    ∑ i ∈ range n, f i = ∑ i ∈ range n, g i := sum_congr rfl fun i hi => h i (mem_range.1 hi)
lemma sle {n : ℕ} {f g : ℕ → ℝ} (h : ∀ i < n, f i ≤ g i) :
    ∑ i ∈ range n, f i ≤ ∑ i ∈ range n, g i := sum_le_sum fun i hi => h i (mem_range.1 hi)

def Zc (a : ℕ) : ℝ := if a = 0 then 4 else if a = 1 then 2 else 1
def Rz (a : ℕ) : ℝ := if a = 0 then -1.292 else if a = 1 then 0.843 else if a = 2 then 3.079 else if a = 3 then -4.462 else 4.866
lemma Zc_pos (a) : 0 < Zc a := by unfold Zc; split_ifs <;> norm_num
def UU : BF := ∑ a ∈ range 5, Zc a • VV 0 (ax (Rz a))
lemma UU_apply (f g) : UU f g = ∑ a ∈ range 5, Zc a * VV 0 (ax (Rz a)) f g := by simp [UU]
def NN (a s c : ℝ) : BF := a • TT + s • UU + c • II
lemma NN_apply (a s c f g) : NN a s c f g = a * TT f g + s * UU f g + c * II f g := by simp [NN]
lemma NN_symm (a s c f g) : NN a s c f g = NN a s c g f := by
  simp only [NN_apply, UU_apply, TT_symm f, II_symm f, VV_symm _ _ f]
lemma NN_nonneg {a s c} (ha : 0 ≤ a) (hs : 0 ≤ s) (hc : 0 ≤ c) (f) : 0 ≤ NN a s c f f := by
  have := TT_nonneg f; have := II_nonneg f
  --> this✝ : 0 ≤ (TT f) f;  this : 0 ≤ (II f) f
  have : 0 ≤ UU f f := by rw [UU_apply]; /-> ⊢ 0 ≤ ∑ a ∈ range 5, Zc a * ((VV 0 (ax (Rz a))) f) f -/ exact sum_nonneg fun _ _ => mul_nonneg (Zc_pos _).le (VV_nonneg _ _ _)
  rw [NN_apply]; /-> ⊢ 0 ≤ a * (TT f) f + s * (UU f) f + c * (II f) f -/ positivity

def Mach (N : BF) (ny : ℕ) (zT zU zW : ℕ → Sch) (G : ℕ → ℕ → ℝ) : Prop := ∀ y g,
  0 ≤ N g g + qf ny G y y + 2 * (TT g (lc ny zT y) - UU g (lc ny zU y) + II g (lc ny zW y))

lemma mach {a s c : ℝ} (hs : 0 < s) (K : BF) (hK : ∀ f g, K f g = K g f)
    (hW : ∀ f g, 2 * II f g ≤ a * TT f f + c * II f f + K g g) (ny : ℕ) (zT zU zW us w : ℕ → Sch) (u : ℕ → ℕ → Sch)
    (hu : ∀ j, us j = ∑ b ∈ range 5, Zc b • u b j) (hw : ∀ j, w j = zW j - us j) :
    Mach (NN a s c) ny zT zU zW fun i j =>
      1 / s * (UU (zU i) (zU j) - 2 * II (us i) (zU j) + ∑ b ∈ range 5, Zc b * VV 1 (ax (Rz b)) (u b i) (u b j)) +
      K (Lap (zT i)) (Lap (zT j)) + (2 * K (w i) (Lap (zT j)) + K (w i) (w j)) := by
  intro y g
  --> y : ℕ → ℝ;  g : Sch
  --> ⊢ 0 ≤ ((NN a s c) g) g + qf ny (fun i j => …) y y + 2 * ((TT g) (lc ny zT y) - (UU g) (lc ny zU y) + (II g) (lc ny zW y))
  have L : ∀ (B : BF) (X Y : ℕ → Sch), qf ny (fun i j => B (X i) (Y j)) y y = B (lc ny X y) (lc ny Y y) :=
    fun B X Y => (lc_qf B (fun _ _ _ _ => rfl) y y).symm
  simp only [qf_add, qf_sub, qf_mul, qf_sum, L]
  --> ⊢ 0 ≤ ((NN a s c) g) g + (1 / s * ((UU (lc ny zU y)) (lc ny zU y) - 2 * (II (lc ny us y)) (lc ny zU y) + ∑ x ∈ range 5, Zc x * ((VV 1 (ax (Rz x))) (lc ny (u x) y)) (lc ny (u x) y)) + (K (lc ny (fun i => Lap (zT i)) y)) (lc ny (fun i => Lap (zT i)) y) + (2 * (K (lc ny w y)) (lc ny (fun i => Lap (zT i)) y) + (K (lc ny w y)) (lc ny w y))) + …
  rw [show lc ny (fun i => Lap (zT i)) y = Lap (lc ny zT y) by simp [lc],
    show lc ny zW y = lc ny w y + lc ny us y by simp [lc, hw, smul_sub]]
  --> ⊢ 0 ≤ ((NN a s c) g) g + (… + (K (Lap (lc ny zT y))) (Lap (lc ny zT y)) + (2 * (K (lc ny w y)) (Lap (lc ny zT y)) + (K (lc ny w y)) (lc ny w y))) + 2 * (… + (II g) (lc ny w y + lc ny us y))
  have e : lc ny us y = ∑ b ∈ range 5, Zc b • lc ny (u b) y := by
    simp only [lc, hu, smul_sum]; rw [sum_comm]; /-> ⊢ ∑ y_1 ∈ range 5, ∑ x ∈ range ny, y x • Zc y_1 • u y_1 x = ∑ b ∈ range 5, ∑ x ∈ range ny, Zc b • y x • u b x -/ simp only [smul_comm (Zc _)]
  have h1 := hW (-g) (lc ny w y + Lap (lc ny zT y))
  --> h1 : 2 * (II (-g)) (lc ny w y + Lap (lc ny zT y)) ≤ a * (TT (-g)) (-g) + c * (II (-g)) (-g) + (K (lc ny w y + Lap (lc ny zT y))) (lc ny w y + Lap (lc ny zT y))
  rw [bil_sq K hK] at h1
  --> h1 : … ≤ … + ((K (lc ny w y)) (lc ny w y) + 2 * (K (lc ny w y)) (Lap (lc ny zT y)) + (K (Lap (lc ny zT y))) (Lap (lc ny zT y)))
  simp only [map_neg, LinearMap.neg_apply, neg_neg, map_add, ← TT_Lap] at h1
  --> h1 : 2 * (-(II g) (lc ny w y) + -(TT g) (lc ny zT y)) ≤ a * (TT g) g + c * (II g) g + …
  have h2 := sum_le_sum (s := range 5) fun b _ => mul_le_mul_of_nonneg_left
    (show 2 * II (lc ny zU y - s • g) (lc ny (u b) y) ≤ VV 0 (ax (Rz b)) (lc ny zU y - s • g) (lc ny zU y - s • g) +
      VV 1 (ax (Rz b)) (lc ny (u b) y) (lc ny (u b) y) from
      bazley wt1 (fun op => wt_ker op (ax (Rz b))) (ae_ne1 _) (toDom _) (toDom _)) (Zc_pos b).le
  --> h2 : ∑ i ∈ range 5, Zc i * (2 * (II (lc ny zU y - s • g)) (lc ny (u i) y)) ≤ ∑ i ∈ range 5, Zc i * (((VV 0 (ax (Rz i))) (lc ny zU y - s • g)) (lc ny zU y - s • g) + ((VV 1 (ax (Rz i))) (lc ny (u i) y)) (lc ny (u i) y))
  have e2 : ∀ f, ∑ b ∈ range 5, Zc b * (2 * II f (lc ny (u b) y)) = 2 * II f (lc ny us y) := fun f => by
    --> f : Sch  ⊢ ∑ b ∈ range 5, Zc b * (2 * (II f) (lc ny (u b) y)) = 2 * (II f) (lc ny us y)
    simp [e, mul_sum, mul_left_comm]
  simp only [mul_add, sum_add_distrib, ← UU_apply, e2] at h2
  --> h2 : 2 * (II (lc ny zU y - s • g)) (lc ny us y) ≤ (UU (lc ny zU y - s • g)) (lc ny zU y - s • g) + ∑ x ∈ range 5, Zc x * ((VV 1 (ax (Rz x))) (lc ny (u x) y)) (lc ny (u x) y)
  simp only [map_sub, map_smul, LinearMap.sub_apply, LinearMap.smul_apply, smul_eq_mul] at h2
  --> h2 : 2 * ((II (lc ny zU y)) (lc ny us y) - s * (II g) (lc ny us y)) ≤ (UU (lc ny zU y)) (lc ny zU y) - s * (UU g) (lc ny zU y) - s * ((UU (lc ny zU y)) g - s * (UU g) g) + …
  rw [show UU (lc ny zU y) g = UU g (lc ny zU y) by simp only [UU_apply, VV_symm], II_symm (lc ny zU y)] at h2
  --> h2 : 2 * ((II (lc ny us y)) (lc ny zU y) - s * (II g) (lc ny us y)) ≤ … - s * ((UU g) (lc ny zU y) - s * (UU g) g) + …
  rw [map_add, NN_apply]
  --> ⊢ 0 ≤ a * (TT g) g + s * (UU g) g + c * (II g) g + … + 2 * (… + ((II g) (lc ny w y) + (II g) (lc ny us y)))
  refine le_of_mul_le_mul_left ?_ hs
  --> ⊢ s * 0 ≤ s * (… + …)
  simp only [mul_add, ← mul_assoc s (1 / s), mul_one_div_cancel hs.ne']
  --> ⊢ s * 0 ≤ s * (a * (TT g) g) + s * (s * (UU g) g) + s * (c * (II g) g) + (1 * ((UU (lc ny zU y)) (lc ny zU y) - 2 * (II (lc ny us y)) (lc ny zU y)) + 1 * … + s * … + (s * (2 * (K (lc ny w y)) (Lap (lc ny zT y))) + s * (K (lc ny w y)) (lc ny w y))) + (s * (2 * ((TT g) (lc ny zT y) - (UU g) (lc ny zU y))) + (s * (2 * (II g) (lc ny w y)) + s * (2 * (II g) (lc ny us y))))
  linarith [mul_le_mul_of_nonneg_left h1 hs.le]

def Qp (m : ℕ) (o : ℕ → Sch) (L : ℕ → ℕ → ℝ) (f : Sch) : Sch := f - lc m o fun p => ∑ j ∈ range m, L p j * II f (o j)

lemma stage2 {a s c a' s' c' κ : ℝ} {m nf : ℕ} {Φ B d zT zU zW : ℕ → Sch} {G cc E A Λ : ℕ → ℕ → ℝ} {D : ℕ → ℝ}
    (h1 : ∀ g, 0 ≤ NN (1 - a - a') (-1 - s - s') (κ - c - c') g g + ∑ k ∈ range nf, D k * II g (Φ (m + k)) ^ 2)
    (hm : Mach (NN a' s' c') (m + nf) zT zU zW G)
    (hd : ∀ j, d j = B j - if j < m then lc m Φ fun p => Λ p j else 0) (hT : ∀ j, zT j = B j - a • d j) (hU : ∀ j, zU j = B j + s • d j)
    (hW : ∀ j, zW j = κ • B j - c • d j - lc (m + nf) Φ (cc j))
    (hE : ∀ j k, E j k = (if j = k then 1 else 0) - II (Φ k) (B j))
    (hp : Numerics.psd (m + nf) fun i j => NN 1 (-1) κ (B i) (B j) - NN a s c (d i) (d j) - G i j +
      2 * ∑ k ∈ range (m + nf), cc i k * E j k - ∑ k ∈ range nf, D k * (E i (m + k) * E j (m + k)) -
      if i < m then if j < m then A i j else 0 else 0) (f : Sch) :
    qf m A (fun j => II f (Φ j)) (fun j => II f (Φ j)) +
      NN a s c (Qp m Φ Λ f) (Qp m Φ Λ f) ≤ NN 1 (-1) κ f f := by
  set y := fun j => II f (Φ j) with hy
  --> ⊢ qf m A y y + ((NN a s c) (Qp m Φ Λ f)) (Qp m Φ Λ f) ≤ ((NN 1 (-1) κ) f) f
  have L : ∀ (B : BF) (X Y : ℕ → Sch), qf (m + nf) (fun i j => B (X i) (Y j)) y y = B (lc (m + nf) X y) (lc (m + nf) Y y) :=
    fun B X Y => (lc_qf B (fun _ _ _ _ => rfl) y y).symm
  have p := psd_qf hp y
  --> p : 0 ≤ qf (m + nf) (fun i j => ((NN 1 (-1) κ) (B i)) (B j) - ((NN a s c) (d i)) (d j) - G i j + 2 * ∑ k ∈ range (m + nf), cc i k * E j k - ∑ k ∈ range nf, D k * (E i (m + k) * E j (m + k)) - if i < m then if j < m then A i j else 0 else 0) y y
  simp only [qf_add, qf_sub, qf_mul, qf_sum, L, qf_one] at p
  --> p : 0 ≤ ((NN 1 (-1) κ) (lc (m + nf) B y)) (lc (m + nf) B y) - ((NN a s c) (lc (m + nf) d y)) (lc (m + nf) d y) - qf (m + nf) G y y + 2 * ∑ x ∈ range (m + nf), (∑ i ∈ range (m + nf), cc i x * y i) * ∑ i ∈ range (m + nf), E i x * y i - ∑ x ∈ range nf, D x * ((∑ i ∈ range (m + nf), E i (m + x) * y i) * ∑ i ∈ range (m + nf), E i (m + x) * y i) - qf (m + nf) (fun i j => …) y y
  rw [show qf (m + nf) (fun i j => if i < m then if j < m then A i j else 0 else 0) y y = qf m A y y by
    simp [qf, ite_mul, mul_ite, sum_lt (Nat.le_add_right m nf)]] at p
  --> p : 0 ≤ … - qf m A y y
  obtain ⟨g, hg⟩ : ∃ g, f = g + lc (m + nf) B y := ⟨_, (sub_add_cancel _ _).symm⟩
  have eE : ∀ k < m + nf, ∑ j ∈ range (m + nf), E j k * y j = II g (Φ k) := fun k hk => by
    --> k : ℕ;  hk : k < m + nf  ⊢ ∑ j ∈ range (m + nf), E j k * y j = (II g) (Φ k)
    simp only [hE, sub_mul, sum_sub_distrib, ← lc_right, ite_mul, one_mul, zero_mul, sum_ite_eq', mem_range, hk, if_true]
    --> ⊢ y k - (II (Φ k)) (lc (m + nf) B y) = (II g) (Φ k)
    rw [show y k = II f (Φ k) from rfl, hg, map_add, LinearMap.add_apply, II_symm (Φ k)]; /-> ⊢ (II g) (Φ k) + (II (lc (m + nf) B y)) (Φ k) - (II (lc (m + nf) B y)) (Φ k) = (II g) (Φ k) -/ ring
  rw [scongr (n := m + nf) fun k hk => by rw [eE k hk], scongr (n := nf) fun k hk => by rw [eE _ (by omega), ← sq]] at p
  --> p : 0 ≤ … + 2 * ∑ i ∈ range (m + nf), (∑ i_1 ∈ range (m + nf), cc i_1 i * y i_1) * (II g) (Φ i) - ∑ i ∈ range nf, D i * (II g) (Φ (m + i)) ^ 2 - qf m A y y
  have m1 := hm y g
  --> m1 : 0 ≤ ((NN a' s' c') g) g + qf (m + nf) G y y + 2 * ((TT g) (lc (m + nf) zT y) - (UU g) (lc (m + nf) zU y) + (II g) (lc (m + nf) zW y))
  rw [show lc (m + nf) zT y = lc (m + nf) B y - a • lc (m + nf) d y by simp [lc, hT, smul_sub, smul_sum, smul_comm a],
    show lc (m + nf) zU y = lc (m + nf) B y + s • lc (m + nf) d y by simp [lc, hU, smul_sum, smul_comm s, sum_add_distrib],
    show II g (lc (m + nf) zW y) = κ * II g (lc (m + nf) B y) - c * II g (lc (m + nf) d y) -
        ∑ k ∈ range (m + nf), (∑ i ∈ range (m + nf), cc i k * y i) * II g (Φ k) by
      simp only [lc_right, hW, map_sub, map_smul, smul_eq_mul, sub_mul, sum_sub_distrib, mul_sum, sum_mul, mul_assoc]
      --> ⊢ ∑ x ∈ range (m + nf), κ * ((II g) (B x) * y x) - ∑ x ∈ range (m + nf), c * ((II g) (d x) * y x) - ∑ x ∈ range (m + nf), ∑ x_1 ∈ range (m + nf), (II g) (Φ x_1) * (cc x x_1 * y x) = ∑ i ∈ range (m + nf), κ * ((II g) (B i) * y i) - ∑ i ∈ range (m + nf), c * ((II g) (d i) * y i) - ∑ x ∈ range (m + nf), ∑ x_1 ∈ range (m + nf), cc x_1 x * (y x_1 * (II g) (Φ x))
      rw [sum_comm]; congr 1; exact scongr fun _ _ => scongr fun _ _ => by ring] at m1
  --> m1 : 0 ≤ … + 2 * ((TT g) (lc (m + nf) B y - a • lc (m + nf) d y) - (UU g) (lc (m + nf) B y + s • lc (m + nf) d y) + (κ * (II g) (lc (m + nf) B y) - c * (II g) (lc (m + nf) d y) - ∑ k ∈ range (m + nf), (∑ i ∈ range (m + nf), cc i k * y i) * (II g) (Φ k)))
  rw [show Qp m Φ Λ f = g + lc (m + nf) d y by
    simp only [Qp, lc, hd, smul_sub, sum_sub_distrib, smul_ite, smul_zero, sum_lt (Nat.le_add_right m nf)]
    --> ⊢ f - ∑ x ∈ range m, (∑ j ∈ range m, Λ x j * (II f) (Φ j)) • Φ x = g + (∑ x ∈ range (m + nf), y x • B x - ∑ i ∈ range m, y i • ∑ x ∈ range m, Λ x i • Φ x)
    rw [← add_sub_assoc]; refine congrArg₂ _ hg ?_
    --> ⊢ ∑ x ∈ range m, (∑ j ∈ range m, Λ x j * (II f) (Φ j)) • Φ x = ∑ i ∈ range m, y i • ∑ x ∈ range m, Λ x i • Φ x
    simp only [sum_smul, smul_sum, smul_smul]; rw [sum_comm]; /-> ⊢ ∑ y ∈ range m, ∑ x ∈ range m, (Λ x y * (II f) (Φ y)) • Φ x = ∑ x ∈ range m, ∑ x_1 ∈ range m, (y x * Λ x_1 x) • Φ x_1 -/ simp only [mul_comm, hy]]
  --> ⊢ qf m A y y + ((NN a s c) (g + lc (m + nf) d y)) (g + lc (m + nf) d y) ≤ ((NN 1 (-1) κ) f) f
  clear_value y
  rw [hg, bil_sq _ (NN_symm _ _ _), bil_sq _ (NN_symm _ _ _)]
  --> ⊢ qf m A y y + (((NN a s c) g) g + 2 * ((NN a s c) g) (lc (m + nf) d y) + ((NN a s c) (lc (m + nf) d y)) (lc (m + nf) d y)) ≤ ((NN 1 (-1) κ) g) g + 2 * ((NN 1 (-1) κ) g) (lc (m + nf) B y) + ((NN 1 (-1) κ) (lc (m + nf) B y)) (lc (m + nf) B y)
  have := h1 g
  --> this : 0 ≤ ((NN (1 - a - a') (-1 - s - s') (κ - c - c')) g) g + ∑ k ∈ range nf, D k * (II g) (Φ (m + k)) ^ 2
  simp only [NN_apply, map_add, map_sub, map_smul, smul_eq_mul] at this p m1 ⊢
  --> this : 0 ≤ (1 - a - a') * (TT g) g + (-1 - s - s') * (UU g) g + (κ - c - c') * (II g) g + …
  --> p : 0 ≤ 1 * (TT (lc (m + nf) B y)) (lc (m + nf) B y) + -1 * (UU (lc (m + nf) B y)) (lc (m + nf) B y) + κ * (II (lc (m + nf) B y)) (lc (m + nf) B y) - (a * (TT (lc (m + nf) d y)) (lc (m + nf) d y) + s * (UU (lc (m + nf) d y)) (lc (m + nf) d y) + c * (II (lc (m + nf) d y)) (lc (m + nf) d y)) - qf (m + nf) G y y + … - … - qf m A y y
  --> m1 : 0 ≤ a' * (TT g) g + s' * (UU g) g + c' * (II g) g + qf (m + nf) G y y + 2 * ((TT g) (lc (m + nf) B y) - a * (TT g) (lc (m + nf) d y) - ((UU g) (lc (m + nf) B y) + s * (UU g) (lc (m + nf) d y)) + …)
  --> ⊢ (long)
  linarith
section pars
variable {α β ι κ : Type*} [MeasureSpace α] [MeasureSpace β] [SigmaFinite (volume : Measure α)]
  [SigmaFinite (volume : Measure β)] [Countable ι] [Countable κ]
def ip (f g : α → ℝ) : ℝ := ∫ x, f x * g x
lemma ip_symm (f g : α → ℝ) : ip f g = ip g f := by simp only [ip, mul_comm]
lemma ip_nonneg (f : α → ℝ) : 0 ≤ ip f f := integral_nonneg fun _ => mul_self_nonneg _
lemma l2int {f g : α → ℝ} (hf : MemLp f 2) (hg : MemLp g 2) : Integrable fun x => f x * g x := hf.integrable_mul hg
lemma l2mem {f : α → ℝ} (h : AEStronglyMeasurable f) (k : Integrable fun x => f x * f x) : MemLp f 2 :=
  (memLp_two_iff_integrable_sq h).2 (by simpa only [sq] using k)
lemma ip_Lp {f g : α → ℝ} (hf : MemLp f 2) (hg : MemLp g 2) : ip f g = inner ℝ (hf.toLp f) (hg.toLp g) := …  -- left out, as it's much like another proof
lemma ip_add {f g h : α → ℝ} (hf : MemLp f 2) (hg : MemLp g 2) (hh : MemLp h 2) : ip f (g + h) = ip f g + ip f h := by
  simp only [ip, Pi.add_apply, mul_add]; /-> ⊢ ∫ (x : α), f x * g x + f x * h x = (∫ (x : α), f x * g x) + ∫ (x : α), f x * h x -/ exact integral_add (l2int hf hg) (l2int hf hh)
structure Par (b : ι → α → ℝ) : Prop where
  meas : ∀ i, Measurable (b i)
  mem : ∀ i, MemLp (b i) 2
  sum : ∀ f, MemLp f 2 → HasSum (fun i => ip (b i) f ^ 2) (ip f f)

lemma Par.sum2 {b : ι → α → ℝ} (h : Par b) {f g : α → ℝ} (hf : MemLp f 2) (hg : MemLp g 2) :
    HasSum (fun i => ip (b i) f * ip (b i) g) (ip f g) := by
  have := (((h.sum _ (hf.add hg)).sub (h.sum f hf)).sub (h.sum g hg)).div_const 2
  --> this : HasSum (fun i => (ip (b i) (f + g) ^ 2 - ip (b i) f ^ 2 - ip (b i) g ^ 2) / 2) ((ip (f + g) (f + g) - ip f f - ip g g) / 2)
  rw [ip_add (hf.add hg) hf hg, ip_symm (f + g), ip_symm (f + g), ip_add hf hf hg, ip_add hg hf hg, ip_symm g f,
    show ∀ a b c : ℝ, (a + b + (b + c) - a - c) / 2 = b from fun _ _ _ => by ring] at this
  --> this : HasSum (fun i => (ip (b i) (f + g) ^ 2 - ip (b i) f ^ 2 - ip (b i) g ^ 2) / 2) (ip f g)
  exact this.congr_fun fun i => by rw [ip_add (h.mem i) hf hg]; /-> i : ι  ⊢ ip (b i) f * ip (b i) g = ((ip (b i) f + ip (b i) g) ^ 2 - ip (b i) f ^ 2 - ip (b i) g ^ 2) / 2 -/ ring

lemma Par.ext {b : ι → α → ℝ} (h : Par b) {f g : α → ℝ} (hf : MemLp f 2) (hg : MemLp g 2)
    (e : ∀ i, ip (b i) f = ip (b i) g) : f =ᵐ[volume] g := by
  have h1 := h.sum2 hf hf; have h2 := h.sum2 hf hg
  --> h1 : HasSum (fun i => ip (b i) f * ip (b i) f) (ip f f)
  --> h2 : HasSum (fun i => ip (b i) f * ip (b i) g) (ip f g)
  simp only [e] at h1 h2
  --> h1 : HasSum (fun i => ip (b i) g * ip (b i) g) (ip f f)
  --> h2 : HasSum (fun i => ip (b i) g * ip (b i) g) (ip f g)
  rw [← MemLp.toLp_eq_toLp_iff hf hg, ← sub_eq_zero, ← inner_self_eq_zero (𝕜 := ℝ), real_inner_sub_sub_self]
  --> ⊢ inner ℝ (MemLp.toLp f hf) (MemLp.toLp f hf) - 2 * inner ℝ (MemLp.toLp f hf) (MemLp.toLp g hg) + inner ℝ (MemLp.toLp g hg) (MemLp.toLp g hg) = 0
  simp only [← ip_Lp, h1.unique (h.sum2 hg hg), h2.unique (h.sum2 hg hg)]; /-> ⊢ ip g g - 2 * ip g g + ip g g = 0 -/ ring

def ctr (b : α → ℝ) (f : α × β → ℝ) (y : β) : ℝ := ip b fun x => f (x, y)
lemma ae_l2 {f : α × β → ℝ} (hf : MemLp f 2) : ∀ᵐ y, MemLp (fun x => f (x, y)) 2 := by
  filter_upwards [hf.1.prodMk_right, (l2int hf hf).prod_left_ae] with y a b using l2mem a b
lemma ctr_mem {b : α → ℝ} {f : α × β → ℝ} (hb : MemLp b 2) (hf : MemLp f 2) : MemLp (ctr b f) 2 := by
  have m : AEStronglyMeasurable (ctr b f) := (hb.1.comp_fst.mul hf.1).prod_swap.integral_prod_right'
  refine l2mem m (((l2int hf hf).integral_prod_right.const_mul (ip b b)).mono' (m.mul m) ?_)
  --> ⊢ ∀ᵐ (a : β), ‖ctr b f a * ctr b f a‖ ≤ ip b b * ∫ (x : α), f (x, a) * f (x, a)
  filter_upwards [ae_l2 hf] with y hy
  --> y : β;  hy : MemLp (fun x => f (x, y)) 2 volume
  --> ⊢ ‖ctr b f y * ctr b f y‖ ≤ ip b b * ∫ (x : α), f (x, y) * f (x, y)
  rw [norm_of_nonneg (mul_self_nonneg _)]
  --> ⊢ ctr b f y * ctr b f y ≤ ip b b * ∫ (x : α), f (x, y) * f (x, y)
  have := real_inner_mul_inner_self_le (hb.toLp b) (hy.toLp _)
  --> this : inner ℝ (MemLp.toLp b hb) (MemLp.toLp (fun x => f (x, y)) hy) * inner ℝ (MemLp.toLp b hb) (MemLp.toLp (fun x => f (x, y)) hy) ≤ inner ℝ (MemLp.toLp b hb) (MemLp.toLp b hb) * inner ℝ (MemLp.toLp (fun x => f (x, y)) hy) (MemLp.toLp (fun x => f (x, y)) hy)
  simp only [← ip_Lp] at this; /-> this : ((ip b fun x => f (x, y)) * ip b fun x => f (x, y)) ≤ ip b b * ip (fun x => f (x, y)) fun x => f (x, y) -/ exact this
def tn (f : α → ℝ) (g : β → ℝ) (z : α × β) : ℝ := f z.1 * g z.2
lemma tn_mem {f : α → ℝ} {g : β → ℝ} (hf : MemLp f 2) (hg : MemLp g 2) : MemLp (tn f g) 2 :=
  l2mem (hf.1.comp_fst.mul hg.1.comp_snd) (((l2int hf hf).mul_prod (l2int hg hg)).congr
    (ae_of_all _ fun z => by simp only [tn]; ring))
lemma ip_tn {b : α → ℝ} {c : β → ℝ} {f : α × β → ℝ} (hb : MemLp b 2) (hc : MemLp c 2) (hf : MemLp f 2) :
    ip (tn b c) f = ip c (ctr b f) := by
  rw [ip, Measure.volume_eq_prod, integral_prod_symm _ (l2int (tn_mem hb hc) hf)]
  --> ⊢ ∫ (y : β) (x : α), tn b c (x, y) * f (x, y) = ip c (ctr b f)
  simp only [ip, ctr, tn, ← integral_const_mul]; congr! 4; /-> x✝¹ : β;  x✝ : α  ⊢ b x✝ * c x✝¹ * f (x✝, x✝¹) = c x✝¹ * (b x✝ * f (x✝, x✝¹)) -/ ring
lemma ip_tn' {b : α → ℝ} {c : β → ℝ} {f : α × β → ℝ} (hb : MemLp b 2) (hc : MemLp c 2) (hf : MemLp f 2) :
    ip (tn b c) f = ip b (ctr c fun z => f z.swap) := by
  rw [ip, Measure.volume_eq_prod, integral_prod _ (l2int (tn_mem hb hc) hf)]
  --> ⊢ ∫ (x : α) (y : β), tn b c (x, y) * f (x, y) = ip b (ctr c fun z => f z.swap)
  simp only [ip, ctr, tn, ← integral_const_mul, mul_assoc, Prod.swap]
lemma ip_tn2 (b f : α → ℝ) (c g : β → ℝ) : ip (tn b c) (tn f g) = ip b f * ip c g := by
  simp only [ip, ← integral_prod_mul, tn]; congr 1; ext z; /-> z : α × β  ⊢ b z.1 * c z.2 * (f z.1 * g z.2) = b z.1 * f z.1 * (c z.2 * g z.2) -/ ring

lemma Par.part {b : ι → α → ℝ} (h : Par b) {f : α × β → ℝ} (hf : MemLp f 2) :
    HasSum (fun i => ip (ctr (b i) f) (ctr (b i) f)) (ip f f) := by
  have a : ∀ᵐ y, HasSum (fun i => ctr (b i) f y * ctr (b i) f y) (∫ x, f (x, y) * f (x, y)) := by
    filter_upwards [ae_l2 hf] with y hy using h.sum2 hy hy
  rw [show ip f f = _ from integral_prod_symm _ (l2int hf hf)]
  --> ⊢ HasSum (fun i => ip (ctr (b i) f) (ctr (b i) f)) (∫ (y : β) (x : α), f (x, y) * f (x, y))
  exact hasSum_integral_of_dominated_convergence (fun i y => ctr (b i) f y * ctr (b i) f y)
    (fun i => (ctr_mem (h.mem i) hf).1.mul (ctr_mem (h.mem i) hf).1)
    (fun i => ae_of_all _ fun y => (norm_of_nonneg (mul_self_nonneg _)).le) (a.mono fun _ h => h.summable)
    ((l2int hf hf).integral_prod_right.congr (a.mono fun _ h => h.tsum_eq.symm)) a

lemma Par.prod {b : ι → α → ℝ} {c : κ → β → ℝ} (h : Par b) (k : Par c) : Par fun i : ι × κ => tn (b i.1) (c i.2) := by
  refine ⟨fun i => ((h.meas _).comp measurable_fst).mul ((k.meas _).comp measurable_snd),
    fun i => tn_mem (h.mem _) (k.mem _), fun f hf => ?_⟩
  --> f : α × β → ℝ;  hf : MemLp f 2 volume  ⊢ HasSum (fun i => ip (tn (b i.1) (c i.2)) f ^ 2) (ip f f)
  simp only [ip_tn (h.mem _) (k.mem _) hf]
  --> ⊢ HasSum (fun i => ip (c i.2) (ctr (b i.1) f) ^ 2) (ip f f)
  have h1 := fun i => k.sum _ (ctr_mem (h.mem i) hf)
  --> h1 : ∀ (i : ι), HasSum (fun i_1 => ip (c i_1) (ctr (b i) f) ^ 2) (ip (ctr (b i) f) (ctr (b i) f))
  have s : Summable fun i : ι × κ => ip (c i.2) (ctr (b i.1) f) ^ 2 :=
    (summable_prod_of_nonneg fun _ => sq_nonneg _).2 ⟨fun i => (h1 i).summable, by
      --> ⊢ Summable fun x => ∑' (y : κ), ip (c (x, y).2) (ctr (b (x, y).1) f) ^ 2
      simpa only [(h1 _).tsum_eq] using (h.part hf).summable⟩
  rw [(h.part hf).unique (s.hasSum.prod_fiberwise h1)]; /-> ⊢ HasSum (fun i => ip (c i.2) (ctr (b i.1) f) ^ 2) (∑' (b_1 : ι × κ), ip (c b_1.2) (ctr (b b_1.1) f) ^ 2) -/ exact s.hasSum

lemma mp_int {e : α → β} (h : MeasurePreserving e) {f : β → ℝ} (hf : Measurable f) : ∫ x, f x = ∫ x, f (e x) := by
  rw [← integral_map h.aemeasurable hf.aestronglyMeasurable, h.map_eq]
end pars

structure Bas (M : ℕ) (o : ℕ → Sch) (b : ℕ → Space → ℝ) : Prop where
  par : Par b
  eq : ∀ p < M, b p = o p
  orth : ∀ p q, p ≠ q → ip (b p) (b q) = 0
  le : ∀ p, ip (b p) (b p) ≤ 1
  one : ∀ p < M, ip (b p) (b p) = 1

lemma II_ip (f g : Sch) : II f g = ip f g := II_apply f g

lemma exists_bas {M : ℕ} {o : ℕ → Sch} (h : ∀ p < M, ∀ q < M, II (o p) (o q) = if p = q then 1 else 0) :
    ∃ b, Bas M o b := by
  classical
  let v : Fin M → Lp ℝ 2 (volume : Measure Space) := fun p => ((o p).memLp 2).toLp _
  have hv : Orthonormal ℝ v := orthonormal_iff_ite.2 fun p q => by
    --> p q : Fin M  ⊢ inner ℝ (v p) (v q) = if p = q then 1 else 0
    simp only [v, ← ip_Lp, ← II_ip, h p p.2 q q.2, Fin.ext_iff]
  obtain ⟨w, B, hw, hB⟩ := hv.toSubtypeRange.exists_hilbertBasis_extension
  --> w : Set ↥(Lp ℝ 2 volume);  B : HilbertBasis ↑w ℝ ↥(Lp ℝ 2 volume);  hw : Set.range v ⊆ w
  --> hB : ⇑B = Subtype.val
  have : Fact ((2 : ENNReal) ≠ ⊤) := ⟨by simp⟩
  have : Countable w := by
    refine Pairwise.countable_of_isOpen_disjoint (s := fun i : w => Metric.ball (B i) (1 / 2)) (fun i j hij => ?_)
      (fun _ => Metric.isOpen_ball) fun _ => Metric.nonempty_ball.2 (by norm_num)
    --> i j : ↑w;  hij : i ≠ j  ⊢ Function.onFun Disjoint (fun i => Metric.ball (B i) (1 / 2)) i j
    refine Metric.ball_disjoint_ball ?_
    --> ⊢ 1 / 2 + 1 / 2 ≤ dist (B i) (B j)
    have := norm_sub_sq_real (B i) (B j)
    --> this : ‖B i - B j‖ ^ 2 = ‖B i‖ ^ 2 - 2 * inner ℝ (B i) (B j) + ‖B j‖ ^ 2
    rw [B.orthonormal.1, B.orthonormal.1, B.orthonormal.2 hij] at this
    --> this : ‖B i - B j‖ ^ 2 = 1 ^ 2 - 2 * 0 + 1 ^ 2
    rw [dist_eq_norm]; /-> ⊢ 1 / 2 + 1 / 2 ≤ ‖B i - B j‖ -/ nlinarith [norm_nonneg (B i - B j)]
  obtain ⟨c, hc⟩ := Countable.exists_injective_nat w
  --> c : ↑w → ℕ;  hc : Function.Injective c
  let e : w → ℕ := fun i => if h : ∃ p, v p = i then h.choose else M + c i
  have he : e.Injective := by
    intro i j; simp only [e]; split_ifs with a b b <;> intro k
    --> i j : ↑w;  a : ∃ p, v p = ↑i;  b : ∃ p, v p = ↑j;  k : ↑a.choose = ↑b.choose  ⊢ i = j
    · exact Subtype.ext (by rw [← a.choose_spec, ← b.choose_spec, Fin.ext k])
    --> i j : ↑w;  a : ∃ p, v p = ↑i;  b : ¬∃ p, v p = ↑j;  k : ↑a.choose = M + c j  ⊢ i = j
    · omega
    --> i j : ↑w;  a : ¬∃ p, v p = ↑i;  b : ∃ p, v p = ↑j;  k : M + c i = ↑b.choose  ⊢ i = j
    · omega
    --> i j : ↑w;  a : ¬∃ p, v p = ↑i;  b : ¬∃ p, v p = ↑j;  k : M + c i = M + c j  ⊢ i = j
    · exact hc (by omega)
  let g : w → Space → ℝ := fun i => if e i < M then o (e i) else (B i : Space → ℝ)
  have hg : ∀ i, g i =ᵐ[volume] B i := fun i => by
    --> i : ↑w  ⊢ g i =ᵐ[volume] ↑↑(B i)
    simp only [g]; split_ifs with k
    swap; /-> k : ¬e i < M  ⊢ ↑↑(B i) =ᵐ[volume] ↑↑(B i) -/ rfl
    --> k : e i < M  ⊢ ⇑(o (e i)) =ᵐ[volume] ↑↑(B i)
    simp only [e] at k ⊢; split_ifs at k ⊢ with a
    --> a : ∃ p, v p = ↑i;  k : ↑a.choose < M  ⊢ ⇑(o ↑a.choose) =ᵐ[volume] ↑↑(B i)
    · rw [hB]; conv_rhs => rw [← a.choose_spec]
      --> ⊢ ⇑(o ↑a.choose) =ᵐ[volume] ↑↑(v a.choose)
      exact (MemLp.coeFn_toLp _).symm
    --> a : ¬∃ p, v p = ↑i;  k : M + c i < M  ⊢ ⇑(o (M + c i)) =ᵐ[volume] ↑↑(B i)
    · omega
  have gm : ∀ i, MemLp (g i) 2 := fun i => (Lp.memLp _).ae_eq (hg i).symm
  have gl : ∀ i, (gm i).toLp _ = B i := fun i => Lp.ext ((MemLp.coeFn_toLp _).trans (hg i))
  --> gl : ∀ (i : ↑w), MemLp.toLp (g i) ⋯ = B i
  have gg : ∀ i j, ip (g i) (g j) = if i = j then 1 else 0 := fun i j => by
    --> i j : ↑w  ⊢ ip (g i) (g j) = if i = j then 1 else 0
    rw [ip_Lp (gm i) (gm j), gl, gl, orthonormal_iff_ite.1 B.orthonormal]
  have cs : ∀ p, Function.extend e g 0 p = 0 ∨ ∃ i, e i = p ∧ Function.extend e g 0 p = g i := fun p => by
    --> p : ℕ  ⊢ Function.extend e g 0 p = 0 ∨ ∃ i, e i = p ∧ Function.extend e g 0 p = g i
    by_cases h : ∃ i, e i = p
    --> h : ∃ i, e i = p
    · obtain ⟨i, rfl⟩ := h; /-> h : ∀ p < M, ∀ q < M, (II (o p)) (o q) = if p = q then 1 else 0;  i : ↑w  ⊢ Function.extend e g 0 (e i) = 0 ∨ ∃ i_1, e i_1 = e i ∧ Function.extend e g 0 (e i) = g i_1 -/ exact Or.inr ⟨i, rfl, he.extend_apply _ _ _⟩
    --> h : ¬∃ i, e i = p
    · exact Or.inl (Function.extend_apply' _ _ _ h)
  have eq : ∀ p < M, Function.extend e g 0 p = o p := fun p hp => by
    --> p : ℕ;  hp : p < M  ⊢ Function.extend e g 0 p = ⇑(o p)
    have a : ∃ q, v q = v ⟨p, hp⟩ := ⟨_, rfl⟩
    have : e ⟨v ⟨p, hp⟩, hw ⟨_, rfl⟩⟩ = p := by
      simp only [e, dif_pos a]; /-> ⊢ ↑a.choose = p -/ rw [hv.linearIndependent.injective a.choose_spec]
    --> this : e ⟨v ⟨p, hp⟩, ⋯⟩ = p
    conv_lhs => rw [← this]
    --> ⊢ Function.extend e g 0 (e ⟨v ⟨p, hp⟩, ⋯⟩) = ⇑(o p)
    rw [he.extend_apply]; /-> ⊢ g ⟨v ⟨p, hp⟩, ⋯⟩ = ⇑(o p) -/ simp only [g, this, hp, if_true]
  refine ⟨Function.extend e g 0, ⟨fun p => ?_, fun p => ?_, fun f hf => ?_⟩, eq, fun p q hpq => ?_, fun p => ?_, fun p hp => ?_⟩
  --> p : ℕ  ⊢ Measurable (Function.extend e g 0 p)
  · rcases cs p with k | ⟨i, -, k⟩ <;> rw [k]
    --> k : Function.extend e g 0 p = 0  ⊢ Measurable 0
    · exact measurable_const
    --> i : ↑w;  k : Function.extend e g 0 p = g i  ⊢ Measurable (g i)
    · simp only [g]; split_ifs; /-> h✝ : e i < M  ⊢ Measurable ⇑(o (e i)) -/ exacts [(sch_dom _).1, (Lp.stronglyMeasurable _).measurable]
  --> p : ℕ  ⊢ MemLp (Function.extend e g 0 p) 2 volume
  · rcases cs p with k | ⟨i, -, k⟩ <;> rw [k]; /-> k : Function.extend e g 0 p = 0  ⊢ MemLp 0 2 volume -/ exacts [MemLp.zero, gm i]
  --> f : Space → ℝ;  hf : MemLp f 2 volume
  --> ⊢ HasSum (fun i => ip (Function.extend e g 0 i) f ^ 2) (ip f f)
  · rw [← he.hasSum_iff fun p hp => by simp [Function.extend_apply' _ _ _ hp, ip], ip_Lp hf hf]
    --> ⊢ HasSum ((fun i => ip (Function.extend e g 0 i) f ^ 2) ∘ e) (inner ℝ (MemLp.toLp f hf) (MemLp.toLp f hf))
    refine (B.hasSum_inner_mul_inner _ _).congr_fun fun i => ?_
    --> i : ↑w  ⊢ … i = inner ℝ (MemLp.toLp f hf) (B i) * inner ℝ (B i) (MemLp.toLp f hf)
    rw [Function.comp, he.extend_apply, ip_Lp (gm i) hf, gl, real_inner_comm (B i), sq]
  --> p q : ℕ;  hpq : p ≠ q  ⊢ ip (Function.extend e g 0 p) (Function.extend e g 0 q) = 0
  · rcases cs p with k | ⟨i, rfl, k⟩ <;> rw [k]
    --> k : Function.extend e g 0 p = 0  ⊢ ip 0 (Function.extend e g 0 q) = 0
    · simp [ip]
    --> i : ↑w;  hpq : e i ≠ q;  k : Function.extend e g 0 (e i) = g i
    --> ⊢ ip (g i) (Function.extend e g 0 q) = 0
    rcases cs q with k | ⟨j, rfl, k⟩ <;> rw [k]
    --> k : Function.extend e g 0 q = 0  ⊢ ip (g i) 0 = 0
    · simp [ip]
    --> j : ↑w;  hpq : e i ≠ e j;  k : Function.extend e g 0 (e j) = g j  ⊢ ip (g i) (g j) = 0
    rw [gg, if_neg fun h => hpq (by rw [h])]
  --> p : ℕ  ⊢ ip (Function.extend e g 0 p) (Function.extend e g 0 p) ≤ 1
  · rcases cs p with k | ⟨i, rfl, k⟩ <;> rw [k]
    --> k : Function.extend e g 0 p = 0  ⊢ ip 0 0 ≤ 1
    · simp [ip]
    --> i : ↑w;  k : Function.extend e g 0 (e i) = g i  ⊢ ip (g i) (g i) ≤ 1
    · simp [gg]
  --> p : ℕ;  hp : p < M  ⊢ ip (Function.extend e g 0 p) (Function.extend e g 0 p) = 1
  · rw [eq p hp, ← II_ip, h p hp p hp, if_pos rfl]

lemma sch_of_family {E : Type} [NormedAddCommGroup E] [NormedSpace ℝ E] [FiniteDimensional ℝ E] (S : (E → ℝ) → Prop)
    (h : ∀ f, S f → Differentiable ℝ f ∧ (∀ v, S fun x => fderiv ℝ f x v) ∧ ∀ k : ℕ, ∃ C, ∀ x, ‖x‖ ^ k * |f x| ≤ C)
    {f} (hf : S f) : ∃ g : SchwartzMap E ℝ, ⇑g = f := by
  have sm : ∀ n : ℕ, ∀ f, S f → ContDiff ℝ n f := by
    intro n; induction n with
    --> ⊢ ∀ (f : E → ℝ), S f → ContDiff ℝ (↑0) f
    | zero => exact fun f hf => contDiff_zero.2 (h f hf).1.continuous
    | succ n ih =>
      --> n : ℕ;  ih : ∀ (f : E → ℝ), S f → ContDiff ℝ (↑n) f  ⊢ ∀ (f : E → ℝ), S f → ContDiff ℝ (↑(n + 1)) f
      intro f hf; push_cast
      --> hf✝ : S f✝  ⊢ ContDiff ℝ (↑n + 1) f
      exact contDiff_succ_iff_fderiv_apply.2 ⟨(h f hf).1, by simp, fun v => ih _ ((h f hf).2.1 v)⟩
  refine ⟨⟨f, contDiff_infty.2 fun n => sm n f hf, fun k n => ?_⟩, rfl⟩
  --> k n : ℕ  ⊢ ∃ C, ∀ (x : E), ‖x‖ ^ k * ‖iteratedFDeriv ℝ n f x‖ ≤ C
  induction n generalizing f with
  --> ⊢ ∃ C, ∀ (x : E), ‖x‖ ^ k * ‖iteratedFDeriv ℝ 0 f x‖ ≤ C
  | zero => simpa using (h f hf).2.2 k
  | succ n ih =>
    --> ih : ∀ {f : E → ℝ}, S f → ∃ C, ∀ (x : E), ‖x‖ ^ k * ‖iteratedFDeriv ℝ n f x‖ ≤ C
    --> ⊢ ∃ C, ∀ (x : E), ‖x‖ ^ k * ‖iteratedFDeriv ℝ (n + 1) f x‖ ≤ C
    let B := Module.finBasis ℝ E
    let L := fun i => ContinuousLinearMap.toSpanSingleton ℝ (LinearMap.toContinuousLinearMap (B.coord i))
    choose C hC using fun i => ih ((h f hf).2.1 (B i))
    --> C : Fin (Module.finrank ℝ E) → ℝ
    --> hC : ∀ (i : Fin (Module.finrank ℝ E)) (x : E), ‖x‖ ^ k * ‖iteratedFDeriv ℝ n (fun x => (fderiv ℝ f x) (B i)) x‖ ≤ C i
    refine ⟨∑ i, ‖L i‖ * C i, fun x => ?_⟩
    --> x : E  ⊢ ‖x‖ ^ k * ‖iteratedFDeriv ℝ (n + 1) f x‖ ≤ ∑ i, ‖L i‖ * C i
    have e : fderiv ℝ f = fun x => ∑ i, (L i ∘ fun x => fderiv ℝ f x (B i)) x := by
      ext x v
      --> v : E  ⊢ (fderiv ℝ f x) v = (∑ i, (⇑(L i) ∘ fun x => (fderiv ℝ f x) (B i)) x) v
      conv_lhs => rw [← B.sum_repr v, map_sum]
      --> ⊢ ∑ x_1, (fderiv ℝ f x) ((B.repr v) x_1 • B x_1) = (∑ i, (⇑(L i) ∘ fun x => (fderiv ℝ f x) (B i)) x) v
      simp [L, mul_comm]
    rw [← norm_iteratedFDeriv_fderiv, e, iteratedFDeriv_sum fun i _ => (L i).contDiff.comp (sm n _ ((h f hf).2.1 _)),
      Finset.sum_apply]
    --> ⊢ ‖x‖ ^ k * ‖∑ c, iteratedFDeriv ℝ n (⇑(L c) ∘ fun x => (fderiv ℝ f x) (B c)) x‖ ≤ ∑ i, ‖L i‖ * C i
    refine (mul_le_mul_of_nonneg_left (norm_sum_le_of_le _ fun i _ =>
      (L i).norm_iteratedFDeriv_comp_left (sm n _ ((h f hf).2.1 _)).contDiffAt le_rfl) (by positivity)).trans ?_
    --> ⊢ ‖x‖ ^ k * ∑ b, ‖L b‖ * ‖iteratedFDeriv ℝ n (fun x => (fderiv ℝ f x) (B b)) x‖ ≤ ∑ i, ‖L i‖ * C i
    rw [mul_sum]; refine sum_le_sum fun i _ => ?_
    --> i : Fin (Module.finrank ℝ E);  x✝ : i ∈ univ
    --> ⊢ ‖x‖ ^ k * (‖L i‖ * ‖iteratedFDeriv ℝ n (fun x => (fderiv ℝ f x) (B i)) x‖) ≤ ‖L i‖ * C i
    rw [mul_left_comm]; /-> ⊢ ‖L i‖ * (‖x‖ ^ k * ‖iteratedFDeriv ℝ n (fun x => (fderiv ℝ f x) (B i)) x‖) ≤ ‖L i‖ * C i -/ exact mul_le_mul_of_nonneg_left (hC i x) (norm_nonneg (L i))

abbrev X4 := Fin 4 → Space
abbrev R3 := Space × Space × Space
abbrev SX := SchwartzMap X4 ℝ
def w4 (x : X4) : ℝ := ∏ i, w1 (x i)
def w3 (r : R3) : ℝ := w1 r.1 * w2 r.2
lemma w4_pos (x) : 0 < w4 x := prod_pos fun _ _ => w1_pos _
@[fun_prop] lemma w4_meas : Measurable w4 := by unfold w4; fun_prop
def e13 (z : R3 × Space) : X4 := ![z.2, z.1.1, z.1.2.1, z.1.2.2]
def e22 (z : (Space × Space) × Space × Space) : X4 := ![z.2.1, z.2.2, z.1.1, z.1.2]
lemma fa4 {P : Fin 4 → Prop} : (∀ i, P i) ↔ P 0 ∧ P 1 ∧ P 2 ∧ P 3 := by simp [Fin.forall_fin_succ]
@[fun_prop] lemma e13_cont : Continuous e13 := by unfold e13; fun_prop
@[fun_prop] lemma e22_cont : Continuous e22 := by unfold e22; fun_prop
lemma e13_mp : MeasurePreserving e13 := by
  refine ⟨by fun_prop, (Measure.pi_eq fun s hs => ?_).symm⟩
  --> s : Fin 4 → Set Space;  hs : ∀ (i : Fin 4), MeasurableSet (s i)
  --> ⊢ (Measure.map e13 volume) (Set.univ.pi s) = ∏ i, volume (s i)
  rw [Measure.map_apply (by fun_prop) (MeasurableSet.univ_pi hs),
    show e13 ⁻¹' Set.univ.pi s = (s 1 ×ˢ s 2 ×ˢ s 3) ×ˢ s 0 by ext z; simp [fa4, e13]; /-> z : R3 × Space  ⊢ z.2 ∈ s 0 ∧ z.1.1 ∈ s 1 ∧ z.1.2.1 ∈ s 2 ∧ z.1.2.2 ∈ s 3 ↔ (z.1.1 ∈ s 1 ∧ z.1.2.1 ∈ s 2 ∧ z.1.2.2 ∈ s 3) ∧ z.2 ∈ s 0 -/ tauto]
  --> ⊢ volume ((s 1 ×ˢ s 2 ×ˢ s 3) ×ˢ s 0) = ∏ i, volume (s i)
  simp only [Measure.volume_eq_prod, Measure.prod_prod, Fin.prod_univ_four]; /-> ⊢ volume (s 1) * (volume (s 2) * volume (s 3)) * volume (s 0) = volume (s 0) * volume (s 1) * volume (s 2) * volume (s 3) -/ ring
lemma e22_mp : MeasurePreserving e22 := …  -- left out, as it's much like another proof
lemma pm_mp (σ : Equiv.Perm (Fin 4)) : MeasurePreserving fun x : X4 => x ∘ σ :=
  volume_preserving_arrowCongr' σ.symm (MeasurableEquiv.refl Space) (MeasurePreserving.id _)
lemma w4_e13 (z) : w4 (e13 z) = w3 z.1 * w1 z.2 := by simp [w4, Fin.prod_univ_four, e13, w3, w2]; /-> ⊢ w1 z.2 * w1 z.1.1 * w1 z.1.2.1 * w1 z.1.2.2 = w1 z.1.1 * (w1 z.1.2.1 * w1 z.1.2.2) * w1 z.2 -/ ring
lemma w4_e22 (z) : w4 (e22 z) = w2 z.1 * w2 z.2 := by simp [w4, Fin.prod_univ_four, e22, w2]; /-> ⊢ w1 z.2.1 * w1 z.2.2 * w1 z.1.1 * w1 z.1.2 = w1 z.1.1 * w1 z.1.2 * (w1 z.2.1 * w1 z.2.2) -/ ring
lemma w1_mem : MemLp w1 2 := l2mem w1_meas.aestronglyMeasurable (by simpa using wt1.2)
lemma w2_mem : MemLp w2 2 := tn_mem w1_mem w1_mem
lemma w3_mem : MemLp w3 2 := tn_mem w1_mem w2_mem

lemma Wt.pm {k : X4 → ℝ} (h : Wt w4 k) (σ : Equiv.Perm (Fin 4)) : Wt w4 fun x => k (x ∘ σ) :=
  ⟨h.1.comp (pm_mp σ).measurable, ((pm_mp σ).integrable_comp_of_integrable h.2).congr (ae_of_all _ fun x => by
    --> ⊢ ((fun x => k x * (w4 x * w4 x)) ∘ fun x => x ∘ ⇑σ) x = (fun x => (fun x => k (x ∘ ⇑σ)) x * (w4 x * w4 x)) x
    simp only [Function.comp, w4, σ.prod_comp (univ) (fun i => w1 (x i)) (by simp)])⟩
lemma Wt.one {k : Space → ℝ} (h : Wt w1 k) (i : Fin 4) : Wt w4 fun x => k (x i) := by
  have m := h.1
  --> m : Measurable k
  have : Wt w4 fun x => k (x 0) := ⟨by fun_prop, (e13_mp.integrable_comp (Measurable.aestronglyMeasurable (by fun_prop))).1
    (((l2int w3_mem w3_mem).mul_prod h.2).congr (ae_of_all _ fun z => by
      --> z : R3 × Space
      --> ⊢ (fun z => w3 z.1 * w3 z.1 * (k z.2 * (w1 z.2 * w1 z.2))) z = ((fun x => (fun x => k (x 0)) x * (w4 x * w4 x)) ∘ e13) z
      simp only [Function.comp, w4_e13]; simp [e13]; /-> ⊢ w3 z.1 * w3 z.1 * (k z.2 * (w1 z.2 * w1 z.2)) = k z.2 * (w3 z.1 * w1 z.2 * (w3 z.1 * w1 z.2)) -/ ring))⟩
  simpa using this.pm (Equiv.swap 0 i)
lemma wt4 : Wt w4 fun _ => 1 := wt1.one 0
lemma wt4_two {i j : Fin 4} (h : i ≠ j) : Wt w4 fun x => kr 0 ‖x i - x j‖ := by
  have : Wt w4 fun x => kr 0 ‖x 0 - x 1‖ := ⟨by fun_prop, (e22_mp.integrable_comp (Measurable.aestronglyMeasurable (by fun_prop))).1
    (((l2int w2_mem w2_mem).mul_prod (wt2_ker 0).2).congr (ae_of_all _ fun z => by
      --> z : (Space × Space) × Space × Space
      --> ⊢ (fun z => w2 z.1 * w2 z.1 * ((fun p => kr 0 ‖p.1 - p.2‖) z.2 * (w2 z.2 * w2 z.2))) z = ((fun x => (fun x => kr 0 ‖x 0 - x 1‖) x * (w4 x * w4 x)) ∘ e22) z
      simp only [Function.comp, w4_e22]; simp [e22]; /-> ⊢ w2 z.1 * w2 z.1 * (kr 0 ‖z.2.1 - z.2.2‖ * (w2 z.2 * w2 z.2)) = kr 0 ‖z.2.1 - z.2.2‖ * (w2 z.1 * w2 z.2 * (w2 z.1 * w2 z.2)) -/ ring))⟩
  obtain ⟨σ, rfl, rfl⟩ : ∃ σ : Equiv.Perm (Fin 4), σ 0 = i ∧ σ 1 = j :=
    ⟨Equiv.swap 0 i * Equiv.swap 1 (Equiv.swap 0 i j), by revert i j; /-> ⊢ ∀ {i j : Fin 4}, i ≠ j → (Equiv.swap 0 i * Equiv.swap 1 ((Equiv.swap 0 i) j)) 0 = i ∧ (Equiv.swap 0 i * Equiv.swap 1 ((Equiv.swap 0 i) j)) 1 = j -/ decide⟩
  --> ⊢ Wt w4 fun x => kr 0 ‖x (σ 0) - x (σ 1)‖
  exact this.pm σ

lemma sx_dec (f : SX) (k : ℕ) : ∃ C, ∀ x, ‖x‖ ^ k * |f x| ≤ C * w4 x := by
  obtain ⟨C, hC⟩ : ∃ C, ∀ x, (1 + ‖x‖) ^ (k + 16) * ‖iteratedFDeriv ℝ 0 f x‖ ≤ C :=
    ⟨_, SchwartzMap.one_add_le_sup_seminorm_apply (𝕜 := ℝ) (m := (k + 16, 0)) le_rfl le_rfl f⟩
  refine ⟨C, fun x => ?_⟩
  --> x : X4
  simp only [w4, w1, prod_inv_distrib]
  --> ⊢ ‖x‖ ^ k * |f x| ≤ C * (∏ x_1, (1 + ‖x x_1‖) ^ 4)⁻¹
  refine (le_mul_inv_iff₀' (by positivity)).2 (le_trans ?_ (hC x))
  --> ⊢ (∏ x_1, (1 + ‖x x_1‖) ^ 4) * (‖x‖ ^ k * |f x|) ≤ (1 + ‖x‖) ^ (k + 16) * ‖iteratedFDeriv ℝ 0 (⇑f) x‖
  calc _ ≤ (∏ _i : Fin 4, (1 + ‖x‖) ^ 4) * ((1 + ‖x‖) ^ k * |f x|) := by
        gcongr; /-> x : Fin 4;  a✝ : x ∈ univ  ⊢ ‖x✝ x‖ ≤ ‖x✝‖ -/ exacts [norm_le_pi_norm _ _, by simp]
    _ = _ := by generalize 1 + ‖x‖ = u; simp; /-> u : ℝ  ⊢ (u ^ 4) ^ 4 * (u ^ k * |f x|) = u ^ (k + 16) * |f x| -/ ring
lemma sx_dom (f : SX) : ⇑f ∈ Dom w4 := ⟨f.continuous.measurable, by simpa using sx_dec f 0⟩
def toD4 : SX →ₗ[ℝ] Dom w4 where
  toFun f := ⟨f, sx_dom f⟩
  map_add' _ _ := rfl
  map_smul' _ _ := rfl
def DX (v : X4) : SX →ₗ[ℝ] SX := (LineDeriv.lineDerivOpCLM ℝ SX v).toLinearMap
lemma DX_apply (v) (f : SX) (x) : DX v f x = fderiv ℝ f x v := rfl
def pm (σ : Equiv.Perm (Fin 4)) : SX →ₗ[ℝ] SX :=
  (SchwartzMap.compCLMOfContinuousLinearEquiv ℝ (LinearEquiv.funCongrLeft ℝ Space σ).toContinuousLinearEquiv).toLinearMap
lemma pm_apply (σ) (f : SX) (x) : pm σ f x = f (x ∘ σ) := rfl
lemma DX_pm (σ v) (f : SX) : DX v (pm σ f) = pm σ (DX (v ∘ σ) f) := by
  ext x
  --> x : X4  ⊢ ((DX v) ((pm σ) f)) x = ((pm σ) ((DX (v ∘ ⇑σ)) f)) x
  exact DFunLike.congr_fun ((LinearEquiv.funCongrLeft ℝ Space σ).toContinuousLinearEquiv.comp_right_fderiv (f := f) (x := x)) v

lemma ctr_le {α : Type*} [MeasureSpace α] {b w g : α → ℝ} (hb : MemLp b 2) (hw : MemLp w 2) {C : ℝ}
    (h : ∀ x, |g x| ≤ C * w x) : |∫ x, b x * g x| ≤ C * ∫ x, |b x| * w x := by
  rw [← integral_const_mul]
  --> ⊢ |∫ (x : α), b x * g x| ≤ ∫ (a : α), C * (|b a| * w a)
  refine norm_integral_le_of_norm_le (f := fun x => b x * g x) ((hb.abs.integrable_mul hw).const_mul C) (ae_of_all _ fun x => ?_)
  --> x : α  ⊢ ‖b x * g x‖ ≤ C * (|b x| * w x)
  simp only [norm_eq_abs, abs_mul]; /-> ⊢ |b x| * |g x| ≤ C * (|b x| * w x) -/ nlinarith [h x, abs_nonneg (b x)]

lemma ctr_deriv {B : R3 → ℝ} (hB : MemLp B 2) (f : SX) (x : Space) : DifferentiableAt ℝ (ctr B (f ∘ e13)) x ∧
    ∀ v, fderiv ℝ (ctr B (f ∘ e13)) x v = ctr B (DX (Pi.single 0 v) f ∘ e13) x := by
  let L : Space →L[ℝ] X4 := ContinuousLinearMap.single ℝ (fun _ => Space) 0
  have e : ∀ r x, e13 (r, x) = L x + e13 (r, 0) := fun r x => by
    --> r : R3  ⊢ e13 (r, x) = L x + e13 (r, 0)
    ext1 i; /-> i : Fin 4  ⊢ e13 (r, x) i = (L x + e13 (r, 0)) i -/ fin_cases i <;> simp [e13, L]
  have bd : ∀ g : SX, ∃ C, ∀ r x, |g (e13 (r, x))| ≤ C * w3 r := fun g => by
    --> g : SX  ⊢ ∃ C, ∀ (r : R3) (x : Space), |g (e13 (r, x))| ≤ C * w3 r
    obtain ⟨C, hC⟩ := (sx_dom g).2
    --> C : ℝ;  hC : ∀ (x : X4), |g x| ≤ C * w4 x
    refine ⟨C, fun r x => ?_⟩
    --> r : R3
    have := hC (e13 (r, x)); rw [w4_e13, ← mul_assoc] at this
    --> this : |g (e13 (r, x))| ≤ C * w3 (r, x).1 * w1 (r, x).2
    exact this.trans (mul_le_of_le_one_right (nonneg_of_mul_nonneg_left ((abs_nonneg _).trans this) (w1_pos _)) (w1_le1 _))
  choose C hC using bd
  --> C : SX → ℝ;  hC : ∀ (g : SX) (r : R3) (x : Space), |g (e13 (r, x))| ≤ C g * w3 r
  have iw := l2int hB.norm w3_mem
  --> iw : Integrable (fun x => ‖B x‖ * w3 x) volume
  have cf := (f.smooth 1).continuous_fderiv one_ne_zero
  --> cf : Continuous (fderiv ℝ ⇑f)
  have mF : ∀ x, AEStronglyMeasurable fun r => B r • (fderiv ℝ f (e13 (r, x))).comp L := fun x =>
    hB.1.smul (Continuous.aestronglyMeasurable (by fun_prop))
  have m0 : ∀ x, AEStronglyMeasurable fun r => B r * f (e13 (r, x)) := fun x =>
    hB.1.mul (Continuous.aestronglyMeasurable (by fun_prop))
  have bF : ∀ r x, ‖B r • (fderiv ℝ f (e13 (r, x))).comp L‖ ≤ (∑ k, C (DX (L (ee k)) f)) * (‖B r‖ * w3 r) := fun r x => by
    --> r : R3  ⊢ ‖B r • fderiv ℝ (⇑f) (e13 (r, x)) ∘SL L‖ ≤ (∑ k, C ((DX (L (ee k))) f)) * (‖B r‖ * w3 r)
    rw [norm_smul, mul_left_comm, sum_mul]; gcongr
    --> ⊢ ‖fderiv ℝ (⇑f) (e13 (r, x)) ∘SL L‖ ≤ ∑ i, C ((DX (L (ee i))) f) * w3 r
    refine ContinuousLinearMap.opNorm_le_bound _ (sum_nonneg fun k _ => (abs_nonneg _).trans (hC _ r x)) fun v => ?_
    --> v : Space  ⊢ ‖(fderiv ℝ (⇑f) (e13 (r, x)) ∘SL L) v‖ ≤ (∑ i, C ((DX (L (ee i))) f) * w3 r) * ‖v‖
    conv_lhs => rw [show v = ∑ k, v k • ee k by ext i; /-> i : Fin 3  ⊢ v.ofLp i = (∑ k, v.ofLp k • ee k).ofLp i -/ simp [ee, Pi.single_apply]]
    --> ⊢ ‖(fderiv ℝ (⇑f) (e13 (r, x)) ∘SL L) (∑ k, v.ofLp k • ee k)‖ ≤ (∑ i, C ((DX (L (ee i))) f) * w3 r) * ‖v‖
    rw [map_sum, sum_mul]; refine norm_sum_le_of_le _ fun k _ => ?_
    --> k : Fin 3;  x✝ : k ∈ univ
    --> ⊢ ‖(fderiv ℝ (⇑f) (e13 (r, x)) ∘SL L) (v.ofLp k • ee k)‖ ≤ C ((DX (L (ee k))) f) * w3 r * ‖v‖
    rw [map_smul, norm_smul, mul_comm _ ‖v‖]
    --> ⊢ ‖v.ofLp k‖ * ‖(fderiv ℝ (⇑f) (e13 (r, x)) ∘SL L) (ee k)‖ ≤ ‖v‖ * (C ((DX (L (ee k))) f) * w3 r)
    exact mul_le_mul (PiLp.norm_apply_le v k) (hC (DX (L (ee k)) f) r x) (norm_nonneg _) (norm_nonneg _)
  have : HasFDerivAt (ctr B (f ∘ e13)) _ x := hasFDerivAt_integral_of_dominated_of_fderiv_le (𝕜 := ℝ)
    (F := fun x r => B r * f (e13 (r, x))) (F' := fun x r => B r • (fderiv ℝ f (e13 (r, x))).comp L) univ_mem
    (Eventually.of_forall m0) ((iw.const_mul (C f)).mono' (m0 x) (ae_of_all _ fun r => by
      --> r : R3  ⊢ ‖B r * f (e13 (r, x))‖ ≤ C f * (‖B r‖ * w3 r)
      rw [norm_mul, mul_left_comm]; gcongr; exact hC f r x)) (mF x) (ae_of_all _ fun r x _ => bF r x) (iw.const_mul _)
    (ae_of_all _ fun r x _ => (f.differentiableAt.hasFDerivAt.comp x
      (show HasFDerivAt (fun x => e13 (r, x)) L x by rw [funext (e r)]; exact L.hasFDerivAt.add_const _)).const_mul (B r))
  --> this : HasFDerivAt (ctr B (⇑f ∘ e13)) (∫ (a : R3), B a • fderiv ℝ (⇑f) (e13 (a, x)) ∘SL L ∂volume) x
  refine ⟨this.differentiableAt, fun v => ?_⟩
  --> v : Space
  rw [this.fderiv, ContinuousLinearMap.integral_apply ((iw.const_mul _).mono' (mF x) (ae_of_all _ fun r => bF r x))]; /-> ⊢ ∫ (x_1 : R3), (B x_1 • fderiv ℝ (⇑f) (e13 (x_1, x)) ∘SL L) v = ctr B (⇑((DX (Pi.single 0 v)) f) ∘ e13) x -/ rfl

lemma ctr_sch {B : R3 → ℝ} (hB : MemLp B 2) (f : SX) : ∃ g : Sch, ⇑g = ctr B (f ∘ e13) := by
  refine sch_of_family (fun g => ∃ f : SX, g = ctr B (f ∘ e13)) ?_ ⟨f, rfl⟩
  --> ⊢ ∀ (f : Space → ℝ), (∃ f_1, f = ctr B (⇑f_1 ∘ e13)) → Differentiable ℝ f ∧ (∀ (v : Space), ∃ f_1, (fun x => (fderiv ℝ f x) v) = ctr B (⇑f_1 ∘ e13)) ∧ ∀ (k : ℕ), ∃ C, ∀ (x : Space), ‖x‖ ^ k * |f x| ≤ C
  rintro _ ⟨f, rfl⟩
  --> ⊢ Differentiable ℝ (ctr B (⇑f ∘ e13)) ∧ (∀ (v : Space), ∃ f_1, (fun x => (fderiv ℝ (ctr B (⇑f ∘ e13)) x) v) = ctr B (⇑f_1 ∘ e13)) ∧ ∀ (k : ℕ), ∃ C, ∀ (x : Space), ‖x‖ ^ k * |ctr B (⇑f ∘ e13) x| ≤ C
  refine ⟨fun x => (ctr_deriv hB f x).1, fun v => ⟨_, funext fun x => (ctr_deriv hB f x).2 v⟩, fun k => ?_⟩
  --> k : ℕ
  obtain ⟨C, hC⟩ := sx_dec f k
  --> C : ℝ;  hC : ∀ (x : X4), ‖x‖ ^ k * |f x| ≤ C * w4 x
  refine ⟨C * ∫ r, |B r| * w3 r, fun x => ?_⟩
  --> x : Space  ⊢ ‖x‖ ^ k * |ctr B (⇑f ∘ e13) x| ≤ C * ∫ (r : R3), |B r| * w3 r
  have := ctr_le (g := fun r => ‖x‖ ^ k * f (e13 (r, x))) (C := C) hB w3_mem fun r => by
    --> r : R3  ⊢ |‖x‖ ^ k * f (e13 (r, x))| ≤ C * w3 r
    have := hC (e13 (r, x)); rw [w4_e13, ← mul_assoc] at this
    --> this : ‖e13 (r, x)‖ ^ k * |f (e13 (r, x))| ≤ C * w3 (r, x).1 * w1 (r, x).2
    refine le_trans ?_ (this.trans (mul_le_of_le_one_right (nonneg_of_mul_nonneg_left (le_trans (by positivity) this) (w1_pos _)) (w1_le1 _)))
    --> ⊢ |‖x‖ ^ k * f (e13 (r, x))| ≤ ‖e13 (r, x)‖ ^ k * |f (e13 (r, x))|
    rw [abs_mul, abs_pow, abs_norm]; gcongr; /-> ⊢ ‖x‖ ≤ ‖e13 (r, x)‖ -/ exact norm_le_pi_norm (e13 (r, x)) 0
  --> this : |∫ (x_1 : R3), B x_1 * (‖x‖ ^ k * f (e13 (x_1, x)))| ≤ C * ∫ (x : R3), |B x| * w3 x
  simpa [mul_left_comm _ (‖x‖ ^ k), integral_const_mul, ctr, ip] using this

lemma ten_sch (g : Fin 4 → Sch) : ∃ f : SX, ⇑f = fun x => ∏ i, g i (x i) := by
  refine sch_of_family (· ∈ AddSubmonoid.closure (Set.range fun (g : Fin 4 → Sch) (x : X4) => ∏ i, g i (x i))) ?_
    (AddSubmonoid.subset_closure ⟨g, rfl⟩)
  --> ⊢ ∀ f ∈ AddSubmonoid.closure (Set.range fun g x => ∏ i, (g i) (x i)), Differentiable ℝ f ∧ (∀ (v : X4), (fun x => (fderiv ℝ f x) v) ∈ AddSubmonoid.closure (Set.range fun g x => ∏ i, (g i) (x i))) ∧ ∀ (k : ℕ), ∃ C, ∀ (x : X4), ‖x‖ ^ k * |f x| ≤ C
  intro f hf
  --> f : X4 → ℝ;  hf : f ∈ AddSubmonoid.closure (Set.range fun g x => ∏ i, (g i) (x i))
  induction hf using AddSubmonoid.closure_induction with
  --> ⊢ Differentiable ℝ 0 ∧ (∀ (v : X4), (fun x => (fderiv ℝ 0 x) v) ∈ …) ∧ ∀ (k : ℕ), ∃ C, ∀ (x : X4), ‖x‖ ^ k * |0 x| ≤ C
  | zero => exact ⟨differentiable_const _, fun v => by simpa [Pi.zero_def] using AddSubmonoid.zero_mem (M := X4 → ℝ) _, fun k => ⟨0, by simp⟩⟩
  | add f g _ _ hf hg =>
    --> g : X4 → ℝ;  hy✝ : g ∈ AddSubmonoid.closure (Set.range fun g x => ∏ i, (g i) (x i))
    --> hf : Differentiable ℝ f ∧ (∀ (v : X4), (fun x => (fderiv ℝ f x) v) ∈ …) ∧ ∀ (k : ℕ), ∃ C, ∀ (x : X4), ‖x‖ ^ k * |f x| ≤ C
    --> hg : Differentiable ℝ g ∧ (∀ (v : X4), (fun x => (fderiv ℝ g x) v) ∈ AddSubmonoid.closure (Set.range fun g x => ∏ i, (g i) (x i))) ∧ ∀ (k : ℕ), ∃ C, ∀ (x : X4), ‖x‖ ^ k * |g x| ≤ C
    --> ⊢ Differentiable ℝ (f + g) ∧ (∀ (v : X4), (fun x => (fderiv ℝ (f + g) x) v) ∈ …) ∧ ∀ (k : ℕ), ∃ C, ∀ (x : X4), ‖x‖ ^ k * |(f + g) x| ≤ C
    refine ⟨hf.1.add hg.1, fun v => ?_, fun k => ?_⟩
    --> v : X4
    --> ⊢ (fun x => (fderiv ℝ (f + g) x) v) ∈ AddSubmonoid.closure (Set.range fun g x => ∏ i, (g i) (x i))
    · simp only [fderiv_add (hf.1 _) (hg.1 _)]; /-> ⊢ (fun x => (fderiv ℝ f x + fderiv ℝ g x) v) ∈ AddSubmonoid.closure (Set.range fun g x => ∏ i, (g i) (x i)) -/ exact AddSubmonoid.add_mem _ (hf.2.1 v) (hg.2.1 v)
    --> k : ℕ
    · obtain ⟨C, hC⟩ := hf.2.2 k; obtain ⟨D, hD⟩ := hg.2.2 k
      --> C : ℝ;  hC : ∀ (x : X4), ‖x‖ ^ k * |f x| ≤ C;  D : ℝ;  hD : ∀ (x : X4), ‖x‖ ^ k * |g x| ≤ D
      exact ⟨C + D, fun x => le_trans (by rw [← mul_add]; gcongr; exact abs_add_le _ _) (add_le_add (hC x) (hD x))⟩
  | mem f hf =>
    --> hf : f ∈ Set.range fun g x => ∏ i, (g i) (x i)
    obtain ⟨g, rfl⟩ := hf
    --> ⊢ Differentiable ℝ ((fun g x => ∏ i, (g i) (x i)) g) ∧ (∀ (v : X4), (fun x => (fderiv ℝ ((fun g x => ∏ i, (g i) (x i)) g) x) v) ∈ …) ∧ ∀ (k : ℕ), ∃ C, ∀ (x : X4), ‖x‖ ^ k * |(fun g x => ∏ i, (g i) (x i)) g x| ≤ C
    have d := fun x : X4 => HasFDerivAt.finset_prod (u := univ) fun i _ =>
      (g i).differentiableAt.hasFDerivAt.comp x (hasFDerivAt_apply (𝕜 := ℝ) i x)
    --> d : ∀ (x : X4), HasFDerivAt (fun x => ∏ i, (⇑(g i) ∘ fun f => f i) x) (∑ i, (∏ j ∈ univ.erase i, (⇑(g j) ∘ fun f => f j) x) • fderiv ℝ (⇑(g i)) (x i) ∘SL ContinuousLinearMap.proj i) x
    refine ⟨fun x => (d x).differentiableAt, fun v => ?_, fun k => ?_⟩
    --> v : X4
    --> ⊢ (fun x => (fderiv ℝ ((fun g x => ∏ i, (g i) (x i)) g) x) v) ∈ AddSubmonoid.closure (Set.range fun g x => ∏ i, (g i) (x i))
    · have := AddSubmonoid.sum_mem (t := univ) (AddSubmonoid.closure (Set.range fun (g : Fin 4 → Sch) (x : X4) => ∏ i, g i (x i)))
        fun i _ => AddSubmonoid.subset_closure ⟨Function.update g i (LineDeriv.lineDerivOp (v i) (g i)), rfl⟩
      --> this : ∑ c, (fun g x => ∏ i, (g i) (x i)) (Function.update g c (LineDeriv.lineDerivOp (v c) (g c))) ∈ AddSubmonoid.closure (Set.range fun g x => ∏ i, (g i) (x i))
      convert this using 1
      --> ⊢ … = ∑ c, (fun g x => ∏ i, (g i) (x i)) (Function.update g c (LineDeriv.lineDerivOp (v c) (g c)))
      ext x
      --> x : X4
      --> ⊢ (fderiv ℝ ((fun g x => ∏ i, (g i) (x i)) g) x) v = (∑ c, (fun g x => ∏ i, (g i) (x i)) (Function.update g c (LineDeriv.lineDerivOp (v c) (g c)))) x
      refine (DFunLike.congr_fun (d x).fderiv v).trans ?_
      --> ⊢ (∑ i, (∏ j ∈ univ.erase i, (⇑(g j) ∘ fun f => f j) x) • fderiv ℝ (⇑(g i)) (x i) ∘SL ContinuousLinearMap.proj i) v = …
      rw [ContinuousLinearMap.sum_apply, Finset.sum_apply]
      --> ⊢ ∑ i, (… • …) v = ∑ c, (fun g x => ∏ i, (g i) (x i)) … x
      refine sum_congr rfl fun i _ => ?_
      --> i : Fin 4;  x✝ : i ∈ univ
      --> ⊢ … = (fun g x => ∏ i, (g i) (x i)) (Function.update g i (LineDeriv.lineDerivOp (v i) (g i))) x
      beta_reduce
      --> ⊢ … = ∏ i_1, (Function.update g i (LineDeriv.lineDerivOp (v i) (g i)) i_1) (x i_1)
      rw [← prod_erase_mul _ _ (mem_univ i), Function.update_self, ContinuousLinearMap.smul_apply, smul_eq_mul]
      --> ⊢ … * (fderiv ℝ (⇑(g i)) (x i) ∘SL ContinuousLinearMap.proj i) v = (∏ x_1 ∈ univ.erase i, (Function.update g i (LineDeriv.lineDerivOp (v i) (g i)) x_1) (x x_1)) * (LineDeriv.lineDerivOp (v i) (g i)) (x i)
      congr 1; /-> ⊢ ∏ j ∈ univ.erase i, (⇑(g j) ∘ fun f => f j) x = ∏ x_1 ∈ univ.erase i, … -/ exact prod_congr rfl fun j hj => by simp [ne_of_mem_erase hj]
    --> k : ℕ
    · have : ∀ i, ∃ C, ∀ x, (1 + ‖x‖) ^ k * ‖iteratedFDeriv ℝ 0 (g i) x‖ ≤ C := fun i =>
        ⟨_, SchwartzMap.one_add_le_sup_seminorm_apply (𝕜 := ℝ) (m := (k, 0)) le_rfl le_rfl (g i)⟩
      choose C hC using this
      --> C : Fin 4 → ℝ;  hC : ∀ (i : Fin 4) (x : Space), (1 + ‖x‖) ^ k * ‖iteratedFDeriv ℝ 0 (⇑(g i)) x‖ ≤ C i
      refine ⟨∏ i, C i, fun x => le_trans ?_ (prod_le_prod (fun i _ => by positivity) fun i _ => hC i (x i))⟩
      --> x : X4
      --> ⊢ ‖x‖ ^ k * |(fun g x => ∏ i, (g i) (x i)) g x| ≤ ∏ i, (1 + ‖x i‖) ^ k * ‖iteratedFDeriv ℝ 0 (⇑(g i)) (x i)‖
      simp only [prod_mul_distrib, prod_pow, norm_iteratedFDeriv_zero, norm_eq_abs, abs_prod]
      --> ⊢ ‖x‖ ^ k * ∏ x_1, |(g x_1) (x x_1)| ≤ (∏ x_1, (1 + ‖x x_1‖)) ^ k * ∏ x_1, |(g x_1) (x x_1)|
      gcongr
      --> ⊢ ‖x‖ ≤ ∏ x_1, (1 + ‖x x_1‖)
      refine (pi_norm_le_iff_of_nonneg (by positivity)).2 fun i => ?_
      --> i : Fin 4  ⊢ ‖x i‖ ≤ ∏ x_1, (1 + ‖x x_1‖)
      rw [← prod_erase_mul _ _ (mem_univ i)]
      --> ⊢ ‖x i‖ ≤ (∏ x_1 ∈ univ.erase i, (1 + ‖x x_1‖)) * (1 + ‖x i‖)
      exact le_trans (by simp) (le_mul_of_one_le_left (by positivity) (one_le_prod fun _ _ => by simp))

def ten (g : Fin 4 → Sch) : SX := (ten_sch g).choose
lemma ten_apply (g x) : ten g x = ∏ i, g i (x i) := congr_fun (ten_sch g).choose_spec x

abbrev BX := LinearMap.BilinForm ℝ SX
open Classical in
def xf (k : X4 → ℝ) : BX := if h : Wt w4 k then (wform h).compl₁₂ toD4 toD4 else 0
lemma xf_apply {k} (h : Wt w4 k) (f g : SX) : xf k f g = ∫ x, k x * (f x * g x) := by rw [xf, dif_pos h]; /-> ⊢ ((LinearMap.compl₁₂ (wform h) toD4 toD4) f) g = ∫ (x : X4), k x * (f x * g x) -/ rfl
lemma xf_pm {k} (h : Wt w4 k) (σ : Equiv.Perm (Fin 4)) (f : SX) : xf (fun x => k (x ∘ σ)) (pm σ f) (pm σ f) = xf k f f := by
  have := h.1
  --> this : Measurable k
  rw [xf_apply h, xf_apply (h.pm σ)]; /-> ⊢ ∫ (x : X4), k (x ∘ ⇑σ) * (((pm σ) f) x * ((pm σ) f) x) = ∫ (x : X4), k x * (f x * f x) -/ exact (mp_int (pm_mp σ) (f := fun x => k x * (f x * f x)) (by fun_prop)).symm
def I4 : BX := xf fun _ => 1
lemma I4_apply (f g : SX) : I4 f g = ip f g := by simp [I4, xf_apply wt4, ip]
lemma I4_pm (σ) (f : SX) : I4 (pm σ f) (pm σ f) = I4 f f := xf_pm wt4 σ f
def hI (i : Fin 4) : BX := (1 / 2 : ℝ) • ∑ k, I4.compl₁₂ (DX (Pi.single i (ee k))) (DX (Pi.single i (ee k))) -
  ∑ a ∈ range 5, Zc a • xf fun x => kr 0 ‖x i - ax (Rz a)‖
lemma hI_apply (i) (f : SX) : hI i f f = 1 / 2 * ∑ k, I4 (DX (Pi.single i (ee k)) f) (DX (Pi.single i (ee k)) f) -
  ∑ a ∈ range 5, Zc a * xf (fun x => kr 0 ‖x i - ax (Rz a)‖) f f := by simp [hI]
def VI (i j : Fin 4) : BX := xf fun x => kr 0 ‖x i - x j‖
lemma hI_pm (σ : Equiv.Perm (Fin 4)) (i) (f : SX) : hI (σ i) (pm σ f) (pm σ f) = hI i f f := by
  have e : ∀ v : Space, (Pi.single (σ i) v : X4) ∘ σ = Pi.single i v := fun v => by
    --> v : Space  ⊢ Pi.single (σ i) v ∘ ⇑σ = Pi.single i v
    ext1 j; /-> j : Fin 4  ⊢ (Pi.single (σ i) v ∘ ⇑σ) j = Pi.single i v j -/ simp [Pi.single_apply]
  simp only [hI_apply, DX_pm, e, I4_pm]
  --> ⊢ 1 / 2 * ∑ x, (I4 ((DX (Pi.single i (ee x))) f)) ((DX (Pi.single i (ee x))) f) - ∑ a ∈ range 5, Zc a * ((xf fun x => kr 0 ‖x (σ i) - ax (Rz a)‖) ((pm σ) f)) ((pm σ) f) = 1 / 2 * ∑ x, (I4 ((DX (Pi.single i (ee x))) f)) ((DX (Pi.single i (ee x))) f) - ∑ a ∈ range 5, Zc a * ((xf fun x => kr 0 ‖x i - ax (Rz a)‖) f) f
  congr! 3 with a; /-> a : ℕ;  a✝ : a ∈ range 5  ⊢ ((xf fun x => kr 0 ‖x (σ i) - ax (Rz a)‖) ((pm σ) f)) ((pm σ) f) = ((xf fun x => kr 0 ‖x i - ax (Rz a)‖) f) f -/ exact xf_pm ((wt_ker 0 _).one i) σ f
lemma VI_pm (σ : Equiv.Perm (Fin 4)) (i j) (f : SX) (h : i ≠ j := by decide) :
    VI (σ i) (σ j) (pm σ f) (pm σ f) = VI i j f f := xf_pm (wt4_two h) σ f
def En : BX := ∑ i, hI i + ∑ i, ∑ j ∈ Iio i, VI j i
lemma En_apply (f : SX) : En f f = ∑ i, hI i f f + ∑ i, ∑ j ∈ Iio i, VI j i f f := by simp [En]

def HasInt (F : X4 → ℝ) (v : ℝ) : Prop := Integrable F ∧ ∫ x, F x = v
lemma HasInt.add {F G a b} (h : HasInt F a) (k : HasInt G b) : HasInt (fun x => F x + G x) (a + b) :=
  ⟨h.1.add k.1, by rw [integral_add h.1 k.1, h.2, k.2]⟩
lemma HasInt.mul {F a} (h : HasInt F a) (c : ℝ) : HasInt (fun x => c * F x) (c * a) :=
  ⟨h.1.const_mul c, by rw [integral_const_mul, h.2]⟩
lemma HasInt.sum {ι : Type} (s : Finset ι) {F : ι → X4 → ℝ} {a : ι → ℝ} (h : ∀ i ∈ s, HasInt (F i) (a i)) :
    HasInt (fun x => ∑ i ∈ s, F i x) (∑ i ∈ s, a i) := …  -- left out, as it's much like another proof

abbrev mol := molecule 4 2 nuclei
lemma energy_eq (f : SX) : mol.energy f = En f f + nuclearRepulsion nuclei * I4 f f := by
  have H : ∀ {k} (h : Wt w4 k) (f : SX), HasInt (fun x => k x * (f x * f x)) (xf k f f) := fun h f =>
    ⟨h.int (sx_dom f) (sx_dom f), (xf_apply h f f).symm⟩
  have := (((HasInt.sum univ fun i _ => ((HasInt.sum univ fun k _ => H wt4 (DX (Pi.single i (ee k)) f)).mul (1 / 2)).add
    ((HasInt.sum (range 5) fun a _ => (H ((wt_ker 0 (ax (Rz a))).one i) f).mul (Zc a)).mul (-1))).add
    (HasInt.sum univ fun i _ => HasInt.sum (Iio i) fun j hj => H (wt4_two (mem_Iio.1 hj).ne) f)).add
    ((H wt4 f).mul (nuclearRepulsion nuclei))).2
  simp only [neg_one_mul, ← sub_eq_add_neg] at this
  simp only [En_apply, hI_apply, I4, VI]
  --> ⊢ mol.energy ⇑f = ∑ i, (1 / 2 * ∑ k, ((xf fun x => 1) ((DX (Pi.single i (ee k))) f)) ((DX (Pi.single i (ee k))) f) - ∑ a ∈ range 5, Zc a * ((xf fun x => kr 0 ‖x i - ax (Rz a)‖) f) f) + ∑ i, ∑ j < i, ((xf fun x => kr 0 ‖x j - x i‖) f) f + nuclearRepulsion nuclei * ((xf fun x => 1) f) f
  rw [← this, Particles.energy]; congr 1; ext x
  --> x : Fin 4 → Space
  --> ⊢ kinetic mol.mass (⇑f) x + mol.potential x * f x ^ 2 = ∑ x_1, (1 / 2 * ∑ i, 1 * (((DX (Pi.single x_1 (ee i))) f) x * ((DX (Pi.single x_1 (ee i))) f) x) - ∑ i ∈ range 5, Zc i * (kr 0 ‖x x_1 - ax (Rz i)‖ * (f x * f x))) + ∑ i, ∑ i_1 < i, kr 0 ‖x i_1 - x i‖ * (f x * f x) + nuclearRepulsion nuclei * (1 * (f x * f x))
  have e : ∀ i, (nuclei.map fun n => n.1 / ‖x i - n.2‖).sum = ∑ a ∈ range 5, Zc a * (1 / ‖x i - ax (Rz a)‖) := fun i => by
    --> i : Fin 4
    --> ⊢ (List.map (fun n => n.1 / ‖x i - n.2‖) nuclei).sum = ∑ a ∈ range 5, Zc a * (1 / ‖x i - ax (Rz a)‖)
    simp [nuclei, sum_range_succ, Zc, Rz, ax]; /-> ⊢ 4 / ‖x i - !₂[0, 0, -1.292]‖ + (2 / ‖x i - !₂[0, 0, 0.843]‖ + (‖x i - !₂[0, 0, 3.079]‖⁻¹ + (‖x i - !₂[0, 0, -4.462]‖⁻¹ + ‖x i - !₂[0, 0, 4.866]‖⁻¹))) = 4 * ‖x i - !₂[0, 0, -1.292]‖⁻¹ + 2 * ‖x i - !₂[0, 0, 0.843]‖⁻¹ + ‖x i - !₂[0, 0, 3.079]‖⁻¹ + ‖x i - !₂[0, 0, -4.462]‖⁻¹ + ‖x i - !₂[0, 0, 4.866]‖⁻¹ -/ ring
  simp only [molecule, kinetic, coulomb, e, DX_apply, ee, kr, if_true, sum_sub_distrib, ← mul_assoc, ← sum_mul]
  simp only [← sum_div, one_mul, ← mul_sum, sq]
  rw [show ∑ i, ∑ j ∈ Iio i, 1 / ‖x i - x j‖ = ∑ i, ∑ j ∈ Iio i, 1 / ‖x j - x i‖ by congr! 3; /-> x✝¹ : Fin 4;  a✝¹ : x✝¹ ∈ univ;  x✝ : Fin 4;  a✝ : x✝ ∈ Iio x✝¹  ⊢ ‖x x✝¹ - x x✝‖ = ‖x x✝ - x x✝¹‖ -/ apply norm_sub_rev]
  ring

def s01 : Equiv.Perm (Fin 4) := Equiv.swap 0 1
def s23 : Equiv.Perm (Fin 4) := Equiv.swap 2 3
def s12 : Equiv.Perm (Fin 4) := Equiv.swap 1 2
def sfl : Equiv.Perm (Fin 4) := Equiv.swap 0 2 * Equiv.swap 1 3
def PS : Submodule ℝ SX := LinearMap.eqLocus (pm s01) (-LinearMap.id) ⊓ LinearMap.eqLocus (pm s23) (-LinearMap.id)
lemma mem_PS {f : SX} : f ∈ PS ↔ pm s01 f = -f ∧ pm s23 f = -f := Iff.rfl
lemma pauli_iff (f : SX) : Pauli 2 f ↔ f ∈ PS := by
  rw [mem_PS]; constructor
  --> ⊢ Pauli 2 ⇑f → (pm s01) f = -f ∧ (pm s23) f = -f
  · exact fun h => ⟨SchwartzMap.ext (h 0 1 (by decide) (by decide)), SchwartzMap.ext (h 2 3 (by decide) (by decide))⟩
  --> ⊢ (pm s01) f = -f ∧ (pm s23) f = -f → Pauli 2 ⇑f
  · rintro ⟨a, b⟩ i j h k x
    --> a : (pm s01) f = -f;  b : (pm s23) f = -f;  i j : Fin 4;  h : i ≠ j;  k : ↑i < 2 ↔ ↑j < 2
    --> x : Fin 4 → Space  ⊢ f (x ∘ ⇑(Equiv.swap i j)) = -f x
    have : Equiv.swap i j = s01 ∨ Equiv.swap i j = s23 := by clear a b; revert i j; /-> ⊢ ∀ (i j : Fin 4), i ≠ j → (↑i < 2 ↔ ↑j < 2) → Equiv.swap i j = s01 ∨ Equiv.swap i j = s23 -/ decide
    rcases this with e | e <;> rw [e]; /-> e : Equiv.swap i j = s01  ⊢ f (x ∘ ⇑s01) = -f x -/ exacts [DFunLike.congr_fun a x, DFunLike.congr_fun b x]
def JJ (f : SX) : ℝ := 2 * hI 0 f f + 2 * VI 0 1 (pm s12 f) (pm s12 f) + VI 0 1 f f
lemma En_JJ {f : SX} (h : f ∈ PS) : En f f = JJ f + JJ (pm sfl f) := by
  obtain ⟨a, b⟩ := mem_PS.1 h
  --> a : (pm s01) f = -f;  b : (pm s23) f = -f
  have h1 : hI 1 _ _ = _ := hI_pm s01 0 f
  --> h1 : ((hI 1) ((pm s01) f)) ((pm s01) f) = ((hI 0) f) f
  have h2 : hI 3 _ _ = _ := hI_pm s23 2 f
  --> h2 : ((hI 3) ((pm s23) f)) ((pm s23) f) = ((hI 2) f) f
  have h3 : hI 0 _ _ = _ := hI_pm sfl 2 f
  --> h3 : ((hI 0) ((pm sfl) f)) ((pm sfl) f) = ((hI 2) f) f
  have v1 : VI 0 1 _ _ = _ := VI_pm s12 0 2 f
  --> v1 : ((VI 0 1) ((pm s12) f)) ((pm s12) f) = ((VI 0 2) f) f
  have v2 : VI 0 1 _ _ = _ := VI_pm s12 0 2 (pm sfl f)
  --> v2 : ((VI 0 1) ((pm s12) ((pm sfl) f))) ((pm s12) ((pm sfl) f)) = ((VI 0 2) ((pm sfl) f)) ((pm sfl) f)
  have v3 : VI 0 2 _ _ = _ := VI_pm sfl 2 0 f
  --> v3 : ((VI 0 2) ((pm sfl) f)) ((pm sfl) f) = ((VI 2 0) f) f
  have v4 : VI 0 1 _ _ = _ := VI_pm sfl 2 3 f
  --> v4 : ((VI 0 1) ((pm sfl) f)) ((pm sfl) f) = ((VI 2 3) f) f
  have v5 : VI 1 2 _ _ = _ := VI_pm s01 0 2 f
  --> v5 : ((VI 1 2) ((pm s01) f)) ((pm s01) f) = ((VI 0 2) f) f
  have v6 : VI 1 3 _ _ = _ := VI_pm s01 0 3 f
  --> v6 : ((VI 1 3) ((pm s01) f)) ((pm s01) f) = ((VI 0 3) f) f
  have v7 : VI 0 3 _ _ = _ := VI_pm s23 0 2 f
  --> v7 : ((VI 0 3) ((pm s23) f)) ((pm s23) f) = ((VI 0 2) f) f
  rw [show VI 2 0 = VI 0 2 by simp only [VI, norm_sub_rev]] at v3
  --> v3 : ((VI 0 2) ((pm sfl) f)) ((pm sfl) f) = ((VI 0 2) f) f
  simp only [a, b, map_neg, LinearMap.neg_apply, neg_neg] at h1 h2 v5 v6 v7
  --> h1 : ((hI 1) f) f = ((hI 0) f) f;  h2 : ((hI 3) f) f = ((hI 2) f) f
  --> v5 : ((VI 1 2) f) f = ((VI 0 2) f) f;  v6 : ((VI 1 3) f) f = ((VI 0 3) f) f
  --> v7 : ((VI 0 3) f) f = ((VI 0 2) f) f
  rw [En_apply, Fin.sum_univ_four, Fin.sum_univ_four, show Iio (0 : Fin 4) = ∅ by decide, show Iio (1 : Fin 4) = {0} by decide,
    show Iio (2 : Fin 4) = {0, 1} by decide, show Iio (3 : Fin 4) = {0, 1, 2} by decide, JJ, JJ,
    sum_pair (by decide), sum_insert (by decide), sum_pair (by decide), sum_empty, sum_singleton]
  --> ⊢ ((hI 0) f) f + ((hI 1) f) f + ((hI 2) f) f + ((hI 3) f) f + (0 + ((VI 0 1) f) f + (((VI 0 2) f) f + ((VI 1 2) f) f) + (((VI 0 3) f) f + (((VI 1 3) f) f + ((VI 2 3) f) f))) = 2 * ((hI 0) f) f + 2 * ((VI 0 1) ((pm s12) f)) ((pm s12) f) + ((VI 0 1) f) f + (2 * ((hI 0) ((pm sfl) f)) ((pm sfl) f) + 2 * ((VI 0 1) ((pm s12) ((pm sfl) f))) ((pm s12) ((pm sfl) f)) + ((VI 0 1) ((pm sfl) f)) ((pm sfl) f))
  linarith

lemma cutoff {f : SX} (hf : f ∈ PS) : ∃ g : ℝ → SX, (∀ t, g t ∈ PS ∧ HasCompactSupport (g t)) ∧
    Tendsto (fun t => I4 (g t) (g t)) (𝓝[>] 0) (𝓝 (I4 f f)) ∧ Tendsto (fun t => En (g t) (g t)) (𝓝[>] 0) (𝓝 (En f f)) := by
  let β : ContDiffBump (0 : Space) := ⟨1, 2, one_pos, one_lt_two⟩
  have hc : HasCompactSupport fun x : X4 => ∏ i, β (x i) :=
    HasCompactSupport.intro (isCompact_univ_pi fun _ => β.hasCompactSupport) fun x hx => by
      --> x : X4;  hx : x ∉ Set.univ.pi fun x => tsupport ↑β  ⊢ ∏ i, ↑β (x i) = 0
      obtain ⟨i, hi⟩ : ∃ i, x i ∉ tsupport β := by simpa using hx
      exact prod_eq_zero (mem_univ i) (image_eq_zero_of_notMem_tsupport hi)
  obtain ⟨χ, hχ⟩ : ∃ χ : SX, ⇑χ = fun x : X4 => ∏ i, β (x i) :=
    ⟨hc.toSchwartzMap (contDiff_prod fun i _ => β.contDiff.comp (contDiff_apply ℝ Space i)), rfl⟩
  rw [← hχ] at hc
  --> hc : HasCompactSupport ⇑χ
  have χ0 : χ 0 = 1 := by simp [hχ, β.one_of_mem_closedBall (x := 0) (by simp [β])]
  have : ∀ t : ℝ, ∃ g : SX, (g ∈ PS ∧ HasCompactSupport g) ∧ (0 < t → ⇑g = fun x => χ (t • x) * f x) := fun t => by
    --> t : ℝ  ⊢ ∃ g, (g ∈ PS ∧ HasCompactSupport ⇑g) ∧ (0 < t → ⇑g = fun x => χ (t • x) * f x)
    by_cases ht : 0 < t
    swap; /-> ht : ¬0 < t -/ exact ⟨0, ⟨PS.zero_mem, HasCompactSupport.zero⟩, by tauto⟩
    --> ht : 0 < t
    have k : HasCompactSupport fun x => χ (t • x) * f x := (hc.comp_smul ht.ne').mul_right
    refine ⟨k.toSchwartzMap (((χ.smooth ⊤).comp (contDiff_const_smul t)).mul (f.smooth ⊤)),
      ⟨(pauli_iff _).1 fun i j a b x => ?_, k⟩, fun _ => rfl⟩
    --> i j : Fin 4;  a : i ≠ j;  b : ↑i < 2 ↔ ↑j < 2;  x : Fin 4 → Space
    --> ⊢ (k.toSchwartzMap ⋯) (x ∘ ⇑(Equiv.swap i j)) = -(k.toSchwartzMap ⋯) x
    change χ _ * f _ = -(χ _ * f _)
    --> ⊢ χ (t • x ∘ ⇑(Equiv.swap i j)) * f (x ∘ ⇑(Equiv.swap i j)) = -(χ (t • x) * f x)
    rw [(pauli_iff f).2 hf i j a b, hχ, mul_neg]; congr 2
    --> ⊢ (fun x => ∏ i, ↑β (x i)) (t • x ∘ ⇑(Equiv.swap i j)) = (fun x => ∏ i, ↑β (x i)) (t • x)
    exact Equiv.prod_comp (Equiv.swap i j) fun i => β (t • x i)
  choose g h1 h2 using this
  --> g : ℝ → SX;  h1 : ∀ (t : ℝ), g t ∈ PS ∧ HasCompactSupport ⇑(g t)
  --> h2 : ∀ (t : ℝ), 0 < t → ⇑(g t) = fun x => χ (t • x) * f x
  have key : ∀ {k} (hk : Wt w4 k) (u : ℝ → SX) (p q : SX), (∀ t > 0, ∀ x, u t x = χ (t • x) * p x + t * q (t • x) * f x) →
      Tendsto (fun t => xf k (u t) (u t)) (𝓝[>] 0) (𝓝 (xf k p p)) := by
    intro k hk u p q h
    --> k : X4 → ℝ;  hk : Wt w4 k;  u : ℝ → SX;  p q : SX
    --> h : ∀ t > 0, ∀ (x : X4), (u t) x = χ (t • x) * p x + t * q (t • x) * f x
    simp only [xf_apply hk]
    --> ⊢ Tendsto (fun t => ∫ (x : X4), k x * ((u t) x * (u t) x)) (𝓝[>] 0) (𝓝 (∫ (x : X4), k x * (p x * p x)))
    obtain ⟨C, hC⟩ := (sx_dom p).2; obtain ⟨D, hD⟩ := (sx_dom f).2
    --> C : ℝ;  hC : ∀ (x : X4), |p x| ≤ C * w4 x;  D : ℝ;  hD : ∀ (x : X4), |f x| ≤ D * w4 x
    obtain ⟨A, hA⟩ : ∃ A, ∀ x, |χ x| ≤ A := ⟨_, SchwartzMap.norm_le_seminorm ℝ χ⟩
    obtain ⟨B, hB⟩ : ∃ A, ∀ x, |q x| ≤ A := ⟨_, SchwartzMap.norm_le_seminorm ℝ q⟩
    have := (abs_nonneg _).trans (hA 0); have := (abs_nonneg _).trans (hB 0)
    --> this✝ : 0 ≤ A;  this : 0 ≤ B
    refine tendsto_integral_filter_of_dominated_convergence _ (Eventually.of_forall fun t => (hk.int (sx_dom _) (sx_dom _)).1)
      ?_ (hk.2.norm.const_mul ((A * C + B * D) ^ 2)) (ae_of_all _ fun x => ?_)
    --> ⊢ ∀ᶠ (n : ℝ) in 𝓝[>] 0, ∀ᵐ (a : X4), ‖k a * ((u n) a * (u n) a)‖ ≤ (A * C + B * D) ^ 2 * ‖k a * (w4 a * w4 a)‖
    · filter_upwards [Ioo_mem_nhdsGT one_pos] with t ht
      --> t : ℝ;  ht : t ∈ Set.Ioo 0 1
      --> ⊢ ∀ᵐ (a : X4), ‖k a * ((u t) a * (u t) a)‖ ≤ (A * C + B * D) ^ 2 * ‖k a * (w4 a * w4 a)‖
      refine ae_of_all _ fun x => ?_
      --> x : X4  ⊢ ‖k x * ((u t) x * (u t) x)‖ ≤ (A * C + B * D) ^ 2 * ‖k x * (w4 x * w4 x)‖
      have b : |u t x| ≤ A * (C * w4 x) + 1 * B * (D * w4 x) := by
        rw [h t ht.1]; refine (abs_add_le _ _).trans ?_
        --> ⊢ |χ (t • x) * p x| + |t * q (t • x) * f x| ≤ A * (C * w4 x) + 1 * B * (D * w4 x)
        simp only [abs_mul, abs_of_pos ht.1]; gcongr; /-> ⊢ |χ (t • x)| ≤ A -/ exacts [hA _, hC _, ht.2.le, hB _, hD _]
      have := mul_le_mul_of_nonneg_left (mul_self_le_mul_self (abs_nonneg _) b) (abs_nonneg (k x))
      --> this : |k x| * (|(u t) x| * |(u t) x|) ≤ |k x| * ((A * (C * w4 x) + 1 * B * (D * w4 x)) * (A * (C * w4 x) + 1 * B * (D * w4 x)))
      simp only [norm_eq_abs, abs_mul, abs_mul_abs_self] at this ⊢; /-> this : |k x| * ((u t) x * (u t) x) ≤ …  ⊢ |k x| * ((u t) x * (u t) x) ≤ (A * C + B * D) ^ 2 * (|k x| * (w4 x * w4 x)) -/ linarith
    --> x : X4  ⊢ Tendsto (fun n => k x * ((u n) x * (u n) x)) (𝓝[>] 0) (𝓝 (k x * (p x * p x)))
    · have : Tendsto (fun t => u t x) (𝓝[>] 0) (𝓝 (p x)) :=
        ((Continuous.tendsto' (f := fun t : ℝ => χ (t • x) * p x + t * q (t • x) * f x) (by fun_prop) 0 _ (by simp [χ0])).mono_left
          nhdsWithin_le_nhds).congr' (eventually_nhdsWithin_of_forall fun t ht => (h t ht x).symm)
      exact (this.mul this).const_mul _
  have k0 := fun {k} (hk : Wt w4 k) => key hk g f 0 fun t ht x => by simp [h2 t ht]
  --> k0 : ∀ {k : X4 → ℝ}, Wt w4 k → Tendsto (fun t => ((xf k) (g t)) (g t)) (𝓝[>] 0) (𝓝 (((xf k) f) f))
  have k1 := fun v => key wt4 (fun t => DX v (g t)) (DX v f) (DX v χ) fun t ht x => by
    --> v : X4;  t : ℝ;  ht : t > 0;  x : X4
    --> ⊢ ((DX v) (g t)) x = χ (t • x) * ((DX v) f) x + t * ((DX v) χ) (t • x) * f x
    rw [DX_apply, h2 t ht]
    --> ⊢ (fderiv ℝ (fun x => χ (t • x) * f x) x) v = χ (t • x) * ((DX v) f) x + t * ((DX v) χ) (t • x) * f x
    refine (DFunLike.congr_fun ((χ.differentiableAt.hasFDerivAt.comp x ((hasFDerivAt_id x).const_smul t)).mul
      f.differentiableAt.hasFDerivAt).fderiv v).trans ?_
    --> ⊢ ((⇑χ ∘ (t • id)) x • fderiv ℝ (⇑f) x + f x • fderiv ℝ (⇑χ) ((t • id) x) ∘SL (t • ContinuousLinearMap.id ℝ X4)) v = …
    simp [DX_apply]; /-> ⊢ f x * (t * (fderiv ℝ (⇑χ) (t • x)) v) = t * (fderiv ℝ (⇑χ) (t • x)) v * f x -/ ring
  --> k1 : ∀ (v : X4), Tendsto (fun t => ((xf fun x => 1) ((DX v) (g t))) ((DX v) (g t))) (𝓝[>] 0) (𝓝 (((xf fun x => 1) ((DX v) f)) ((DX v) f)))
  refine ⟨g, h1, k0 wt4, ?_⟩
  --> ⊢ Tendsto (fun t => (En (g t)) (g t)) (𝓝[>] 0) (𝓝 ((En f) f))
  simp only [En_apply, hI_apply]
  exact (tendsto_finset_sum _ fun i _ => ((tendsto_finset_sum _ fun k _ => k1 _).const_mul _).sub
    (tendsto_finset_sum _ fun a _ => (k0 ((wt_ker 0 _).one i)).const_mul _)).add
    (tendsto_finset_sum _ fun i _ => tendsto_finset_sum _ fun j hj => k0 (wt4_two (mem_Iio.1 hj).ne))

lemma reduce {lo hi hi' C : ℝ} (hh : hi < hi') (hB : ∀ f ∈ PS, C * I4 f f ≤ En f f) (hN : ∃ f ∈ PS, 0 < I4 f f)
    (hU : ∀ E, (∀ f ∈ PS, E * I4 f f ≤ En f f) → ∃ ε > 0, ∀ f ∈ PS, I4 f f = 1 → En f f ≤ E + ε →
      lo ≤ unpaired f ∧ unpaired f ≤ hi) : Claim lo ∧ ¬Claim hi' := by
  have n2 : ∀ f : SX, ∫ x, f x ^ 2 = I4 f f := fun f => by simp only [I4_apply, ip, sq]
  have st : ∀ ψ, mol.IsState ψ → ∃ f ∈ PS, ⇑f = ψ ∧ I4 f f = 1 := fun ψ h =>
    ⟨h.2.1.toSchwartzMap h.1, (pauli_iff _).1 h.2.2.1, rfl, by rw [← n2]; /-> ψ : (Fin 4 → Space) → ℝ;  h : mol.IsState ψ  ⊢ ∫ (x : X4), (⋯.toSchwartzMap ⋯) x ^ 2 = 1 -/ exact h.2.2.2⟩
  have nm : ∀ f ∈ PS, HasCompactSupport f → 0 < I4 f f →
      En f f / I4 f f + nuclearRepulsion nuclei ∈ mol.energy '' {ψ | mol.IsState ψ} := fun f hf hc h0 => by
    --> f : SX;  hf : f ∈ PS;  hc : HasCompactSupport ⇑f;  h0 : 0 < (I4 f) f
    --> ⊢ (En f) f / (I4 f) f + nuclearRepulsion nuclei ∈ mol.energy '' {ψ | mol.IsState ψ}
    have e : ∀ B : BX, B ((√(I4 f f))⁻¹ • f) ((√(I4 f f))⁻¹ • f) = B f f / I4 f f := fun B => by
      --> B : BX  ⊢ (B ((√((I4 f) f))⁻¹ • f)) ((√((I4 f) f))⁻¹ • f) = (B f) f / (I4 f) f
      simp only [map_smul, LinearMap.smul_apply, smul_eq_mul]
      --> ⊢ (√((I4 f) f))⁻¹ * ((√((I4 f) f))⁻¹ * (B f) f) = (B f) f / (I4 f) f
      rw [← mul_assoc, ← mul_inv, mul_self_sqrt h0.le, inv_mul_eq_div]
    refine ⟨⇑((√(I4 f f))⁻¹ • f), ⟨SchwartzMap.smooth _ _, hc.mul_left (f := fun _ => (√(I4 f f))⁻¹),
      (pauli_iff _).2 (PS.smul_mem _ hf), ?_⟩, ?_⟩
    --> ⊢ ∫ (x : Fin 4 → Space), ((√((I4 f) f))⁻¹ • f) x ^ 2 = 1
    · rw [n2, e, div_self h0.ne']
    --> ⊢ mol.energy ⇑((√((I4 f) f))⁻¹ • f) = (En f) f / (I4 f) f + nuclearRepulsion nuclei
    · rw [energy_eq, e, e, div_self h0.ne', mul_one]
  have bdd : BddBelow (mol.energy '' {ψ | mol.IsState ψ}) := by
    refine ⟨C + nuclearRepulsion nuclei, ?_⟩
    --> ⊢ C + nuclearRepulsion nuclei ∈ lowerBounds (mol.energy '' {ψ | mol.IsState ψ})
    rintro _ ⟨ψ, h, rfl⟩
    --> ψ : (Fin 4 → Space) → ℝ;  h : ψ ∈ {ψ | mol.IsState ψ}  ⊢ C + nuclearRepulsion nuclei ≤ mol.energy ψ
    obtain ⟨f, hf, rfl, h1⟩ := st ψ h
    --> f : SX;  hf : f ∈ PS;  h1 : (I4 f) f = 1;  h : ⇑f ∈ {ψ | mol.IsState ψ}
    --> ⊢ C + nuclearRepulsion nuclei ≤ mol.energy ⇑f
    have := hB f hf; rw [energy_eq]; rw [h1] at this ⊢; /-> this : C * 1 ≤ (En f) f  ⊢ C + nuclearRepulsion nuclei ≤ (En f) f + nuclearRepulsion nuclei * 1 -/ linarith
  have ne : (mol.energy '' {ψ | mol.IsState ψ}).Nonempty := by
    obtain ⟨f, hf, h0⟩ := hN
    --> f : SX;  hf : f ∈ PS;  h0 : 0 < (I4 f) f
    obtain ⟨g, a, b, -⟩ := cutoff hf
    --> g : ℝ → SX;  a : ∀ (t : ℝ), g t ∈ PS ∧ HasCompactSupport ⇑(g t)
    --> b : Tendsto (fun t => (I4 (g t)) (g t)) (𝓝[>] 0) (𝓝 ((I4 f) f))
    obtain ⟨t, ht⟩ := (b.eventually_const_lt h0).exists
    --> t : ℝ;  ht : 0 < (I4 (g t)) (g t)
    exact ⟨_, nm _ (a t).1 (a t).2 ht⟩
  obtain ⟨ε, h0, hε⟩ := hU (mol.groundEnergy - nuclearRepulsion nuclei) fun f hf => by
    --> f : SX;  hf : f ∈ PS  ⊢ (mol.groundEnergy - nuclearRepulsion nuclei) * (I4 f) f ≤ (En f) f
    obtain ⟨g, a, b, c⟩ := cutoff hf
    --> g : ℝ → SX;  a : ∀ (t : ℝ), g t ∈ PS ∧ HasCompactSupport ⇑(g t)
    --> b : Tendsto (fun t => (I4 (g t)) (g t)) (𝓝[>] 0) (𝓝 ((I4 f) f))
    --> c : Tendsto (fun t => (En (g t)) (g t)) (𝓝[>] 0) (𝓝 ((En f) f))
    refine le_of_tendsto_of_tendsto' (b.const_mul _) c fun t => ?_
    --> t : ℝ  ⊢ (mol.groundEnergy - nuclearRepulsion nuclei) * (I4 (g t)) (g t) ≤ (En (g t)) (g t)
    rcases (show 0 ≤ I4 (g t) (g t) by rw [I4_apply]; exact ip_nonneg _).eq_or_lt with h | h
    --> h : 0 = (I4 (g t)) (g t)
    · simpa [← h] using hB _ (a t).1
    --> h : 0 < (I4 (g t)) (g t)
    · rw [← le_div_iff₀ h, sub_le_iff_le_add]; /-> ⊢ mol.groundEnergy ≤ (En (g t)) (g t) / (I4 (g t)) (g t) + nuclearRepulsion nuclei -/ exact csInf_le bdd (nm _ (a t).1 (a t).2 h)
  --> ε : ℝ;  h0 : ε > 0
  --> hε : ∀ f ∈ PS, (I4 f) f = 1 → (En f) f ≤ mol.groundEnergy - nuclearRepulsion nuclei + ε → lo ≤ unpaired ⇑f ∧ unpaired ⇑f ≤ hi
  have good : ∀ ψ, mol.IsState ψ → mol.energy ψ ≤ mol.groundEnergy + ε → lo ≤ unpaired ψ ∧ unpaired ψ ≤ hi := fun ψ h e => by
    --> ψ : (Fin 4 → Space) → ℝ;  h : mol.IsState ψ;  e : mol.energy ψ ≤ mol.groundEnergy + ε
    --> ⊢ lo ≤ unpaired ψ ∧ unpaired ψ ≤ hi
    obtain ⟨f, hf, rfl, h1⟩ := st ψ h
    --> f : SX;  hf : f ∈ PS;  h1 : (I4 f) f = 1;  h : mol.IsState ⇑f
    --> e : mol.energy ⇑f ≤ mol.groundEnergy + ε  ⊢ lo ≤ unpaired ⇑f ∧ unpaired ⇑f ≤ hi
    rw [energy_eq, h1] at e; /-> e : (En f) f + nuclearRepulsion nuclei * 1 ≤ mol.groundEnergy + ε -/ exact hε f hf h1 (by linarith)
  have mem : lo ∈ {a | ∃ ε > 0, ∀ ψ, mol.IsState ψ → mol.energy ψ ≤ mol.groundEnergy + ε → a ≤ unpaired ψ} :=
    ⟨ε, h0, fun ψ a b => (good ψ a b).1⟩
  have ub : hi ∈ upperBounds {a | ∃ ε > 0, ∀ ψ, mol.IsState ψ → mol.energy ψ ≤ mol.groundEnergy + ε → a ≤ unpaired ψ} := by
    rintro a ⟨δ, d0, hδ⟩
    --> a δ : ℝ;  d0 : δ > 0
    --> hδ : ∀ (ψ : (Fin 4 → Space) → ℝ), mol.IsState ψ → mol.energy ψ ≤ mol.groundEnergy + δ → a ≤ unpaired ψ
    --> ⊢ a ≤ hi
    obtain ⟨_, ⟨ψ, h, rfl⟩, k⟩ := Real.lt_sInf_add_pos ne (lt_min h0 d0)
    --> ψ : (Fin 4 → Space) → ℝ;  h : ψ ∈ {ψ | mol.IsState ψ}
    --> k : mol.energy ψ < sInf (mol.energy '' {ψ | mol.IsState ψ}) + min ε δ
    change _ < mol.groundEnergy + _ at k
    --> k : mol.energy ψ < mol.groundEnergy + min ε δ
    exact (hδ ψ h (by linarith [min_le_right ε δ])).trans (good ψ h (by linarith [min_le_left ε δ])).2
  exact ⟨le_csSup ⟨_, ub⟩ mem, fun h => hh.not_ge (le_trans h (csSup_le ⟨_, mem⟩ ub))⟩
abbrev T4 := ℕ → ℕ → ℕ → ℕ → ℝ
def S2 (N : ℕ) (f : ℕ → ℕ → ℝ) : ℝ := ∑ p ∈ range N, ∑ q ∈ range N, f p q
def S3 (N : ℕ) (f : ℕ → ℕ → ℕ → ℝ) : ℝ := ∑ p ∈ range N, ∑ q ∈ range N, ∑ r ∈ range N, f p q r
def S4 (N : ℕ) (f : T4) : ℝ := ∑ p ∈ range N, ∑ q ∈ range N, ∑ r ∈ range N, ∑ s ∈ range N, f p q r s
lemma S4_a (N) (f : T4) : S4 N f = S4 N fun p q r s => f q p r s := sum_comm
lemma S4_b (N) (f : T4) : S4 N f = S4 N fun p q r s => f p r q s := scongr fun _ _ => sum_comm
lemma S4_c (N) (f : T4) : S4 N f = S4 N fun p q r s => f p q s r := scongr fun _ _ => scongr fun _ _ => sum_comm
lemma S4_f (N) (f : T4) : S4 N f = S4 N fun p q r s => f r s p q := by rw [S4_b, S4_a, S4_c, S4_b]
lemma S4_3 (N) (f : T4) : S4 N f = S3 N fun q r s => ∑ p ∈ range N, f p q r s := by rw [S4_a, S4_b, S4_c]; /-> ⊢ (S4 N fun p q r s => f s p q r) = S3 N fun q r s => ∑ p ∈ range N, f p q r s -/ rfl
lemma S4_2 (N) (f : T4) : S4 N f = S2 N fun r s => S2 N fun p q => f p q r s := S4_f N f
lemma S3_a (N f) : S3 N f = S3 N fun p q r => f q p r := sum_comm
lemma S3_b (N f) : S3 N f = S3 N fun p q r => f p r q := scongr fun _ _ => sum_comm
lemma S2_add (N f g) : (S2 N fun p q => f p q + g p q) = S2 N f + S2 N g := by simp only [S2, sum_add_distrib]
lemma S2_mul (N a f) : (S2 N fun p q => a * f p q) = a * S2 N f := by simp only [S2, mul_sum]
lemma S3_add (N f g) : (S3 N fun p q r => f p q r + g p q r) = S3 N f + S3 N g := by simp only [S3, sum_add_distrib]
lemma S3_mul (N a f) : (S3 N fun p q r => a * f p q r) = a * S3 N f := by simp only [S3, mul_sum]
lemma S4_add (N f g) : (S4 N fun p q r s => f p q r s + g p q r s) = S4 N f + S4 N g := by simp only [S4, sum_add_distrib]
lemma S4_mul (N a f) : (S4 N fun p q r s => a * f p q r s) = a * S4 N f := by simp only [S4, mul_sum]
lemma S2_le {N f g} (h : ∀ p < N, ∀ q < N, f p q ≤ g p q) : S2 N f ≤ S2 N g := sle fun p a => sle (h p a)
lemma S3_le {N f g} (h : ∀ p < N, ∀ q < N, ∀ r < N, f p q r ≤ g p q r) : S3 N f ≤ S3 N g := sle fun p a => S2_le (h p a)
lemma S4_le {N f g} (h : ∀ p q r s, f p q r s ≤ g p q r s) : S4 N f ≤ S4 N g :=
  sle fun p a => S3_le fun _ _ _ _ _ _ => h _ _ _ _
lemma S2_congr {N f g} (h : ∀ p < N, ∀ q < N, f p q = g p q) : S2 N f = S2 N g := scongr fun p a => scongr (h p a)
lemma S2_ext {M N f} (h : M ≤ N) (k : ∀ p q, M ≤ p ∨ M ≤ q → f p q = 0) : S2 N f = S2 M f := by
  rw [S2, sum_ext h fun p _ a => sum_eq_zero fun q _ => k _ _ (.inl a)]
  --> ⊢ ∑ i ∈ range M, ∑ x ∈ range N, f i x = S2 M f
  exact scongr fun p _ => sum_ext h fun q _ a => k _ _ (.inr a)
lemma S3_ext {M N f} (h : M ≤ N) (k : ∀ p q r, M ≤ p ∨ M ≤ q ∨ M ≤ r → f p q r = 0) : S3 N f = S3 M f := by
  rw [S3, sum_ext h fun p _ a => by simp [k _ _ _ (.inl a)]]
  --> ⊢ ∑ i ∈ range M, ∑ q ∈ range N, ∑ r ∈ range N, f i q r = S3 M f
  exact scongr fun p _ => S2_ext h fun _ _ a => k _ _ _ (.inr a)
def Supp (M : ℕ) (f : T4) : Prop := ∀ p q r s, M ≤ p ∨ M ≤ q ∨ M ≤ r ∨ M ≤ s → f p q r s = 0
lemma S4_ext {M N f} (h : M ≤ N) (k : Supp M f) : S4 N f = S4 M f := by
  rw [S4, sum_ext h fun p _ a => by simp [k _ _ _ _ (.inl a)]]
  --> ⊢ ∑ i ∈ range M, ∑ q ∈ range N, ∑ r ∈ range N, ∑ s ∈ range N, f i q r s = S4 M f
  exact scongr fun p _ => S3_ext h fun _ _ _ a => k _ _ _ _ (.inr a)
structure Anti (C : T4) : Prop where
  a : ∀ p q r s, C q p r s = -C p q r s
  c : ∀ p q r s, C p q s r = -C p q r s
def fl (C : T4) : T4 := fun p q r s => C r s p q
lemma Anti.fl {C} (h : Anti C) : Anti (fl C) := ⟨fun _ _ _ _ => h.c _ _ _ _, fun _ _ _ _ => h.a _ _ _ _⟩
structure Trial (M : ℕ) (C : T4) : Prop where
  s : Supp M C
  a : Anti C
  f : fl C = C

lemma box_tend {α β : Type} {s : ℕ → Finset α} {t : ℕ → Finset β} (h : Tendsto s atTop atTop) (k : Tendsto t atTop atTop) :
    Tendsto (fun N => s N ×ˢ t N) atTop atTop := tendsto_finset_prod_atTop.comp (f := fun N => (s N, t N))
      (by rw [← prod_atTop_atTop_eq]; exact h.prodMk k)
lemma S3_tend {f : ℕ → ℕ → ℕ → ℝ} {a} (h : HasSum (fun i : ℕ × ℕ × ℕ => f i.1 i.2.1 i.2.2) a) :
    Tendsto (fun N => S3 N f) atTop (𝓝 a) := by
  have R := tendsto_finset_range
  --> R : Tendsto range atTop atTop
  simpa only [Function.comp_def, sum_product, S3] using Tendsto.comp h (box_tend R (box_tend R R))
lemma S4_tend {f : T4} {a} (h : HasSum (fun i : (ℕ × ℕ × ℕ) × ℕ => f i.2 i.1.1 i.1.2.1 i.1.2.2) a) :
    Tendsto (fun N => S4 N f) atTop (𝓝 a) := by
  have R := tendsto_finset_range
  --> R : Tendsto range atTop atTop
  simpa only [Function.comp_def, sum_product, S4_3, S3] using Tendsto.comp h (box_tend (box_tend R (box_tend R R)) R)

structure Ctx where
  M : ℕ
  o : ℕ → Sch
  b : ℕ → Space → ℝ
  h : Bas M o b

def I2 : LinearMap.BilinForm ℝ D2 := wform wt2
lemma I2_apply (f g : D2) : I2 f g = ip f.1 g.1 := by simp [I2, wform_apply, ip]
lemma d2_mem (f : D2) : MemLp f.1 2 := wt2.memLp f.2
def tt (n : ℕ) (o : ℕ → Sch) (u : ℕ → ℕ → ℝ) : D2 := ∑ p ∈ range n, ∑ q ∈ range n, u p q • tp (o p) (o q)
lemma sx_mem (f : SX) : MemLp f 2 := wt4.memLp (sx_dom f)
lemma sx_int (f : SX) : Integrable f := by
  obtain ⟨m, C, hC⟩ := sx_dom f
  --> m : Measurable ⇑f;  C : ℝ;  hC : ∀ (x : X4), |f x| ≤ C * w4 x
  exact ((Integrable.fintype_prod fun _ : Fin 4 => w1_int).const_mul C).mono' m.aestronglyMeasurable (ae_of_all _ hC)
lemma m13 (f : SX) : MemLp (f ∘ e13) 2 := (sx_mem f).comp_measurePreserving e13_mp
lemma m22 (f : SX) : MemLp (f ∘ e22) 2 := (sx_mem f).comp_measurePreserving e22_mp

lemma Par.wpart {α β ι : Type} [MeasureSpace α] [MeasureSpace β] [SigmaFinite (volume : Measure α)]
    [SigmaFinite (volume : Measure β)] [Countable ι] {b : ι → α → ℝ} (h : Par b) {e : α × β → X4} (he : MeasurePreserving e)
    {k : β → ℝ} {K : X4 → ℝ} (hk : ∀ z, K (e z) = k z.2) (h0 : ∀ y, 0 ≤ k y) (hK : Wt w4 K) (f : SX) :
    HasSum (fun i => ∫ y, k y * (ctr (b i) (f ∘ e) y * ctr (b i) (f ∘ e) y)) (xf K f f) := by
  have m := hK.1; have m' := he.measurable
  --> m : Measurable K;  m' : Measurable e
  have e1 : ∀ y (u : ℝ), √(k y) * u * (√(k y) * u) = k y * (u * u) := fun y u => by
    --> y : β;  u : ℝ  ⊢ √(k y) * u * (√(k y) * u) = k y * (u * u)
    rw [mul_mul_mul_comm, mul_self_sqrt (h0 y)]
  have := h.part (f := fun z => √(K (e z)) * f (e z)) (l2mem (Measurable.aestronglyMeasurable (by fun_prop)) (by
    --> ⊢ Integrable (fun x => √(K (e x)) * f (e x) * (√(K (e x)) * f (e x))) volume
    simpa only [Function.comp_def, hk, e1] using he.integrable_comp_of_integrable (hK.int (sx_dom f) (sx_dom f))))
  --> this : HasSum (fun i => ip (ctr (b i) fun z => √(K (e z)) * f (e z)) (ctr (b i) fun z => √(K (e z)) * f (e z))) (ip (fun z => √(K (e z)) * f (e z)) fun z => √(K (e z)) * f (e z))
  rw [xf_apply hK, mp_int he (by fun_prop)]
  --> ⊢ HasSum … (∫ (x : α × β), K (e x) * (f (e x) * f (e x)))
  simpa only [ip, ctr, hk, mul_left_comm (b _ _), integral_const_mul, e1, Function.comp] using this

namespace Ctx
variable (c : Ctx)
lemma par2 : Par fun i : ℕ × ℕ => tn (c.b i.1) (c.b i.2) := c.h.par.prod c.h.par
lemma par3 : Par fun i : ℕ × ℕ × ℕ => tn (c.b i.1) (tn (c.b i.2.1) (c.b i.2.2)) := c.h.par.prod c.par2
@[fun_prop] lemma bm (p) : Measurable (c.b p) := c.h.par.meas p
lemma b2 (p) : MemLp (c.b p) 2 := c.h.par.mem p
def co (f : SX) : T4 := fun p q r s => ∫ x : X4, c.b p (x 0) * c.b q (x 1) * c.b r (x 2) * c.b s (x 3) * f x
lemma co13 (f : SX) (p q r s) : c.co f p q r s = ip (tn (tn (c.b q) (tn (c.b r) (c.b s))) (c.b p)) (f ∘ e13) := by
  rw [co, mp_int e13_mp (by fun_prop), ip]; congr 1; ext z; congr 1; simp [tn, e13]; /-> z : R3 × Space  ⊢ c.b p z.2 * c.b q z.1.1 * c.b r z.1.2.1 * c.b s z.1.2.2 = c.b q z.1.1 * (c.b r z.1.2.1 * c.b s z.1.2.2) * c.b p z.2 -/ ring
lemma co22 (f : SX) (p q r s) : c.co f p q r s = ip (tn (tn (c.b r) (c.b s)) (tn (c.b p) (c.b q))) (f ∘ e22) := by
  rw [co, mp_int e22_mp (by fun_prop), ip]; congr 1; ext z; congr 1; simp [tn, e22]; /-> z : (Space × Space) × Space × Space  ⊢ c.b p z.2.1 * c.b q z.2.2 * c.b r z.1.1 * c.b s z.1.2 = c.b r z.1.1 * c.b s z.1.2 * (c.b p z.2.1 * c.b q z.2.2) -/ ring
lemma co_pm (σ : Equiv.Perm (Fin 4)) (f : SX) (i : Fin 4 → ℕ) :
    c.co (pm σ f) (i 0) (i 1) (i 2) (i 3) = c.co f (i (σ 0)) (i (σ 1)) (i (σ 2)) (i (σ 3)) := by
  symm; rw [co, mp_int (pm_mp σ) (by fun_prop), co]; congr 1; ext x; congr 1
  --> x : X4
  --> ⊢ c.b (i (σ 0)) ((x ∘ ⇑σ) 0) * c.b (i (σ 1)) ((x ∘ ⇑σ) 1) * c.b (i (σ 2)) ((x ∘ ⇑σ) 2) * c.b (i (σ 3)) ((x ∘ ⇑σ) 3) = c.b (i 0) (x 0) * c.b (i 1) (x 1) * c.b (i 2) (x 2) * c.b (i 3) (x 3)
  simpa only [Fin.prod_univ_four, Function.comp] using Equiv.prod_comp σ fun j => c.b (i j) (x j)
lemma co_a (f p q r s) : c.co (pm s01 f) p q r s = c.co f q p r s := c.co_pm s01 f ![p, q, r, s]
lemma co_b (f p q r s) : c.co (pm s12 f) p q r s = c.co f p r q s := c.co_pm s12 f ![p, q, r, s]
lemma co_c (f p q r s) : c.co (pm s23 f) p q r s = c.co f p q s r := c.co_pm s23 f ![p, q, r, s]
lemma co_f (f) : c.co (pm sfl f) = fl (c.co f) := by ext p q r s; /-> p q r s : ℕ  ⊢ c.co ((pm sfl) f) p q r s = fl (c.co f) p q r s -/ exact c.co_pm sfl f ![p, q, r, s]
def coL (p q r s : ℕ) : SX →ₗ[ℝ] ℝ where
  toFun f := c.co f p q r s
  map_add' f g := by simp only [co13]; /-> ⊢ ip (tn (tn (c.b q) (tn (c.b r) (c.b s))) (c.b p)) (⇑(f + g) ∘ e13) = ip (tn (tn (c.b q) (tn (c.b r) (c.b s))) (c.b p)) (⇑f ∘ e13) + ip (tn (tn (c.b q) (tn (c.b r) (c.b s))) (c.b p)) (⇑g ∘ e13) -/ exact ip_add (tn_mem (c.par3.mem (q, r, s)) (c.b2 p)) (m13 f) (m13 g)
  map_smul' a f := by simp [co, mul_left_comm _ a, integral_const_mul]
lemma co_add (f g p q r s) : c.co (f + g) p q r s = c.co f p q r s + c.co g p q r s := map_add (c.coL p q r s) f g
lemma co_sub (f g p q r s) : c.co (f - g) p q r s = c.co f p q r s - c.co g p q r s := map_sub (c.coL p q r s) f g
lemma co_neg (f p q r s) : c.co (-f) p q r s = -c.co f p q r s := map_neg (c.coL p q r s) f
lemma co_smul (a : ℝ) (f p q r s) : c.co (a • f) p q r s = a * c.co f p q r s := map_smul (c.coL p q r s) a f
def fib (f : SX) (q r s : ℕ) : Sch := (ctr_sch (c.par3.mem (q, r, s)) f).choose
lemma fib_eq (f q r s) : ⇑(c.fib f q r s) = ctr (tn (c.b q) (tn (c.b r) (c.b s))) (f ∘ e13) :=
  (ctr_sch (c.par3.mem (q, r, s)) f).choose_spec
def cf (p : ℕ) : Sch →ₗ[ℝ] ℝ where
  toFun f := ip (c.b p) f
  map_add' f g := ip_add (c.b2 p) (f.memLp 2) (g.memLp 2)
  map_smul' a f := by simp [ip, mul_left_comm _ a, integral_const_mul]
lemma cf_apply (p f) : c.cf p f = ip (c.b p) f := rfl
lemma cf_fib (f p q r s) : c.cf p (c.fib f q r s) = c.co f p q r s := by
  rw [co13, ip_tn (c.par3.mem (q, r, s)) (c.b2 p) (m13 f), cf_apply, fib_eq]
lemma cf_II {p} (h : p < c.M) (f) : II f (c.o p) = c.cf p f := by rw [II_symm, II_ip, cf_apply, c.h.eq p h]
lemma cf_o (p) {q} (h : q < c.M) : c.cf p (c.o q) = if p = q then 1 else 0 := by
  rw [cf_apply, ← c.h.eq q h]; split_ifs with k; /-> k : p = q  ⊢ ip (c.b p) (c.b q) = 1 -/ exacts [k ▸ c.h.one q h, c.h.orth _ _ k]
lemma cf_lc {n} (h : n ≤ c.M) (z p) : c.cf p (lc n c.o z) = if p < n then z p else 0 := by
  simp only [lc, map_sum, map_smul]; rw [scongr fun q hq => by rw [c.cf_o p (by omega)]]; /-> ⊢ (∑ i ∈ range n, z i • if p = i then 1 else 0) = if p < n then z p else 0 -/ simp
lemma cf_ext {f g : Sch} (h : ∀ p, c.cf p f = c.cf p g) : f = g :=
  DFunLike.coe_injective ((Continuous.ae_eq_iff_eq volume f.continuous g.continuous).1 (c.h.par.ext (f.memLp 2) (g.memLp 2) h))
lemma co_ext {f g : SX} (h : ∀ p q r s, c.co f p q r s = c.co g p q r s) : f = g := by
  have : (volume : Measure (Space × Space)).IsOpenPosMeasure := Measure.prod.instIsOpenPosMeasure
  have : (volume : Measure R3).IsOpenPosMeasure := Measure.prod.instIsOpenPosMeasure
  have : (volume : Measure (R3 × Space)).IsOpenPosMeasure := Measure.prod.instIsOpenPosMeasure
  have := (Continuous.ae_eq_iff_eq volume (f.continuous.comp e13_cont) (g.continuous.comp e13_cont)).1
    ((c.par3.prod c.h.par).ext (m13 f) (m13 g) fun i => by rw [← co13, ← co13, h])
  --> this : ⇑f ∘ e13 = ⇑g ∘ e13
  ext x
  --> x : X4  ⊢ f x = g x
  rw [show x = e13 ((x 1, x 2, x 3), x 0) by ext1 i; fin_cases i <;> rfl]; /-> ⊢ f (e13 ((x 1, x 2, x 3), x 0)) = g (e13 ((x 1, x 2, x 3), x 0)) -/ exact congr_fun this _
lemma anti_iff {f : SX} : f ∈ PS ↔ Anti (c.co f) := by
  rw [mem_PS]; constructor
  --> ⊢ (pm s01) f = -f ∧ (pm s23) f = -f → Anti (c.co f)
  · exact fun h => ⟨fun p q r s => by rw [← co_a, h.1, co_neg], fun p q r s => by rw [← co_c, h.2, co_neg]⟩
  --> ⊢ Anti (c.co f) → (pm s01) f = -f ∧ (pm s23) f = -f
  · exact fun h => ⟨c.co_ext fun p q r s => by rw [co_a, co_neg, h.a], c.co_ext fun p q r s => by rw [co_c, co_neg, h.c]⟩
lemma exists_co {z : T4} (h : Supp c.M z) : ∃ f, c.co f = z := by
  refine ⟨∑ p ∈ range c.M, ∑ q ∈ range c.M, ∑ r ∈ range c.M, ∑ s ∈ range c.M, z p q r s • ten ![c.o p, c.o q, c.o r, c.o s], ?_⟩
  --> ⊢ c.co (∑ p ∈ range c.M, ∑ q ∈ range c.M, ∑ r ∈ range c.M, ∑ s ∈ range c.M, z p q r s • ten ![c.o p, c.o q, c.o r, c.o s]) = z
  ext p q r s
  --> p q r s : ℕ  ⊢ c.co … p q r s = z p q r s
  have e : ∀ g, c.coL p q r s (ten g) = c.cf p (g 0) * c.cf q (g 1) * c.cf r (g 2) * c.cf s (g 3) := fun g => by
    --> g : Fin 4 → Sch
    --> ⊢ (c.coL p q r s) (ten g) = (c.cf p) (g 0) * (c.cf q) (g 1) * (c.cf r) (g 2) * (c.cf s) (g 3)
    have := integral_fintype_prod_volume_eq_prod fun (i : Fin 4) (x : Space) => c.b (![p, q, r, s] i) x * g i x
    --> this : ∫ (x : Fin 4 → Space), ∏ i, c.b (![p, q, r, s] i) (x i) * (g i) (x i) = ∏ i, ∫ (x : Space), c.b (![p, q, r, s] i) x * (g i) x
    simp only [prod_mul_distrib, ← ten_apply] at this
    --> this : ∫ (x : Fin 4 → Space), (∏ x_1, c.b (![p, q, r, s] x_1) (x x_1)) * (ten g) x = …
    simp only [Fin.prod_univ_four] at this; /-> this : ∫ (x : Fin 4 → Space), c.b (![p, q, r, s] 0) (x 0) * c.b (![p, q, r, s] 1) (x 1) * c.b (![p, q, r, s] 2) (x 2) * c.b (![p, q, r, s] 3) (x 3) * (ten g) x = (((∫ (x : Space), c.b (![p, q, r, s] 0) x * (g 0) x) * ∫ (x : Space), c.b (![p, q, r, s] 1) x * (g 1) x) * ∫ (x : Space), c.b (![p, q, r, s] 2) x * (g 2) x) * ∫ (x : Space), c.b (![p, q, r, s] 3) x * (g 3) x -/ exact this
  change c.coL p q r s _ = _
  --> ⊢ (c.coL p q r s) … = z p q r s
  simp only [map_sum, map_smul, e]
  --> ⊢ ∑ x ∈ range c.M, ∑ x_1 ∈ range c.M, ∑ x_2 ∈ range c.M, ∑ x_3 ∈ range c.M, z x x_1 x_2 x_3 • ((c.cf p) (![c.o x, c.o x_1, c.o x_2, c.o x_3] 0) * (c.cf q) (![c.o x, c.o x_1, c.o x_2, c.o x_3] 1) * (c.cf r) (![c.o x, c.o x_1, c.o x_2, c.o x_3] 2) * (c.cf s) (![c.o x, c.o x_1, c.o x_2, c.o x_3] 3)) = z p q r s
  refine (scongr fun p' hp => scongr fun q' hq => scongr fun r' hr => scongr fun s' hs => show _ =
    if s = s' then if r = r' then if q = q' then if p = p' then z p' q' r' s' else 0 else 0 else 0 else 0 by
      simp [c.cf_o, hp, hq, hr, hs]).trans ?_
  --> ⊢ (∑ i ∈ range c.M, ∑ i_1 ∈ range c.M, ∑ i_2 ∈ range c.M, ∑ i_3 ∈ range c.M, if s = i_3 then if r = i_2 then if q = i_1 then if p = i then z i i_1 i_2 i_3 else 0 else 0 else 0 else 0) = z p q r s
  have := h p q r s
  --> this : c.M ≤ p ∨ c.M ≤ q ∨ c.M ≤ r ∨ c.M ≤ s → z p q r s = 0
  simp; /-> ⊢ (if s < c.M then if r < c.M then if q < c.M then if p < c.M then z p q r s else 0 else 0 else 0 else 0) = z p q r s -/ grind
lemma co_sum (f : SX) : HasSum (fun i : (ℕ × ℕ × ℕ) × ℕ => c.co f i.2 i.1.1 i.1.2.1 i.1.2.2 ^ 2) (I4 f f) := by
  simp only [co13]; rw [I4_apply, ip, mp_int e13_mp (by fun_prop)]; /-> ⊢ HasSum (fun i => ip (tn (tn (c.b i.1.1) (tn (c.b i.1.2.1) (c.b i.1.2.2))) (c.b i.2)) (⇑f ∘ e13) ^ 2) (∫ (x : R3 × Space), f (e13 x) * f (e13 x)) -/ exact (c.par3.prod c.h.par).sum _ (m13 f)
lemma h_sum (κ : ℝ) (f : SX) : HasSum (fun i : ℕ × ℕ × ℕ => NN 1 (-1) κ (c.fib f i.1 i.2.1 i.2.2) (c.fib f i.1 i.2.1 i.2.2))
    (hI 0 f f + κ * I4 f f) := by
  have H : ∀ {k} (h : Wt w1 k), (∀ x, 0 ≤ k x) → ∀ f, HasSum (fun i : ℕ × ℕ × ℕ =>
      sform h (c.fib f i.1 i.2.1 i.2.2) (c.fib f i.1 i.2.1 i.2.2)) (xf (fun x => k (x 0)) f f) := fun h h0 f => by
    --> k✝ : Space → ℝ;  h : Wt w1 k✝;  h0 : ∀ (x : Space), 0 ≤ k✝ x
    --> ⊢ HasSum (fun i => ((sform h) (c.fib f i.1 i.2.1 i.2.2)) (c.fib f i.1 i.2.1 i.2.2)) (((xf fun x => k✝ (x 0)) f) f)
    simp only [sform_apply, fib_eq]; /-> ⊢ HasSum (fun i => ∫ (x : Space), k✝ x * (ctr (tn (c.b i.1) (tn (c.b i.2.1) (c.b i.2.2))) (⇑f ∘ e13) x * ctr (tn (c.b i.1) (tn (c.b i.2.1) (c.b i.2.2))) (⇑f ∘ e13) x)) (((xf fun x => k✝ (x 0)) f) f) -/ exact c.par3.wpart e13_mp (fun _ => rfl) h0 (h.one 0) f
  have e : ∀ k q r s, DD k (c.fib f q r s) = c.fib (DX (Pi.single 0 (ee k)) f) q r s := fun k q r s => by
    --> k : Fin 3;  q r s : ℕ  ⊢ (DD k) (c.fib f q r s) = c.fib ((DX (Pi.single 0 (ee k))) f) q r s
    ext x; rw [DD_apply, fib_eq, fib_eq]; /-> x : Space  ⊢ (fderiv ℝ (ctr (tn (c.b q) (tn (c.b r) (c.b s))) (⇑f ∘ e13)) x) (ee k) = ctr (tn (c.b q) (tn (c.b r) (c.b s))) (⇑((DX (Pi.single 0 (ee k))) f) ∘ e13) x -/ exact (ctr_deriv (c.par3.mem (q, r, s)) f x).2 _
  simp only [NN_apply, hI_apply, TT_apply, UU_apply, e, one_mul, neg_one_mul, ← sub_eq_add_neg]
  exact (((hasSum_sum fun k _ => H wt1 (by simp) _).mul_left _).sub (hasSum_sum fun a _ =>
    (H (wt_ker 0 _) (fun _ => ker_nonneg _ (norm_nonneg _)) f).mul_left _)).add ((H wt1 (by simp) f).mul_left _)

def c2 (p q : ℕ) : D2 →ₗ[ℝ] ℝ where
  toFun f := ip (tn (c.b p) (c.b q)) f.1
  map_add' f g := ip_add (c.par2.mem (p, q)) (d2_mem f) (d2_mem g)
  map_smul' a f := by simp [ip, mul_left_comm _ a, integral_const_mul]
lemma c2_apply (p q f) : c.c2 p q f = ip (tn (c.b p) (c.b q)) f.1 := rfl
lemma c2_I2 {p q} (h : p < c.M) (k : q < c.M) (f) : I2 f (tp (c.o p) (c.o q)) = c.c2 p q f := by
  rw [I2_apply, ip_symm, c2_apply, c.h.eq p h, c.h.eq q k]; /-> ⊢ ip ↑((tp (c.o p)) (c.o q)) ↑f = ip (tn ⇑(c.o p) ⇑(c.o q)) ↑f -/ rfl
lemma I2_tt {n} (h : n ≤ c.M) (f u) : I2 f (tt n c.o u) = S2 n fun p q => u p q * c.c2 p q f := by
  simp only [tt, map_sum, map_smul]; /-> ⊢ ∑ x ∈ range n, ∑ x_1 ∈ range n, u x x_1 • (I2 f) ((tp (c.o x)) (c.o x_1)) = … -/ exact S2_congr fun p a q b => by rw [c.c2_I2 (by omega) (by omega)]; /-> p : ℕ;  a : p < n;  q : ℕ;  b : q < n  ⊢ u p q • (c.c2 p q) f = u p q * (c.c2 p q) f -/ rfl
lemma c2_tt {n} (h : n ≤ c.M) (u p q) : c.c2 p q (tt n c.o u) = if p < n ∧ q < n then u p q else 0 := by
  have e : ∀ f g, c.c2 p q (tp f g) = c.cf p f * c.cf q g := fun f g => ip_tn2 _ _ _ _
  simp only [tt, map_sum, map_smul, e]
  --> ⊢ ∑ x ∈ range n, ∑ x_1 ∈ range n, u x x_1 • ((c.cf p) (c.o x) * (c.cf q) (c.o x_1)) = if p < n ∧ q < n then u p q else 0
  rw [scongr fun p' a => scongr fun q' b => by rw [c.cf_o _ (by omega), c.cf_o _ (by omega)]]
  --> ⊢ ∑ i ∈ range n, ∑ i_1 ∈ range n, u i i_1 • ((if p = i then 1 else 0) * if q = i_1 then 1 else 0) = if p < n ∧ q < n then u p q else 0
  simp; /-> ⊢ (if q < n then if p < n then u p q else 0 else 0) = if p < n ∧ q < n then u p q else 0 -/ grind
lemma c2_ext {f g : D2} (h : ∀ p q, c.c2 p q f = c.c2 p q g) : WW 0 f f = WW 0 g g :=
  integral_congr_ae ((c.par2.ext (d2_mem f) (d2_mem g) fun i => h _ _).mono fun x hx => by simp only [hx])
lemma exists_fib2 (f : SX) : ∃ F : ℕ → ℕ → D2, (∀ p q r s, c.c2 p q (F r s) = c.co f p q r s) ∧
    HasSum (fun i : ℕ × ℕ => WW 0 (F i.1 i.2) (F i.1 i.2)) (VI 0 1 f f) := by
  obtain ⟨C, hC⟩ := (sx_dom f).2
  --> C : ℝ;  hC : ∀ (x : X4), |f x| ≤ C * w4 x
  refine ⟨fun r s => ⟨ctr (tn (c.b r) (c.b s)) (f ∘ e22), ?_, C * ∫ x, |tn (c.b r) (c.b s) x| * w2 x, fun y => ?_⟩,
    fun p q r s => ?_, c.par2.wpart e22_mp (fun _ => rfl) (fun _ => ker_nonneg _ (norm_nonneg _)) (wt4_two (by decide)) f⟩
  --> r s : ℕ  ⊢ Measurable (ctr (tn (c.b r) (c.b s)) (⇑f ∘ e22))
  · exact (StronglyMeasurable.integral_prod_left' (f := fun z => tn (c.b r) (c.b s) z.1 * f (e22 z))
      (Measurable.stronglyMeasurable (by unfold tn; fun_prop))).measurable
  --> r s : ℕ;  y : Space × Space
  --> ⊢ |ctr (tn (c.b r) (c.b s)) (⇑f ∘ e22) y| ≤ (C * ∫ (x : Space × Space), |tn (c.b r) (c.b s) x| * w2 x) * w2 y
  · rw [mul_right_comm]
    --> ⊢ |ctr (tn (c.b r) (c.b s)) (⇑f ∘ e22) y| ≤ C * w2 y * ∫ (x : Space × Space), |tn (c.b r) (c.b s) x| * w2 x
    exact ctr_le (c.par2.mem (r, s)) w2_mem fun x => (hC _).trans (by rw [w4_e22]; /-> x : Space × Space  ⊢ C * (w2 (x, y).1 * w2 (x, y).2) ≤ C * w2 y * w2 x -/ linarith)
  --> p q r s : ℕ
  --> ⊢ (c.c2 p q) ((fun r s => ⟨ctr (tn (c.b r) (c.b s)) (⇑f ∘ e22), ⋯⟩) r s) = c.co f p q r s
  · rw [co22, ip_tn (c.par2.mem (r, s)) (c.par2.mem (p, q)) (m22 f)]; /-> ⊢ … = ip (tn (c.b (p, q).1) (c.b (p, q).2)) (ctr (tn (c.b (r, s).1) (c.b (r, s).2)) (⇑f ∘ e22)) -/ rfl
lemma v_sum (f : SX) (F : ℕ → ℕ → D2) (h : ∀ p q r s, c.c2 p q (F r s) = c.co f p q r s) :
    HasSum (fun i : ℕ × ℕ => WW 0 (F i.1 i.2) (F i.1 i.2)) (VI 0 1 f f) := by
  obtain ⟨G, a, b⟩ := c.exists_fib2 f
  --> G : ℕ → ℕ → ↥D2;  a : ∀ (p q r s : ℕ), (c.c2 p q) (G r s) = c.co f p q r s
  --> b : HasSum (fun i => ((WW 0) (G i.1 i.2)) (G i.1 i.2)) (((VI 0 1) f) f)
  exact b.congr_fun fun i => c.c2_ext fun p q => by rw [h, a]

lemma trial {y : T4} (h : Trial c.M y) (E : ℝ) : ∃ f ∈ PS, c.co f = y ∧ En f f - E * I4 f f =
    4 * (S3 c.M fun q r s => NN 1 (-1) (-E / 4) (lc c.M c.o fun p => y p q r s) (lc c.M c.o fun p => y p q r s)) +
    4 * (S2 c.M fun q s => WW 0 (tt c.M c.o fun p r => y p q r s) (tt c.M c.o fun p r => y p q r s)) +
    2 * (S2 c.M fun r s => WW 0 (tt c.M c.o fun p q => y p q r s) (tt c.M c.o fun p q => y p q r s)) := by
  obtain ⟨f, rfl⟩ := c.exists_co h.s
  --> f : SX;  h : Trial c.M (c.co f)
  --> ⊢ ∃ f_1 ∈ PS, c.co f_1 = c.co f ∧ (En f_1) f_1 - E * (I4 f_1) f_1 = ((4 * S3 c.M fun q r s => ((NN 1 (-1) (-E / 4)) (lc c.M c.o fun p => c.co f p q r s)) (lc c.M c.o fun p => c.co f p q r s)) + 4 * S2 c.M fun q s => ((WW 0) (tt c.M c.o fun p r => c.co f p q r s)) (tt c.M c.o fun p r => c.co f p q r s)) + 2 * S2 c.M fun r s => ((WW 0) (tt c.M c.o fun p q => c.co f p q r s)) (tt c.M c.o fun p q => c.co f p q r s)
  have hf := c.anti_iff.2 h.a
  --> hf : f ∈ PS
  refine ⟨f, hf, rfl, ?_⟩
  --> ⊢ (En f) f - E * (I4 f) f = …
  have V : ∀ f, Supp c.M (c.co f) → VI 0 1 f f =
      S2 c.M fun r s => WW 0 (tt c.M c.o fun p q => c.co f p q r s) (tt c.M c.o fun p q => c.co f p q r s) := fun f h => by
    --> h✝ : Trial c.M (c.co f✝);  hf : f✝ ∈ PS;  h : Supp c.M (c.co f)  ⊢ ((VI 0 1) f) f = …
    rw [S2, ← sum_product']
    --> ⊢ ((VI 0 1) f) f = ∑ x ∈ range c.M ×ˢ range c.M, ((WW 0) (tt c.M c.o fun p q => c.co f p q x.1 x.2)) (tt c.M c.o fun p q => c.co f p q x.1 x.2)
    refine (c.v_sum f (fun r s => tt c.M c.o fun p q => c.co f p q r s) fun p q r s => ?_).unique (hasSum_sum_of_ne_finset_zero fun i hi => ?_)
    --> p q r s : ℕ  ⊢ (c.c2 p q) (tt c.M c.o fun p q => c.co f p q r s) = c.co f p q r s
    · rw [c.c2_tt le_rfl]; have := h p q r s; /-> this : c.M ≤ p ∨ c.M ≤ q ∨ c.M ≤ r ∨ c.M ≤ s → c.co f p q r s = 0  ⊢ (if p < c.M ∧ q < c.M then c.co f p q r s else 0) = c.co f p q r s -/ grind
    --> i : ℕ × ℕ;  hi : i ∉ range c.M ×ˢ range c.M
    --> ⊢ ((WW 0) (tt c.M c.o fun p q => c.co f p q i.1 i.2)) (tt c.M c.o fun p q => c.co f p q i.1 i.2) = 0
    · simp [tt, fun p q => h p q i.1 i.2 (by simp at hi; /-> p q : ℕ;  hi : i.1 < c.M → c.M ≤ i.2  ⊢ c.M ≤ p ∨ c.M ≤ q ∨ c.M ≤ i.1 ∨ c.M ≤ i.2 -/ omega)]
  have H := (c.h_sum (-E / 4) f)
  --> H : HasSum (fun i => ((NN 1 (-1) (-E / 4)) (c.fib f i.1 i.2.1 i.2.2)) (c.fib f i.1 i.2.1 i.2.2)) (((hI 0) f) f + -E / 4 * (I4 f) f)
  have e : ∀ q r s, c.fib f q r s = lc c.M c.o fun p => c.co f p q r s := fun q r s => c.cf_ext fun p => by
    --> q r s p : ℕ  ⊢ (c.cf p) (c.fib f q r s) = (c.cf p) (lc c.M c.o fun p => c.co f p q r s)
    rw [cf_fib, c.cf_lc le_rfl]; have := h.s p q r s; /-> this : c.M ≤ p ∨ c.M ≤ q ∨ c.M ≤ r ∨ c.M ≤ s → c.co f p q r s = 0  ⊢ c.co f p q r s = if p < c.M then c.co f p q r s else 0 -/ grind
  simp only [e] at H
  --> H : HasSum (fun i => ((NN 1 (-1) (-E / 4)) (lc c.M c.o fun p => c.co f p i.1 i.2.1 i.2.2)) (lc c.M c.o fun p => c.co f p i.1 i.2.1 i.2.2)) (((hI 0) f) f + -E / 4 * (I4 f) f)
  have H := H.unique (hasSum_sum_of_ne_finset_zero (s := range c.M ×ˢ range c.M ×ˢ range c.M) fun i hi => by
    --> i : ℕ × ℕ × ℕ;  hi : i ∉ range c.M ×ˢ range c.M ×ˢ range c.M
    --> ⊢ ((NN 1 (-1) (-E / 4)) (lc c.M c.o fun p => c.co f p i.1 i.2.1 i.2.2)) (lc c.M c.o fun p => c.co f p i.1 i.2.1 i.2.2) = 0
    simp [lc, fun p => h.s p i.1 i.2.1 i.2.2 (by simp at hi; /-> p : ℕ;  hi : i.1 < c.M → i.2.1 < c.M → c.M ≤ i.2.2  ⊢ c.M ≤ p ∨ c.M ≤ i.1 ∨ c.M ≤ i.2.1 ∨ c.M ≤ i.2.2 -/ omega)])
  --> H : ((hI 0) f) f + -E / 4 * (I4 f) f = ∑ b ∈ range c.M ×ˢ range c.M ×ˢ range c.M, ((NN 1 (-1) (-E / 4)) (lc c.M c.o fun p => c.co f p b.1 b.2.1 b.2.2)) (lc c.M c.o fun p => c.co f p b.1 b.2.1 b.2.2)
  simp only [sum_product] at H
  --> H : ((hI 0) f) f + -E / 4 * (I4 f) f = ∑ x ∈ range c.M, ∑ x_1 ∈ range c.M, ∑ x_2 ∈ range c.M, ((NN 1 (-1) (-E / 4)) (lc c.M c.o fun p => c.co f p x x_1 x_2)) (lc c.M c.o fun p => c.co f p x x_1 x_2)
  rw [En_JJ hf, show pm sfl f = f from c.co_ext (by simp [co_f, h.f]), JJ, V f h.s,
    V _ fun p q r s k => by rw [co_b, h.s _ _ _ _ (by omega)]]
  simp only [co_b, S3]; linarith
end Ctx

def Gam (f : SX) (z : Space × Space) : ℝ := ∫ r, f (e13 (r, z.1)) * f (e13 (r, z.2))
lemma Gam_dom (f : SX) : Gam f ∈ D2 := by
  obtain ⟨C, hC⟩ := (sx_dom f).2
  --> C : ℝ;  hC : ∀ (x : X4), |f x| ≤ C * w4 x
  refine ⟨(StronglyMeasurable.integral_prod_left' (f := fun z : R3 × Space × Space => f (e13 (z.1, z.2.1)) * f (e13 (z.1, z.2.2)))
    (Continuous.stronglyMeasurable (by fun_prop))).measurable, (∫ r, w3 r * w3 r) * (C * C), fun z => ?_⟩
  --> z : Space × Space  ⊢ |Gam f z| ≤ (∫ (r : R3), w3 r * w3 r) * (C * C) * w2 z
  rw [mul_assoc, ← integral_mul_const]
  --> ⊢ |Gam f z| ≤ ∫ (a : R3), w3 a * w3 a * (C * C * w2 z)
  refine norm_integral_le_of_norm_le (f := fun r => f (e13 (r, z.1)) * f (e13 (r, z.2)))
    ((l2int w3_mem w3_mem).mul_const _) (ae_of_all _ fun r => ?_)
  --> r : R3  ⊢ ‖f (e13 (r, z.1)) * f (e13 (r, z.2))‖ ≤ w3 r * w3 r * (C * C * w2 z)
  rw [norm_mul]
  --> ⊢ ‖f (e13 (r, z.1))‖ * ‖f (e13 (r, z.2))‖ ≤ w3 r * w3 r * (C * C * w2 z)
  refine (mul_le_mul (hC _) (hC _) (abs_nonneg _) ((abs_nonneg _).trans (hC _))).trans ?_
  --> ⊢ C * w4 (e13 (r, z.1)) * (C * w4 (e13 (r, z.2))) ≤ w3 r * w3 r * (C * C * w2 z)
  simp only [w4_e13, w2]; /-> ⊢ C * (w3 r * w1 z.1) * (C * (w3 r * w1 z.2)) ≤ w3 r * w3 r * (C * C * (w1 z.1 * w1 z.2)) -/ linarith

lemma unp_term (f g : SX) : ∫ x, ∫ y, f x * g y * f (Function.update x 0 (y 0)) * g (Function.update y 0 (x 0)) =
    ip (Gam f) (Gam g) := by
  have up : ∀ r u v, Function.update (e13 (r, u)) 0 v = e13 (r, v) := fun r u v => by ext1 i; /-> r : R3;  u v : Space;  i : Fin 4  ⊢ Function.update (e13 (r, u)) 0 v i = e13 (r, v) i -/ fin_cases i <;> rfl
  have key : ∀ (g : SX) (k : Space → ℝ) (u), Bd k → ∫ y, k (y 0) * (g y * g (Function.update y 0 u)) = ∫ v, k v * Gam g (v, u) := by
    intro g k u hk
    --> k : Space → ℝ;  u : Space;  hk : Bd k
    have m := hk.1
    --> m : Measurable k
    have b : Bd fun y : X4 => k (y 0) * g (Function.update y 0 u) :=
      (hk.comp fun y : X4 => y 0).mul ⟨by fun_prop, _, fun _ => SchwartzMap.norm_le_seminorm ℝ g _⟩
    obtain ⟨C, hC⟩ := b.2
    --> C : ℝ;  hC : ∀ (x : X4), |(fun y => k (y 0) * g (Function.update y 0 u)) x| ≤ C
    have i : Integrable fun y : X4 => k (y 0) * (g y * g (Function.update y 0 u)) :=
      ((sx_int g).bdd_mul b.1.aestronglyMeasurable (ae_of_all _ hC)).congr (ae_of_all _ fun y => by ring)
    rw [mp_int e13_mp (by fun_prop)]
    --> ⊢ ∫ (x : R3 × Space), k (e13 x 0) * (g (e13 x) * g (Function.update (e13 x) 0 u)) = ∫ (v : Space), k v * Gam g (v, u)
    refine (integral_prod_symm _ (e13_mp.integrable_comp_of_integrable i)).trans ?_
    --> ⊢ ∫ (y : Space) (x : R3), ((fun y => k (y 0) * (g y * g (Function.update y 0 u))) ∘ e13) (x, y) = ∫ (v : Space), k v * Gam g (v, u)
    simp only [Function.comp, up, Gam, ← integral_const_mul]; /-> ⊢ ∫ (y : Space) (x : R3), k (e13 (x, y) 0) * (g (e13 (x, y)) * g (e13 (x, u))) = ∫ (v : Space) (a : R3), k v * (g (e13 (a, v)) * g (e13 (a, u))) -/ rfl
  obtain ⟨m, C, hC⟩ := Gam_dom g
  --> m : Measurable (Gam g);  C : ℝ;  hC : ∀ (x : Space × Space), |Gam g x| ≤ C * w2 x
  have hC' : ∀ v u, |Gam g (v, u)| ≤ |C| * w1 v := fun v u => (hC _).trans (by
    --> v u : Space  ⊢ C * w2 (v, u) ≤ |C| * w1 v
    have := w1_pos v; have := w1_pos u
    --> this✝ : 0 < w1 v;  this : 0 < w1 u
    unfold w2; gcongr; /-> ⊢ C ≤ |C| -/ exacts [le_abs_self _, mul_le_of_le_one_right (w1_pos _).le (w1_le1 _)])
  obtain ⟨A, hA⟩ : ∃ A, ∀ x, |f x| ≤ A := ⟨_, SchwartzMap.norm_le_seminorm ℝ f⟩
  calc _ = ∫ x, ∫ v, f x * f (Function.update x 0 v) * Gam g (v, x 0) := by
        congr 1; ext x
        --> x : X4  ⊢ ∫ (y : X4), … = ∫ (v : Space), …
        rw [← key g _ _ ((Bd.const _).mul ⟨by fun_prop, A, fun _ => hA _⟩)]; congr 1; ext y; /-> y : X4  ⊢ … = f x * f (Function.update x 0 (y 0)) * (g y * g (Function.update y 0 (x 0))) -/ ring
    _ = ∫ v, ∫ x, f x * f (Function.update x 0 v) * Gam g (v, x 0) := by
        refine integral_integral_swap ((((sx_int f).norm.mul_const A).mul_prod (w1_int.const_mul |C|)).mono'
          (Measurable.aestronglyMeasurable (by fun_prop)) (ae_of_all _ fun z => ?_))
        --> z : X4 × Space  ⊢ ‖Function.uncurry (fun x v => …) z‖ ≤ ‖f z.1‖ * A * (|C| * w1 z.2)
        have := (abs_nonneg _).trans (hA 0)
        --> this : 0 ≤ A
        simp only [Function.uncurry, norm_mul]; gcongr; /-> ⊢ ‖f (Function.update z.1 0 z.2)‖ ≤ A -/ exacts [hA _, hC' _ _]
    _ = _ := by
        rw [ip, Measure.volume_eq_prod, integral_prod_symm _ (l2int (wt2.memLp (Gam_dom f)) (wt2.memLp (Gam_dom g)))]
        --> ⊢ … = ∫ (y : Space) (x : Space), Gam f (x, y) * Gam g (x, y)
        congr 1; ext v
        --> v : Space
        --> ⊢ ∫ (x : X4), f x * f (Function.update x 0 v) * Gam g (v, x 0) = ∫ (x : Space), Gam f (x, v) * Gam g (x, v)
        simp only [mul_comm _ (Gam g _)]
        --> ⊢ ∫ (x : X4), Gam g (v, x 0) * (f x * f (Function.update x 0 v)) = ∫ (x : Space), Gam g (x, v) * Gam f (x, v)
        rw [key f (fun u => Gam g (v, u)) v ⟨by fun_prop, _, hC' v⟩]
        --> ⊢ ∫ (v_1 : Space), Gam g (v, v_1) * Gam f (v_1, v) = ∫ (x : Space), Gam g (x, v) * Gam f (x, v)
        congr 1; ext u; congr 1; /-> u : Space  ⊢ Gam g (v, u) = Gam g (u, v) -/ simp only [Gam, mul_comm]

lemma unp_eq {f : SX} (hf : f ∈ PS) : unpaired f = 8 - 4 * ip (Gam f + Gam (pm sfl f)) (Gam f + Gam (pm sfl f)) := by
  have ci : ∀ (σ : Equiv.Perm (Fin 4)) (F : X4 → ℝ), ∫ x, F x = ∫ x, F (x ∘ σ) := fun σ F =>
    ((volume_preserving_arrowCongr' σ.symm (MeasurableEquiv.refl Space) (MeasurePreserving.id _)).integral_comp' F).symm
  have T : ∀ (σ τ : Equiv.Perm (Fin 4)) i j, σ i = 0 → τ j = 0 →
      ∫ x, ∫ y, f x * f y * f (Function.update x i (y j)) * f (Function.update y j (x i)) = ip (Gam (pm σ f)) (Gam (pm τ f)) := by
    intro σ τ i j a b
    --> σ τ : Equiv.Perm (Fin 4);  i j : Fin 4;  a : σ i = 0;  b : τ j = 0
    rw [← unp_term, ci σ]; congr 1; ext x; rw [ci τ]; congr 1; ext y
    --> x y : Fin 4 → Space
    --> ⊢ f (x ∘ ⇑σ) * f (y ∘ ⇑τ) * f (Function.update (x ∘ ⇑σ) i ((y ∘ ⇑τ) j)) * f (Function.update (y ∘ ⇑τ) j ((x ∘ ⇑σ) i)) = ((pm σ) f) x * ((pm τ) f) y * ((pm σ) f) (Function.update x 0 (y 0)) * ((pm τ) f) (Function.update y 0 (x 0))
    simp only [pm_apply, Function.update_comp_equiv, σ.symm_apply_eq.2 a.symm, τ.symm_apply_eq.2 b.symm, Function.comp_apply, a, b]
  obtain ⟨a, b⟩ := mem_PS.1 hf
  --> a : (pm s01) f = -f;  b : (pm s23) f = -f
  have G : ∀ i, ∃ σ : Equiv.Perm (Fin 4), σ i = 0 ∧ Gam (pm σ f) = ![Gam f, Gam f, Gam (pm sfl f), Gam (pm sfl f)] i := by
    have n : ∀ f : SX, Gam (-f) = Gam f := fun f => by ext; /-> hf : f✝ ∈ PS;  T : ∀ (σ τ : Equiv.Perm (Fin 4)) (i j : Fin 4), σ i = 0 → τ j = 0 → ∫ (x : X4) (y : X4), f✝ x * f✝ y * f✝ (Function.update x i (y j)) * f✝ (Function.update y j (x i)) = ip (Gam ((pm σ) f✝)) (Gam ((pm τ) f✝));  a : (pm s01) f✝ = -f✝;  b : (pm s23) f✝ = -f✝;  x✝ : Space × Space  ⊢ Gam (-f) x✝ = Gam f x✝ -/ simp [Gam]
    refine fa4.2 ⟨⟨1, rfl, rfl⟩, ⟨s01, rfl, by rw [a, n]; rfl⟩, ⟨sfl, rfl, rfl⟩, ⟨sfl * s23, rfl, ?_⟩⟩
    --> ⊢ Gam ((pm (sfl * s23)) f) = ![Gam f, Gam f, Gam ((pm sfl) f), Gam ((pm sfl) f)] 3
    rw [show pm (sfl * s23) f = pm sfl (pm s23 f) from rfl, b, map_neg, n]; /-> ⊢ Gam ((pm sfl) f) = ![Gam f, Gam f, Gam ((pm sfl) f), Gam ((pm sfl) f)] 3 -/ rfl
  choose σ h1 h2 using G
  --> σ : Fin 4 → Equiv.Perm (Fin 4);  h1 : ∀ (i : Fin 4), (σ i) i = 0
  --> h2 : ∀ (i : Fin 4), Gam ((pm (σ i)) f) = ![Gam f, Gam f, Gam ((pm sfl) f), Gam ((pm sfl) f)] i
  have m := fun f => wt2.memLp (Gam_dom f)
  --> m : ∀ (f : SX), MemLp (Gam f) 2 volume
  rw [ip_add ((m _).add (m _)) (m _) (m _), ip_symm (_ + _), ip_symm (_ + _), ip_add (m _) (m _) (m _), ip_add (m _) (m _) (m _)]
  --> ⊢ unpaired ⇑f = 8 - 4 * (ip (Gam f) (Gam f) + ip (Gam f) (Gam ((pm sfl) f)) + (ip (Gam ((pm sfl) f)) (Gam f) + ip (Gam ((pm sfl) f)) (Gam ((pm sfl) f))))
  simp only [unpaired, fun i j => T _ _ i j (h1 i) (h1 j), h2]
  --> ⊢ 2 * ↑4 - ∑ x, ∑ x_1, ip (![Gam f, Gam f, Gam ((pm sfl) f), Gam ((pm sfl) f)] x) (![Gam f, Gam f, Gam ((pm sfl) f), Gam ((pm sfl) f)] x_1) = …
  simp [Fin.sum_univ_four]; ring

def GN (N : ℕ) (C : T4) (p p' : ℕ) : ℝ := S3 N fun q r s => C p q r s * C p' q r s
def UN (N : ℕ) (C : T4) : ℝ := 8 - 4 * S2 N fun p p' => (GN N C p p' + GN N (fl C) p p') ^ 2

lemma Ctx.gam_sum (c : Ctx) (f : SX) (p p' : ℕ) :
    HasSum (fun i : ℕ × ℕ × ℕ => c.co f p i.1 i.2.1 i.2.2 * c.co f p' i.1 i.2.1 i.2.2) (ip (tn (c.b p) (c.b p')) (Gam f)) := by
  have m : MemLp (fun z : Space × R3 => (f ∘ e13) z.swap) 2 := (m13 f).comp_measurePreserving Measure.measurePreserving_swap
  simp only [c.co13, fun i p => ip_tn' (c.par3.mem i) (c.b2 p) (m13 f)]
  --> ⊢ HasSum (fun i => ip (tn (c.b i.1) (tn (c.b i.2.1) (c.b i.2.2))) (ctr (c.b p) fun z => (⇑f ∘ e13) z.swap) * ip (tn (c.b i.1) (tn (c.b i.2.1) (c.b i.2.2))) (ctr (c.b p') fun z => (⇑f ∘ e13) z.swap)) (ip (tn (c.b p) (c.b p')) (Gam f))
  convert c.par3.sum2 (ctr_mem (c.b2 p) m) (ctr_mem (c.b2 p') m)
  --> ⊢ ip (tn (c.b p) (c.b p')) (Gam f) = ip … …
  obtain ⟨C, hC⟩ := (sx_dom f).2
  --> C : ℝ;  hC : ∀ (x : X4), |f x| ≤ C * w4 x
  conv_lhs => simp only [ip, Gam, ← integral_const_mul]
  --> ⊢ ∫ (x : Space × Space) (a : R3), tn (c.b p) (c.b p') x * (f (e13 (a, x.1)) * f (e13 (a, x.2))) = …
  rw [integral_integral_swap]
  --> ⊢ ∫ (y : R3) (x : Space × Space), tn (c.b p) (c.b p') x * (f (e13 (y, x.1)) * f (e13 (y, x.2))) = …
  · simp only [ip, ctr, ← integral_prod_mul]; congr 1; ext r; congr 1; ext z; simp [tn]; /-> r : R3;  z : Space × Space  ⊢ c.b p z.1 * c.b p' z.2 * (f (e13 (r, z.1)) * f (e13 (r, z.2))) = c.b p z.1 * f (e13 (r, z.1)) * (c.b p' z.2 * f (e13 (r, z.2))) -/ ring
  --> ⊢ Integrable (Function.uncurry fun x a => …) (volume.prod volume)
  refine ((((l2int (c.b2 p).norm w1_mem).mul_prod (l2int (c.b2 p').norm w1_mem)).mul_prod (l2int w3_mem w3_mem)).const_mul (C * C)).mono'
    (Measurable.aestronglyMeasurable (by unfold tn; fun_prop)) (ae_of_all _ fun z => ?_)
  --> z : (Space × Space) × R3
  --> ⊢ ‖Function.uncurry (fun x a => …) z‖ ≤ C * C * (‖c.b p z.1.1‖ * w1 z.1.1 * (‖c.b p' z.1.2‖ * w1 z.1.2) * (w3 z.2 * w3 z.2))
  simp only [Function.uncurry, tn, norm_mul]
  --> ⊢ ‖c.b p z.1.1‖ * ‖c.b p' z.1.2‖ * (‖f (e13 (z.2, z.1.1))‖ * ‖f (e13 (z.2, z.1.2))‖) ≤ …
  refine (mul_le_mul_of_nonneg_left (mul_le_mul (hC _) (hC _) (abs_nonneg _) ((abs_nonneg _).trans (hC _))) (by positivity)).trans ?_
  --> ⊢ ‖c.b p z.1.1‖ * ‖c.b p' z.1.2‖ * (C * w4 (e13 (z.2, z.1.1)) * (C * w4 (e13 (z.2, z.1.2)))) ≤ …
  simp only [w4_e13]; /-> ⊢ ‖c.b p z.1.1‖ * ‖c.b p' z.1.2‖ * (C * (w3 z.2 * w1 z.1.1) * (C * (w3 z.2 * w1 z.1.2))) ≤ … -/ linarith

lemma Ctx.UN_tend (c : Ctx) {f : SX} (hf : f ∈ PS) : Tendsto (fun N => UN N (c.co f)) atTop (𝓝 (unpaired f)) := by
  have m := fun f => wt2.memLp (Gam_dom f)
  --> m : ∀ (f : SX), MemLp (Gam f) 2 volume
  rw [unp_eq hf, ← (c.par2.sum _ ((m _).add (m _))).tsum_eq]
  --> ⊢ Tendsto (fun N => UN N (c.co f)) atTop (𝓝 (8 - 4 * ∑' (b : ℕ × ℕ), ip (tn (c.b b.1) (c.b b.2)) (Gam f + Gam ((pm sfl) f)) ^ 2))
  refine (Tendsto.const_mul _ ?_).const_sub _
  --> ⊢ Tendsto (fun N => S2 N fun p p' => (GN N (c.co f) p p' + GN N (fl (c.co f)) p p') ^ 2) atTop (𝓝 (∑' (b : ℕ × ℕ), …))
  simp only [← c.co_f]; generalize pm sfl f = g
  --> g : SX
  --> ⊢ Tendsto (fun N => S2 N fun p p' => (GN N (c.co f) p p' + GN N (c.co g) p p') ^ 2) atTop (𝓝 (∑' (b : ℕ × ℕ), ip (tn (c.b b.1) (c.b b.2)) (Gam f + Gam g) ^ 2))
  have bd : ∀ f, ∃ B : ℕ × ℕ → ℝ, Summable B ∧ ∀ N i, GN N (c.co f) i.1 i.2 ^ 2 ≤ B i := fun f => by
    --> hf : f✝ ∈ PS  ⊢ ∃ B, Summable B ∧ ∀ (N : ℕ) (i : ℕ × ℕ), GN N (c.co f) i.1 i.2 ^ 2 ≤ B i
    have s := (c.co_sum f).summable.prod_symm
    --> s : Summable fun p => c.co f p.swap.2 p.swap.1.1 p.swap.1.2.1 p.swap.1.2.2 ^ 2
    refine ⟨_, s.prod.mul_of_nonneg s.prod (fun _ => tsum_nonneg fun _ => sq_nonneg _) (fun _ => tsum_nonneg fun _ => sq_nonneg _), fun N i => ?_⟩
    --> N : ℕ;  i : ℕ × ℕ
    --> ⊢ GN N (c.co f) i.1 i.2 ^ 2 ≤ (∑' (c_1 : ℕ × ℕ × ℕ), c.co f (i.1, c_1).swap.2 (i.1, c_1).swap.1.1 (i.1, c_1).swap.1.2.1 (i.1, c_1).swap.1.2.2 ^ 2) * ∑' (c_1 : ℕ × ℕ × ℕ), c.co f (i.2, c_1).swap.2 (i.2, c_1).swap.1.1 (i.2, c_1).swap.1.2.1 (i.2, c_1).swap.1.2.2 ^ 2
    rw [show GN N (c.co f) i.1 i.2 = ∑ j ∈ range N ×ˢ range N ×ˢ range N, c.co f i.1 j.1 j.2.1 j.2.2 * c.co f i.2 j.1 j.2.1 j.2.2 by
      simp only [GN, S3, sum_product]]
    --> ⊢ (∑ j ∈ range N ×ˢ range N ×ˢ range N, c.co f i.1 j.1 j.2.1 j.2.2 * c.co f i.2 j.1 j.2.1 j.2.2) ^ 2 ≤ …
    exact (sum_mul_sq_le_sq_mul_sq _ _ _).trans (mul_le_mul ((s.prod_factor i.1).sum_le_tsum _ fun _ _ => sq_nonneg _)
      ((s.prod_factor i.2).sum_le_tsum _ fun _ _ => sq_nonneg _) (by positivity) (tsum_nonneg fun _ => sq_nonneg _))
  obtain ⟨B, s, hB⟩ := bd f; obtain ⟨B', s', hB'⟩ := bd g
  --> B : ℕ × ℕ → ℝ;  s : Summable B;  hB : ∀ (N : ℕ) (i : ℕ × ℕ), GN N (c.co f) i.1 i.2 ^ 2 ≤ B i
  --> B' : ℕ × ℕ → ℝ;  s' : Summable B';  hB' : ∀ (N : ℕ) (i : ℕ × ℕ), GN N (c.co g) i.1 i.2 ^ 2 ≤ B' i
  refine (tendsto_tsum_of_dominated_convergence (f := fun N (i : ℕ × ℕ) => if i ∈ range N ×ˢ range N then
    (GN N (c.co f) i.1 i.2 + GN N (c.co g) i.1 i.2) ^ 2 else 0) ((s.add s').mul_left 2) (fun i => ?_)
    (Eventually.of_forall fun N i => ?_)).congr fun N => ?_
  --> i : ℕ × ℕ
  --> ⊢ Tendsto (fun x => if i ∈ range x ×ˢ range x then (GN x (c.co f) i.1 i.2 + GN x (c.co g) i.1 i.2) ^ 2 else 0) atTop (𝓝 (ip (tn (c.b i.1) (c.b i.2)) (Gam f + Gam g) ^ 2))
  · rw [ip_add (c.par2.mem i) (m _) (m _)]
    --> ⊢ Tendsto … atTop (𝓝 ((ip (tn (c.b i.1) (c.b i.2)) (Gam f) + ip (tn (c.b i.1) (c.b i.2)) (Gam g)) ^ 2))
    refine (((S3_tend (f := fun q r s => c.co f i.1 q r s * c.co f i.2 q r s) (c.gam_sum f i.1 i.2)).add
      (S3_tend (f := fun q r s => c.co g i.1 q r s * c.co g i.2 q r s) (c.gam_sum g i.1 i.2))).pow 2).congr' ?_
    --> ⊢ (fun x => ((S3 x fun q r s => c.co f i.1 q r s * c.co f i.2 q r s) + S3 x fun q r s => c.co g i.1 q r s * c.co g i.2 q r s) ^ 2) =ᶠ[atTop] fun x => …
    filter_upwards [eventually_gt_atTop i.1, eventually_gt_atTop i.2] with N a b
    --> N : ℕ;  a : i.1 < N;  b : i.2 < N
    --> ⊢ ((S3 N …) + S3 N …) ^ 2 = if i ∈ range N ×ˢ range N then (GN N (c.co f) i.1 i.2 + GN N (c.co g) i.1 i.2) ^ 2 else 0
    simp [a, b, GN]
  --> N : ℕ;  i : ℕ × ℕ
  --> ⊢ ‖if i ∈ range N ×ˢ range N then (GN N (c.co f) i.1 i.2 + GN N (c.co g) i.1 i.2) ^ 2 else 0‖ ≤ 2 * (B i + B' i)
  · have := hB N i; have := hB' N i
    --> this✝ : GN N (c.co f) i.1 i.2 ^ 2 ≤ B i;  this : GN N (c.co g) i.1 i.2 ^ 2 ≤ B' i
    split_ifs <;> rw [norm_of_nonneg (by positivity)] <;> nlinarith [sq_nonneg (GN N (c.co f) i.1 i.2 - GN N (c.co g) i.1 i.2)]
  --> N : ℕ
  --> ⊢ (∑' (k : ℕ × ℕ), if k ∈ range N ×ˢ range N then (GN N (c.co f) k.1 k.2 + GN N (c.co g) k.1 k.2) ^ 2 else 0) = …
  · rw [tsum_eq_sum (s := range N ×ˢ range N) fun i hi => if_neg hi, sum_congr rfl fun i hi => if_pos hi, sum_product, S2]
def Sy (σ : ℝ) (t : T4) : T4 := fun p q r s =>
  (t p q r s + t q p s r + t r s p q + t s r q p + σ * (t q p r s + t p q s r + t s r p q + t r s q p)) / 4
lemma Sy_sum {σ : ℝ} (hσ : σ * σ = 1) {X : T4} (ha : ∀ p q r s, X q p r s = σ * X p q r s) (hc : ∀ p q r s, X p q s r = σ * X p q r s)
    (N) (t : T4) : (S4 N fun p q r s => Sy σ t p q r s * X p q r s) =
    (S4 N fun p q r s => t p q r s * X p q r s) + S4 N fun p q r s => t p q r s * X r s p q := by
  have a : ∀ t : T4, (S4 N fun p q r s => t q p r s * X p q r s) = σ * S4 N fun p q r s => t p q r s * X p q r s := fun t => by
    --> ⊢ (S4 N fun p q r s => t q p r s * X p q r s) = σ * S4 N fun p q r s => t p q r s * X p q r s
    rw [S4_a, ← S4_mul]; congr! 5 with p q r s; rw [ha p q]; /-> p q r s : ℕ  ⊢ t p q r s * (σ * X p q r s) = σ * (t p q r s * X p q r s) -/ ring
  have c : ∀ t : T4, (S4 N fun p q r s => t p q s r * X p q r s) = σ * S4 N fun p q r s => t p q r s * X p q r s := fun t => by
    --> ⊢ (S4 N fun p q r s => t p q s r * X p q r s) = σ * S4 N fun p q r s => t p q r s * X p q r s
    rw [S4_c, ← S4_mul]; congr! 5 with p q r s; rw [hc p q r s]; ring
  rw [S4_f N fun p q r s => t p q r s * X r s p q]
  --> ⊢ … = … + S4 N fun p q r s => t r s p q * X p q r s
  simp only [Sy, div_eq_inv_mul, mul_assoc, add_mul, S4_mul, S4_add]
  --> ⊢ 4⁻¹ * ((((… + S4 N fun p q r s => t q p s r * X p q r s) + …) + S4 N fun p q r s => t s r q p * X p q r s) + σ * ((((S4 N fun p q r s => t q p r s * X p q r s) + S4 N fun p q r s => t p q s r * X p q r s) + S4 N fun p q r s => t s r p q * X p q r s) + S4 N fun p q r s => t r s q p * X p q r s)) = (S4 N fun p q r s => t p q r s * X p q r s) + S4 N fun p q r s => t r s p q * X p q r s
  rw [a fun p q r s => t p q s r, a fun p q r s => t s r p q, a t, c t, a fun p q r s => t r s p q, c fun p q r s => t r s p q]
  --> ⊢ 4⁻¹ * ((… + σ * (σ * S4 N …) + …) + σ * (σ * S4 N fun p q r s => t r s p q * X p q r s) + σ * ((((σ * S4 N fun p q r s => t p q r s * X p q r s) + σ * S4 N fun p q r s => t p q r s * X p q r s) + σ * S4 N fun p q r s => t r s p q * X p q r s) + σ * S4 N fun p q r s => t r s p q * X p q r s)) = (S4 N fun p q r s => t p q r s * X p q r s) + S4 N fun p q r s => t r s p q * X p q r s
  simp only [← mul_assoc, mul_add, hσ]; /-> ⊢ ((((4⁻¹ * …) + 4⁻¹ * 1 * …) + 4⁻¹ * …) + 4⁻¹ * 1 * …) + ((((4⁻¹ * 1 * S4 N …) + 4⁻¹ * 1 * S4 N fun p q r s => t p q r s * X p q r s) + 4⁻¹ * 1 * …) + 4⁻¹ * 1 * S4 N fun p q r s => t r s p q * X p q r s) = (S4 N fun p q r s => t p q r s * X p q r s) + S4 N fun p q r s => t r s p q * X p q r s -/ ring

def cls (m p : ℕ) : ℕ := if p < m then min p 2 else 3
lemma cls_lt (m p) : cls m p < 4 := by unfold cls; /-> ⊢ (if p < m then min p 2 else 3) < 4 -/ split_ifs <;> omega
def ko (a b : ℕ) : ℕ := (1 - a) + (1 - b)
def FG (m : ℕ) (A : ℕ → ℕ → ℝ) (Wf : (ℕ → ℕ → ℝ) → ℝ) (N : ℕ) (C : T4) : ℝ :=
  2 * (S3 N fun q r s => qf m A (fun p => C p q r s) fun p => C p q r s) +
  2 * (S2 N fun q s => Wf fun p r => C p q r s) + S2 N fun r s => Wf fun p q => C p q r s

lemma fin_gap {m : ℕ} {A : ℕ → ℕ → ℝ} {Wf : (ℕ → ℕ → ℝ) → ℝ} {K d : T4} {w : ℕ → ℕ → ℕ → ℝ}
    (hK : ∀ k p q, K k 3 p q = 0) (hw : ∀ k a, w k 3 a = 0 ∧ w k a 3 = 0) (hd : ∀ a b c, d a b c 3 = 0)
    (h2 : ∀ k < 3, ∀ x, (S2 m fun p r => w k (cls m p) (cls m r) * x p r ^ 2) +
      ∑ r ∈ range m, qf m (K k (cls m r)) (fun p => x p r) (fun p => x p r) +
      ∑ p ∈ range m, qf m (K k (cls m p)) (x p) (x p) ≤ Wf x)
    (h1 : ∀ a < 4, ∀ b < 4, ∀ c < 4, Numerics.psd m fun p q => A p q + K (ko b c) a p q + K (ko a c) b p q + K (ko a b) c p q -
      if p = q then d a b c (cls m p) else 0) {N : ℕ} (hN : m ≤ N) {C : T4} (hC : Anti C) :
    (S4 N fun p q r s => Sy 1 (fun p q r s => 2 * d q r s p + 2 * w (ko q s) p r + w (ko r s) p q)
      (cls m p) (cls m q) (cls m r) (cls m s) * C p q r s ^ 2) ≤ FG m A Wf N C + FG m A Wf N (fl C) := by
  have c3 : ∀ p, m ≤ p → cls m p = 3 := fun p h => if_neg (by omega)
  have h2' : ∀ a b x, (S2 N fun p r => w (ko a b) (cls m p) (cls m r) * x p r ^ 2) +
      ∑ r ∈ range N, qf m (K (ko a b) (cls m r)) (fun p => x p r) (fun p => x p r) +
      ∑ p ∈ range N, qf m (K (ko a b) (cls m p)) (x p) (x p) ≤ Wf x := fun a b x => by
    --> a b : ℕ;  x : ℕ → ℕ → ℝ
    --> ⊢ ((S2 N fun p r => w (ko a b) (cls m p) (cls m r) * x p r ^ 2) + ∑ r ∈ range N, qf m (K (ko a b) (cls m r)) (fun p => x p r) fun p => x p r) + ∑ p ∈ range N, qf m (K (ko a b) (cls m p)) (x p) (x p) ≤ Wf x
    rw [S2_ext hN (by rintro p q (h | h) <;> simp [c3 _ h, hw]), sum_ext hN fun p _ h => by simp [c3 _ h, qf, hK],
      sum_ext hN fun p _ h => by simp [c3 _ h, qf, hK]]
    --> ⊢ ((S2 m …) + ∑ i ∈ range m, qf m (K (ko a b) (cls m i)) (fun p => x p i) fun p => x p i) + ∑ i ∈ range m, qf m (K (ko a b) (cls m i)) (x i) (x i) ≤ Wf x
    exact h2 _ (by unfold ko; omega) x
  have qn : ∀ M (x y : ℕ → ℝ), (∀ p, x p = -y p) → qf m M x x = qf m M y y := fun M x y h => by simp [qf, h]
  let T := fun C : T4 => S3 N fun q r s => qf m (K (ko (cls m q) (cls m s)) (cls m r)) (fun p => C p q r s) fun p => C p q r s
  have key : ∀ C, Anti C → (S4 N fun p q r s => (2 * d (cls m q) (cls m r) (cls m s) (cls m p) +
      2 * w (ko (cls m q) (cls m s)) (cls m p) (cls m r) + w (ko (cls m r) (cls m s)) (cls m p) (cls m q)) * C p q r s ^ 2) +
      2 * T (fl C) - 2 * T C ≤ FG m A Wf N C := by
    intro C hC
    --> hC✝ : Anti C✝
    have a : (S4 N fun p q r s => w (ko (cls m q) (cls m s)) (cls m p) (cls m r) * C p q r s ^ 2) + T C + T (fl C) ≤
        S2 N fun q s => Wf fun p r => C p q r s := by
      refine le_of_eq_of_le ?_ (S2_le fun q _ s _ => h2' (cls m q) (cls m s) _)
      --> ⊢ … = S2 N fun q s => ((S2 N fun p r => w (ko (cls m q) (cls m s)) (cls m p) (cls m r) * C p q r s ^ 2) + ∑ r ∈ range N, qf m (K (ko (cls m q) (cls m s)) (cls m r)) (fun p => C p q r s) fun p => C p q r s) + ∑ p ∈ range N, qf m (K (ko (cls m q) (cls m s)) (cls m p)) (fun r => C p q r s) fun r => C p q r s
      rw [S2_add, S2_add, S4_b, S4_2]; congr 1; congr 1; /-> ⊢ T C = S2 N fun q s => … -/ exact S3_b _ _
      --> ⊢ T (fl C) = S2 N fun q s => …
      simp only [T]; rw [S3_b, S3_a]; simp only [ko, S3, S2, fl]; congr! 5; /-> a✝² : x✝² ∈ range N;  a✝¹ : x✝¹ ∈ range N;  a✝ : x✝ ∈ range N  ⊢ 1 - cls m x✝¹ + (1 - cls m x✝²) = 1 - cls m x✝² + (1 - cls m x✝¹) -/ omega
    have b : (S4 N fun p q r s => w (ko (cls m r) (cls m s)) (cls m p) (cls m q) * C p q r s ^ 2) +
        2 * (S3 N fun q r s => qf m (K (ko (cls m r) (cls m s)) (cls m q)) (fun p => C p q r s) fun p => C p q r s) ≤
        S2 N fun r s => Wf fun p q => C p q r s := by
      refine le_of_eq_of_le ?_ (S2_le fun r _ s _ => h2' (cls m r) (cls m s) _)
      --> ⊢ … = S2 N fun r s => ((S2 N fun p r_1 => w (ko (cls m r) (cls m s)) (cls m p) (cls m r_1) * C p r_1 r s ^ 2) + ∑ r_1 ∈ range N, qf m (K (ko (cls m r) (cls m s)) (cls m r_1)) (fun p => C p r_1 r s) fun p => C p r_1 r s) + ∑ p ∈ range N, qf m (K (ko (cls m r) (cls m s)) (cls m p)) (fun q => C p q r s) fun q => C p q r s
      rw [S2_add, S2_add, S4_2, S3_a, S3_b, two_mul, ← add_assoc]; congr 1
      --> ⊢ (S3 N fun p q r => qf m (K (ko (cls m p) (cls m q)) (cls m r)) (fun p_1 => C p_1 r p q) fun p_1 => C p_1 r p q) = S2 N fun r s => …
      exact S2_congr fun r _ s _ => scongr fun q _ => qn _ _ _ fun p => hC.a _ _ _ _
    have c := S3_le (N := N) fun q _ r _ s _ => psd_qf (h1 _ (cls_lt m q) _ (cls_lt m r) _ (cls_lt m s)) fun p => C p q r s
    --> c : (S3 N fun q r s => 0) ≤ S3 N fun q r s => qf m (fun p q_1 => A p q_1 + K (ko (cls m r) (cls m s)) (cls m q) p q_1 + K (ko (cls m q) (cls m s)) (cls m r) p q_1 + K (ko (cls m q) (cls m r)) (cls m s) p q_1 - if p = q_1 then d (cls m q) (cls m r) (cls m s) (cls m p) else 0) (fun p => C p q r s) fun p => C p q r s
    have e : ∀ a b c (x : ℕ → ℝ), qf m (fun p q => if p = q then d a b c (cls m p) else 0) x x = ∑ p ∈ range N, d a b c (cls m p) * x p ^ 2 := by
      intro a b c x
      --> a b c : ℕ;  x : ℕ → ℝ
      rw [sum_ext hN fun p _ h => by simp [c3 _ h, hd]]
      --> ⊢ qf m (fun p q => if p = q then d a b c (cls m p) else 0) x x = ∑ i ∈ range m, d a b c (cls m i) * x i ^ 2
      exact scongr fun p hp => by simp [hp]; /-> p : ℕ;  hp : p < m  ⊢ x p * (d a b c (cls m p) * x p) = d a b c (cls m p) * x p ^ 2 -/ ring
    have e2 : (S3 N fun q r s => qf m (K (ko (cls m q) (cls m r)) (cls m s)) (fun p => C p q r s) fun p => C p q r s) = T C := by
      rw [S3_b]; simp only [T]; congr 1; ext q r s; /-> q r s : ℕ  ⊢ (qf m (K (ko (cls m q) (cls m s)) (cls m r)) (fun p => C p q s r) fun p => C p q s r) = qf m (K (ko (cls m q) (cls m s)) (cls m r)) (fun p => C p q r s) fun p => C p q r s -/ exact qn _ _ _ fun p => hC.c _ _ _ _
    simp only [qf_sub, qf_add, e] at c
    --> c : (S3 N fun q r s => 0) ≤ S3 N fun q r s => ((((qf m A (fun p => C p q r s) fun p => C p q r s) + qf m (K (ko (cls m r) (cls m s)) (cls m q)) (fun p => C p q r s) fun p => C p q r s) + qf m (K (ko (cls m q) (cls m s)) (cls m r)) (fun p => C p q r s) fun p => C p q r s) + qf m (K (ko (cls m q) (cls m r)) (cls m s)) (fun p => C p q r s) fun p => C p q r s) - ∑ p ∈ range N, … * C p q r s ^ 2
    simp only [add_mul, mul_assoc, S4_add, S4_mul, FG]; rw [S4_3]
    --> ⊢ (((2 * S3 N fun q r s => ∑ p ∈ range N, … * C p q r s ^ 2) + 2 * S4 N fun p q r s => … * C p q r s ^ 2) + S4 N fun p q r s => … * C p q r s ^ 2) + 2 * T (fl C) - 2 * T C ≤ ((2 * S3 N fun q r s => qf m A (fun p => C p q r s) fun p => C p q r s) + 2 * S2 N fun q s => Wf fun p r => C p q r s) + S2 N fun r s => Wf fun p q => C p q r s
    simp only [T, S3, sum_sub_distrib, sum_add_distrib, sum_const_zero] at a b c e2 ⊢
    --> a : ((… + ∑ x ∈ range N, ∑ x_1 ∈ range N, ∑ x_2 ∈ range N, qf m (K (ko (cls m x) (cls m x_2)) (cls m x_1)) (fun p => C p x x_1 x_2) fun p => C p x x_1 x_2) + ∑ x ∈ range N, ∑ x_1 ∈ range N, ∑ x_2 ∈ range N, qf m (K (ko (cls m x) (cls m x_2)) (cls m x_1)) (fun p => fl C p x x_1 x_2) fun p => fl C p x x_1 x_2) ≤ …
    --> b : (… + 2 * ∑ x ∈ range N, ∑ x_1 ∈ range N, ∑ x_2 ∈ range N, qf m (K (ko (cls m x_1) (cls m x_2)) (cls m x)) (fun p => C p x x_1 x_2) fun p => C p x x_1 x_2) ≤ …
    --> e2 : (∑ x ∈ range N, ∑ x_1 ∈ range N, ∑ x_2 ∈ range N, qf m (K (ko (cls m x) (cls m x_1)) (cls m x_2)) (fun p => C p x x_1 x_2) fun p => C p x x_1 x_2) = ∑ x ∈ range N, ∑ x_1 ∈ range N, ∑ x_2 ∈ range N, qf m (K (ko (cls m x) (cls m x_2)) (cls m x_1)) (fun p => C p x x_1 x_2) fun p => C p x x_1 x_2
    --> ⊢ (long)
    linarith
  have := Sy_sum (σ := 1) (X := fun p q r s => C p q r s ^ 2) (by norm_num) (fun p q r s => by rw [hC.a]; /-> p q r s : ℕ  ⊢ (-C p q r s) ^ 2 = 1 * C p q r s ^ 2 -/ ring)
    (fun p q r s => by rw [hC.c]; ring) N fun p q r s => 2 * d (cls m q) (cls m r) (cls m s) (cls m p) +
      2 * w (ko (cls m q) (cls m s)) (cls m p) (cls m r) + w (ko (cls m r) (cls m s)) (cls m p) (cls m q)
  refine this.trans_le ?_
  --> ⊢ ((S4 N fun p q r s => (2 * d (cls m q) (cls m r) (cls m s) (cls m p) + 2 * w (ko (cls m q) (cls m s)) (cls m p) (cls m r) + w (ko (cls m r) (cls m s)) (cls m p) (cls m q)) * C p q r s ^ 2) + S4 N fun p q r s => (2 * d (cls m q) (cls m r) (cls m s) (cls m p) + 2 * w (ko (cls m q) (cls m s)) (cls m p) (cls m r) + w (ko (cls m r) (cls m s)) (cls m p) (cls m q)) * C r s p q ^ 2) ≤ FG m A Wf N C + FG m A Wf N (fl C)
  have k1 := key C hC; have k2 := key _ hC.fl
  --> k1 : (S4 N fun p q r s => (2 * d (cls m q) (cls m r) (cls m s) (cls m p) + 2 * w (ko (cls m q) (cls m s)) (cls m p) (cls m r) + w (ko (cls m r) (cls m s)) (cls m p) (cls m q)) * C p q r s ^ 2) + 2 * T (fl C) - 2 * T C ≤ FG m A Wf N C
  --> k2 : (S4 N fun p q r s => (2 * d (cls m q) (cls m r) (cls m s) (cls m p) + 2 * w (ko (cls m q) (cls m s)) (cls m p) (cls m r) + w (ko (cls m r) (cls m s)) (cls m p) (cls m q)) * fl C p q r s ^ 2) + 2 * T (fl (fl C)) - 2 * T (fl C) ≤ FG m A Wf N (fl C)
  rw [show fl (fl C) = C from rfl] at k2
  --> k2 : … + 2 * T C - 2 * T (fl C) ≤ FG m A Wf N (fl C)
  simp only [show ∀ p q r s, fl C p q r s = C r s p q from fun _ _ _ _ => rfl] at k2
  --> k2 : (S4 N fun p q r s => … * C r s p q ^ 2) + 2 * T C - 2 * T (fl C) ≤ FG m A Wf N (fl C)
  linarith

def Wform (m : ℕ) (o : ℕ → Sch) (U : T4) (x : ℕ → ℕ → ℝ) : ℝ :=
  S2 m fun p r => x p r * S2 m fun p' r' => x p' r' * (2 * U p r p' r' - WW 1 (tt m o (U p' r')) (tt m o (U p r)))
def zeta (M m : ℕ) (o : ℕ → Sch) (U : T4) (z : ℕ → ℕ → ℝ) (u : D2) (p r : ℕ) : ℝ :=
  if p < m ∧ r < m then I2 (tt M o z) (tt m o (U p r)) - WW 1 u (tt m o (U p r)) else 0

structure Gap extends Ctx where
  m : ℕ
  hm : m ≤ M
  N : BF
  K : BF
  κ : ℝ
  E : ℝ
  A : ℕ → ℕ → ℝ
  U : T4
  wt : T4
  L : ℕ → ℕ → ℝ
  om : ℝ
  hom : 0 < om
  hL : ∀ g : ℕ → Sch, ∑ r ∈ range m, N (g r + lc m g (L r)) (g r + lc m g (L r)) ≤ om * ∑ r ∈ range m, N (g r) (g r)
  hN : ∀ f, 0 ≤ N f f
  hK : ∀ f g, 2 * II f g ≤ N f f + K g g
  h1 : ∀ f, qf m A (fun j => II f (o j)) (fun j => II f (o j)) +
    N (Qp m o L f) (Qp m o L f) ≤ NN 1 (-1) κ f f
  h2 : ∀ n ≥ m, ∀ C, Anti C → (S4 n fun p q r s => (wt p q r s + (4 * κ + E)) * C p q r s ^ 2) ≤
    FG m A (Wform m o U) n C + FG m A (Wform m o U) n (fl C)

structure ZOk (m : ℕ) (o : ℕ → Sch) (K : BF) (Z : D2) (Kt Kl : ℝ) : Prop where
  sym : ∀ z : Space × Space, Z.1 z.swap = Z.1 z
  orth : ∀ p < m, ∀ r < m, I2 Z (tp (o p) (o r)) = 0
  tot : ∃ F : Space → Sch, (∀ x y, F y x = Z.1 (x, y)) ∧ Integrable (fun y => K (F y) (F y)) ∧ ∫ y, K (F y) (F y) = Kt
  leak : ∃ F : ℕ → Sch, (∀ r < m, ∀ x, F r x = ∫ y, o r y * Z.1 (x, y)) ∧ ∑ r ∈ range m, K (F r) (F r) = Kl

namespace Gap
variable (c : Gap)
def Q (f : Sch) : Sch := Qp c.m c.o c.L f
def nu (e : SX) (q r s : ℕ) : ℝ := c.N (c.Q (c.fib e q r s)) (c.Q (c.fib e q r s))
lemma h1' (e : SX) (q r s) : qf c.m c.A (fun p => c.co e p q r s) (fun p => c.co e p q r s) + c.nu e q r s ≤
    NN 1 (-1) c.κ (c.fib e q r s) (c.fib e q r s) := by
  refine le_of_eq_of_le ?_ (c.h1 _); congr 1
  --> ⊢ … = qf c.m c.A (fun j => (II (c.fib e q r s)) (c.o j)) fun j => (II (c.fib e q r s)) (c.o j)
  have : ∀ p < c.m, II (c.fib e q r s) (c.o p) = c.co e p q r s := fun p h => by rw [c.cf_II (h.trans_le c.hm), c.cf_fib]
  exact scongr fun p hp => by beta_reduce; rw [this p hp]; congr 1; /-> p : ℕ;  hp : p < c.m  ⊢ ∑ l ∈ range c.m, c.A p l * c.co e l q r s = ∑ l ∈ range c.m, c.A p l * (II (c.fib e q r s)) (c.o l) -/ exact scongr fun p hp => by rw [this p hp]

lemma two (E : D2) (z : ℕ → ℕ → ℝ) (u : D2) (t : ℕ → ℕ → ℝ) :
    Wform c.m c.o c.U (fun p r => c.c2 p r E) + (2 * I2 (tt c.M c.o z) u - WW 1 u u +
      2 * (S2 c.M fun p r => (t p r + zeta c.M c.m c.o c.U z u p r) * c.c2 p r E) + 2 * I2 E (u - tt c.M c.o t)) ≤
    WW 0 (E + tt c.M c.o z) (E + tt c.M c.o z) := by
  set v : D2 := ∑ p ∈ range c.m, ∑ r ∈ range c.m, c.c2 p r E • tt c.m c.o (c.U p r) with hv
  have b : 2 * I2 (E + tt c.M c.o z) (u + v) ≤ WW 0 (E + tt c.M c.o z) (E + tt c.M c.o z) + WW 1 (u + v) (u + v) :=
    bazley wt2 wt2_ker ae_ne2 _ _
  rw [bil_sq (WW 1) (wform_symm _), map_add I2] at b
  --> b : 2 * (I2 E + I2 (tt c.M c.o z)) (u + v) ≤ … + (((WW 1) u) u + 2 * ((WW 1) u) v + ((WW 1) v) v)
  simp only [LinearMap.add_apply, map_add (I2 _)] at b
  --> b : 2 * ((I2 E) u + (I2 E) v + ((I2 (tt c.M c.o z)) u + (I2 (tt c.M c.o z)) v)) ≤ …
  have e1 : Wform c.m c.o c.U (fun p r => c.c2 p r E) = 2 * I2 E v - WW 1 v v := by
    simp only [hv, map_sum, map_smul, LinearMap.sum_apply, LinearMap.smul_apply, c.I2_tt c.hm, Wform, S2, smul_eq_mul, mul_sum, ← sum_sub_distrib]
    exact S2_congr fun _ _ _ _ => S2_congr fun _ _ _ _ => by ring
  have e2 : (S2 c.M fun p r => zeta c.M c.m c.o c.U z u p r * c.c2 p r E) = I2 (tt c.M c.o z) v - WW 1 u v := by
    rw [S2_ext c.hm fun p r h => by rw [zeta, if_neg (by omega), zero_mul]]
    --> ⊢ (S2 c.m fun p r => zeta c.M c.m c.o c.U z u p r * (c.c2 p r) E) = (I2 (tt c.M c.o z)) v - ((WW 1) u) v
    simp only [hv, map_sum, map_smul, smul_eq_mul, ← sum_sub_distrib]
    --> ⊢ … = ∑ x ∈ range c.m, ∑ x_1 ∈ range c.m, ((c.c2 x x_1) E * (I2 (tt c.M c.o z)) (tt c.m c.o (c.U x x_1)) - (c.c2 x x_1) E * ((WW 1) u) (tt c.m c.o (c.U x x_1)))
    exact S2_congr fun p a r b => by rw [zeta, if_pos ⟨a, b⟩]; /-> p : ℕ;  a : p < c.m;  r : ℕ;  b : r < c.m  ⊢ ((I2 (tt c.M c.o z)) (tt c.m c.o (c.U p r)) - ((WW 1) u) (tt c.m c.o (c.U p r))) * (c.c2 p r) E = (c.c2 p r) E * (I2 (tt c.M c.o z)) (tt c.m c.o (c.U p r)) - (c.c2 p r) E * ((WW 1) u) (tt c.m c.o (c.U p r)) -/ ring
  simp only [add_mul, S2_add]
  --> ⊢ … + (… + 2 * ((S2 c.M fun p q => t p q * (c.c2 p q) E) + S2 c.M fun p q => zeta c.M c.m c.o c.U z u p q * (c.c2 p q) E) + 2 * (I2 E) (u - tt c.M c.o t)) ≤ …
  rw [e1, e2, map_sub, c.I2_tt le_rfl]; /-> ⊢ 2 * (I2 E) v - ((WW 1) v) v + (… + 2 * (… + ((I2 (tt c.M c.o z)) v - ((WW 1) u) v)) + 2 * ((I2 E) u - S2 c.M fun p q => t p q * (c.c2 p q) E)) ≤ … -/ linarith

lemma twoS (e f : SX) (z t : T4) (hz : Supp c.M z) (hf : ∀ p q r s, c.co f p q r s = c.co e p q r s + z p q r s)
    (E : ℕ → ℕ → D2) (hE : ∀ p q r s, c.c2 p q (E r s) = c.co e p q r s) (u : ℕ → ℕ → D2) {n : ℕ} (hn : c.M ≤ n) :
    (S2 n fun r s => Wform c.m c.o c.U fun p q => c.co e p q r s) +
    ((S2 c.M fun r s => 2 * I2 (tt c.M c.o fun p q => z p q r s) (u r s) - WW 1 (u r s) (u r s)) +
    2 * (S4 c.M fun p q r s => (t p q r s + zeta c.M c.m c.o c.U (fun p q => z p q r s) (u r s) p q) * c.co e p q r s) +
    2 * S2 c.M fun r s => I2 (E r s) (u r s - tt c.M c.o fun p q => t p q r s)) ≤ VI 0 1 f f := by
  have h := c.v_sum f (fun r s => E r s + tt c.M c.o fun p q => z p q r s) fun p q r s => by
    --> p q r s : ℕ  ⊢ (c.c2 p q) (E r s + tt c.M c.o fun p q => z p q r s) = c.co f p q r s
    rw [map_add, hE, hf, c.c2_tt le_rfl]; have := hz p q r s; /-> this : c.M ≤ p ∨ c.M ≤ q ∨ c.M ≤ r ∨ c.M ≤ s → z p q r s = 0  ⊢ (c.co e p q r s + if p < c.M ∧ q < c.M then z p q r s else 0) = c.co e p q r s + z p q r s -/ grind
  --> h : HasSum (fun i => ((WW 0) (E i.1 i.2 + tt c.M c.o fun p q => z p q i.1 i.2)) (E i.1 i.2 + tt c.M c.o fun p q => z p q i.1 i.2)) (((VI 0 1) f) f)
  refine le_trans ?_ (sum_le_hasSum (range n ×ˢ range n)
    (fun _ _ => by exact integral_nonneg fun _ => mul_nonneg (ker_nonneg _ (norm_nonneg _)) (mul_self_nonneg _)) h)
  --> ⊢ … ≤ ∑ i ∈ range n ×ˢ range n, ((WW 0) (E i.1 i.2 + tt c.M c.o fun p q => z p q i.1 i.2)) (E i.1 i.2 + tt c.M c.o fun p q => z p q i.1 i.2)
  have x : ∀ g, S2 c.M g = S2 n fun r s => if r < c.M ∧ s < c.M then g r s else 0 := fun g => by
    --> g : ℕ → ℕ → ℝ  ⊢ S2 c.M g = S2 n fun r s => if r < c.M ∧ s < c.M then g r s else 0
    rw [S2_ext hn fun r s h => if_neg (by omega)]; /-> ⊢ S2 c.M g = S2 c.M fun r s => if r < c.M ∧ s < c.M then g r s else 0 -/ exact S2_congr fun r a s b => (if_pos ⟨a, b⟩).symm
  rw [S4_2, ← S2_mul, ← S2_mul, ← S2_add, ← S2_add, x, ← S2_add, sum_product]
  refine S2_le fun r _ s _ => ?_
  --> r : ℕ;  x✝¹ : r < n;  s : ℕ;  x✝ : s < n
  --> ⊢ ((Wform c.m c.o c.U fun p q => c.co e p q r s) + if r < c.M ∧ s < c.M then (… + 2 * S2 c.M fun p q => …) + 2 * … else 0) ≤ ((WW 0) (E (r, s).1 (r, s).2 + tt c.M c.o fun p q => z p q (r, s).1 (r, s).2)) (E (r, s).1 (r, s).2 + tt c.M c.o fun p q => z p q (r, s).1 (r, s).2)
  simp only [← hE]; split_ifs with k
  --> k : r < c.M ∧ s < c.M
  --> ⊢ (Wform c.m c.o c.U fun p q => (c.c2 p q) (E r s)) + ((… + 2 * S2 c.M fun p q => … * (c.c2 p q) (E r s)) + …) ≤ ((WW 0) (E r s + tt c.M c.o fun p q => z p q r s)) (E r s + tt c.M c.o fun p q => z p q r s)
  · exact c.two _ _ _ _
  --> k : ¬(r < c.M ∧ s < c.M)
  --> ⊢ (Wform c.m c.o c.U fun p q => (c.c2 p q) (E r s)) + 0 ≤ ((WW 0) (E r s + tt c.M c.o fun p q => z p q r s)) (E r s + tt c.M c.o fun p q => z p q r s)
  · simpa [zeta, fun p q => hz p q r s (by omega), show tt c.M c.o (fun _ _ => 0) = 0 by simp [tt], S2]
      using c.two (E r s) (fun _ _ => 0) 0 fun _ _ => 0

def be (Z : D2) (r : ℕ) : Sch →ₗ[ℝ] ℝ where
  toFun g := ip (ctr (c.b r) Z.1) g
  map_add' f g := ip_add (ctr_mem (c.b2 r) (d2_mem Z)) (f.memLp 2) (g.memLp 2)
  map_smul' a f := by simp [ip, mul_left_comm _ a, integral_const_mul]

lemma weak' {θ : ℝ} (h : 0 < θ) (Y : ℝ) (f g : Sch) : 0 ≤ 2 * Y * II f g + θ * c.N f f + Y ^ 2 / θ * c.K g g := by
  have := c.hK (θ • f) ((-Y) • g)
  --> this : 2 * (II (θ • f)) (-Y • g) ≤ (c.N (θ • f)) (θ • f) + (c.K (-Y • g)) (-Y • g)
  simp only [map_smul, LinearMap.smul_apply, smul_eq_mul] at this
  --> this : 2 * (-Y * (θ * (II f) g)) ≤ θ * (θ * (c.N f) f) + -Y * (-Y * (c.K g) g)
  field_simp; /-> ⊢ 0 * θ ≤ θ * (2 * Y * (II f) g + θ * (c.N f) f) + Y ^ 2 * (c.K g) g -/ linarith

lemma z_sum {Z Kt Kl} (h : ZOk c.m c.o c.K Z Kt Kl) (E : D2) (g g' : ℕ → Sch) (hg : ∀ p r, c.cf p (g r) = c.c2 p r E)
    (hg' : ∀ p r, c.cf r (g' p) = c.c2 p r E) :
    HasSum (fun r => c.be Z r (c.Q (g r))) (I2 E Z - ∑ p ∈ range c.m, c.be Z p (lc c.m (fun j => c.Q (g' j)) (c.L p))) := by
  have a : ∀ p r, c.c2 r p Z = ip (c.b p) (ctr (c.b r) Z.1) := fun p r => ip_tn (c.b2 r) (c.b2 p) (d2_mem Z)
  have b : ∀ p r, c.c2 p r Z = c.c2 r p Z := fun p r => by
    --> p r : ℕ  ⊢ (c.c2 p r) Z = (c.c2 r p) Z
    rw [a p r, c.c2_apply, ip_tn' (c.b2 p) (c.b2 r) (d2_mem Z)]; /-> ⊢ ip (c.b p) (ctr (c.b r) fun z => ↑Z z.swap) = ip (c.b p) (ctr (c.b r) ↑Z) -/ simp only [h.sym]
  have s1 : ∀ r g, HasSum (fun p => c.c2 r p Z * c.cf p g) (c.be Z r g) := fun r g => by
    --> hg : ∀ (p r : ℕ), (c.cf p) (g✝ r) = (c.c2 p r) E;  r : ℕ;  g : Sch
    --> ⊢ HasSum (fun p => (c.c2 r p) Z * (c.cf p) g) ((c.be Z r) g)
    simp only [a]; /-> ⊢ HasSum (fun p => ip (c.b p) (ctr (c.b r) ↑Z) * (c.cf p) g) ((c.be Z r) g) -/ exact c.h.par.sum2 (ctr_mem (c.b2 r) (d2_mem Z)) (g.memLp 2)
  have e : ∀ r g, c.be Z r (c.Q g) = c.be Z r g - ∑ p ∈ range c.m, c.c2 p r Z * ∑ j ∈ range c.m, c.L p j * c.cf j g := fun r g => by
    --> hg : ∀ (p r : ℕ), (c.cf p) (g✝ r) = (c.c2 p r) E;  r : ℕ;  g : Sch
    --> ⊢ (c.be Z r) (c.Q g) = (c.be Z r) g - ∑ p ∈ range c.m, (c.c2 p r) Z * ∑ j ∈ range c.m, c.L p j * (c.cf j) g
    simp only [Q, Qp, lc, map_sub, map_sum, map_smul]; congr 1
    --> ⊢ ∑ x ∈ range c.m, (∑ j ∈ range c.m, c.L x j * (II g) (c.o j)) • (c.be Z r) (c.o x) = …
    refine scongr fun p hp => ?_
    --> p : ℕ;  hp : p < c.m  ⊢ (∑ j ∈ range c.m, c.L p j * (II g) (c.o j)) • (c.be Z r) (c.o p) = …
    rw [scongr fun j hj => by rw [c.cf_II (hj.trans_le c.hm)], b, a, mul_comm, ip_symm, c.h.eq p (hp.trans_le c.hm)]; /-> ⊢ (∑ i ∈ range c.m, c.L p i * (c.cf i) g) • (c.be Z r) (c.o p) = (∑ j ∈ range c.m, c.L p j * (c.cf j) g) * ip (ctr (c.b r) ↑Z) ⇑(c.o p) -/ rfl
  simp only [lc, map_sum, map_smul]
  --> ⊢ HasSum (fun r => (c.be Z r) (c.Q (g r))) ((I2 E) Z - ∑ x ∈ range c.m, ∑ x_1 ∈ range c.m, c.L x x_1 • (c.be Z x) (c.Q (g' x_1)))
  rw [scongr fun p hp => scongr fun j _ => by
    --> p : ℕ;  hp : p < c.m;  j : ℕ;  x✝ : j < c.m  ⊢ c.L p j • (c.be Z p) (c.Q (g' j)) = ?m.269 p j
    rw [e, sum_eq_zero fun r hr => by
      --> r : ℕ;  hr : r ∈ range c.m  ⊢ (c.c2 r p) Z * ∑ j_1 ∈ range c.m, c.L r j_1 * (c.cf j_1) (g' j) = 0
      rw [← c.c2_I2 ((mem_range.1 hr).trans_le c.hm) (hp.trans_le c.hm), h.orth r (mem_range.1 hr) p hp, zero_mul], sub_zero]]
  --> ⊢ HasSum (fun r => (c.be Z r) (c.Q (g r))) ((I2 E) Z - ∑ i ∈ range c.m, ∑ i_1 ∈ range c.m, c.L i i_1 • (c.be Z i) (g' i_1))
  simp only [e, mul_sum]
  --> ⊢ HasSum (fun r => (c.be Z r) (g r) - ∑ x ∈ range c.m, ∑ i ∈ range c.m, (c.c2 x r) Z * (c.L x i * (c.cf i) (g r))) …
  refine HasSum.sub ?_ (hasSum_sum fun p _ => hasSum_sum fun j _ =>
    ((s1 p (g' j)).mul_left (c.L p j)).congr_fun fun r => by rw [hg, hg']; /-> p : ℕ;  x✝¹ : p ∈ range c.m;  j : ℕ;  x✝ : j ∈ range c.m;  r : ℕ  ⊢ (c.c2 p r) Z * (c.L p j * (c.c2 j r) E) = c.L p j * ((c.c2 p r) Z * (c.c2 j r) E) -/ ring)
  --> ⊢ HasSum (fun r => (c.be Z r) (g r)) ((I2 E) Z)
  rw [I2_apply, ip_symm]
  --> ⊢ HasSum (fun r => (c.be Z r) (g r)) (ip ↑Z ↑E)
  refine ((Equiv.prodComm ℕ ℕ).hasSum_iff.2 (c.par2.sum2 (d2_mem Z) (d2_mem E))).prod_fiberwise fun r => ?_
  --> r : ℕ
  --> ⊢ HasSum (fun c_1 => ((fun i => ip (tn (c.b i.1) (c.b i.2)) ↑Z * ip (tn (c.b i.1) (c.b i.2)) ↑E) ∘ ⇑(Equiv.prodComm ℕ ℕ)) (r, c_1)) ((c.be Z r) (g r))
  exact (s1 r (g r)).congr_fun fun p => by rw [hg, b]; /-> p : ℕ  ⊢ … (r, p) = (c.c2 p r) Z * (c.c2 p r) E -/ rfl

lemma z_bd {Z Kt Kl} (h : ZOk c.m c.o c.K Z Kt Kl) {θ : ℝ} (hθ : 0 < θ) (Y : ℝ) (g : ℕ → Sch) :
    0 ≤ 2 * Y * ∑ r ∈ range c.m, c.be Z r (g r) + θ * ∑ r ∈ range c.m, c.N (g r) (g r) + Y ^ 2 / θ * Kl ∧
    ∀ s : Finset ℕ, 0 ≤ 2 * Y * ∑ r ∈ s, c.be Z r (g r) + θ * ∑ r ∈ s, c.N (g r) (g r) + Y ^ 2 / θ * Kt := by
  constructor
  --> ⊢ 0 ≤ 2 * Y * ∑ r ∈ range c.m, (c.be Z r) (g r) + θ * ∑ r ∈ range c.m, (c.N (g r)) (g r) + Y ^ 2 / θ * Kl
  · obtain ⟨F, a, rfl⟩ := h.leak
    --> F : ℕ → Sch;  a : ∀ r < c.m, ∀ (x : Space), (F r) x = ∫ (y : Space), (c.o r) y * ↑Z (x, y)
    --> h : ZOk c.m c.o c.K Z Kt (∑ r ∈ range c.m, (c.K (F r)) (F r))
    --> ⊢ 0 ≤ … + Y ^ 2 / θ * ∑ r ∈ range c.m, (c.K (F r)) (F r)
    simp only [mul_sum, ← sum_add_distrib]
    --> ⊢ 0 ≤ ∑ x ∈ range c.m, (2 * Y * (c.be Z x) (g x) + θ * (c.N (g x)) (g x) + Y ^ 2 / θ * (c.K (F x)) (F x))
    refine sum_nonneg fun r hr => (c.weak' hθ Y (g r) (F r)).trans_eq ?_
    --> r : ℕ;  hr : r ∈ range c.m
    --> ⊢ 2 * Y * (II (g r)) (F r) + θ * (c.N (g r)) (g r) + Y ^ 2 / θ * (c.K (F r)) (F r) = 2 * Y * (c.be Z r) (g r) + θ * (c.N (g r)) (g r) + Y ^ 2 / θ * (c.K (F r)) (F r)
    congr 3; rw [II_symm, II_ip]; change _ = ip _ _; congr 1; ext x
    --> x : Space  ⊢ (F r) x = ctr (c.b r) (↑Z) x
    rw [a r (mem_range.1 hr), c.h.eq r ((mem_range.1 hr).trans_le c.hm)]; simp only [ctr, ip]; congr 1; ext y; rw [← h.sym]; /-> y : Space  ⊢ (c.o r) y * ↑Z (x, y).swap = (c.o r) y * ↑Z (y, x) -/ rfl
  --> ⊢ ∀ (s : Finset ℕ), 0 ≤ 2 * Y * ∑ r ∈ s, (c.be Z r) (g r) + θ * ∑ r ∈ s, (c.N (g r)) (g r) + Y ^ 2 / θ * Kt
  intro s
  --> s : Finset ℕ
  obtain ⟨F, a, i, rfl⟩ := h.tot
  --> F : Space → Sch;  a : ∀ (x y : Space), (F y) x = ↑Z (x, y)
  --> i : Integrable (fun y => (c.K (F y)) (F y)) volume
  --> h : ZOk c.m c.o c.K Z (∫ (y : Space), (c.K (F y)) (F y)) Kl
  --> ⊢ 0 ≤ … + Y ^ 2 / θ * ∫ (y : Space), (c.K (F y)) (F y)
  have e : ∀ g y, II g (F y) = ctr g Z.1 y := fun g y => by simp only [II_apply, a, ctr, ip]
  have i1 := fun r => l2int (c.b2 r) (ctr_mem ((g r).memLp 2) (d2_mem Z))
  --> i1 : ∀ (r : ℕ), Integrable (fun x => c.b r x * ctr (⇑(g r)) (↑Z) x) volume
  have i2 := fun r r' => (l2int (c.b2 r) (c.b2 r')).mul_const (c.N (g r') (g r))
  --> i2 : ∀ (r r' : ℕ), Integrable (fun x => c.b r x * c.b r' x * (c.N (g r')) (g r)) volume
  have j1 := (integrable_finset_sum s fun r _ => i1 r).const_mul (2 * Y)
  --> j1 : Integrable (fun x => 2 * Y * ∑ i ∈ s, c.b i x * ctr (⇑(g i)) (↑Z) x) volume
  have j2 := (integrable_finset_sum s fun r _ => integrable_finset_sum s fun r' _ => i2 r r').const_mul θ
  --> j2 : Integrable (fun x => θ * ∑ i ∈ s, ∑ i_1 ∈ s, c.b i x * c.b i_1 x * (c.N (g i_1)) (g i)) volume
  have : 0 ≤ ∫ y, 2 * Y * ∑ r ∈ s, c.b r y * ctr (g r) Z.1 y + θ * ∑ r ∈ s, ∑ r' ∈ s, c.b r y * c.b r' y * c.N (g r') (g r) +
      Y ^ 2 / θ * c.K (F y) (F y) := integral_nonneg fun y => (c.weak' hθ Y (∑ r ∈ s, c.b r y • g r) (F y)).trans_eq (by
    --> y : Space
    --> ⊢ 2 * Y * (II (∑ r ∈ s, c.b r y • g r)) (F y) + θ * (c.N (∑ r ∈ s, c.b r y • g r)) (∑ r ∈ s, c.b r y • g r) + Y ^ 2 / θ * (c.K (F y)) (F y) = 2 * Y * ∑ r ∈ s, c.b r y * ctr (⇑(g r)) (↑Z) y + θ * ∑ r ∈ s, ∑ r' ∈ s, c.b r y * c.b r' y * (c.N (g r')) (g r) + Y ^ 2 / θ * (c.K (F y)) (F y)
    congr 3 <;> simp only [map_sum, map_smul, LinearMap.sum_apply, LinearMap.smul_apply, smul_eq_mul, e, mul_sum, mul_assoc])
  rw [integral_add (j1.fun_add j2) (i.const_mul _), integral_add j1 j2, integral_const_mul, integral_const_mul, integral_const_mul,
    integral_finset_sum _ fun r _ => i1 r, integral_finset_sum _ fun r _ => integrable_finset_sum s fun r' _ => i2 r r'] at this
  --> this : 0 ≤ ((2 * Y * ∑ i ∈ s, ∫ (a : Space), c.b i a * ctr (⇑(g i)) (↑Z) a) + θ * ∑ i ∈ s, ∫ (a : Space), ∑ i_1 ∈ s, c.b i a * c.b i_1 a * (c.N (g i_1)) (g i)) + Y ^ 2 / θ * ∫ (a : Space), (c.K (F a)) (F a)
  refine this.trans (add_le_add (add_le_add (le_of_eq ?_) (mul_le_mul_of_nonneg_left (sum_le_sum fun r hr => ?_) hθ.le)) le_rfl)
  --> ⊢ 2 * Y * ∑ i ∈ s, ∫ (a : Space), c.b i a * ctr (⇑(g i)) (↑Z) a = 2 * Y * ∑ r ∈ s, (c.be Z r) (g r)
  · congr 2; ext r
    --> r : ℕ  ⊢ ∫ (a : Space), c.b r a * ctr (⇑(g r)) (↑Z) a = (c.be Z r) (g r)
    rw [← ip, ← ip_tn ((g r).memLp 2) (c.b2 r) (d2_mem Z), ip_tn' ((g r).memLp 2) (c.b2 r) (d2_mem Z), ip_symm]
    --> ⊢ ip (ctr (c.b r) fun z => ↑Z z.swap) ⇑(g r) = (c.be Z r) (g r)
    simp only [h.sym]; /-> ⊢ ip (ctr (c.b r) fun z => ↑Z z) ⇑(g r) = (c.be Z r) (g r) -/ rfl
  --> r : ℕ;  hr : r ∈ s
  --> ⊢ ∫ (a : Space), ∑ i ∈ s, c.b r a * c.b i a * (c.N (g i)) (g r) ≤ (c.N (g r)) (g r)
  · rw [integral_finset_sum _ fun r' _ => i2 r r', sum_eq_single_of_mem r hr fun r' _ k => by
      --> r' : ℕ;  x✝ : r' ∈ s;  k : r' ≠ r  ⊢ ∫ (a : Space), c.b r a * c.b r' a * (c.N (g r')) (g r) = 0
      rw [integral_mul_const, ← ip, c.h.orth _ _ k.symm, zero_mul], integral_mul_const]
    --> ⊢ (∫ (a : Space), c.b r a * c.b r a) * (c.N (g r)) (g r) ≤ (c.N (g r)) (g r)
    exact mul_le_of_le_one_left (c.hN _) (c.h.le r)

structure Cert (M m : ℕ) (o : ℕ → Sch) (N K : BF) (κ : ℝ) (L : ℕ → ℕ → ℝ) where
  θ : ℝ
  hθ : 0 < θ
  θ1 : θ ≤ 1
  z : T4
  hz : Trial M z
  t1 : T4
  L1 : ℕ → ℕ → ℕ → ℝ
  one : ∀ q < M, ∀ r < M, ∀ s < M, ∀ g, L1 q r s + 2 * ∑ p ∈ range M, t1 p q r s * II g (o p) ≤
    (1 - θ) * N (Qp m o L g) (Qp m o L g) +
    2 * NN 1 (-1) κ g (lc M o fun p => z p q r s) + NN 1 (-1) κ (lc M o fun p => z p q r s) (lc M o fun p => z p q r s)
  us : T4
  t2 : T4
  uo : ℕ → ℕ → D2
  Y : ℕ → ℕ → ℝ
  Z : ℕ → ℕ → D2
  Kt : ℕ → ℕ → ℝ
  Kl : ℕ → ℕ → ℝ
  hY : ∀ q s, m ≤ q ∨ m ≤ s → Y q s = 0
  hZ : ∀ q < m, ∀ s < m, Y s q = Y q s ∧ Z s q = Z q s ∧ ZOk m o K (Z q s) (Kt q s) (Kl q s)
  hu : ∀ q s, uo q s - (tt M o fun p r => t2 p q r s) = Y q s • Z q s

variable {c} (d : Cert c.M c.m c.o c.N c.K c.κ c.L)
def tT : T4 := fun p q r s => 2 * d.t1 p q r s + 2 * (d.t2 p q r s + zeta c.M c.m c.o c.U (fun p r => d.z p q r s) (d.uo q s) p r) +
  (d.us p q r s + zeta c.M c.m c.o c.U (fun p q => d.z p q r s) (tt c.M c.o fun p q => d.us p q r s) p q)
def LT : ℝ := 2 * S3 c.M d.L1 + 2 * (S2 c.M fun q s => 2 * I2 (tt c.M c.o fun p r => d.z p q r s) (d.uo q s) - WW 1 (d.uo q s) (d.uo q s)) +
  (S2 c.M fun r s => 2 * I2 (tt c.M c.o fun p q => d.z p q r s) (tt c.M c.o fun p q => d.us p q r s) -
    WW 1 (tt c.M c.o fun p q => d.us p q r s) (tt c.M c.o fun p q => d.us p q r s)) -
  2 * S2 c.m fun q s => d.Y q s ^ 2 * ((d.Kt q s / 2 + c.om * d.Kl q s) / d.θ)
def LK (e : SX) : ℝ := S2 c.m fun q s => d.Y q s * ∑ r ∈ range c.m, c.be (d.Z q s) r (lc c.m (fun j => c.Q (c.fib e q j s)) (c.L r))

lemma half {e f : SX} (he : Anti (c.co e)) (hf : ∀ p q r s, c.co f p q r s = c.co e p q r s + d.z p q r s) :
    ∃ X : ℕ → ℝ, Tendsto X atTop (𝓝 (JJ f + 2 * c.κ * I4 f f + 4 * LK d e - 4 * LK d (pm sfl e))) ∧
    ∀ n ≥ c.M, FG c.m c.A (Wform c.m c.o c.U) n (c.co e) + LT d + 2 * (S4 c.M fun p q r s => tT d p q r s * c.co e p q r s) ≤ X n := by
  obtain ⟨E, hE, -⟩ := c.exists_fib2 (pm s12 e)
  --> E : ℕ → ℕ → ↥D2;  hE : ∀ (p q r s : ℕ), (c.c2 p q) (E r s) = c.co ((pm s12) e) p q r s
  obtain ⟨E', hE', -⟩ := c.exists_fib2 e
  --> E' : ℕ → ℕ → ↥D2;  hE' : ∀ (p q r s : ℕ), (c.c2 p q) (E' r s) = c.co e p q r s
  let ZP := S2 c.m fun q s => d.Y q s * I2 (E q s) (d.Z q s)
  let AN := fun n => S2 c.m fun q s => d.Y q s * ∑ r ∈ range n, c.be (d.Z q s) r (c.Q (c.fib e q r s))
  have tA : Tendsto AN atTop (𝓝 (ZP - LK d (pm sfl e))) := by
    simp only [ZP, AN, LK, S2]; rw [sum_comm (f := fun q s => _ * ∑ r ∈ range c.m, _)]; simp only [← sum_sub_distrib]
    --> ⊢ Tendsto (fun n => ∑ x ∈ range c.m, ∑ x_1 ∈ range c.m, d.Y x x_1 * ∑ r ∈ range n, (c.be (d.Z x x_1) r) (c.Q (c.fib e x r x_1))) atTop (𝓝 (∑ x ∈ range c.m, ∑ x_1 ∈ range c.m, (d.Y x x_1 * (I2 (E x x_1)) (d.Z x x_1) - d.Y x_1 x * ∑ r ∈ range c.m, (c.be (d.Z x_1 x) r) (lc c.m (fun j => c.Q (c.fib ((pm sfl) e) x_1 j x)) (c.L r)))))
    refine tendsto_finset_sum _ fun q hq => tendsto_finset_sum _ fun s hs => ?_
    --> q : ℕ;  hq : q ∈ range c.m;  s : ℕ;  hs : s ∈ range c.m
    --> ⊢ Tendsto (fun n => d.Y q s * ∑ r ∈ range n, (c.be (d.Z q s) r) (c.Q (c.fib e q r s))) atTop (𝓝 (d.Y q s * (I2 (E q s)) (d.Z q s) - d.Y s q * ∑ r ∈ range c.m, (c.be (d.Z s q) r) (lc c.m (fun j => c.Q (c.fib ((pm sfl) e) s j q)) (c.L r))))
    obtain ⟨a, b, h⟩ := d.hZ q (mem_range.1 hq) s (mem_range.1 hs)
    --> a : d.Y s q = d.Y q s;  b : d.Z s q = d.Z q s;  h : ZOk c.m c.o c.K (d.Z q s) (d.Kt q s) (d.Kl q s)
    rw [a, b, ← mul_sub]
    --> ⊢ Tendsto … atTop (𝓝 (d.Y q s * ((I2 (E q s)) (d.Z q s) - ∑ r ∈ range c.m, (c.be (d.Z q s) r) …)))
    exact (c.z_sum h (E q s) (fun r => c.fib e q r s) (fun p => c.fib (pm sfl e) s p q) (fun p r => by rw [hE, c.cf_fib, c.co_b])
      fun p r => by rw [hE, c.cf_fib, c.co_b, c.co_f, fl]).tendsto_sum_nat.const_mul _
  refine ⟨fun n => 2 * (S3 n fun q r s => NN 1 (-1) c.κ (c.fib f q r s) (c.fib f q r s)) + 4 * AN n +
    (2 * VI 0 1 (pm s12 f) (pm s12 f) + VI 0 1 f f + 4 * LK d e - 4 * ZP), ?_, fun n hn => ?_⟩
  --> ⊢ Tendsto (fun n => (2 * S3 n fun q r s => ((NN 1 (-1) c.κ) (c.fib f q r s)) (c.fib f q r s)) + 4 * AN n + (2 * ((VI 0 1) ((pm s12) f)) ((pm s12) f) + ((VI 0 1) f) f + 4 * LK d e - 4 * ZP)) atTop …
  · convert (((S3_tend (f := fun q r s => NN 1 (-1) c.κ (c.fib f q r s) (c.fib f q r s)) (c.h_sum c.κ f)).const_mul 2).add
      (tA.const_mul 4)).add_const _ using 2
    --> ⊢ … - 4 * LK d ((pm sfl) e) = 2 * (((hI 0) f) f + c.κ * (I4 f) f) + 4 * (ZP - LK d ((pm sfl) e)) + (2 * ((VI 0 1) ((pm s12) f)) ((pm s12) f) + ((VI 0 1) f) f + 4 * LK d e - 4 * ZP)
    rw [JJ]; /-> ⊢ 2 * ((hI 0) f) f + … + ((VI 0 1) f) f + 2 * c.κ * (I4 f) f + 4 * LK d e - 4 * LK d ((pm sfl) e) = 2 * (((hI 0) f) f + c.κ * (I4 f) f) + 4 * (ZP - LK d ((pm sfl) e)) + (2 * ((VI 0 1) ((pm s12) f)) ((pm s12) f) + ((VI 0 1) f) f + 4 * LK d e - 4 * ZP) -/ ring
  --> n : ℕ;  hn : n ≥ c.M
  --> ⊢ … ≤ (fun n => (2 * S3 n fun q r s => ((NN 1 (-1) c.κ) (c.fib f q r s)) (c.fib f q r s)) + 4 * AN n + (2 * ((VI 0 1) ((pm s12) f)) ((pm s12) f) + ((VI 0 1) f) f + 4 * LK d e - 4 * ZP)) n
  have mn := c.hm.trans hn
  --> mn : c.m ≤ n
  have v1 := c.twoS (pm s12 e) (pm s12 f) (fun p r q s => d.z p q r s) (fun p r q s => d.t2 p q r s)
    (fun p q r s h => d.hz.s _ _ _ _ (by omega)) (by simp [c.co_b, hf]) E hE d.uo hn
  simp only [c.co_b, d.hu, map_smul, smul_eq_mul] at v1
  --> v1 : (S2 n fun r s => Wform c.m c.o c.U fun p q => c.co e p r q s) + (((S2 c.M fun r s => 2 * (I2 (tt c.M c.o fun p q => d.z p r q s)) (d.uo r s) - ((WW 1) (d.uo r s)) (d.uo r s)) + 2 * S4 c.M fun p q r s => (d.t2 p r q s + zeta c.M c.m c.o c.U (fun p q => d.z p r q s) (d.uo r s) p q) * c.co e p r q s) + 2 * S2 c.M fun r s => d.Y r s * (I2 (E r s)) (d.Z r s)) ≤ ((VI 0 1) ((pm s12) f)) ((pm s12) f)
  rw [S2_ext (f := fun q s => d.Y q s * _) c.hm fun q s h => by simp [d.hY q s h], S4_b] at v1
  --> v1 : … + ((… + 2 * S4 c.M fun p q r s => (d.t2 p q r s + zeta c.M c.m c.o c.U (fun p q_1 => d.z p q q_1 s) (d.uo q s) p r) * c.co e p q r s) + 2 * S2 c.m fun q s => d.Y q s * (I2 (E q s)) (d.Z q s)) ≤ …
  have v2 := c.twoS e f d.z d.us d.hz.s hf E' hE' (fun r s => tt c.M c.o fun p q => d.us p q r s) hn
  simp only [sub_self, map_zero, show (S2 c.M fun _ _ => 0) = 0 by simp [S2]] at v2
  have o1 : (S3 n fun q r s => qf c.m c.A (fun p => c.co e p q r s) (fun p => c.co e p q r s) + d.θ * c.nu e q r s +
      if q < c.M ∧ r < c.M ∧ s < c.M then d.L1 q r s + 2 * ∑ p ∈ range c.M, d.t1 p q r s * c.co e p q r s else 0) ≤
      S3 n fun q r s => NN 1 (-1) c.κ (c.fib f q r s) (c.fib f q r s) := S3_le fun q _ r _ s _ => by
    --> q : ℕ;  x✝² : q < n;  r : ℕ;  x✝¹ : r < n;  s : ℕ;  x✝ : s < n
    --> ⊢ ((qf c.m c.A (fun p => c.co e p q r s) fun p => c.co e p q r s) + d.θ * c.nu e q r s + if q < c.M ∧ r < c.M ∧ s < c.M then d.L1 q r s + 2 * ∑ p ∈ range c.M, d.t1 p q r s * c.co e p q r s else 0) ≤ …
    rw [show c.fib f q r s = c.fib e q r s + lc c.M c.o fun p => d.z p q r s from c.cf_ext fun p => by
      --> p : ℕ  ⊢ (c.cf p) (c.fib f q r s) = (c.cf p) (c.fib e q r s + lc c.M c.o fun p => d.z p q r s)
      rw [map_add, c.cf_fib, c.cf_fib, hf, c.cf_lc le_rfl]; have := d.hz.s p q r s; grind, bil_sq _ (NN_symm _ _ _)]
    --> ⊢ … ≤ ((NN 1 (-1) c.κ) (c.fib e q r s)) (c.fib e q r s) + 2 * ((NN 1 (-1) c.κ) (c.fib e q r s)) (lc c.M c.o fun p => d.z p q r s) + ((NN 1 (-1) c.κ) (lc c.M c.o fun p => d.z p q r s)) (lc c.M c.o fun p => d.z p q r s)
    have a := c.h1' e q r s
    --> a : (qf c.m c.A (fun p => c.co e p q r s) fun p => c.co e p q r s) + c.nu e q r s ≤ ((NN 1 (-1) c.κ) (c.fib e q r s)) (c.fib e q r s)
    split_ifs with k
    --> k : q < c.M ∧ r < c.M ∧ s < c.M  ⊢ … + (d.L1 q r s + …) ≤ …
    · have := d.one q k.1 r k.2.1 s k.2.2 (c.fib e q r s)
      --> this : d.L1 q r s + 2 * ∑ p ∈ range c.M, d.t1 p q r s * (II (c.fib e q r s)) (c.o p) ≤ (1 - d.θ) * (c.N (Qp c.m c.o c.L (c.fib e q r s))) (Qp c.m c.o c.L (c.fib e q r s)) + 2 * ((NN 1 (-1) c.κ) (c.fib e q r s)) (lc c.M c.o fun p => d.z p q r s) + ((NN 1 (-1) c.κ) (lc c.M c.o fun p => d.z p q r s)) (lc c.M c.o fun p => d.z p q r s)
      rw [scongr fun p hp => by rw [c.cf_II hp, c.cf_fib], ← Q, ← nu] at this; /-> this : d.L1 q r s + 2 * ∑ i ∈ range c.M, d.t1 i q r s * c.co e i q r s ≤ (1 - d.θ) * c.nu e q r s + … + … -/ linarith
    --> k : ¬(q < c.M ∧ r < c.M ∧ s < c.M)
    --> ⊢ (qf c.m c.A (fun p => c.co e p q r s) fun p => c.co e p q r s) + d.θ * c.nu e q r s + 0 ≤ ((NN 1 (-1) c.κ) (c.fib e q r s)) (c.fib e q r s) + 2 * ((NN 1 (-1) c.κ) (c.fib e q r s)) (lc c.M c.o fun p => d.z p q r s) + ((NN 1 (-1) c.κ) (lc c.M c.o fun p => d.z p q r s)) (lc c.M c.o fun p => d.z p q r s)
    · rw [show (lc c.M c.o fun p => d.z p q r s) = 0 by simp [lc, fun p => d.hz.s p q r s (by omega)]]
      --> ⊢ … ≤ … + 2 * ((NN 1 (-1) c.κ) (c.fib e q r s)) 0 + ((NN 1 (-1) c.κ) 0) 0
      simp only [map_zero]; /-> ⊢ … ≤ … + 2 * 0 + 0 -/ nlinarith [show 0 ≤ c.nu e q r s from c.hN _, d.θ1]
  rw [S3_add, S3_add, S3_mul, S3_ext (f := fun _ _ _ => ite _ _ _) hn fun q r s h => if_neg (by omega),
    show S3 c.M _ = S3 c.M fun q r s => d.L1 q r s + 2 * ∑ p ∈ range c.M, d.t1 p q r s * c.co e p q r s from
      scongr fun q a => S2_congr fun r b s k => if_pos ⟨a, b, k⟩, S3_add, S3_mul, ← S4_3] at o1
  --> o1 : (S3 n fun q r s => qf c.m c.A (fun p => c.co e p q r s) fun p => c.co e p q r s) + d.θ * S3 n (c.nu e) + (S3 c.M d.L1 + 2 * S4 c.M fun p q r s => d.t1 p q r s * c.co e p q r s) ≤ …
  have z1 : 0 ≤ S2 c.m fun q s => 2 * (d.Y q s * ∑ r ∈ range n, c.be (d.Z q s) r (c.Q (c.fib e q r s))) +
      2 * (d.Y q s * ∑ r ∈ range c.m, c.be (d.Z q s) r (lc c.m (fun j => c.Q (c.fib e q j s)) (c.L r))) +
      d.θ * (∑ r ∈ range n, c.nu e q r s + ∑ r ∈ Ico c.m n, c.nu e q r s) + d.Y q s ^ 2 * ((d.Kt q s / 2 + c.om * d.Kl q s) / d.θ) := by
    refine sum_nonneg fun q hq => sum_nonneg fun s hs => ?_
    --> q : ℕ;  hq : q ∈ range c.m;  s : ℕ;  hs : s ∈ range c.m  ⊢ 0 ≤ (fun q s => …) q s
    obtain ⟨-, -, h⟩ := d.hZ q (mem_range.1 hq) s (mem_range.1 hs)
    --> h : ZOk c.m c.o c.K (d.Z q s) (d.Kt q s) (d.Kl q s)
    simp only [← sum_range_add_sum_Ico _ mn, nu]
    --> ⊢ 0 ≤ 2 * (d.Y q s * (∑ r ∈ range c.m, … + ∑ r ∈ Ico c.m n, (c.be (d.Z q s) r) (c.Q (c.fib e q r s)))) + … + d.θ * (∑ r ∈ range c.m, (c.N (c.Q (c.fib e q r s))) (c.Q (c.fib e q r s)) + ∑ r ∈ Ico c.m n, (c.N (c.Q (c.fib e q r s))) (c.Q (c.fib e q r s)) + ∑ r ∈ Ico c.m n, (c.N (c.Q (c.fib e q r s))) (c.Q (c.fib e q r s))) + …
    have k1 := (c.z_bd h (div_pos d.hθ c.hom) (d.Y q s) fun r => c.Q (c.fib e q r s) + lc c.m (fun j => c.Q (c.fib e q j s)) (c.L r)).1
    --> k1 : 0 ≤ 2 * d.Y q s * ∑ r ∈ range c.m, (c.be (d.Z q s) r) (c.Q (c.fib e q r s) + lc c.m (fun j => c.Q (c.fib e q j s)) (c.L r)) + d.θ / c.om * ∑ r ∈ range c.m, (c.N (c.Q (c.fib e q r s) + lc c.m (fun j => c.Q (c.fib e q j s)) (c.L r))) (c.Q (c.fib e q r s) + lc c.m (fun j => c.Q (c.fib e q j s)) (c.L r)) + d.Y q s ^ 2 / (d.θ / c.om) * d.Kl q s
    have k2 := mul_le_mul_of_nonneg_left (c.hL fun r => c.Q (c.fib e q r s)) (div_pos d.hθ c.hom).le
    --> k2 : d.θ / c.om * ∑ r ∈ range c.m, (c.N (c.Q (c.fib e q r s) + lc c.m (fun r => c.Q (c.fib e q r s)) (c.L r))) (c.Q (c.fib e q r s) + lc c.m (fun r => c.Q (c.fib e q r s)) (c.L r)) ≤ d.θ / c.om * (c.om * ∑ r ∈ range c.m, (c.N (c.Q (c.fib e q r s))) (c.Q (c.fib e q r s)))
    rw [← mul_assoc, div_mul_cancel₀ _ c.hom.ne'] at k2
    --> k2 : d.θ / c.om * ∑ r ∈ range c.m, (c.N (c.Q (c.fib e q r s) + lc c.m (fun r => c.Q (c.fib e q r s)) (c.L r))) (c.Q (c.fib e q r s) + lc c.m (fun r => c.Q (c.fib e q r s)) (c.L r)) ≤ d.θ * ∑ r ∈ range c.m, (c.N (c.Q (c.fib e q r s))) (c.Q (c.fib e q r s))
    simp only [map_add (c.be _ _), sum_add_distrib, div_div_eq_mul_div] at k1
    --> k1 : 0 ≤ 2 * d.Y q s * (∑ x ∈ range c.m, (c.be (d.Z q s) x) (c.Q (c.fib e q x s)) + ∑ x ∈ range c.m, (c.be (d.Z q s) x) (lc c.m (fun j => c.Q (c.fib e q j s)) (c.L x))) + … + d.Y q s ^ 2 * c.om / d.θ * d.Kl q s
    linear_combination k1 + k2 +
      (c.z_bd h (mul_pos two_pos d.hθ) (d.Y q s) fun r => c.Q (c.fib e q r s)).2 (Ico c.m n)
  rw [S2_add, S2_add, S2_add, S2_mul, S2_mul, S2_mul] at z1
  --> z1 : 0 ≤ (((2 * S2 c.m fun q s => d.Y q s * …) + 2 * S2 c.m fun q s => d.Y q s * …) + d.θ * S2 c.m fun q s => ∑ r ∈ range n, c.nu e q r s + ∑ r ∈ Ico c.m n, c.nu e q r s) + S2 c.m fun q s => …
  have z2 : (S2 c.m fun q s => ∑ r ∈ range n, c.nu e q r s + ∑ r ∈ Ico c.m n, c.nu e q r s) ≤ S3 n (c.nu e) := by
    have n0 : ∀ q (a b : Finset ℕ), 0 ≤ ∑ r ∈ a, ∑ s ∈ b, c.nu e q r s := fun _ _ _ => sum_nonneg fun _ _ => sum_nonneg fun _ _ => c.hN _
    refine le_trans (sle fun q _ => ?_) (sum_le_sum_of_subset_of_nonneg (range_subset_range.2 mn) fun q _ _ => n0 q _ _)
    --> q : ℕ;  x✝ : q < c.m
    --> ⊢ ∑ q_1 ∈ range c.m, (fun q s => …) q q_1 ≤ ∑ q_1 ∈ range n, ∑ r ∈ range n, c.nu e q q_1 r
    have sy : ∀ r s, c.nu e q r s = c.nu e q s r := fun r s => by
      --> r s : ℕ  ⊢ c.nu e q r s = c.nu e q s r
      rw [nu, show c.fib e q r s = -c.fib e q s r from c.cf_ext fun p => by rw [map_neg, c.cf_fib, c.cf_fib, he.c],
        show ∀ g, c.Q (-g) = -c.Q g from fun g => by simp [Q, Qp, lc]; /-> g : Sch  ⊢ -g + ∑ x ∈ range c.m, (∑ x_1 ∈ range c.m, c.L x x_1 * (II g) (c.o x_1)) • c.o x = ∑ x ∈ range c.m, (∑ j ∈ range c.m, c.L x j * (II g) (c.o j)) • c.o x - g -/ abel]
      --> ⊢ (c.N (-c.Q (c.fib e q s r))) (-c.Q (c.fib e q s r)) = c.nu e q s r
      simp [nu]
    rw [sum_add_distrib, ← sum_range_add_sum_Ico (fun r => ∑ s ∈ range n, c.nu e q r s) mn]
    --> ⊢ ∑ x ∈ range c.m, ∑ r ∈ range n, c.nu e q r x + ∑ x ∈ range c.m, ∑ r ∈ Ico c.m n, c.nu e q r x ≤ ∑ k ∈ range c.m, ∑ s ∈ range n, c.nu e q k s + ∑ k ∈ Ico c.m n, ∑ s ∈ range n, c.nu e q k s
    refine add_le_add (le_of_eq (scongr fun _ _ => scongr fun _ _ => sy _ _)) ?_
    --> ⊢ ∑ x ∈ range c.m, ∑ r ∈ Ico c.m n, c.nu e q r x ≤ ∑ k ∈ Ico c.m n, ∑ s ∈ range n, c.nu e q k s
    rw [sum_comm]; /-> ⊢ ∑ y ∈ Ico c.m n, ∑ x ∈ range c.m, c.nu e q y x ≤ ∑ k ∈ Ico c.m n, ∑ s ∈ range n, c.nu e q k s -/ exact sum_le_sum fun r _ => sum_le_sum_of_subset_of_nonneg (range_subset_range.2 mn) fun _ _ _ => c.hN _
  have := mul_le_mul_of_nonneg_left z2 d.hθ.le
  --> this : (d.θ * S2 c.m fun q s => ∑ r ∈ range n, c.nu e q r s + ∑ r ∈ Ico c.m n, c.nu e q r s) ≤ d.θ * S3 n (c.nu e)
  simp only [tT, add_mul, mul_assoc, S4_add, S4_mul, FG, LT, LK, AN, ZP] at v1 v2 ⊢
  --> v1 : … + (… + 2 * ((S4 c.M fun p q r s => d.t2 p q r s * c.co e p q r s) + S4 c.M fun p q r s => … * c.co e p q r s) + …) ≤ …
  --> ⊢ (long)
  linarith

lemma lower {e f : SX} (he : Anti (c.co e)) (hf : ∀ p q r s, c.co f p q r s = c.co e p q r s + d.z p q r s) :
    ∃ X : ℕ → ℝ, Tendsto X atTop (𝓝 (En f f - c.E * I4 f f)) ∧ ∀ n ≥ c.M,
    (S4 n fun p q r s => c.wt p q r s * c.co e p q r s ^ 2) + 2 * LT d +
      (S4 c.M fun p q r s => 2 * (Sy (-1) (tT d) p q r s * c.co e p q r s) +
        -(4 * c.κ + c.E) * (d.z p q r s * (2 * c.co e p q r s + d.z p q r s))) ≤ X n := by
  have fa : Anti (c.co f) := ⟨fun p q r s => by rw [hf, hf, he.a, d.hz.a.a]; ring, fun p q r s => by rw [hf, hf, he.c, d.hz.a.c]; /-> p q r s : ℕ  ⊢ -c.co e p q r s + -d.z p q r s = -(c.co e p q r s + d.z p q r s) -/ ring⟩
  obtain ⟨X, a, b⟩ := half d he hf
  --> X : ℕ → ℝ;  a : Tendsto X atTop (𝓝 (JJ f + 2 * c.κ * (I4 f) f + 4 * LK d e - 4 * LK d ((pm sfl) e)))
  --> b : ∀ n ≥ c.M, (FG c.m c.A (Wform c.m c.o c.U) n (c.co e) + LT d + 2 * S4 c.M fun p q r s => tT d p q r s * c.co e p q r s) ≤ X n
  obtain ⟨X', a', b'⟩ := half d (e := pm sfl e) (f := pm sfl f) (by rw [c.co_f]; exact he.fl) fun p q r s => by
    --> p q r s : ℕ  ⊢ c.co ((pm sfl) f) p q r s = c.co ((pm sfl) e) p q r s + d.z p q r s
    rw [← d.hz.f]; /-> ⊢ c.co ((pm sfl) f) p q r s = c.co ((pm sfl) e) p q r s + fl d.z p q r s -/ simp only [c.co_f, fl, hf]
  --> X' : ℕ → ℝ
  --> a' : Tendsto X' atTop (𝓝 (JJ ((pm sfl) f) + 2 * c.κ * (I4 ((pm sfl) f)) ((pm sfl) f) + 4 * LK d ((pm sfl) e) - 4 * LK d ((pm sfl) ((pm sfl) e))))
  --> b' : ∀ n ≥ c.M, (FG c.m c.A (Wform c.m c.o c.U) n (c.co ((pm sfl) e)) + LT d + 2 * S4 c.M fun p q r s => tT d p q r s * c.co ((pm sfl) e) p q r s) ≤ X' n
  rw [show pm sfl (pm sfl e) = e from c.co_ext (by simp [c.co_f, fl]), I4_pm] at a'
  --> a' : Tendsto X' atTop (𝓝 (JJ ((pm sfl) f) + 2 * c.κ * (I4 f) f + 4 * LK d ((pm sfl) e) - 4 * LK d e))
  refine ⟨fun n => X n + X' n - (4 * c.κ + c.E) * S4 n fun p q r s => c.co f p q r s ^ 2, ?_, fun n hn => ?_⟩
  --> ⊢ Tendsto (fun n => X n + X' n - (4 * c.κ + c.E) * S4 n fun p q r s => c.co f p q r s ^ 2) atTop (𝓝 ((En f) f - c.E * (I4 f) f))
  · convert (a.add a').sub ((S4_tend (f := fun p q r s => c.co f p q r s ^ 2) (c.co_sum f)).const_mul _) using 2
    --> ⊢ (En f) f - c.E * (I4 f) f = JJ f + 2 * c.κ * (I4 f) f + 4 * LK d e - 4 * LK d ((pm sfl) e) + (JJ ((pm sfl) f) + 2 * c.κ * (I4 f) f + 4 * LK d ((pm sfl) e) - 4 * LK d e) - (4 * c.κ + c.E) * (I4 f) f
    rw [En_JJ (c.anti_iff.2 fa)]; /-> ⊢ JJ f + JJ ((pm sfl) f) - c.E * (I4 f) f = … -/ ring
  --> n : ℕ;  hn : n ≥ c.M
  --> ⊢ … ≤ (fun n => X n + X' n - (4 * c.κ + c.E) * S4 n fun p q r s => c.co f p q r s ^ 2) n
  have g := c.h2 n (c.hm.trans hn) _ he
  --> g : (S4 n fun p q r s => (c.wt p q r s + (4 * c.κ + c.E)) * c.co e p q r s ^ 2) ≤ FG c.m c.A (Wform c.m c.o c.U) n (c.co e) + FG c.m c.A (Wform c.m c.o c.U) n (fl (c.co e))
  have b := b n hn; have b' := b' n hn
  --> b : (FG c.m c.A (Wform c.m c.o c.U) n (c.co e) + LT d + 2 * S4 c.M fun p q r s => tT d p q r s * c.co e p q r s) ≤ X n
  --> b' : (FG c.m c.A (Wform c.m c.o c.U) n (c.co ((pm sfl) e)) + LT d + 2 * S4 c.M fun p q r s => tT d p q r s * c.co ((pm sfl) e) p q r s) ≤ X' n
  rw [c.co_f] at b'
  --> b' : (FG c.m c.A (Wform c.m c.o c.U) n (fl (c.co e)) + LT d + 2 * S4 c.M fun p q r s => tT d p q r s * fl (c.co e) p q r s) ≤ X' n
  simp only [show ∀ p q r s, fl (c.co e) p q r s = c.co e r s p q from fun _ _ _ _ => rfl] at b'
  --> b' : (… + 2 * S4 c.M fun p q r s => tT d p q r s * c.co e r s p q) ≤ X' n
  rw [S4_add, S4_mul, S4_mul, Sy_sum (by norm_num) (fun p q r s => by rw [he.a]; ring) (fun p q r s => by rw [he.c]; /-> p q r s : ℕ  ⊢ -c.co e p q r s = -1 * c.co e p q r s -/ ring),
    ← S4_ext (f := fun p q r s => d.z p q r s * _) hn fun p q r s h => by simp [d.hz.s p q r s h]]
  --> ⊢ … + (2 * ((S4 c.M fun p q r s => tT d p q r s * c.co e p q r s) + S4 c.M fun p q r s => tT d p q r s * c.co e r s p q) + -(4 * c.κ + c.E) * S4 n fun p q r s => d.z p q r s * (2 * c.co e p q r s + d.z p q r s)) ≤ …
  simp only [add_mul (c.wt _ _ _ _), S4_add, S4_mul] at g
  --> g : ((S4 n fun p q r s => c.wt p q r s * c.co e p q r s ^ 2) + (4 * c.κ + c.E) * S4 n fun p q r s => c.co e p q r s ^ 2) ≤ …
  simp only [hf, show ∀ a b : ℝ, (a + b) ^ 2 = a ^ 2 + b * (2 * a + b) from fun _ _ => by ring, S4_add]
  --> ⊢ … ≤ X n + X' n - (4 * c.κ + c.E) * ((S4 n fun p q r s => c.co e p q r s ^ 2) + S4 n fun p q r s => d.z p q r s * (2 * c.co e p q r s + d.z p q r s))
  linarith

variable (c)
lemma lower0 {e : SX} (he : e ∈ PS) {g : ℝ} (h : ∀ p q r s, c.co e p q r s = 0 ∨ g ≤ c.wt p q r s) :
    (g + c.E) * I4 e e ≤ En e e := by
  have t0 : ∀ n, tt n c.o (fun _ _ => 0) = 0 := by simp [tt]
  --> t0 : ∀ (n : ℕ), (tt n c.o fun x x_1 => 0) = 0
  let d : Cert c.M c.m c.o c.N c.K c.κ c.L := ⟨1, one_pos, le_rfl, fun _ _ _ _ => 0, ⟨fun _ _ _ _ _ => rfl, ⟨by simp, by simp⟩, rfl⟩,
    fun _ _ _ _ => 0, fun _ _ _ => 0, by simp [lc], fun _ _ _ _ => 0, fun _ _ _ _ => 0, fun _ _ => 0, fun _ _ => 0, fun _ _ => 0,
    fun _ _ => 0, fun _ _ => 0, by simp, fun _ _ _ _ => ⟨rfl, rfl, by simp, by simp, ⟨0, by simp⟩, ⟨0, by simp⟩⟩, by simp [t0]⟩
  obtain ⟨X, a, b⟩ := lower d (f := e) (c.anti_iff.1 he) (by simp [d])
  --> X : ℕ → ℝ;  a : Tendsto X atTop (𝓝 ((En e) e - c.E * (I4 e) e))
  --> b : ∀ n ≥ c.M, ((S4 n fun p q r s => c.wt p q r s * c.co e p q r s ^ 2) + 2 * LT d + S4 c.M fun p q r s => 2 * (Sy (-1) (tT d) p q r s * c.co e p q r s) + -(4 * c.κ + c.E) * (d.z p q r s * (2 * c.co e p q r s + d.z p q r s))) ≤ X n
  have := le_of_tendsto_of_tendsto ((S4_tend (f := fun p q r s => c.co e p q r s ^ 2) (c.co_sum e)).const_mul g) a (by
    --> ⊢ (fun x => g * S4 x fun p q r s => c.co e p q r s ^ 2) ≤ᶠ[atTop] X
    filter_upwards [eventually_ge_atTop c.M] with n hn
    --> n : ℕ;  hn : c.M ≤ n  ⊢ (g * S4 n fun p q r s => c.co e p q r s ^ 2) ≤ X n
    refine le_trans ?_ (b n hn)
    --> ⊢ … ≤ (S4 n fun p q r s => c.wt p q r s * c.co e p q r s ^ 2) + 2 * LT d + S4 c.M fun p q r s => 2 * (Sy (-1) (tT d) p q r s * c.co e p q r s) + -(4 * c.κ + c.E) * (d.z p q r s * (2 * c.co e p q r s + d.z p q r s))
    rw [show LT d = 0 by simp [LT, d, t0, S2, S3], show S4 c.M _ = 0 by simp [Sy, tT, d, zeta, t0, S4], ← S4_mul, mul_zero, add_zero, add_zero]
    --> ⊢ (S4 n fun p q r s => g * c.co e p q r s ^ 2) ≤ S4 n fun p q r s => c.wt p q r s * c.co e p q r s ^ 2
    exact S4_le fun p q r s => by rcases h p q r s with h | h; simp [h]; /-> p q r s : ℕ;  h : g ≤ c.wt p q r s  ⊢ g * c.co e p q r s ^ 2 ≤ c.wt p q r s * c.co e p q r s ^ 2 -/ gcongr)
  --> this : g * (I4 e) e ≤ (En e) e - c.E * (I4 e) e
  linarith

def Bnd (c : Ctx) (G : T4) (y : SX) (E : ℝ) : Prop := ∀ ψ ∈ PS, c.co ψ 0 1 0 1 = 1 / 2 → ∀ E0 ≤ E, ∀ δ > 0, ∀ᶠ n in atTop,
  (S4 n fun p q r s => G p q r s * c.co ψ p q r s ^ 2) ≤ En (ψ - y) (ψ - y) - E0 * I4 (ψ - y) (ψ - y) - (En y y - E0 * I4 y y) + δ

variable {c}
lemma side {G : T4} {y : SX} (hy : y ∈ PS) (sy : Supp c.M (c.co y)) (h0 : c.co y 0 1 0 1 + d.z 0 1 0 1 = 1 / 2)
    (hn : I4 y y ≤ 4 * d.z 0 1 0 1 ^ 2) (hG : ∀ C, Anti C → C 0 1 0 1 = 0 → ∀ p q r s, C p q r s = 0 ∨ G p q r s ≤ c.wt p q r s)
    (h : ∀ C, Anti C → C 0 1 0 1 = 0 → En y y - c.E * I4 y y ≤ 2 * LT d + S4 c.M fun p q r s =>
      (2 * (Sy (-1) (tT d) p q r s * C p q r s) + -(4 * c.κ + c.E) * (d.z p q r s * (2 * C p q r s + d.z p q r s))) +
      (c.wt p q r s * C p q r s ^ 2 + -1 * (G p q r s * (C p q r s + c.co y p q r s + d.z p q r s) ^ 2))) : Bnd c.toCtx G y c.E := by
  intro ψ hψ p0 E0 hE δ hδ
  --> ψ : SX;  hψ : ψ ∈ PS;  p0 : c.co ψ 0 1 0 1 = 1 / 2;  E0 : ℝ;  hE : E0 ≤ c.E;  δ : ℝ;  hδ : δ > 0
  --> ⊢ ∀ᶠ (n : ℕ) in atTop, (S4 n fun p q r s => G p q r s * c.co ψ p q r s ^ 2) ≤ (En (ψ - y)) (ψ - y) - E0 * (I4 (ψ - y)) (ψ - y) - ((En y) y - E0 * (I4 y) y) + δ
  obtain ⟨z, hz⟩ := c.exists_co d.hz.s
  --> z : SX;  hz : c.co z = d.z
  have hf := PS.sub_mem hψ hy
  --> hf : ψ - y ∈ PS
  have he := c.anti_iff.1 (PS.sub_mem hf (c.anti_iff.2 (hz ▸ d.hz.a)))
  --> he : Anti (c.co (ψ - y - z))
  have e0 : c.co (ψ - y - z) 0 1 0 1 = 0 := by simp only [c.co_sub, hz]; /-> ⊢ c.co ψ 0 1 0 1 - c.co y 0 1 0 1 - d.z 0 1 0 1 = 0 -/ linarith
  obtain ⟨X, a, b⟩ := lower d (f := ψ - y) he (by simp [c.co_sub, hz])
  --> X : ℕ → ℝ;  a : Tendsto X atTop (𝓝 ((En (ψ - y)) (ψ - y) - c.E * (I4 (ψ - y)) (ψ - y)))
  --> b : ∀ n ≥ c.M, ((S4 n fun p q r s => c.wt p q r s * c.co (ψ - y - z) p q r s ^ 2) + 2 * LT d + S4 c.M fun p q r s => 2 * (Sy (-1) (tT d) p q r s * c.co (ψ - y - z) p q r s) + -(4 * c.κ + c.E) * (d.z p q r s * (2 * c.co (ψ - y - z) p q r s + d.z p q r s))) ≤ X n
  have e : ∀ p q r s, c.co ψ p q r s = c.co (ψ - y - z) p q r s + c.co y p q r s + d.z p q r s := fun p q r s => by
    --> p q r s : ℕ  ⊢ c.co ψ p q r s = c.co (ψ - y - z) p q r s + c.co y p q r s + d.z p q r s
    simp only [c.co_sub, hz]; /-> ⊢ c.co ψ p q r s = c.co ψ p q r s - c.co y p q r s - d.z p q r s + c.co y p q r s + d.z p q r s -/ ring
  have nf : 4 * d.z 0 1 0 1 ^ 2 ≤ I4 (ψ - y) (ψ - y) := by
    refine le_of_eq_of_le ?_ (sum_le_hasSum {((1, 0, 1), 0), ((0, 0, 1), 1), ((1, 1, 0), 0), ((0, 1, 0), 1)} (fun _ _ => sq_nonneg _) (c.co_sum _))
    --> ⊢ 4 * d.z 0 1 0 1 ^ 2 = ∑ i ∈ {((1, 0, 1), 0), ((0, 0, 1), 1), ((1, 1, 0), 0), ((0, 1, 0), 1)}, c.co (ψ - y) i.2 i.1.1 i.1.2.1 i.1.2.2 ^ 2
    have A := c.anti_iff.1 hf
    --> A : Anti (c.co (ψ - y))
    simp [A.a 0 1, A.c _ _ 0 1]; rw [c.co_sub, p0, ← h0]; /-> ⊢ 4 * d.z 0 1 0 1 ^ 2 = (c.co y 0 1 0 1 + d.z 0 1 0 1 - c.co y 0 1 0 1) ^ 2 + ((c.co y 0 1 0 1 + d.z 0 1 0 1 - c.co y 0 1 0 1) ^ 2 + ((c.co y 0 1 0 1 + d.z 0 1 0 1 - c.co y 0 1 0 1) ^ 2 + (c.co y 0 1 0 1 + d.z 0 1 0 1 - c.co y 0 1 0 1) ^ 2)) -/ ring
  generalize c.co (ψ - y - z) = C at *
  --> C : T4;  he : Anti C;  e0 : C 0 1 0 1 = 0
  --> b : ∀ n ≥ c.M, ((S4 n fun p q r s => c.wt p q r s * C p q r s ^ 2) + 2 * LT d + S4 c.M fun p q r s => 2 * (Sy (-1) (tT d) p q r s * C p q r s) + -(4 * c.κ + c.E) * (d.z p q r s * (2 * C p q r s + d.z p q r s))) ≤ X n
  --> e : ∀ (p q r s : ℕ), c.co ψ p q r s = C p q r s + c.co y p q r s + d.z p q r s
  filter_upwards [eventually_ge_atTop c.M, a.eventually_le_const (lt_add_of_pos_right _ hδ)] with n hn k
  --> n : ℕ;  hn : c.M ≤ n;  k : X n ≤ (En (ψ - y)) (ψ - y) - c.E * (I4 (ψ - y)) (ψ - y) + δ
  have h := h C he e0
  --> h : (En y) y - c.E * (I4 y) y ≤ 2 * LT d + S4 c.M fun p q r s => 2 * (Sy (-1) (tT d) p q r s * C p q r s) + -(4 * c.κ + c.E) * (d.z p q r s * (2 * C p q r s + d.z p q r s)) + (c.wt p q r s * C p q r s ^ 2 + -1 * (G p q r s * (C p q r s + c.co y p q r s + d.z p q r s) ^ 2))
  have m : (S4 c.M fun p q r s => c.wt p q r s * C p q r s ^ 2 + -1 * (G p q r s * (C p q r s + c.co y p q r s + d.z p q r s) ^ 2)) ≤
      S4 n fun p q r s => c.wt p q r s * C p q r s ^ 2 + -1 * (G p q r s * (C p q r s + c.co y p q r s + d.z p q r s) ^ 2) := by
    simp only [S4, ← sum_product']
    refine sum_le_sum_of_subset_of_nonneg (by gcongr) fun i _ hi => ?_
    --> i : ℕ × ℕ × ℕ × ℕ;  x✝ : i ∈ range n ×ˢ range n ×ˢ range n ×ˢ range n
    --> hi : i ∉ range c.M ×ˢ range c.M ×ˢ range c.M ×ˢ range c.M
    --> ⊢ 0 ≤ c.wt i.1 i.2.1 i.2.2.1 i.2.2.2 * C i.1 i.2.1 i.2.2.1 i.2.2.2 ^ 2 + -1 * (G i.1 i.2.1 i.2.2.1 i.2.2.2 * (C i.1 i.2.1 i.2.2.1 i.2.2.2 + c.co y i.1 i.2.1 i.2.2.1 i.2.2.2 + d.z i.1 i.2.1 i.2.2.1 i.2.2.2) ^ 2)
    rw [sy _ _ _ _ (by simp at hi; omega), d.hz.s _ _ _ _ (by simp at hi; /-> hi : i.1 < c.M → i.2.1 < c.M → i.2.2.1 < c.M → c.M ≤ i.2.2.2  ⊢ c.M ≤ i.1 ∨ c.M ≤ i.2.1 ∨ c.M ≤ i.2.2.1 ∨ c.M ≤ i.2.2.2 -/ omega)]
    --> ⊢ 0 ≤ … + -1 * (G i.1 i.2.1 i.2.2.1 i.2.2.2 * (C i.1 i.2.1 i.2.2.1 i.2.2.2 + 0 + 0) ^ 2)
    rcases hG C he e0 i.1 i.2.1 i.2.2.1 i.2.2.2 with h | h
    --> h : C i.1 i.2.1 i.2.2.1 i.2.2.2 = 0
    · simp [h]
    --> h : G i.1 i.2.1 i.2.2.1 i.2.2.2 ≤ c.wt i.1 i.2.1 i.2.2.1 i.2.2.2
    · nlinarith [sq_nonneg (C i.1 i.2.1 i.2.2.1 i.2.2.2)]
  rw [S4_add n, S4_mul] at m; rw [S4_add] at h
  --> h : (En y) y - c.E * (I4 y) y ≤ 2 * LT d + ((S4 c.M fun p q r s => …) + S4 c.M fun p q r s => c.wt p q r s * C p q r s ^ 2 + …)
  --> m : … ≤ (S4 n fun p q r s => c.wt p q r s * C p q r s ^ 2) + -1 * S4 n fun p q r s => G p q r s * …
  simp only [e]; /-> ⊢ (S4 n fun p q r s => G p q r s * (C p q r s + c.co y p q r s + d.z p q r s) ^ 2) ≤ … -/ nlinarith [b n hn]
end Gap

lemma near (c : Ctx) {G : T4} {y : SX} {E E0 : ℝ} (h : Gap.Bnd c G y E) (hy : y ∈ PS) (hE : E0 ≤ E)
    (h0 : ∀ f ∈ PS, E0 * I4 f f ≤ En f f) {δ : ℝ} (hδ : 0 < δ) : ∃ ε > 0, ∀ f ∈ PS, I4 f f = 1 → En f f ≤ E0 + ε →
    c.co f 0 1 0 1 ≠ 0 → ∀ᶠ n in atTop, (S4 n fun p q r s => G p q r s * c.co f p q r s ^ 2) ≤ δ := by
  obtain ⟨t, t0, ht⟩ := exists_pos_mul_lt (show 0 < δ / 12 by positivity) (En y y - E0 * I4 y y)
  --> t : ℝ;  t0 : 0 < t;  ht : ((En y) y - E0 * (I4 y) y) * t < δ / 12
  refine ⟨δ / 3 / (1 + 1 / t), by positivity, fun f hf n1 en ne => ?_⟩
  --> f : SX;  hf : f ∈ PS;  n1 : (I4 f) f = 1;  en : (En f) f ≤ E0 + δ / 3 / (1 + 1 / t)
  --> ne : c.co f 0 1 0 1 ≠ 0
  have a1 := le_hasSum (c.co_sum f) ((1, 0, 1), 0) fun _ _ => sq_nonneg _
  --> a1 : c.co f ((1, 0, 1), 0).2 ((1, 0, 1), 0).1.1 ((1, 0, 1), 0).1.2.1 ((1, 0, 1), 0).1.2.2 ^ 2 ≤ (I4 f) f
  obtain ⟨a, ha⟩ : ∃ a, c.co f 0 1 0 1 = a / 2 := ⟨2 * c.co f 0 1 0 1, by ring⟩
  have a0 : a ≠ 0 := by rintro rfl; /-> ha : c.co f 0 1 0 1 = 0 / 2  ⊢ False -/ simp [ha] at ne
  obtain ⟨g, rfl⟩ : ∃ g, f = a • g := ⟨a⁻¹ • f, by simp [a0]⟩
  --> ⊢ ∀ᶠ (n : ℕ) in atTop, (S4 n fun p q r s => G p q r s * c.co (a • g) p q r s ^ 2) ≤ δ
  have hg := (PS.smul_mem_iff a0).1 hf
  --> hg : g ∈ PS
  filter_upwards [h g hg (by rw [c.co_smul] at ha; exact mul_left_cancel₀ a0 (by linarith)) E0 hE (δ / 3 / a ^ 2) (by positivity)] with n k
  --> n : ℕ
  --> k : (S4 n fun p q r s => G p q r s * c.co g p q r s ^ 2) ≤ (En (g - y)) (g - y) - E0 * (I4 (g - y)) (g - y) - ((En y) y - E0 * (I4 y) y) + δ / 3 / a ^ 2
  have p := h0 _ (PS.add_mem hg (PS.smul_mem t hy))
  --> p : E0 * (I4 (g + t • y)) (g + t • y) ≤ (En (g + t • y)) (g + t • y)
  simp only [ha, n1] at a1
  --> a1 : (a / 2) ^ 2 ≤ 1
  simp only [c.co_smul, mul_pow, mul_left_comm _ (a ^ 2), S4_mul]
  --> ⊢ (a ^ 2 * S4 n fun p q r s => G p q r s * c.co g p q r s ^ 2) ≤ δ
  simp only [map_add, map_sub, map_smul, LinearMap.add_apply, LinearMap.sub_apply, LinearMap.smul_apply, smul_eq_mul] at p k n1 en
  --> p : E0 * ((I4 g) g + t * (I4 y) g + t * ((I4 g) y + t * (I4 y) y)) ≤ (En g) g + t * (En y) g + t * ((En g) y + t * (En y) y)
  --> k : … ≤ (En g) g - (En y) g - ((En g) y - (En y) y) - E0 * ((I4 g) g - (I4 y) g - ((I4 g) y - (I4 y) y)) - ((En y) y - E0 * (I4 y) y) + δ / 3 / a ^ 2
  --> n1 : a * (a * (I4 g) g) = 1;  en : a * (a * (En g) g) ≤ E0 + δ / 3 / (1 + 1 / t)
  have k2 : (S4 n fun p q r s => G p q r s * c.co g p q r s ^ 2) ≤
      (1 + 1 / t) * (En g g - E0 * I4 g g) + δ / 12 + δ / 3 / a ^ 2 := by
    refine k.trans (add_le_add (le_trans ?_ (add_le_add le_rfl ht.le)) le_rfl)
    --> ⊢ (En g) g - (En y) g - ((En g) y - (En y) y) - E0 * ((I4 g) g - (I4 y) g - ((I4 g) y - (I4 y) y)) - ((En y) y - E0 * (I4 y) y) ≤ … + ((En y) y - E0 * (I4 y) y) * t
    field_simp; /-> ⊢ (… - ((En y) y - E0 * (I4 y) y)) * t ≤ (t + 1) * ((En g) g - E0 * (I4 g) g) + ((En y) y - E0 * (I4 y) y) * t ^ 2 -/ linarith
  have k3 : a ^ 2 * (En g g - E0 * I4 g g) ≤ δ / 3 / (1 + 1 / t) := by linear_combination en - E0 * n1
  rw [le_div_iff₀ (by positivity)] at k3
  --> k3 : a ^ 2 * ((En g) g - E0 * (I4 g) g) * (1 + 1 / t) ≤ δ / 3
  have k4 := mul_le_mul_of_nonneg_left k2 (sq_nonneg a)
  --> k4 : (a ^ 2 * S4 n fun p q r s => G p q r s * c.co g p q r s ^ 2) ≤ a ^ 2 * ((1 + 1 / t) * ((En g) g - E0 * (I4 g) g) + δ / 12 + δ / 3 / a ^ 2)
  rw [mul_add, mul_div_cancel₀ _ (by positivity)] at k4
  --> k4 : … ≤ a ^ 2 * (… + δ / 12) + δ / 3
  nlinarith

lemma ref_zero {C : T4} (h : Anti C) (h0 : C 0 1 0 1 = 0) {p q r s : ℕ} (hp : p < 2) (hq : q < 2) (hr : r < 2) (hs : s < 2) : C p q r s = 0 := by
  have := h.a p q r s; have := h.c p q r s; have := h.c q p r s
  --> this✝¹ : C q p r s = -C p q r s;  this✝ : C p q s r = -C p q r s;  this : C q p s r = -C q p r s
  interval_cases p <;> interval_cases q <;> interval_cases r <;> interval_cases s <;> linarith

theorem abstract (c : Gap) {G G' : T4} {y y' y0 : SX} {lo hi hi' δ : ℝ} (hh : hi < hi') (hδ : 0 < δ)
    (hw : ∀ C, Anti C → ∀ p q r s, C p q r s = 0 ∨ -100 ≤ c.wt p q r s ∧ (C 0 1 0 1 = 0 → 1 / 10 ≤ c.wt p q r s))
    (h : Gap.Bnd c.toCtx G y c.E) (hy : y ∈ PS) (h' : Gap.Bnd c.toCtx G' y' c.E) (hy' : y' ∈ PS)
    (h0 : y0 ∈ PS) (n0 : 0 < I4 y0 y0) (e0 : En y0 y0 - c.E * I4 y0 y0 ≤ 0)
    (hC : ∀ n ≥ 2, ∀ C, Anti C → 1 - δ ≤ (S4 n fun p q r s => C p q r s ^ 2) → (S4 n fun p q r s => C p q r s ^ 2) ≤ 1 + δ →
      (S4 n fun p q r s => (C p q r s - fl C p q r s) ^ 2) ≤ δ → (S4 n fun p q r s => G p q r s * C p q r s ^ 2) ≤ δ →
      (S4 n fun p q r s => G' p q r s * C p q r s ^ 2) ≤ δ → lo ≤ UN n C ∧ UN n C ≤ hi) : Claim lo ∧ ¬Claim hi' := by
  refine reduce hh (fun f hf => c.lower0 (g := -100) hf fun p q r s => (hw _ (c.anti_iff.1 hf) p q r s).imp id And.left)
    ⟨y0, h0, n0⟩ fun E0 hE => ?_
  --> E0 : ℝ;  hE : ∀ f ∈ PS, E0 * (I4 f) f ≤ (En f) f
  --> ⊢ ∃ ε > 0, ∀ f ∈ PS, (I4 f) f = 1 → (En f) f ≤ E0 + ε → lo ≤ unpaired ⇑f ∧ unpaired ⇑f ≤ hi
  have le : E0 ≤ c.E := by nlinarith [hE y0 h0]
  obtain ⟨ε, a, b⟩ := near _ h hy le hE hδ
  --> ε : ℝ;  a : ε > 0
  --> b : ∀ f ∈ PS, (I4 f) f = 1 → (En f) f ≤ E0 + ε → c.co f 0 1 0 1 ≠ 0 → ∀ᶠ (n : ℕ) in atTop, (S4 n fun p q r s => G p q r s * c.co f p q r s ^ 2) ≤ δ
  obtain ⟨ε', a', b'⟩ := near _ h' hy' le hE hδ
  --> ε' : ℝ;  a' : ε' > 0
  --> b' : ∀ f ∈ PS, (I4 f) f = 1 → (En f) f ≤ E0 + ε' → c.co f 0 1 0 1 ≠ 0 → ∀ᶠ (n : ℕ) in atTop, (S4 n fun p q r s => G' p q r s * c.co f p q r s ^ 2) ≤ δ
  refine ⟨min (min ε ε') (min (1 / 20) (δ / 50)), by positivity, fun f hf n1 en => ?_⟩
  --> f : SX;  hf : f ∈ PS;  n1 : (I4 f) f = 1;  en : (En f) f ≤ E0 + min (min ε ε') (min (1 / 20) (δ / 50))
  simp only [← sub_le_iff_le_add', le_min_iff] at en
  --> en : ((En f) f - E0 ≤ ε ∧ (En f) f - E0 ≤ ε') ∧ (En f) f - E0 ≤ 1 / 20 ∧ (En f) f - E0 ≤ δ / 50
  have gap : ∀ f ∈ PS, c.co f 0 1 0 1 = 0 → (1 / 10 + E0) * I4 f f ≤ En f f := fun f hf z =>
    le_trans (mul_le_mul_of_nonneg_right (by linarith) (by rw [I4_apply]; /-> hf✝ : f✝ ∈ PS;  n1 : (I4 f✝) f✝ = 1;  en : ((En f✝) f✝ - E0 ≤ ε ∧ (En f✝) f✝ - E0 ≤ ε') ∧ (En f✝) f✝ - E0 ≤ 1 / 20 ∧ (En f✝) f✝ - E0 ≤ δ / 50;  z : c.co f 0 1 0 1 = 0  ⊢ 0 ≤ ip ⇑f ⇑f -/ exact ip_nonneg _))
      (c.lower0 (g := 1 / 10) hf fun p q r s => (hw _ (c.anti_iff.1 hf) p q r s).imp id fun h => h.2 z)
  have ne : c.co f 0 1 0 1 ≠ 0 := fun z => by have := gap f hf z; rw [n1] at this; /-> z : c.co f 0 1 0 1 = 0;  this : (1 / 10 + E0) * 1 ≤ (En f) f  ⊢ False -/ linarith [en.2.1]
  have hf' : pm sfl f ∈ PS := c.anti_iff.2 (by rw [c.co_f]; /-> ⊢ Anti (fl (c.co f)) -/ exact (c.anti_iff.1 hf).fl)
  have d : I4 (f - pm sfl f) (f - pm sfl f) < δ := by
    have g1 := gap _ (PS.sub_mem hf hf') (by simp [c.co_sub, c.co_f, fl])
    --> g1 : (1 / 10 + E0) * (I4 (f - (pm sfl) f)) (f - (pm sfl) f) ≤ (En (f - (pm sfl) f)) (f - (pm sfl) f)
    have g2 := hE _ (PS.add_mem hf hf')
    --> g2 : E0 * (I4 (f + (pm sfl) f)) (f + (pm sfl) f) ≤ (En (f + (pm sfl) f)) (f + (pm sfl) f)
    have g3 : En (pm sfl f) (pm sfl f) = En f f := by
      rw [En_JJ hf, En_JJ hf', show pm sfl (pm sfl f) = f from c.co_ext (by simp [c.co_f, fl]), add_comm]
    simp only [map_add, map_sub, LinearMap.add_apply, LinearMap.sub_apply, g3, I4_pm, n1] at g1 g2 ⊢
    --> g1 : (1 / 10 + E0) * (1 - (I4 ((pm sfl) f)) f - ((I4 f) ((pm sfl) f) - 1)) ≤ (En f) f - (En ((pm sfl) f)) f - ((En f) ((pm sfl) f) - (En f) f)
    --> g2 : E0 * (1 + (I4 ((pm sfl) f)) f + ((I4 f) ((pm sfl) f) + 1)) ≤ (En f) f + (En ((pm sfl) f)) f + ((En f) ((pm sfl) f) + (En f) f)
    --> ⊢ 1 - (I4 ((pm sfl) f)) f - ((I4 f) ((pm sfl) f) - 1) < δ
    linarith [en.2.2]
  have T := fun f => S4_tend (f := fun p q r s => c.co f p q r s ^ 2) (c.co_sum f)
  --> T : ∀ (f : SX), Tendsto (fun N => S4 N fun p q r s => c.co f p q r s ^ 2) atTop (𝓝 ((I4 f) f))
  refine isClosed_Icc.mem_of_tendsto (c.UN_tend hf) ?_
  --> ⊢ ∀ᶠ (x : ℕ) in atTop, UN x (c.co f) ∈ Set.Icc lo hi
  filter_upwards [eventually_ge_atTop 2, (T f).eventually_const_le (u := 1 - δ) (by linarith), (T f).eventually_le_const (u := 1 + δ) (by linarith),
    (T _).eventually_le_const d, b f hf n1 (by linarith [en.1.1]) ne, b' f hf n1 (by linarith [en.1.2]) ne] with n k1 k2 k3 k4 k5 k6
  --> n : ℕ;  k1 : 2 ≤ n;  k2 : 1 - δ ≤ S4 n fun p q r s => c.co f p q r s ^ 2
  --> k3 : (S4 n fun p q r s => c.co f p q r s ^ 2) ≤ 1 + δ
  --> k4 : (S4 n fun p q r s => c.co (f - (pm sfl) f) p q r s ^ 2) ≤ δ
  --> k5 : (S4 n fun p q r s => G p q r s * c.co f p q r s ^ 2) ≤ δ
  --> k6 : (S4 n fun p q r s => G' p q r s * c.co f p q r s ^ 2) ≤ δ  ⊢ UN n (c.co f) ∈ Set.Icc lo hi
  exact hC n k1 _ (c.anti_iff.1 hf) k2 k3 (by simpa only [c.co_sub, c.co_f] using k4) k5 k6
section
open Polynomial
lemma two_gs' (m m' : ℕ) {a b : ℕ} (ha : a < 2) (hb : b < 2) {p q g : ℝ} (hp : 0 < p) (hq : 0 < q) (hg : 0 < g) (P Q : ℝ) :
    ∫ z : Space × Space, gs m a p (ax P) z.1 * gs m' b q (ax Q) z.2 * exp (-g * ‖z.1 - z.2‖ ^ 2) =
      angc m a m' b * Eg m p q g (P - Q) * (g / (p * q + g * (p + q))) ^ m := by
  rw [gs, gs, two_gk _ _ _ _ ha hb hp hq hg, Eg,
    show g / (p * q + g * (p + q)) = g / (p + g) * ((p + g) / (p * q + g * (p + q))) by field_simp, mul_pow]
  simp only [zero_add, range_one, sum_singleton, Nat.choose_zero_right, Nat.sub_zero, add_zero, mul_zero,
    Nat.factorial_zero, Nat.cast_one, one_mul, pow_zero]
  --> ⊢ p32 (π * π / (p * q + g * (p + q))) * rexp (-(p * q * g / (p * q + g * (p + q))) * (P - Q) ^ 2) * angc m a m' b * (↑m.factorial * ((g / (p + g)) ^ m * ((p + g) / (p * q + g * (p + q))) ^ m)) = angc m a m' b * (p32 (π * π / (p * q + g * (p + q))) * rexp (-(p * q * g / (p * q + g * (p + q))) * (P - Q) ^ 2) * ↑m.factorial) * ((g / (p + g)) ^ m * ((p + g) / (p * q + g * (p + q))) ^ m)
  ac_rfl

lemma two_r' (m m' : ℕ) {a b : ℕ} (ha : a < 2) (hb : b < 2) {p q g : ℝ} (hp : 0 < p) (hq : 0 < q) (hg : 0 < g) (P Q : ℝ) :
    ∫ z : Space × Space, kr 1 ‖z.1 - z.2‖ * (gs m a p (ax P) z.1 * gs m' b q (ax Q) z.2 * exp (-g * ‖z.1 - z.2‖ ^ 2)) =
      angc m a m' b * Eg m p q g (P - Q) * Bi 1 ((p + q) / (p * q + g * (p + q)))
        (p * q / ((p + q) * (p * q + g * (p + q))) * p * q * (P - Q) ^ 2) 0 0 m (g / (p * q + g * (p + q)))
        (p * q / ((p + q) * (p * q + g * (p + q)))) := by
  rw [Bi, ← smul_eq_mul (_ * _), ← map_smul]
  --> ⊢ … = (Lam 1 ((p + q) / (p * q + g * (p + q))) …) ((angc m a m' b * Eg m p q g (P - Q)) • (X ^ 0 * ((C (-1) * X + 1) ^ 0 * (C … * X + C (g / (p * q + g * (p + q)))) ^ m)))
  refine radial (α := Space × Space) (by fun_prop) (two_int _ _ hg.le) (by fun_prop) ae_ne2 1 ?_
    (by positivity) _ _ fun s hs => ?_
  --> ⊢ Integrable (fun x => kr 1 ‖x.1 - x.2‖ * ((gs m a p (ax P)) x.1 * (gs m' b q (ax Q)) x.2 * rexp (-g * ‖x.1 - x.2‖ ^ 2))) volume
  · simp only [← mul_assoc _ _ (exp _)]
    --> ⊢ Integrable (fun x => kr 1 ‖x.1 - x.2‖ * ((gs m a p (ax P)) x.1 * (gs m' b q (ax Q)) x.2) * rexp (-g * ‖x.1 - x.2‖ ^ 2)) volume
    exact lap_int (cc_int _ _ _) (by fun_prop) (fun _ => sq_nonneg _) hg.le
  --> s : ℝ;  hs : s > 0
  --> ⊢ ∫ (x : Space × Space), (gs m a p (ax P)) x.1 * (gs m' b q (ax Q)) x.2 * rexp (-g * ‖x.1 - x.2‖ ^ 2) * rexp (-s * ‖x.1 - x.2‖ ^ 2) = p32 (1 / (1 + s * ((p + q) / (p * q + g * (p + q))))) * (eval (1 - 1 / (1 + s * ((p + q) / (p * q + g * (p + q))))) … * rexp (-(p * q / ((p + q) * (p * q + g * (p + q))) * p * q * (P - Q) ^ 2) * (1 - 1 / (1 + s * ((p + q) / (p * q + g * (p + q)))))))
  simp only [mul_assoc _ (exp _), ← exp_add, ← add_mul, ← neg_add]
  --> ⊢ ∫ (x : Space × Space), … * rexp (-(g + s) * ‖x.1 - x.2‖ ^ 2) = …
  rw [two_gs' _ _ ha hb hp hq (add_pos hg hs), Eg, Eg]
  --> ⊢ angc m a m' b * (p32 (π * π / (p * q + (g + s) * (p + q))) * rexp (-(p * q * (g + s) / (p * q + (g + s) * (p + q))) * (P - Q) ^ 2) * ↑m.factorial) * ((g + s) / (p * q + (g + s) * (p + q))) ^ m = … * (eval … ((angc m a m' b * (p32 (π * π / (p * q + g * (p + q))) * rexp (-(p * q * g / (p * q + g * (p + q))) * (P - Q) ^ 2) * ↑m.factorial)) • …) * …)
  simp only [eval_smul, eval_mul, eval_pow, eval_add, eval_C, eval_X, eval_one, smul_eq_mul, pow_zero, one_mul]
  --> ⊢ … = … * (angc m a m' b * … * (… * … + g / (p * q + g * (p + q))) ^ m * rexp (-(p * q / ((p + q) * (p * q + g * (p + q))) * p * q * (P - Q) ^ 2) * (1 - 1 / (1 + s * ((p + q) / (p * q + g * (p + q)))))))
  set D := p * q + g * (p + q) with hD
  --> ⊢ … = p32 (1 / (1 + s * ((p + q) / D))) * (angc m a m' b * (p32 (π * π / D) * rexp (-(p * q * g / D) * (P - Q) ^ 2) * ↑m.factorial) * (p * q / ((p + q) * D) * (1 - 1 / (1 + s * ((p + q) / D))) + g / D) ^ m * rexp (-(p * q / ((p + q) * D) * p * q * (P - Q) ^ 2) * (1 - 1 / (1 + s * ((p + q) / D)))))
  have D0 : 0 < D := by positivity
  rw [show p * q + (g + s) * (p + q) = D + s * (p + q) by ring]
  --> ⊢ angc m a m' b * (p32 (π * π / (D + s * (p + q))) * rexp (-(p * q * (g + s) / (D + s * (p + q))) * (P - Q) ^ 2) * ↑m.factorial) * ((g + s) / (D + s * (p + q))) ^ m = …
  rw [show π * π / (D + s * (p + q)) = 1 / (1 + s * ((p + q) / D)) * (π * π / D) by field_simp, ← p32_mul (by positivity),
    show p * q / ((p + q) * D) * (1 - 1 / (1 + s * ((p + q) / D))) + g / D = (g + s) / (D + s * (p + q)) by
      field_simp; rw [hD]; /-> ⊢ p * q * (p * q + g * (p + q) + (p + q) * s - (p * q + g * (p + q))) + (p + q) * (p * q + g * (p + q) + (p + q) * s) * g = (p + q) * (p * q + g * (p + q)) * (g + s) -/ ring,
    show -(p * q * (g + s) / (D + s * (p + q))) * (P - Q) ^ 2 = -(p * q * g / D) * (P - Q) ^ 2 +
      -(p * q / ((p + q) * D) * p * q * (P - Q) ^ 2) * (1 - 1 / (1 + s * ((p + q) / D))) by field_simp; rw [hD]; ring, exp_add]
  --> ⊢ angc m a m' b * (p32 (1 / (1 + s * ((p + q) / D))) * p32 (π * π / D) * (… * …) * ↑m.factorial) * ((g + s) / (D + s * (p + q))) ^ m = p32 (1 / (1 + s * ((p + q) / D))) * (angc m a m' b * (p32 (π * π / D) * rexp (-(p * q * g / D) * (P - Q) ^ 2) * ↑m.factorial) * ((g + s) / (D + s * (p + q))) ^ m * rexp (-(p * q / ((p + q) * D) * p * q * (P - Q) ^ 2) * (1 - 1 / (1 + s * ((p + q) / D)))))
  ac_rfl
end
open Numerics
lemma Zn_eq : Zn = Zc := rfl
lemma Rn_eq : Rn = Rz := rfl
lemma P32_eq : P32 = p32 := rfl
lemma Angc_eq : Angc = angc := rfl
lemma Hf_eq : Hf = hf := rfl

lemma Up_eq {x : ℝ} (hx : 0 < x) (n : ℕ) (e : ℝ) (he : n = 0 ∨ e = exp (-x)) :
    Up n (Rpi * erf √x / √x) e (1 / (2 * x)) = boys n x := by
  induction n with
  --> he : 0 = 0 ∨ e = rexp (-x)  ⊢ Up 0 (Rpi * erf √x / √x) e (1 / (2 * x)) = boys 0 x
  | zero => rw [Up, if_pos rfl, boys_erf hx, Rpi]
  | succ n ih =>
    --> ih : n = 0 ∨ e = rexp (-x) → Up n (Rpi * erf √x / √x) e (1 / (2 * x)) = boys n x
    --> he : n + 1 = 0 ∨ e = rexp (-x)  ⊢ Up (n + 1) (Rpi * erf √x / √x) e (1 / (2 * x)) = boys (n + 1) x
    have he := he.resolve_left n.succ_ne_zero
    --> he : e = rexp (-x)
    rw [Up, if_neg n.succ_ne_zero, Nat.add_sub_cancel, ih (.inr he), he, ← boys_rec n, show 2 * (n + 1) - 1 = 2 * n + 1 by omega]
    --> ⊢ (↑(2 * n + 1) * boys n x - ((2 * ↑n + 1) * boys n x - 2 * x * boys (n + 1) x)) * (1 / (2 * x)) = boys (n + 1) x
    push_cast; field_simp; /-> ⊢ (2 * ↑n + 1) * boys n x - ((2 * ↑n + 1) * boys n x - 2 * x * boys (n + 1) x) = 2 * x * boys (n + 1) x -/ ring

lemma Bin_eq (op v x a j d c0 c1) : Bin op v x a j d c0 c1 = Bi op v x a j d c0 c1 := by
  have : Bsum op x a j d c0 c1 = ∑ f ∈ range (d + 1), d.choose f * c1 ^ f * c0 ^ (d - f) *
      ∑ e ∈ range (j + 1), j.choose e * (-1) ^ e * Kq op x (a + f + e) := by
    unfold Bsum; extract_lets big s f0 ex h b k g
    --> big : ℕ;  s f0 ex h : ℝ;  b k g : ℕ → ℝ
    --> ⊢ (if d = 0 then g a else ∑ f ∈ range (d + 1), Ch d f * c1 ^ f * c0 ^ (d - f) * g (a + f)) = …
    have hb : ∀ n, b n = boys n x := fun n => by
      --> n : ℕ  ⊢ b n = boys n x
      by_cases hx : Xsw (a + j + d) < x
      --> hx : Xsw (a + j + d) < x
      · have e : big = 1 := if_pos hx
        simp only [b, f0, h, s, e, if_true, true_and]; split_ifs with q
        --> q : n = 0 ∨ 0 < a + j + d + op  ⊢ Up n (Rpi * erf √x / √x) ex (1 / (2 * x)) = boys n x
        · exact Up_eq (lt_of_le_of_lt (by unfold Xsw; positivity) hx) _ _ (q.imp id fun q => if_pos ⟨e, q⟩)
        --> q : ¬(n = 0 ∨ 0 < a + j + d + op)  ⊢ boys n x = boys n x
        · rfl
      --> hx : ¬Xsw (a + j + d) < x
      · simp [b, big, hx]
    have hk : ∀ n, k n = Kq op x n := fun n => by simp only [k, hb, Kq]
    have hg : ∀ n, g n = ∑ e ∈ range (j + 1), j.choose e * (-1) ^ e * Kq op x (n + e) := fun n => by
      --> n : ℕ  ⊢ g n = ∑ e ∈ range (j + 1), ↑(j.choose e) * (-1) ^ e * Kq op x (n + e)
      simp only [g, hk, Chs]; /-> ⊢ (if j = 0 then Kq op x n else …) = ∑ e ∈ range (j + 1), ↑(j.choose e) * (-1) ^ e * Kq op x (n + e) -/ split_ifs with q <;> simp [q]
    simp only [hg, Ch]; /-> ⊢ (if d = 0 then ∑ e ∈ range (j + 1), ↑(j.choose e) * (-1) ^ e * Kq op x (a + e) else …) = ∑ f ∈ range (d + 1), ↑(d.choose f) * c1 ^ f * c0 ^ (d - f) * ∑ e ∈ range (j + 1), ↑(j.choose e) * (-1) ^ e * Kq op x (a + f + e) -/ split_ifs with q <;> simp [q]
  rw [Bi_eq, ← this, Bin, Rpi]; /-> ⊢ (if op = 0 then Bsum op x a j d c0 c1 / (√π / 2 * √v) else Bsum op x a j d c0 c1 * √v / (√π / 2)) = (if op = 0 then 2 / √π / √v else 2 / √π * √v) * Bsum op x a j d c0 c1 -/ split_ifs <;> ring

lemma YY_sgn (m a x) : YY m a x = Sgn a * YY m (a % 2) x := by
  rw [YY, pow_eq_pow_mod a (n := 4) (by simp [pow_succ]), Sgn, show a % 2 = a % 4 % 2 by omega]
  --> ⊢ ((-Complex.I) ^ (a % 4) * wv x ^ m).re = (if a % 4 < 2 then 1 else -1) * YY m (a % 4 % 2) x
  have := Nat.mod_lt a four_pos
  --> this : a % 4 < 4
  generalize a % 4 = b at *; /-> b : ℕ;  this : b < 4  ⊢ ((-Complex.I) ^ b * wv x ^ m).re = (if b < 2 then 1 else -1) * YY m (b % 2) x -/ interval_cases b <;> simp [YY, pow_succ]
lemma Yv_eq (m a : ℕ) (x : Space) : YY m a x = Yv m a (x 0) (x 1) := by
  induction m generalizing a with
  --> ⊢ YY 0 a x = Yv 0 a (x.ofLp 0) (x.ofLp 1)
  | zero => rw [Yv, YY_sgn]; /-> ⊢ Sgn a * YY 0 (a % 2) x = if 0 = 0 then if a % 2 = 0 then Sgn a else 0 else x.ofLp 0 * Yv (0 - 1) a (x.ofLp 0) (x.ofLp 1) - x.ofLp 1 * Yv (0 - 1) (a + 1) (x.ofLp 0) (x.ofLp 1) -/ rcases Nat.mod_two_eq_zero_or_one a with h | h <;> simp [h, YY]
  | succ m ih =>
    --> ih : ∀ (a : ℕ), YY m a x = Yv m a (x.ofLp 0) (x.ofLp 1)
    --> ⊢ YY (m + 1) a x = Yv (m + 1) a (x.ofLp 0) (x.ofLp 1)
    rw [Yv, if_neg m.succ_ne_zero, Nat.add_sub_cancel, ← ih, ← ih]
    --> ⊢ YY (m + 1) a x = x.ofLp 0 * YY m a x - x.ofLp 1 * YY m (a + 1) x
    simp only [YY, pow_succ]; generalize wv x ^ m = u; generalize (-Complex.I) ^ a = v; simp [wv]; /-> u v : ℂ  ⊢ v.re * (u.re * x.ofLp 0 - u.im * x.ofLp 1) - v.im * (u.re * x.ofLp 1 + u.im * x.ofLp 0) = x.ofLp 0 * (v.re * u.re - v.im * u.im) - x.ofLp 1 * (v.re * u.im + v.im * u.re) -/ ring
lemma Ang_eq (m a n b P v) : ang m a n b P v = Ang m a n b (P 0) (P 1) v := by simp only [ang, Ang, Yv_eq, Angc_eq, Fa]

def KK (s : ℕ) : BF := ∑ j ∈ range (Hn s), Hw s j • HH (Ht s j)
lemma KK_apply (s f g) : KK s f g = ∑ j ∈ range (Hn s), Hw s j * HH (Ht s j) f g := by simp [KK]
lemma KK_symm (s f g) : KK s f g = KK s g f := by simp only [KK_apply, HH_symm]
def Fm (s k : ℕ) : BF := if k = 0 then II else if k = 1 then TT else if k = 2 then UU else if k < 8 then VV 1 (ax (Rz (k - 3))) else
  if k = 8 then KK s else if k = 9 then (KK s).compl₂ Lap else (KK s).compl₁₂ Lap Lap
lemma Fm_symm (s k f g) : Fm s k f g = Fm s k g f := by
  unfold Fm; split_ifs
  --> h✝ : k = 0  ⊢ (II f) g = (II g) f
  exacts [II_symm _ _, TT_symm _ _, by simp only [UU_apply, VV_symm], VV_symm _ _ _ _, KK_symm _ _ _,
    by simp only [LinearMap.compl₂_apply, KK_symm s f]; simp only [KK_apply, HH_Lap], KK_symm _ _ _]

lemma blk (B : BF) {n n' : ℕ} {X Y : ℕ → Sch} {M : ℕ → ℕ → ℝ} {P : Prop} [Decidable P]
    (h : ∀ a < n, ∀ l < n', B (X a) (Y l) = if P then M a l else 0) (c d) :
    B (lc n X c) (lc n' Y d) = if P then ∑ a ∈ range n, c a * ∑ l ∈ range n', M a l * d l else 0 := by
  rw [lc_left, scongr fun a ha => by rw [lc_right, scongr fun l hl => by rw [h a ha l hl]]]
  --> ⊢ ∑ i ∈ range n, c i * ∑ i_1 ∈ range n', (if P then M i i_1 else 0) * d i_1 = …
  split_ifs <;> simp
lemma lc_congr {n X} {c d : ℕ → ℝ} (h : ∀ a < n, c a = d a) : (lc n X c : Sch) = lc n X d := scongr fun a ha => by rw [h a ha]
lemma lc_sum (n) (X : ℕ → Sch) (m) (w : ℕ → ℝ) (c : ℕ → ℕ → ℝ) :
    (lc n X fun a => ∑ k ∈ range m, w k * c k a) = ∑ k ∈ range m, w k • lc n X (c k) := by
  simp only [lc, sum_smul, smul_sum, mul_smul]; /-> ⊢ ∑ x ∈ range n, ∑ x_1 ∈ range m, w x_1 • c x_1 x • X x = ∑ k ∈ range m, ∑ x ∈ range n, w k • c k x • X x -/ exact sum_comm
lemma lc_sub (n) (X : ℕ → Sch) (c d : ℕ → ℝ) : (lc n X fun a => c a - d a) = lc n X c - lc n X d := by simp [lc, sub_smul]
lemma lc_add (n) (X : ℕ → Sch) (c d : ℕ → ℝ) : (lc n X fun a => c a + d a) = lc n X c + lc n X d := by simp [lc, add_smul, sum_add_distrib]
lemma lc_mul (n) (X : ℕ → Sch) (w : ℝ) (d : ℕ → ℝ) : (lc n X fun a => w * d a) = w • lc n X d := by simp [lc, mul_smul, smul_sum]
lemma lc_apply (n) (X : ℕ → Sch) (c x) : lc n X c x = ∑ i ∈ range n, c i * X i x := by simp [lc]
lemma qf_congr {n} {M N : ℕ → ℕ → ℝ} (h : ∀ i < n, ∀ j < n, M i j = N i j) (c d) : qf n M c d = qf n N c d :=
  scongr fun i a => by rw [scongr fun j b => by rw [h i a j b]]

def prim (b a : ℕ) : Sch := gs (b / 2) (b % 2) (Pe (b / 2) a) (ax (Pz (b / 2) a))
def mo (b i : ℕ) : Sch := lc (Np (b / 2)) (prim b) (Co (b / 2) i)
def ob (p : ℕ) : Sch := lc (Np (Ob p / 2)) (prim (Ob p)) (Oc p)
lemma ok_ax (b : ℕ) {p} (h : 0 < p) (z) : Ok (b / 2) (b % 2) p (ax z) := ⟨by omega, h, fun _ => wv_ax _⟩
lemma Ang_ax (b c : ℕ) (v) : Ang (b / 2) (b % 2) (c / 2) (c % 2) 0 0 v = angc (b / 2) (b % 2) (c / 2) (c % 2) * Fa (b / 2) * v ^ (b / 2) := by
  rw [← show _ = Ang _ _ _ _ 0 0 v from Ang_eq _ _ _ _ (ax 0) v, ang, Fa]
  --> ⊢ (if b / 2 = 0 ∨ c / 2 = 0 then YY (b / 2) (b % 2) (ax 0) * YY (c / 2) (c % 2) (ax 0) else … * ↑(b / 2).factorial * v ^ (b / 2)) = angc (b / 2) (b % 2) (c / 2) (c % 2) * ↑(b / 2).factorial * v ^ (b / 2)
  by_cases h : b / 2 = 0 <;> by_cases k : c / 2 = 0
  --> h : b / 2 = 0;  k : c / 2 = 0
  · rw [h, k]; /-> ⊢ (if 0 = 0 ∨ 0 = 0 then YY 0 (b % 2) (ax 0) * YY 0 (c % 2) (ax 0) else angc 0 (b % 2) 0 (c % 2) * ↑(Nat.factorial 0) * v ^ 0) = angc 0 (b % 2) 0 (c % 2) * ↑(Nat.factorial 0) * v ^ 0 -/ rcases Nat.mod_two_eq_zero_or_one b with h | h <;> rcases Nat.mod_two_eq_zero_or_one c with k | k <;> simp [h, k, YY, angc]
  --> h : b / 2 = 0;  k : ¬c / 2 = 0
  all_goals generalize b / 2 = m at *; generalize c / 2 = n at *; simp [h, k, YY, angc, eq_comm (a := 0)]
lemma angc_blk (b c : ℕ) : angc (b / 2) (b % 2) (c / 2) (c % 2) = if b = c then angc (c / 2) (c % 2) (c / 2) (c % 2) else 0 := by
  split_ifs with h; rw [h]; /-> h : ¬b = c  ⊢ angc (b / 2) (b % 2) (c / 2) (c % 2) = 0 -/ exact if_neg (by omega)
lemma angc_cos {b : ℕ} (h : b ≠ 1) : angc (b / 2) (b % 2) (b / 2) (b % 2) = angc (b / 2) 0 (b / 2) 0 := by
  simp only [angc, and_self, if_true]; split_ifs; rw [show b % 2 = 0 by omega]; /-> h✝ : ¬b / 2 = 0  ⊢ 1 / 2 = 1 / 2 -/ rfl

section
variable (F : Facts)
include F

lemma KK_weak {s} (hs : s < 3) (f g) : 2 * II f g ≤ Sha s * TT f f + Shc s * II f f + KK s g g := by
  obtain ⟨a, -, c, n, t0, w, l, h⟩ := F.1.1 s hs
  --> a : 0 ≤ Sha s;  c : 0 < Shc s;  n : 0 < Hn s;  t0 : Ht s 0 = 0
  --> w : ∀ j < Hn s, 0 ≤ Hw s j ∧ 0 ≤ Ht s j;  l : 1 ≤ (2 * Sha s * Hg 11000 + Shc s) * Hw s 0
  --> h : ∀ i < 11000, 1 ≤ (2 * Sha s * Hg i + Shc s) * ∑ j ∈ range (Hn s), Hw s j * rexp (-Ht s j * Hg (i + 1))
  rw [KK_apply]; refine weak a c _ _ _ (fun j hj => (w j hj).2) (fun x hx => ?_) f g
  --> x : ℝ;  hx : x ≥ 0  ⊢ 1 ≤ (2 * Sha s * x + Shc s) * ∑ j ∈ range (Hn s), Hw s j * rexp (-Ht s j * x)
  obtain ⟨i, hi, h1, h2⟩ := cell 11000 (fun i => Hg (i + 1)) x
  --> i : ℕ;  hi : i < 11000 + 1;  h1 : i = 0 ∨ Hg (i - 1 + 1) ≤ x;  h2 : i = 11000 ∨ x ≤ Hg (i + 1)
  have h1 : Hg i ≤ x := by
    rcases i with _ | i
    --> hi : 0 < 11000 + 1;  h1 : 0 = 0 ∨ Hg (0 - 1 + 1) ≤ x;  h2 : 0 = 11000 ∨ x ≤ Hg (0 + 1)  ⊢ Hg 0 ≤ x
    · simpa [Hg] using hx
    --> hi : i + 1 < 11000 + 1;  h1 : i + 1 = 0 ∨ Hg (i + 1 - 1 + 1) ≤ x
    --> h2 : i + 1 = 11000 ∨ x ≤ Hg (i + 1 + 1)  ⊢ Hg (i + 1) ≤ x
    · simpa using h1
  by_cases e : i = 11000
  --> e : i = 11000
  · refine l.trans (mul_le_mul (by rw [← e]; gcongr) ?_ (w 0 n).1 (by positivity))
    --> ⊢ Hw s 0 ≤ ∑ j ∈ range (Hn s), Hw s j * rexp (-Ht s j * x)
    refine le_trans ?_ (single_le_sum (fun j hj => mul_nonneg (w j (mem_range.1 hj)).1 (exp_pos _).le) (mem_range.2 n))
    --> ⊢ Hw s 0 ≤ Hw s 0 * rexp (-Ht s 0 * x)
    simp [t0]
  --> e : ¬i = 11000
  · refine (h i (by omega)).trans (mul_le_mul (by gcongr) (sle fun j hj => ?_)
      (sum_nonneg fun j hj => mul_nonneg (w j (mem_range.1 hj)).1 (exp_pos _).le) (by positivity))
    --> j : ℕ;  hj : j < Hn s  ⊢ Hw s j * rexp (-Ht s j * Hg (i + 1)) ≤ Hw s j * rexp (-Ht s j * x)
    exact mul_le_mul_of_nonneg_left (exp_le_exp.2 (by nlinarith [h2.resolve_left e, (w j hj).2])) (w j hj).1

lemma Pm_eq {m a p A n b q B} (h : Ok m a p A) (g : Ok n b q B) {s k} (hs : s < 3) (hk : k < 11) :
    Fm s k (gs m a p A) (gs n b q B) = Pm k s m a p (A 0) (A 1) (A 2) n b q (B 0) (B 1) (B 2) := by
  have w := fun j hj => ((F.1.1 s hs).2.2.2.2.2.1 j hj).2
  --> w : ∀ j < Hn s, 0 ≤ Ht s j
  have T : TT (gs m a p A) (gs n b q B) = _ := (TT_Lap _ _).trans ((HH_zero _ _).symm.trans (HH_gs1 h g le_rfl))
  --> T : (TT (gs m a p A)) (gs n b q B) = H0 m a p A n b q B * hf 1 (max m n) (1 / (1 / p + 1 / q + 0)) (‖B - A‖ ^ 2)
  have K0 := (KK_apply s (gs m a p A) (gs n b q B)).trans (scongr fun j hj => by rw [HH_gs0 h g (w j hj), mul_left_comm])
  --> K0 : ((KK s) (gs m a p A)) (gs n b q B) = ∑ i ∈ range (Hn s), H0 m a p A n b q B * (Hw s i * hf 0 (max m n) (1 / (1 / p + 1 / q + Ht s i)) (‖B - A‖ ^ 2))
  have K1 := (KK_apply s (gs m a p A) (Lap (gs n b q B))).trans (scongr fun j hj => by rw [HH_gs1 h g (w j hj), mul_left_comm])
  --> K1 : ((KK s) (gs m a p A)) (Lap (gs n b q B)) = ∑ i ∈ range (Hn s), H0 m a p A n b q B * (Hw s i * hf 1 (max m n) (1 / (1 / p + 1 / q + Ht s i)) (‖B - A‖ ^ 2))
  have K2 := (KK_apply s (Lap (gs m a p A)) (Lap (gs n b q B))).trans (scongr fun j hj => by rw [HH_gs2 h g (w j hj), mul_left_comm])
  --> K2 : ((KK s) (Lap (gs m a p A))) (Lap (gs n b q B)) = ∑ i ∈ range (Hn s), H0 m a p A n b q B * (Hw s i * hf 2 (max m n) (1 / (1 / p + 1 / q + Ht s i)) (‖B - A‖ ^ 2))
  have U := (UU_apply (gs m a p A) (gs n b q B)).trans (scongr fun j hj => by rw [VV_gs h g, mul_left_comm])
  --> U : (UU (gs m a p A)) (gs n b q B) = ∑ i ∈ range 5, Sg m a p A n b q B * (Zc i * Bi 0 (1 / (p + q)) ((p + q) * ‖ax (Rz i) - ((p / (p + q)) • A + (q / (p + q)) • B)‖ ^ 2) 0 (max m n) 0 1 1)
  rw [← mul_sum] at K0 K1 K2 U
  --> K0 : ((KK s) (gs m a p A)) (gs n b q B) = H0 m a p A n b q B * ∑ i ∈ range (Hn s), Hw s i * …
  --> K1 : … = H0 m a p A n b q B * ∑ i ∈ range (Hn s), Hw s i * …
  --> K2 : … = H0 m a p A n b q B * ∑ i ∈ range (Hn s), Hw s i * …
  --> U : (UU (gs m a p A)) (gs n b q B) = Sg m a p A n b q B * ∑ i ∈ range 5, Zc i * …
  interval_cases k <;>
  simp +decide only [Fm, Pm, ↓reduceIte, LinearMap.compl₂_apply, LinearMap.compl₁₂_apply, T, K0, K1, K2, U, II_gs h g, VV_gs h g, Sg, H0, ga, nsq, Ang_eq,
    Bin_eq, Zn_eq, Rn_eq, P32_eq, Hf_eq, Pii, PiLp.add_apply, PiLp.sub_apply, PiLp.smul_apply, smul_eq_mul, ax0, ax1, ax2, zero_sub, neg_sq, mul_one, add_zero, Nat.reduceSub]

lemma Pax_eq {k} (hk : k < 11) (b c : ℕ) {p q} (hp : 0 < p) (hq : 0 < q) (x y) :
    Fm 0 k (gs (b / 2) (b % 2) p (ax x)) (gs (c / 2) (c % 2) q (ax y)) = if b = c then Pax k c p x q y else 0 := by
  rw [Pm_eq F (ok_ax b hp x) (ok_ax c hq y) three_pos hk]
  --> ⊢ Pm k 0 (b / 2) (b % 2) p ((ax x).ofLp 0) ((ax x).ofLp 1) ((ax x).ofLp 2) (c / 2) (c % 2) q ((ax y).ofLp 0) ((ax y).ofLp 1) ((ax y).ofLp 2) = …
  split_ifs with h
  --> h : b = c  ⊢ … = Pax k c p x q y
  · rw [h]; /-> ⊢ Pm k 0 (c / 2) (c % 2) p ((ax x).ofLp 0) ((ax x).ofLp 1) ((ax x).ofLp 2) (c / 2) (c % 2) q ((ax y).ofLp 0) ((ax y).ofLp 1) ((ax y).ofLp 2) = Pax k c p x q y -/ rfl
  --> h : ¬b = c
  --> ⊢ Pm k 0 (b / 2) (b % 2) p ((ax x).ofLp 0) ((ax x).ofLp 1) ((ax x).ofLp 2) (c / 2) (c % 2) q ((ax y).ofLp 0) ((ax y).ofLp 1) ((ax y).ofLp 2) = 0
  · simp only [Pm, ax0, ax1, mul_zero, add_zero, Ang_ax, angc_blk b c, if_neg h, zero_mul, ite_self]

lemma Pe_pos {m a} (h : m < NB) (k : a < Np m) : 0 < Pe m a := (F.2.1.2.2.2 m h).2.2 a k
lemma Ob_lt {p} (h : p < MM) : Ob p / 2 < NB := (F.2.2.1 p h).1
lemma M01 : M0 ≤ M1 := F.2.1.2.1
lemma M1M : M1 ≤ MM := F.2.1.2.2.1
lemma M0M : M0 ≤ MM := (M01 F).trans (M1M F)
lemma MatA_eq {k} (hk : k < 11) {b c} (hb : b / 2 < NB) (hc : c / 2 < NB) : ∀ a < Np (b / 2), ∀ l < Np (c / 2),
    Fm 0 k (prim b a) (prim c l) = if b = c then MatA k c a l else 0 := fun a ha l hl => by
  --> ⊢ ((Fm 0 k) (prim b a)) (prim c l) = if b = c then MatA k c a l else 0
  rw [prim, prim, Pax_eq F hk _ _ (Pe_pos F hb ha) (Pe_pos F hc hl)]
  --> ⊢ (if b = c then Pax k c (Pe (b / 2) a) (Pz (b / 2) a) (Pe (c / 2) l) (Pz (c / 2) l) else 0) = if b = c then MatA k c a l else 0
  split_ifs with h
  --> h : b = c  ⊢ Pax k c (Pe (b / 2) a) (Pz (b / 2) a) (Pe (c / 2) l) (Pz (c / 2) l) = MatA k c a l
  · subst h; /-> hc : b / 2 < NB;  hl : l < Np (b / 2)  ⊢ Pax k b (Pe (b / 2) a) (Pz (b / 2) a) (Pe (b / 2) l) (Pz (b / 2) l) = MatA k b a l -/ simp only [MatA, ha, hl, and_self, if_true]
  --> h : ¬b = c  ⊢ 0 = 0
  · rfl

lemma mo_orth {b} (hb : b / 2 < NB) (b1 : b ≠ 1) : ∀ n ≤ Nm (b / 2), ∀ i < n, ∀ j < n, II (mo b i) (mo b j) = if i = j then 1 else 0 := by
  set m := b / 2 with hm
  --> ⊢ ∀ n ≤ Nm m, ∀ i < n, ∀ j < n, (II (mo b i)) (mo b j) = if i = j then 1 else 0
  let φ := fun i => lc (Np m) (prim b) (C0 m i)
  have gr : ∀ i, ∀ j < Nm m, II (φ i) (φ j) = Gr m i j := fun i j hj => by
    --> i j : ℕ;  hj : j < Nm m  ⊢ (II (φ i)) (φ j) = Gr m i j
    refine (blk (Fm 0 0) (MatA_eq F (by norm_num) hb hb) _ _).trans ?_
    --> ⊢ (if b = b then ∑ a ∈ range (Np (b / 2)), C0 m i a * ∑ l ∈ range (Np (b / 2)), MatA 0 b a l * C0 m j l else 0) = Gr m i j
    simp only [Gr, SC0, hj, if_true]; refine scongr fun a _ => congrArg _ (scongr fun l _ => congrArg (· * _) ?_)
    --> a : ℕ;  x✝¹ : a < Np (b / 2);  l : ℕ;  x✝ : l < Np (b / 2)  ⊢ MatA 0 b a l = MatA 0 (2 * m) a l
    simp +decide only [MatA, Pax, Pm, mul_zero, add_zero, Ang_ax, ↓reduceIte, angc_cos b1]
    simp only [← hm, show 2 * m / 2 = m by omega, Nat.mul_mod_right]
  have o1 : ∀ i, mo b i = lc (Nm m) φ (GS m i 2) := fun i => lc_sum _ _ _ _ _
  have z : ∀ i j, i < j → GS m i 2 j = 0 := fun i j h => by rw [GS, if_pos (.inr h)]
  intro n; induction n with
  --> ⊢ 0 ≤ Nm m → ∀ i < 0, ∀ j < 0, (II (mo b i)) (mo b j) = if i = j then 1 else 0
  | zero => simp
  | succ n ih =>
    --> n : ℕ;  ih : n ≤ Nm m → ∀ i < n, ∀ j < n, (II (mo b i)) (mo b j) = if i = j then 1 else 0
    --> ⊢ n + 1 ≤ Nm m → ∀ i < n + 1, ∀ j < n + 1, (II (mo b i)) (mo b j) = if i = j then 1 else 0
    intro hn
    --> hn : n + 1 ≤ Nm m
    have ih := ih (by omega)
    --> ih : ∀ i < n, ∀ j < n, (II (mo b i)) (mo b j) = if i = j then 1 else 0
    have pos := F.2.2.2.1 m hb n hn
    --> pos : 0 < GS m n 1 0
    have d : ∀ j < n, II (φ n) (mo b j) = GS m n 0 j := fun j hj => by
      --> j : ℕ;  hj : j < n  ⊢ (II (φ n)) (mo b j) = GS m n 0 j
      rw [GS, if_neg (by omega), if_pos rfl, if_pos hj, o1, lc_right, sum_ext (m := j + 1) (by omega) fun a _ h => by rw [z _ _ h, mul_zero]]
      --> ⊢ ∑ i ∈ range (j + 1), (II (φ n)) (φ i) * GS m j 2 i = ∑ a ∈ range (j + 1), Gr m n a * GS m j 2 a
      exact scongr fun a h => by rw [gr _ _ (by omega)]
    have o2 : mo b n = (√(GS m n 1 0))⁻¹ • (φ n - lc n (mo b) (GS m n 0)) := by
      rw [o1, lc_congr (d := fun j => (√(GS m n 1 0))⁻¹ * ((if n = j then 1 else 0) - ∑ l ∈ range n, GS m n 0 l * GS m l 2 j)), lc_mul, lc_sub, lc_sum]
      --> ⊢ (√(GS m n 1 0))⁻¹ • ((lc (Nm m) φ fun j => if n = j then 1 else 0) - ∑ k ∈ range n, GS m n 0 k • lc (Nm m) φ (GS m k 2)) = …
      · simp only [← o1]; congr 2; /-> ⊢ (lc (Nm m) φ fun j => if n = j then 1 else 0) = φ n -/ simp [lc, show n < Nm m from hn]
      --> ⊢ ∀ a < Nm m, GS m n 2 a = (√(GS m n 1 0))⁻¹ * ((if n = a then 1 else 0) - ∑ l ∈ range n, GS m n 0 l * GS m l 2 a)
      intro j _
      --> j : ℕ;  a✝ : j < Nm m
      --> ⊢ GS m n 2 j = (√(GS m n 1 0))⁻¹ * ((if n = j then 1 else 0) - ∑ l ∈ range n, GS m n 0 l * GS m l 2 j)
      by_cases h : n < j
      --> h : n < j
      · rw [z _ _ h, if_neg h.ne, sum_eq_zero fun l hl => by rw [z l j ((mem_range.1 hl).trans h), mul_zero]]; /-> ⊢ 0 = (√(GS m n 1 0))⁻¹ * (0 - 0) -/ simp
      --> h : ¬n < j
      · rw [GS.eq_1 m n 2, if_neg (by omega), if_neg (by omega), if_neg (by omega), div_eq_inv_mul]
    have p : ∀ j < n, II (mo b n) (mo b j) = 0 := fun j hj => by
      --> j : ℕ;  hj : j < n  ⊢ (II (mo b n)) (mo b j) = 0
      rw [o2, map_smul, map_sub, LinearMap.smul_apply, LinearMap.sub_apply, d j hj, lc_left, scongr fun l hl => by rw [ih l hl j hj]]
      --> ⊢ (√(GS m n 1 0))⁻¹ • (GS m n 0 j - ∑ i ∈ range n, GS m n 0 i * if i = j then 1 else 0) = 0
      simp [hj]
    have q : II (mo b n) (mo b n) = 1 := by
      nth_rw 2 [o2]
      --> ⊢ (II (mo b n)) ((√(GS m n 1 0))⁻¹ • (φ n - lc n (mo b) (GS m n 0))) = 1
      rw [map_smul, map_sub, lc_right II n, sum_eq_zero fun l hl => by rw [p l (mem_range.1 hl), zero_mul], II_symm, o2, map_smul, map_sub,
        lc_right II n, scongr fun l hl => by rw [d l hl, ← sq], gr _ _ hn,
        show Gr m n n - _ = GS m n 1 0 by rw [GS.eq_1 m n 1, if_neg (by omega)]; /-> ⊢ … = if 1 = 0 then if 0 < n then ∑ a ∈ range (0 + 1), Gr m n a * GS m 0 2 a else 0 else if 1 = 1 then if 0 = 0 then Gr m n n - ∑ l ∈ range n, GS m n 0 l ^ 2 else 0 else ((if n = 0 then 1 else 0) - ∑ l ∈ range n, GS m n 0 l * GS m l 2 0) / √(GS m n 1 0) -/ rfl]
      --> ⊢ (√(GS m n 1 0))⁻¹ • ((√(GS m n 1 0))⁻¹ • GS m n 1 0 - 0) = 1
      simp only [smul_eq_mul, sub_zero]; /-> ⊢ (√(GS m n 1 0))⁻¹ * ((√(GS m n 1 0))⁻¹ * GS m n 1 0) = 1 -/ rw [← mul_assoc, ← mul_inv, mul_self_sqrt pos.le, inv_mul_cancel₀ pos.ne']
    intro i hi j hj
    --> i : ℕ;  hi : i < n + 1;  j : ℕ;  hj : j < n + 1
    rcases Nat.lt_succ_iff_lt_or_eq.1 hi with hi | rfl <;> rcases Nat.lt_succ_iff_lt_or_eq.1 hj with hj | rfl
    --> hi : i < n;  hj : j < n
    · exact ih i hi j hj
    --> ih✝ : j ≤ Nm m → ∀ i < j, ∀ j_1 < j, (II (mo b i)) (mo b j_1) = if i = j_1 then 1 else 0
    --> hn : j + 1 ≤ Nm m;  ih : ∀ i < j, ∀ j_1 < j, (II (mo b i)) (mo b j_1) = if i = j_1 then 1 else 0
    --> pos : 0 < GS m j 1 0;  d : ∀ j_1 < j, (II (φ j)) (mo b j_1) = GS m j 0 j_1
    --> o2 : mo b j = (√(GS m j 1 0))⁻¹ • (φ j - lc j (mo b) (GS m j 0))
    --> p : ∀ j_1 < j, (II (mo b j)) (mo b j_1) = 0;  q : (II (mo b j)) (mo b j) = 1;  hi✝ : i < j + 1
    --> hj : j < j + 1;  hi : i < j
    · rw [II_symm, p i hi, if_neg hi.ne]
    --> ih✝ : i ≤ Nm m → ∀ i_1 < i, ∀ j < i, (II (mo b i_1)) (mo b j) = if i_1 = j then 1 else 0
    --> hn : i + 1 ≤ Nm m;  ih : ∀ i_1 < i, ∀ j < i, (II (mo b i_1)) (mo b j) = if i_1 = j then 1 else 0
    --> pos : 0 < GS m i 1 0;  d : ∀ j < i, (II (φ i)) (mo b j) = GS m i 0 j
    --> o2 : mo b i = (√(GS m i 1 0))⁻¹ • (φ i - lc i (mo b) (GS m i 0))
    --> p : ∀ j < i, (II (mo b i)) (mo b j) = 0;  q : (II (mo b i)) (mo b i) = 1;  hi : i < i + 1
    --> hj✝ : j < i + 1;  hj : j < i
    · rw [p j hj, if_neg hj.ne']
    --> ih✝ : j ≤ Nm m → ∀ i < j, ∀ j_1 < j, (II (mo b i)) (mo b j_1) = if i = j_1 then 1 else 0
    --> hn : j + 1 ≤ Nm m;  ih : ∀ i < j, ∀ j_1 < j, (II (mo b i)) (mo b j_1) = if i = j_1 then 1 else 0
    --> pos : 0 < GS m j 1 0;  d : ∀ j_1 < j, (II (φ j)) (mo b j_1) = GS m j 0 j_1
    --> o2 : mo b j = (√(GS m j 1 0))⁻¹ • (φ j - lc j (mo b) (GS m j 0))
    --> p : ∀ j_1 < j, (II (mo b j)) (mo b j_1) = 0;  q : (II (mo b j)) (mo b j) = 1;  hi hj : j < j + 1
    --> ⊢ (II (mo b j)) (mo b j) = if j = j then 1 else 0
    · rw [q, if_pos rfl]

lemma ob_orth : ∀ p < MM, ∀ q < MM, II (ob p) (ob q) = if p = q then 1 else 0 := by
  intro p hp q hq
  --> p : ℕ;  hp : p < MM;  q : ℕ;  hq : q < MM
  obtain ⟨a, b, c, d⟩ := F.2.2.1 p hp
  --> a : Ob p / 2 < NB;  b : Ob p ≠ 1;  c : Oi p < Nm (Ob p / 2)
  --> d : ∀ q < MM, p = q ∨ Ob p ≠ Ob q ∨ Oi p ≠ Oi q
  by_cases h : Ob p = Ob q
  --> h : Ob p = Ob q
  · have := mo_orth F a b _ le_rfl _ c (Oi q) (h ▸ (F.2.2.1 q hq).2.2.1)
    --> this : (II (mo (Ob p) (Oi p))) (mo (Ob p) (Oi q)) = if Oi p = Oi q then 1 else 0
    nth_rw 2 [h] at this
    --> this : (II (mo (Ob p) (Oi p))) (mo (Ob q) (Oi q)) = if Oi p = Oi q then 1 else 0
    exact this.trans (if_congr (by have := d q hq; grind) rfl rfl)
  --> h : ¬Ob p = Ob q
  · refine (blk (Fm 0 0) (MatA_eq F (by norm_num) a (Ob_lt F hq)) _ _).trans ?_
    --> ⊢ (if Ob p = Ob q then ∑ a ∈ range (Np (Ob p / 2)), Oc p a * ∑ l ∈ range (Np (Ob q / 2)), MatA 0 (Ob q) a l * Oc q l else 0) = if p = q then 1 else 0
    rw [if_neg h, if_neg (by grind)]

lemma Npl_le (n) {b} (h : b / 2 < NB) : Npl n b ≤ Np (b / 2) := by
  have := F.2.1.2.2.2 _ h; unfold Npl; /-> this : Np1 (b / 2) ≤ Np (b / 2) ∧ Np2 (b / 2) ≤ Np (b / 2) ∧ ∀ a < Np (b / 2), 0 < Pe (b / 2) a  ⊢ (if n ≤ M1 then Np1 (b / 2) else Np2 (b / 2)) ≤ Np (b / 2) -/ split_ifs <;> tauto
lemma ob_short {n p} (h : p < n) (hp : p < MM) : ob p = lc (Npl n (Ob p)) (prim (Ob p)) (Oc p) :=
  sum_ext (Npl_le F n (Ob_lt F hp)) fun a ha k => by
    --> ⊢ Oc p a • prim (Ob p) a = 0
    rw [(F.2.2.2.2.1 p hp a ha).resolve_left (by unfold Npl at k; split_ifs at k <;> omega), zero_smul]

lemma Hk_eq {p q} (hp : p < MM) (hq : q < MM) : NN 1 (-1) Kap (ob p) (ob q) = Hk p q := by
  rw [ob, ob, blk (P := Ob p = Ob q) (M := fun a l => MatA 1 (Ob q) a l - MatA 2 (Ob q) a l + Kap * MatA 0 (Ob q) a l), Hk]
  --> ⊢ (if Ob p = Ob q then ∑ a ∈ range (Np (Ob p / 2)), Oc p a * ∑ l ∈ range (Np (Ob q / 2)), (MatA 1 (Ob q) a l - MatA 2 (Ob q) a l + Kap * MatA 0 (Ob q) a l) * Oc q l else 0) = if Ob p = Ob q then ∑ a ∈ range (Np (Ob q / 2)), Oc p a * Hc q a else 0
  · split_ifs with h
    --> h : Ob p = Ob q
    --> ⊢ ∑ a ∈ range (Np (Ob p / 2)), Oc p a * ∑ l ∈ range (Np (Ob q / 2)), (MatA 1 (Ob q) a l - MatA 2 (Ob q) a l + Kap * MatA 0 (Ob q) a l) * Oc q l = ∑ a ∈ range (Np (Ob q / 2)), Oc p a * Hc q a
    · rw [h]; /-> ⊢ ∑ a ∈ range (Np (Ob q / 2)), … = … -/ exact scongr fun a ha => by simp only [Hc, ha, if_true]
    --> h : ¬Ob p = Ob q  ⊢ 0 = 0
    · rfl
  --> ⊢ ∀ a < Np (Ob p / 2), ∀ l < Np (Ob q / 2), ((NN 1 (-1) Kap) (prim (Ob p) a)) (prim (Ob q) l) = if Ob p = Ob q then MatA 1 (Ob q) a l - MatA 2 (Ob q) a l + Kap * MatA 0 (Ob q) a l else 0
  intro a ha l hl
  --> a : ℕ;  ha : a < Np (Ob p / 2);  l : ℕ;  hl : l < Np (Ob q / 2)
  have := fun k hk => MatA_eq F (k := k) hk (Ob_lt F hp) (Ob_lt F hq) a ha l hl
  --> this : ∀ k < 11, ((Fm 0 k) (prim (Ob p) a)) (prim (Ob q) l) = if Ob p = Ob q then MatA k (Ob q) a l else 0
  rw [NN_apply, show TT = Fm 0 1 from rfl, show UU = Fm 0 2 from rfl, show II = Fm 0 0 from rfl, this, this, this]
  --> ⊢ (((1 * if Ob p = Ob q then MatA 1 (Ob q) a l else 0) + -1 * if Ob p = Ob q then MatA 2 (Ob q) a l else 0) + Kap * if Ob p = Ob q then MatA 0 (Ob q) a l else 0) = …
  split_ifs <;> ring
  --> ⊢ 0 < 11
  all_goals norm_num

lemma blk_mach {s} (hs : s < 3) (ny : ℕ) (bl n : ℕ → ℕ) (X : ℕ → ℕ → Sch) (Mat : T4) (cv mp u : ℕ → ℕ → ℕ → ℝ) (cT cU cW : ℕ → ℕ → ℝ)
    (hX : ∀ k < 11, ∀ i < ny, ∀ j < ny, ∀ a < n (bl i), ∀ l < n (bl j), Fm s k (X (bl i) a) (X (bl j) l) = if bl i = bl j then Mat k (bl j) a l else 0)
    (hc : ∀ c j a, cv c j a = if a < n (bl j) then if c = 0 then cT j a else if c = 1 then cU j a else if c = 2 then ∑ b ∈ range 5, Zn b * u b j a else
      if c = 8 then cW j a - ∑ b ∈ range 5, Zn b * u b j a else u (c - 3) j a else 0)
    (hm : ∀ k j a, mp k j a = if a < n (bl j) ∧ k ≠ 1 then ∑ l ∈ range (n (bl j)), Mat k (bl j) a l * cv (Kc k) j l else 0) :
    Mach (NN (Sha s) (Shs s) (Shc s)) ny (fun j => lc (n (bl j)) (X (bl j)) (cT j)) (fun j => lc (n (bl j)) (X (bl j)) (cU j))
      (fun j => lc (n (bl j)) (X (bl j)) (cW j)) fun i j =>
      let q := fun c k => ∑ a ∈ range (n (bl j)), cv c i a * mp k j a
      if bl i = bl j then 1 / Shs s * (q 1 2 - 2 * q 2 0 + ∑ b ∈ range 5, Zn b * q (b + 3) (b + 3)) + q 0 10 + (2 * q 8 9 + q 8 8) else 0 := by
  let V := fun c j => lc (n (bl j)) (X (bl j)) (cv c j)
  have e2 : ∀ j, V 2 j = lc (n (bl j)) (X (bl j)) fun a => ∑ b ∈ range 5, Zc b * u b j a := fun j => lc_congr fun a h => by simp [hc, h, Zn_eq]
  have m := mach (F.1.1 s hs).2.1 (KK s) (KK_symm s) (KK_weak F hs) ny (V 0) (V 1) (fun j => lc (n (bl j)) (X (bl j)) (cW j)) (V 2) (V 8)
    (fun b => V (b + 3)) (fun j => by
      --> j : ℕ  ⊢ V 2 j = ∑ b ∈ range 5, Zc b • V (b + 3) j
      rw [e2, lc_sum]; /-> ⊢ ∑ k ∈ range 5, Zc k • lc (n (bl j)) (X (bl j)) (u k j) = ∑ b ∈ range 5, Zc b • V (b + 3) j -/ exact scongr fun b hb => by congr 1; /-> b : ℕ;  hb : b < 5  ⊢ lc (n (bl j)) (X (bl j)) (u b j) = V (b + 3) j -/ exact lc_congr fun a h => by simp [hc, h, hb.ne])
    fun j => by rw [e2, ← lc_sub]; /-> j : ℕ  ⊢ V 8 j = lc (n (bl j)) (X (bl j)) fun a => cW j a - ∑ b ∈ range 5, Zc b * u b j a -/ exact lc_congr fun a h => by simp [hc, h, Zn_eq]
  --> m : Mach (NN (Sha s) (Shs s) (Shc s)) ny (V 0) (V 1) (fun j => lc (n (bl j)) (X (bl j)) (cW j)) fun i j => 1 / Shs s * ((UU (V 1 i)) (V 1 j) - 2 * (II (V 2 i)) (V 1 j) + ∑ b ∈ range 5, Zc b * ((VV 1 (ax (Rz b))) (V (b + 3) i)) (V (b + 3) j)) + ((KK s) (Lap (V 0 i))) (Lap (V 0 j)) + (2 * ((KK s) (V 8 i)) (Lap (V 0 j)) + ((KK s) (V 8 i)) (V 8 j))
  intro y g
  --> y : ℕ → ℝ;  g : Sch
  --> ⊢ 0 ≤ ((NN (Sha s) (Shs s) (Shc s)) g) g + qf ny (fun i j => …) y y + 2 * ((TT g) (lc ny (fun j => lc (n (bl j)) (X (bl j)) (cT j)) y) - (UU g) (lc ny (fun j => lc (n (bl j)) (X (bl j)) (cU j)) y) + (II g) (lc ny (fun j => lc (n (bl j)) (X (bl j)) (cW j)) y))
  refine (m y g).trans_eq ?_
  congr 2
  swap
  --> ⊢ (TT g) (lc ny (V 0) y) - (UU g) (lc ny (V 1) y) + … = (TT g) (lc ny (fun j => lc (n (bl j)) (X (bl j)) (cT j)) y) - (UU g) (lc ny (fun j => lc (n (bl j)) (X (bl j)) (cU j)) y) + (II g) (lc ny (fun j => lc (n (bl j)) (X (bl j)) (cW j)) y)
  · congr 1; /-> ⊢ (TT g) (lc ny (V 0) y) - (UU g) (lc ny (V 1) y) = (TT g) (lc ny (fun j => lc (n (bl j)) (X (bl j)) (cT j)) y) - (UU g) (lc ny (fun j => lc (n (bl j)) (X (bl j)) (cU j)) y) -/ congr 3 <;> ext1 j <;> exact lc_congr fun a h => by simp [hc, h]
  --> ⊢ qf ny (fun i j => 1 / Shs s * ((UU (V 1 i)) (V 1 j) - 2 * (II (V 2 i)) (V 1 j) + ∑ b ∈ range 5, Zc b * ((VV 1 (ax (Rz b))) (V (b + 3) i)) (V (b + 3) j)) + ((KK s) (Lap (V 0 i))) (Lap (V 0 j)) + (2 * ((KK s) (V 8 i)) (Lap (V 0 j)) + ((KK s) (V 8 i)) (V 8 j))) y y = …
  refine qf_congr (fun i hi j hj => ?_) _ _
  --> i : ℕ;  hi : i < ny;  j : ℕ;  hj : j < ny  ⊢ (long)
  have q : ∀ c, ∀ k < 11, k ≠ 1 → Fm s k (V c i) (V (Kc k) j) = if bl i = bl j then ∑ a ∈ range (n (bl j)), cv c i a * mp k j a else 0 := by
    intro c k hk k1
    --> c k : ℕ;  hk : k < 11;  k1 : k ≠ 1
    refine (blk _ (hX k hk i hi j hj) _ _).trans ?_
    --> ⊢ (if bl i = bl j then ∑ a ∈ range (n (bl i)), cv c i a * ∑ l ∈ range (n (bl j)), Mat k (bl j) a l * cv (Kc k) j l else 0) = …
    split_ifs with h
    --> h : bl i = bl j
    --> ⊢ ∑ a ∈ range (n (bl i)), cv c i a * ∑ l ∈ range (n (bl j)), Mat k (bl j) a l * cv (Kc k) j l = ∑ a ∈ range (n (bl j)), cv c i a * mp k j a
    · rw [h]; /-> ⊢ ∑ a ∈ range (n (bl j)), … = … -/ exact scongr fun a h => by rw [hm, if_pos ⟨h, k1⟩]
    --> h : ¬bl i = bl j  ⊢ 0 = 0
    · rfl
  have q1 : UU (V 1 i) (V 1 j) = _ := q 1 2 (by omega) (by omega)
  --> q1 : (UU (V 1 i)) (V 1 j) = if bl i = bl j then ∑ a ∈ range (n (bl j)), cv 1 i a * mp 2 j a else 0
  --> ⊢ (long)
  have q2 : II (V 2 i) (V 1 j) = _ := q 2 0 (by omega) (by omega)
  --> q2 : (II (V 2 i)) (V 1 j) = if bl i = bl j then ∑ a ∈ range (n (bl j)), cv 2 i a * mp 0 j a else 0
  --> ⊢ (long)
  have q3 : KK s (Lap (V 0 i)) (Lap (V 0 j)) = _ := q 0 10 (by omega) (by omega)
  --> q3 : ((KK s) (Lap (V 0 i))) (Lap (V 0 j)) = if bl i = bl j then ∑ a ∈ range (n (bl j)), cv 0 i a * mp 10 j a else 0
  --> ⊢ (long)
  have q4 : KK s (V 8 i) (Lap (V 0 j)) = _ := q 8 9 (by omega) (by omega)
  --> q4 : ((KK s) (V 8 i)) (Lap (V 0 j)) = if bl i = bl j then ∑ a ∈ range (n (bl j)), cv 8 i a * mp 9 j a else 0
  --> ⊢ (long)
  have q5 : KK s (V 8 i) (V 8 j) = _ := q 8 8 (by omega) (by omega)
  --> q5 : ((KK s) (V 8 i)) (V 8 j) = if bl i = bl j then ∑ a ∈ range (n (bl j)), cv 8 i a * mp 8 j a else 0
  --> ⊢ (long)
  beta_reduce
  rw [q1, q2, q3, q4, q5, scongr (n := 5) fun b hb => by
    --> b : ℕ;  hb : b < 5  ⊢ Zc b * ((VV 1 (ax (Rz b))) (V (b + 3) i)) (V (b + 3) j) = ?m.880 b
    rw [show VV 1 (ax (Rz b)) (V (b + 3) i) (V (b + 3) j) = _ from Eq.trans (by interval_cases b <;> rfl) (q (b + 3) (b + 3) (by omega) (by omega))]]
  by_cases h : bl i = bl j <;> simp [h, Zn_eq]

lemma Lev_le (v) : M0 ≤ Lev v ∧ Lev v ≤ MM := by have := M01 F; have := M1M F; unfold Lev; /-> this✝ : M0 ≤ M1;  this : M1 ≤ MM  ⊢ (M0 ≤ if v = 0 then M1 else if v = 1 then MM else M0) ∧ (if v = 0 then M1 else if v = 1 then MM else M0) ≤ MM -/ split_ifs <;> omega

lemma tail (v : ℕ) {θ : ℝ} (hθ : 0 < θ) (z : ℕ → ℝ) (g : Sch) :
    2 * ∑ p ∈ range (Lev v), (∑ j ∈ range MM, Hk p j * z j) * II g (ob p) - 1 / θ * qf MM (GamA v) z z ≤
    θ * NN (Sha 0) (Shs 0) (Shc 0) (Qp M0 ob Lmb g) (Qp M0 ob Lmb g) + 2 * NN 1 (-1) Kap g (lc MM ob z) := by
  have m : Mach _ MM ob ob _ (GamA v) := blk_mach F three_pos MM Ob (fun b => Np (b / 2)) prim MatA (CvA v) (MpA v) CuA Oc Oc (CwA v)
    (fun k hk i hi j hj => MatA_eq F hk (Ob_lt F hi) (Ob_lt F hj)) (fun _ _ _ => rfl) fun _ _ _ => rfl
  --> m : Mach (NN (Sha 0) (Shs 0) (Shc 0)) MM ob ob (fun j => lc (Np (Ob j / 2)) (prim (Ob j)) (CwA v j)) (GamA v)
  obtain ⟨l0, l1⟩ := Lev_le F v
  --> l0 : M0 ≤ Lev v;  l1 : Lev v ≤ MM
  have e : ∀ j, lc (Np (Ob j / 2)) (prim (Ob j)) (CwA v j) = Kap • ob j - lc (Lev v) ob fun p => Hk p j := fun j => by
    --> j : ℕ  ⊢ lc (Np (Ob j / 2)) (prim (Ob j)) (CwA v j) = Kap • ob j - lc (Lev v) ob fun p => Hk p j
    unfold CwA; simp only [← ite_zero_mul]; rw [lc_sub, lc_mul, lc_sum]; congr 1
    --> ⊢ ∑ k ∈ range (Lev v), (if Ob k = Ob j then Hk k j else 0) • lc (Np (Ob j / 2)) (prim (Ob j)) (Oc k) = lc (Lev v) ob fun p => Hk p j
    refine scongr fun p _ => ?_
    --> p : ℕ;  x✝ : p < Lev v
    --> ⊢ (if Ob p = Ob j then Hk p j else 0) • lc (Np (Ob j / 2)) (prim (Ob j)) (Oc p) = (fun p => Hk p j) p • ob p
    split_ifs with h
    --> h : Ob p = Ob j  ⊢ Hk p j • lc (Np (Ob j / 2)) (prim (Ob j)) (Oc p) = (fun p => Hk p j) p • ob p
    · rw [ob, h]
    --> h : ¬Ob p = Ob j  ⊢ 0 • lc (Np (Ob j / 2)) (prim (Ob j)) (Oc p) = (fun p => Hk p j) p • ob p
    · simp [Hk, h]
  simp only [e] at m
  --> m : Mach (NN (Sha 0) (Shs 0) (Shc 0)) MM ob ob (fun j => Kap • ob j - lc (Lev v) ob fun p => Hk p j) (GamA v)
  let R : Sch →ₗ[ℝ] ℝ := LinearMap.flip (NN 1 (-1) Kap) (lc MM ob z) - LinearMap.flip II (lc (Lev v) ob fun p => ∑ j ∈ range MM, Hk p j * z j)
  have hR : ∀ g, R g = NN 1 (-1) Kap g (lc MM ob z) - ∑ p ∈ range (Lev v), (∑ j ∈ range MM, Hk p j * z j) * II g (ob p) := fun g => by
    --> ⊢ R g = ((NN 1 (-1) Kap) g) (lc MM ob z) - ∑ p ∈ range (Lev v), (∑ j ∈ range MM, Hk p j * z j) * (II g) (ob p)
    simp only [R, LinearMap.sub_apply, LinearMap.flip_apply, lc_right II, mul_comm (II _ _)]
  have r0 : R (Qp M0 ob Lmb g) = R g := by
    rw [Qp, map_sub, lc, map_sum, sum_eq_zero, sub_zero]; intro i hi
    --> i : ℕ;  hi : i ∈ range M0  ⊢ R ((∑ j ∈ range M0, Lmb i j * (II g) (ob j)) • ob i) = 0
    have hi := mem_range.1 hi
    --> hi : i < M0
    rw [map_smul, hR, lc_right, scongr (n := MM) fun j hj => by rw [Hk_eq F (by omega) hj], scongr (n := Lev v) fun p hp => by rw [ob_orth F i (by omega) p (by omega)]]
    --> ⊢ … • (∑ i_1 ∈ range MM, Hk i i_1 * z i_1 - ∑ i_1 ∈ range (Lev v), (∑ j ∈ range MM, Hk i_1 j * z j) * if i = i_1 then 1 else 0) = 0
    simp [hi.trans_le l0]
  generalize (Qp M0 ob Lmb g) = f at *
  --> f : Sch;  r0 : R f = R g  ⊢ … ≤ θ * ((NN (Sha 0) (Shs 0) (Shc 0)) f) f + …
  have k := m z (θ • f)
  --> k : 0 ≤ ((NN (Sha 0) (Shs 0) (Shc 0)) (θ • f)) (θ • f) + qf MM (GamA v) z z + 2 * ((TT (θ • f)) (lc MM ob z) - (UU (θ • f)) (lc MM ob z) + (II (θ • f)) (lc MM (fun j => Kap • ob j - lc (Lev v) ob fun p => Hk p j) z))
  have e2 : II f (lc MM (fun j => Kap • ob j - lc (Lev v) ob fun p => Hk p j) z) =
      Kap * II f (lc MM ob z) - ∑ p ∈ range (Lev v), (∑ j ∈ range MM, Hk p j * z j) * II f (ob p) := by
    simp only [lc_right, map_sub, map_smul, smul_eq_mul, sub_mul, sum_sub_distrib, mul_sum, sum_mul, mul_assoc]
    --> ⊢ ∑ x ∈ range MM, Kap * ((II f) (ob x) * z x) - ∑ x ∈ range MM, ∑ x_1 ∈ range (Lev v), (II f) (ob x_1) * (Hk x_1 x * z x) = ∑ i ∈ range MM, Kap * ((II f) (ob i) * z i) - ∑ x ∈ range (Lev v), ∑ x_1 ∈ range MM, Hk x x_1 * (z x_1 * (II f) (ob x))
    rw [sum_comm]; congr 1; /-> ⊢ ∑ y ∈ range (Lev v), ∑ x ∈ range MM, (II f) (ob y) * (Hk y x * z x) = … -/ exact scongr fun _ _ => scongr fun _ _ => by ring
  simp only [map_smul, LinearMap.smul_apply, smul_eq_mul, e2] at k
  --> k : 0 ≤ θ * (θ * ((NN (Sha 0) (Shs 0) (Shc 0)) f) f) + qf MM (GamA v) z z + 2 * (θ * (TT f) (lc MM ob z) - θ * (UU f) (lc MM ob z) + θ * (Kap * (II f) (lc MM ob z) - ∑ p ∈ range (Lev v), (∑ j ∈ range MM, Hk p j * z j) * (II f) (ob p)))
  rw [hR, hR, NN_apply] at r0
  --> r0 : 1 * (TT f) (lc MM ob z) + -1 * (UU f) (lc MM ob z) + Kap * (II f) (lc MM ob z) - ∑ p ∈ range (Lev v), (∑ j ∈ range MM, Hk p j * z j) * (II f) (ob p) = ((NN 1 (-1) Kap) g) (lc MM ob z) - ∑ p ∈ range (Lev v), (∑ j ∈ range MM, Hk p j * z j) * (II g) (ob p)
  refine le_of_mul_le_mul_left ?_ hθ
  --> ⊢ θ * (… - 1 / θ * qf MM (GamA v) z z) ≤ θ * (… + …)
  rw [mul_sub, ← mul_assoc θ (1 / θ), mul_one_div_cancel hθ.ne']
  --> ⊢ θ * (2 * …) - 1 * qf MM (GamA v) z z ≤ …
  linarith [congr(θ * $r0)]
end
lemma sum_blocks {M : Type*} [AddCommMonoid M] (s c : ℕ → ℕ) (f : ℕ → M) (n : ℕ) (h : ∀ j < n, s (j + 1) = s j + c j) :
    s 0 ≤ s n ∧ ∑ k ∈ range (s n - s 0), f (s 0 + k) = ∑ j ∈ range n, ∑ t ∈ range (c j), f (s j + t) := by
  induction n with
  --> h : ∀ j < 0, s (j + 1) = s j + c j
  --> ⊢ s 0 ≤ s 0 ∧ ∑ k ∈ range (s 0 - s 0), f (s 0 + k) = ∑ j ∈ range 0, ∑ t ∈ range (c j), f (s j + t)
  | zero => simp
  | succ n ih =>
    --> ih : (∀ j < n, s (j + 1) = s j + c j) → s 0 ≤ s n ∧ ∑ k ∈ range (s n - s 0), f (s 0 + k) = ∑ j ∈ range n, ∑ t ∈ range (c j), f (s j + t)
    --> h : ∀ j < n + 1, s (j + 1) = s j + c j
    --> ⊢ s 0 ≤ s (n + 1) ∧ ∑ k ∈ range (s (n + 1) - s 0), f (s 0 + k) = ∑ j ∈ range (n + 1), ∑ t ∈ range (c j), f (s j + t)
    obtain ⟨a, b⟩ := ih fun j hj => h j (by omega)
    --> a : s 0 ≤ s n
    --> b : ∑ k ∈ range (s n - s 0), f (s 0 + k) = ∑ j ∈ range n, ∑ t ∈ range (c j), f (s j + t)
    have := h n (by omega)
    --> this : s (n + 1) = s n + c n
    refine ⟨by omega, ?_⟩
    --> ⊢ ∑ k ∈ range (s (n + 1) - s 0), f (s 0 + k) = ∑ j ∈ range (n + 1), ∑ t ∈ range (c j), f (s j + t)
    rw [sum_range_succ, ← b, show s (n + 1) - s 0 = s n - s 0 + c n by omega, sum_range_add]
    --> ⊢ ∑ x ∈ range (s n - s 0), f (s 0 + x) + ∑ x ∈ range (c n), f (s 0 + (s n - s 0 + x)) = ∑ k ∈ range (s n - s 0), f (s 0 + k) + ∑ t ∈ range (c n), f (s n + t)
    congr! 3; /-> a✝ : x✝ ∈ range (c n)  ⊢ s 0 + (s n - s 0 + x✝) = s n + x✝ -/ omega
lemma sum_grid {M : Type*} [AddCommMonoid M] (m n : ℕ) (f : ℕ → ℕ → M) :
    ∑ i ∈ range (m * n), f (i / m) (i % m) = ∑ j ∈ range n, ∑ t ∈ range m, f j t := by
  have := (sum_blocks (m * ·) (fun _ => m) (fun i => f (i / m) (i % m)) n fun _ _ => rfl).2
  simp only [mul_zero, zero_add, Nat.sub_zero] at this
  exact this.trans (scongr fun j _ => scongr fun t h => by
    rw [Nat.mul_add_div (by omega), Nat.mul_add_mod, Nat.div_eq_of_lt h, Nat.mod_eq_of_lt h, add_zero])

def InC (g i : ℕ) (x : ℝ) : Prop := (i = 0 ∨ Gp g (i - 1) ≤ x) ∧ (i = Gn g ∨ x ≤ Gp g i)
lemma InC.dl {g i x} (h : InC g i x) (c) : Dl g i c ≤ (x - c) ^ 2 := by
  rw [Dl, ← sq_abs (x - c)]
  --> ⊢ max (max 0 (if i = 0 then 0 else Gp g (i - 1) - c)) (if i = Gn g then 0 else c - Gp g i) ^ 2 ≤ |x - c| ^ 2
  have := abs_nonneg (x - c); have := le_abs_self (x - c); have := neg_le_abs (x - c)
  --> this✝¹ : 0 ≤ |x - c|;  this✝ : x - c ≤ |x - c|;  this : -(x - c) ≤ |x - c|
  refine pow_le_pow_left₀ (by positivity) (max_le (max_le ‹_› ?_) ?_) 2 <;> split_ifs with k
  --> k : i = 0  ⊢ 0 ≤ |x - c|
  exacts [abs_nonneg _, by linarith [h.1.resolve_left k], abs_nonneg _, by linarith [h.2.resolve_left k]]
def Enc (l u x : ℝ) : Prop := 0 ≤ l ∧ l ≤ x ∧ x ≤ u
lemma Enc.add {l u x l' u' x'} (h : Enc l u x) (k : Enc l' u' x') : Enc (l + l') (u + u') (x + x') :=
  ⟨add_nonneg h.1 k.1, add_le_add h.2.1 k.2.1, add_le_add h.2.2 k.2.2⟩
lemma Enc.mul {l u x l' u' x'} (h : Enc l u x) (k : Enc l' u' x') : Enc (l * l') (u * u') (x * x') := by
  obtain ⟨a, b, c⟩ := h; obtain ⟨d, e, f⟩ := k
  --> a : 0 ≤ l;  b : l ≤ x;  c : x ≤ u;  d : 0 ≤ l';  e : l' ≤ x';  f : x' ≤ u'
  exact ⟨by positivity, by gcongr; linarith, by gcongr <;> linarith⟩
lemma InC.enc {g i x} (h : InC g i x) {a} (ha : 0 < a) (c) : Enc (Gb 0 g i a c) (Gb 1 g i a c) (exp (-a * (x - c) ^ 2)) := by
  simp only [Gb, if_true, one_ne_zero, if_false, neg_mul]
  --> ⊢ Enc (if i = 0 ∨ i = Gn g then 0 else rexp (-(a * max (Gp g i - c) (c - Gp g (i - 1)) ^ 2))) (rexp (-(a * Dl g i c))) (rexp (-(a * (x - c) ^ 2)))
  refine ⟨by positivity, ?_, by gcongr exp (-(a * ?_)); /-> ⊢ Dl g i c ≤ (x - c) ^ 2 -/ exact h.dl c⟩
  --> ⊢ … ≤ rexp (-(a * (x - c) ^ 2))
  split_ifs with k
  --> k : i = 0 ∨ i = Gn g  ⊢ 0 ≤ rexp (-(a * (x - c) ^ 2))
  · positivity
  --> k : ¬(i = 0 ∨ i = Gn g)
  --> ⊢ rexp (-(a * max (Gp g i - c) (c - Gp g (i - 1)) ^ 2)) ≤ rexp (-(a * (x - c) ^ 2))
  rw [← sq_abs (x - c)]; gcongr
  --> ⊢ |x - c| ≤ max (Gp g i - c) (c - Gp g (i - 1))
  have := h.1.resolve_left (by tauto); have := h.2.resolve_left (by tauto)
  --> this✝ : Gp g (i - 1) ≤ x;  this : x ≤ Gp g i
  exact abs_le'.2 ⟨le_max_of_le_left (by linarith), le_max_of_le_right (by linarith)⟩
def rf (s : ℕ) (x y z : ℝ) : Space := !₂[Chi 2 s * x, Chi 1 s * y, z]
def lobe (k s : ℕ) : Space := rf s (Lx k) (Ly k) (Rzz (Lr k))

lemma Chi_sq (c s) : Chi c s = 1 ∨ Chi c s = -1 := by unfold Chi; /-> ⊢ (if (c % 2 * (s % 2) + c / 2 * (s / 2)) % 2 = 0 then 1 else -1) = 1 ∨ (if (c % 2 * (s % 2) + c / 2 * (s / 2)) % 2 = 0 then 1 else -1) = -1 -/ split_ifs <;> simp
lemma Yv_rf {e f : ℝ} (he : e = 1 ∨ e = -1) (hf : f = 1 ∨ f = -1) (x y m a) : Yv m a (e * x) (f * y) = e ^ (m + a) * f ^ a * Yv m a x y := by
  induction m generalizing a with
  | zero =>
    --> ⊢ Yv 0 a (e * x) (f * y) = e ^ (0 + a) * f ^ a * Yv 0 a x y
    rw [Yv, Yv.eq_1 0 a x]; simp only [if_true, zero_add]; split_ifs with h
    --> h : a % 2 = 0  ⊢ Sgn a = e ^ a * f ^ a * Sgn a
    · rcases he with rfl | rfl <;> rcases hf with rfl | rfl <;> simp [Nat.even_iff.2 h]
    --> h : ¬a % 2 = 0  ⊢ 0 = e ^ a * f ^ a * 0
    · simp
  | succ m ih =>
    --> ih : ∀ (a : ℕ), Yv m a (e * x) (f * y) = e ^ (m + a) * f ^ a * Yv m a x y
    --> ⊢ Yv (m + 1) a (e * x) (f * y) = e ^ (m + 1 + a) * f ^ a * Yv (m + 1) a x y
    rw [Yv, Yv.eq_1 (m + 1) a x]; simp only [Nat.succ_ne_zero, if_false, Nat.add_sub_cancel, ih]
    --> ⊢ e * x * (e ^ (m + a) * f ^ a * Yv m a x y) - f * y * (e ^ (m + (a + 1)) * f ^ (a + 1) * Yv m (a + 1) x y) = e ^ (m + 1 + a) * f ^ a * (x * Yv m a x y - y * Yv m (a + 1) x y)
    rcases hf with rfl | rfl <;> ring
lemma Chi_pcl (b : ℕ) {s} (hs : s < 4) : Chi 2 s ^ (b / 2 + b % 2) * Chi 1 s ^ (b % 2) = Chi (Pcl b) s := by
  rw [pow_eq_pow_mod _ (n := 2) (by rcases Chi_sq 2 s with h | h <;> simp [h]), Nat.add_mod_mod, Pcl]
  --> ⊢ Chi 2 s ^ ((b / 2 + b) % 2) * Chi 1 s ^ (b % 2) = Chi (b % 2 + 2 * ((b / 2 + b) % 2)) s
  rcases Nat.mod_two_eq_zero_or_one b with h | h <;> rcases Nat.mod_two_eq_zero_or_one (b / 2 + b) with k | k <;> rw [h, k] <;>
    interval_cases s <;> simp [Chi]
lemma Pm_rf {s} (hs : s < 4) (k t b c p x y z q x2 y2 z2) :
    Pm k t (b / 2) (b % 2) p (Chi 2 s * x) (Chi 1 s * y) z (c / 2) (c % 2) q (Chi 2 s * x2) (Chi 1 s * y2) z2 =
    Chi (Pcl b) s * Chi (Pcl c) s * Pm k t (b / 2) (b % 2) p x y z (c / 2) (c % 2) q x2 y2 z2 := by
  have A : ∀ x y v, Ang (b / 2) (b % 2) (c / 2) (c % 2) (Chi 2 s * x) (Chi 1 s * y) v =
      Chi (Pcl b) s * Chi (Pcl c) s * Ang (b / 2) (b % 2) (c / 2) (c % 2) x y v := fun x y v => by
    --> v : ℝ
    --> ⊢ Ang (b / 2) (b % 2) (c / 2) (c % 2) (Chi 2 s * x) (Chi 1 s * y) v = Chi (Pcl b) s * Chi (Pcl c) s * Ang (b / 2) (b % 2) (c / 2) (c % 2) x y v
    simp only [Ang, Yv_rf (Chi_sq 2 s) (Chi_sq 1 s), Chi_pcl _ hs, Angc_eq, angc_blk b c]
    --> ⊢ (if b / 2 = 0 ∨ c / 2 = 0 then Chi (Pcl b) s * Yv (b / 2) (b % 2) x y * (Chi (Pcl c) s * Yv (c / 2) (c % 2) x y) else (if b = c then angc (c / 2) (c % 2) (c / 2) (c % 2) else 0) * Fa (b / 2) * v ^ (b / 2)) = Chi (Pcl b) s * Chi (Pcl c) s * if b / 2 = 0 ∨ c / 2 = 0 then Yv (b / 2) (b % 2) x y * Yv (c / 2) (c % 2) x y else (if b = c then angc (c / 2) (c % 2) (c / 2) (c % 2) else 0) * Fa (b / 2) * v ^ (b / 2)
    split_ifs with _ h
    --> _ : b / 2 = 0 ∨ c / 2 = 0
    --> ⊢ … = Chi (Pcl b) s * Chi (Pcl c) s * (Yv (b / 2) (b % 2) x y * Yv (c / 2) (c % 2) x y)
    · ring
    --> _ : ¬(b / 2 = 0 ∨ c / 2 = 0);  h : b = c
    --> ⊢ … * Fa (b / 2) * v ^ (b / 2) = Chi (Pcl b) s * Chi (Pcl c) s * (… * Fa (b / 2) * v ^ (b / 2))
    · rw [h]; /-> ⊢ … * Fa (c / 2) * v ^ (c / 2) = Chi (Pcl c) s * Chi (Pcl c) s * (… * Fa (c / 2) * v ^ (c / 2)) -/ rcases Chi_sq (Pcl c) s with h | h <;> simp [h]
    --> _ : ¬(b / 2 = 0 ∨ c / 2 = 0);  h : ¬b = c
    --> ⊢ 0 * Fa (b / 2) * v ^ (b / 2) = Chi (Pcl b) s * Chi (Pcl c) s * (0 * Fa (b / 2) * v ^ (b / 2))
    · simp
  have q : ∀ c (x : ℝ), (Chi c s * x) ^ 2 = x ^ 2 := fun c x => by rcases Chi_sq c s with h | h <;> simp [h]
  --> ⊢ Pm k t (b / 2) (b % 2) p (Chi 2 s * x) (Chi 1 s * y) z (c / 2) (c % 2) q✝ (Chi 2 s * x2) (Chi 1 s * y2) z2 = Chi (Pcl b) s * Chi (Pcl c) s * Pm k t (b / 2) (b % 2) p x y z (c / 2) (c % 2) q✝ x2 y2 z2
  have l : ∀ c (a b x y : ℝ), a * (Chi c s * x) + b * (Chi c s * y) = Chi c s * (a * x + b * y) := fun _ _ _ _ _ => by ring
  simp only [Pm, ← mul_sub, l, q, A]
  by_cases h : k = 1 ∨ 8 ≤ k <;> simp only [h, if_true, if_false] <;> ring

def gi (b i s : ℕ) : Sch := Chi (Pcl (Xb b i)) s • gs (Xb b i / 2) (Xb b i % 2) (Xp b i) (rf s (Xx b i) (Xy b i) (Xz b i))
def XB (b i : ℕ) : Sch := lc 4 (gi b i) fun s => Chi b s / 4
lemma XB_ax {b i} (h : Xx b i = 0) (k : Xy b i = 0) (c : Pcl (Xb b i) = b) : XB b i = gs (Xb b i / 2) (Xb b i % 2) (Xp b i) (ax (Xz b i)) := by
  have : ∀ s, Chi b s / 4 * Chi b s = 1 / 4 := fun s => by rcases Chi_sq b s with h | h <;> norm_num [h]
  simp only [XB, lc, gi, h, k, c, rf, mul_zero, smul_smul, this, ← sum_smul]; /-> ⊢ (∑ i ∈ range 4, 1 / 4) • gs (Xb b i / 2) (Xb b i % 2) (Xp b i) !₂[0, 0, Xz b i] = … -/ simp [ax]
lemma Bl_lt (j) : Bl j < 4 := by unfold Bl Pcl; /-> ⊢ (if j < M0 then Ob j % 2 + 2 * ((Ob j / 2 + Ob j) % 2) else (j - M0) % 4) < 4 -/ split_ifs <;> omega
def VB (c : ℕ → ℕ → ℝ) (j : ℕ) : Sch := lc (Nx (Bl j)) (XB (Bl j)) (c j)

section
variable (F : Facts)
include F

lemma cover (x : Space) : ∑ a ∈ range 5, cap (Fz * Zc a) (Eta a) ‖x - ax (Rz a)‖ ≤
    Kap - Shc 0 - Shc 1 + ∑ k ∈ range Nq, ∑ s ∈ range 4, Lw k * ga (Ra (Lr k)) (lobe k s) x ∧
    ∑ k ∈ range Nq, ∑ s ∈ range 4, Lw k / Ra (Lr k) * ga (Ra (Lr k)) (lobe k s) x ≤ Tau := by
  obtain ⟨r0, g0, g1, et, -, R⟩ := F.2.2.2.2.2.1
  --> r0 : Rs 0 = 0;  g0 : 0 < Gn 0;  g1 : Gp 0 0 < 0;  et : ∀ a < 5, 0 < Eta a
  --> R : ∀ j < Nr, Rs j ≤ Rs (j + 1) ∧ 0 < Ra j ∧ ∀ t < Rs (j + 1) - Rs j, Lr (Rs j + t) = j ∧ 0 ≤ Lw (Rs j + t)
  have c0 : ∀ x : ℝ, ∃ i < Gn 0, InC 0 (i + 1) |x| := fun x => by
    --> x : ℝ  ⊢ ∃ i < Gn 0, InC 0 (i + 1) |x|
    obtain ⟨_ | i, a, h⟩ := cell (Gn 0) (Gp 0) |x|
    --> a : 0 < Gn 0 + 1;  h : (0 = 0 ∨ Gp 0 (0 - 1) ≤ |x|) ∧ (0 = Gn 0 ∨ |x| ≤ Gp 0 0)
    · linarith [h.2.resolve_left g0.ne, abs_nonneg x]
    --> i : ℕ;  a : i + 1 < Gn 0 + 1
    --> h : (i + 1 = 0 ∨ Gp 0 (i + 1 - 1) ≤ |x|) ∧ (i + 1 = Gn 0 ∨ |x| ≤ Gp 0 (i + 1))
    · exact ⟨i, by omega, h⟩
  obtain ⟨i, hi, X⟩ := c0 (x 0); obtain ⟨l, hl, Y⟩ := c0 (x 1)
  --> i : ℕ;  hi : i < Gn 0;  X : InC 0 (i + 1) |x.ofLp 0|;  l : ℕ;  hl : l < Gn 0
  --> Y : InC 0 (l + 1) |x.ofLp 1|
  obtain ⟨n, hn, (Z : InC 1 n (x 2))⟩ := cell (Gn 1) (Gp 1) (x 2)
  --> n : ℕ;  hn : n < Gn 1 + 1;  Z : InC 1 n (x.ofLp 2)
  obtain ⟨b0, b1, b2⟩ := F.2.2.2.2.2.2.1 i hi l hl
  --> b0 : Bix i l < Nbin;  b1 : Brho (Bix i l) ≤ Dl 0 (i + 1) 0 + Dl 0 (l + 1) 0
  --> b2 : ∀ j < Nr, Blo (Bix i l) j ≤ Rng 0 (i + 1) (l + 1) j ∧ Rng 1 (i + 1) (l + 1) j ≤ Bhi (Bix i l) j
  obtain ⟨k1, k2⟩ := F.2.2.2.2.2.2.2.1 _ b0 n hn
  --> k1 : ∑ a ∈ range 5, Cap (Fz * Zn a) (Eta a) √(Brho (Bix i l) + Dz n a) ≤ Kap - Shc 0 - Shc 1 + ∑ j ∈ range Nr, Blo (Bix i l) j * Gz 0 n j
  --> k2 : ∑ j ∈ range Nr, Bhi (Bix i l) j * Gz 1 n j ≤ Tau
  let G := fun j k => Lw k * (exp (-Ra j * (|x 0| - Lx k) ^ 2) + exp (-Ra j * (|x 0| - -Lx k) ^ 2)) *
    (exp (-Ra j * (|x 1| - Ly k) ^ 2) + exp (-Ra j * (|x 1| - -Ly k) ^ 2))
  have S : ∀ w : ℕ → ℝ, ∑ k ∈ range Nq, ∑ s ∈ range 4, Lw k / w (Lr k) * ga (Ra (Lr k)) (lobe k s) x =
      ∑ j ∈ range Nr, (∑ t ∈ range (Rs (j + 1) - Rs j), G j (Rs j + t)) * (exp (-Ra j * (x 2 - Rzz j) ^ 2) / w j) := fun w => by
    --> w : ℕ → ℝ
    --> ⊢ ∑ k ∈ range Nq, ∑ s ∈ range 4, Lw k / w (Lr k) * ga (Ra (Lr k)) (lobe k s) x = ∑ j ∈ range Nr, (∑ t ∈ range (Rs (j + 1) - Rs j), G j (Rs j + t)) * (rexp (-Ra j * (x.ofLp 2 - Rzz j) ^ 2) / w j)
    have := fun f : ℕ → ℝ => (sum_blocks Rs (fun j => Rs (j + 1) - Rs j) f Nr fun j hj => by have := (R j hj).1; omega).2
    --> this : ∀ (f : ℕ → ℝ), ∑ k ∈ range (Rs Nr - Rs 0), f (Rs 0 + k) = ∑ j ∈ range Nr, ∑ t ∈ range (Rs (j + 1) - Rs j), f (Rs j + t)
    simp only [r0, zero_add, Nat.sub_zero] at this
    --> this : ∀ (f : ℕ → ℝ), ∑ x ∈ range (Rs Nr), f x = ∑ j ∈ range Nr, ∑ t ∈ range (Rs (j + 1) - Rs j), f (Rs j + t)
    rw [Nq, this]; refine scongr fun j hj => ?_
    --> j : ℕ;  hj : j < Nr
    --> ⊢ ∑ t ∈ range (Rs (j + 1) - Rs j), ∑ s ∈ range 4, Lw (Rs j + t) / w (Lr (Rs j + t)) * ga (Ra (Lr (Rs j + t))) (lobe (Rs j + t) s) x = …
    rw [sum_mul]; refine scongr fun t ht => ?_
    --> t : ℕ;  ht : t < Rs (j + 1) - Rs j  ⊢ … = G j (Rs j + t) * …
    simp only [lobe, ((R j hj).2.2 t ht).1, G, ga, nsq, mul_add (-Ra j), exp_add]
    have e : ∀ a b : ℝ, (-a - b) ^ 2 = (a - -b) ^ 2 := fun _ _ => by ring
    rcases abs_choice (x 0) with h | h <;> rcases abs_choice (x 1) with k | k <;> simp only [h, k, e] <;>
      simp [sum_range_succ, rf, Chi] <;> ring
  have E : ∀ j < Nr, Enc (Rng 0 (i + 1) (l + 1) j) (Rng 1 (i + 1) (l + 1) j) (∑ t ∈ range (Rs (j + 1) - Rs j), G j (Rs j + t)) := fun j hj => by
    --> j : ℕ;  hj : j < Nr
    --> ⊢ Enc (Rng 0 (i + 1) (l + 1) j) (Rng 1 (i + 1) (l + 1) j) (∑ t ∈ range (Rs (j + 1) - Rs j), G j (Rs j + t))
    obtain ⟨-, a, h⟩ := R j hj
    --> a : 0 < Ra j;  h : ∀ t < Rs (j + 1) - Rs j, Lr (Rs j + t) = j ∧ 0 ≤ Lw (Rs j + t)
    have : ∀ t < Rs (j + 1) - Rs j, Enc (Gx 0 (i + 1) (Rs j + t) * Gy 0 (l + 1) (Rs j + t)) (Gx 1 (i + 1) (Rs j + t) * Gy 1 (l + 1) (Rs j + t)) (G j (Rs j + t)) := by
      intro t ht; simp only [Gx, Gy, (h t ht).1]
      --> t : ℕ;  ht : t < Rs (j + 1) - Rs j
      --> ⊢ Enc (Lw (Rs j + t) * (Gb 0 0 (i + 1) (Ra j) (Lx (Rs j + t)) + Gb 0 0 (i + 1) (Ra j) (-Lx (Rs j + t))) * (Gb 0 0 (l + 1) (Ra j) (Ly (Rs j + t)) + Gb 0 0 (l + 1) (Ra j) (-Ly (Rs j + t)))) (Lw (Rs j + t) * (Gb 1 0 (i + 1) (Ra j) (Lx (Rs j + t)) + Gb 1 0 (i + 1) (Ra j) (-Lx (Rs j + t))) * (Gb 1 0 (l + 1) (Ra j) (Ly (Rs j + t)) + Gb 1 0 (l + 1) (Ra j) (-Ly (Rs j + t)))) (G j (Rs j + t))
      exact (Enc.mul ⟨(h t ht).2, le_rfl, le_rfl⟩ ((X.enc a _).add (X.enc a _))).mul ((Y.enc a _).add (Y.enc a _))
    exact ⟨sum_nonneg fun t ht => (this t (mem_range.1 ht)).1, sle fun t ht => (this t ht).2.1, sle fun t ht => (this t ht).2.2⟩
  constructor
  --> ⊢ ∑ a ∈ range 5, cap (Fz * Zc a) (Eta a) ‖x - ax (Rz a)‖ ≤ Kap - Shc 0 - Shc 1 + ∑ k ∈ range Nq, ∑ s ∈ range 4, Lw k * ga (Ra (Lr k)) (lobe k s) x
  · have := S fun _ => 1
    --> this : ∑ k ∈ range Nq, ∑ s ∈ range 4, Lw k / 1 * ga (Ra (Lr k)) (lobe k s) x = ∑ j ∈ range Nr, (∑ t ∈ range (Rs (j + 1) - Rs j), G j (Rs j + t)) * (rexp (-Ra j * (x.ofLp 2 - Rzz j) ^ 2) / 1)
    simp only [div_one] at this; rw [this]
    --> this : ∑ x_1 ∈ range Nq, ∑ x_2 ∈ range 4, Lw x_1 * ga (Ra (Lr x_1)) (lobe x_1 x_2) x = ∑ x_1 ∈ range Nr, (∑ t ∈ range (Rs (x_1 + 1) - Rs x_1), G x_1 (Rs x_1 + t)) * rexp (-Ra x_1 * (x.ofLp 2 - Rzz x_1) ^ 2)
    --> ⊢ … ≤ Kap - Shc 0 - Shc 1 + ∑ x_1 ∈ range Nr, (∑ t ∈ range (Rs (x_1 + 1) - Rs x_1), G x_1 (Rs x_1 + t)) * rexp (-Ra x_1 * (x.ofLp 2 - Rzz x_1) ^ 2)
    refine le_trans (sle fun a ha => ?_) (k1.trans (add_le_add le_rfl (sle fun j hj => ?_)))
    --> a : ℕ;  ha : a < 5
    --> ⊢ cap (Fz * Zc a) (Eta a) ‖x - ax (Rz a)‖ ≤ Cap (Fz * Zn a) (Eta a) √(Brho (Bix i l) + Dz n a)
    · refine cap_mono (mul_pos ?_ (Zc_pos a)) (et a ha) (sqrt_le_iff.2 ⟨norm_nonneg _, ?_⟩)
      --> ⊢ 0 < Fz
      · rw [Fz]; /-> ⊢ 0 < 1 + Shs 0 + Shs 1 -/ linarith [(F.1.1 0 (by omega)).2.1, (F.1.1 1 (by omega)).2.1]
      --> ⊢ Brho (Bix i l) + Dz n a ≤ ‖x - ax (Rz a)‖ ^ 2
      · have h1 := X.dl 0; have h2 := Y.dl 0; have := Z.dl (Rz a)
        --> h1 : Dl 0 (i + 1) 0 ≤ (|x.ofLp 0| - 0) ^ 2;  h2 : Dl 0 (l + 1) 0 ≤ (|x.ofLp 1| - 0) ^ 2
        --> this : Dl 1 n (Rz a) ≤ (x.ofLp 2 - Rz a) ^ 2
        simp only [sub_zero, sq_abs] at h1 h2; simp [nsq, Dz, Rn_eq]; /-> h1 : Dl 0 (i + 1) 0 ≤ x.ofLp 0 ^ 2;  h2 : Dl 0 (l + 1) 0 ≤ x.ofLp 1 ^ 2  ⊢ Brho (Bix i l) + Dl 1 n (Rz a) ≤ x.ofLp 0 ^ 2 + x.ofLp 1 ^ 2 + (x.ofLp 2 - Rz a) ^ 2 -/ linarith
    --> j : ℕ;  hj : j < Nr
    --> ⊢ Blo (Bix i l) j * Gz 0 n j ≤ (∑ t ∈ range (Rs (j + 1) - Rs j), G j (Rs j + t)) * rexp (-Ra j * (x.ofLp 2 - Rzz j) ^ 2)
    · obtain ⟨a, b, -⟩ := E j hj; obtain ⟨c, d, -⟩ := Z.enc (R j hj).2.1 (Rzz j)
      --> a : 0 ≤ Rng 0 (i + 1) (l + 1) j
      --> b : Rng 0 (i + 1) (l + 1) j ≤ ∑ t ∈ range (Rs (j + 1) - Rs j), G j (Rs j + t)
      --> c : 0 ≤ Gb 0 1 n (Ra j) (Rzz j);  d : Gb 0 1 n (Ra j) (Rzz j) ≤ rexp (-Ra j * (x.ofLp 2 - Rzz j) ^ 2)
      exact mul_le_mul ((b2 j hj).1.trans b) d c (a.trans b)
  --> ⊢ ∑ k ∈ range Nq, ∑ s ∈ range 4, Lw k / Ra (Lr k) * ga (Ra (Lr k)) (lobe k s) x ≤ Tau
  · rw [S]; refine le_trans (sle fun j hj => ?_) k2
    --> j : ℕ;  hj : j < Nr
    --> ⊢ (∑ t ∈ range (Rs (j + 1) - Rs j), G j (Rs j + t)) * (rexp (-Ra j * (x.ofLp 2 - Rzz j) ^ 2) / Ra j) ≤ Bhi (Bix i l) j * Gz 1 n j
    obtain ⟨a, b, c⟩ := E j hj; have p := (R j hj).2.1
    --> a : 0 ≤ Rng 0 (i + 1) (l + 1) j
    --> b : Rng 0 (i + 1) (l + 1) j ≤ ∑ t ∈ range (Rs (j + 1) - Rs j), G j (Rs j + t)
    --> c : ∑ t ∈ range (Rs (j + 1) - Rs j), G j (Rs j + t) ≤ Rng 1 (i + 1) (l + 1) j;  p : 0 < Ra j
    exact mul_le_mul (c.trans (b2 j hj).2) (div_le_div_of_nonneg_right (Z.enc p _).2.2 p.le) (by positivity) (by linarith [(b2 j hj).2])

lemma MatB_eq {k b c} (hk : k < 11) (hb : b < 4) (hc : c < 4) : ∀ i < Nx b, ∀ l < Nx c,
    Fm 1 k (XB b i) (XB c l) = if b = c then MatB k c i l else 0 := by
  intro i hi l hl
  --> i : ℕ;  hi : i < Nx b;  l : ℕ;  hl : l < Nx c
  wlog h : i ≤ l generalizing b c i l
  --> this : ∀ {b c : ℕ}, b < 4 → c < 4 → ∀ i < Nx b, ∀ l < Nx c, i ≤ l → ((Fm 1 k) (XB b i)) (XB c l) = if b = c then MatB k c i l else 0
  --> h : ¬i ≤ l
  · rw [Fm_symm, this hc hb l hl i hi (by omega)]; unfold MatB; /-> ⊢ (if c = b then if l ≤ i then MatL k b l i else MatL k b i l else 0) = if b = c then if i ≤ l then MatL k c i l else MatL k c l i else 0 -/ grind
  --> h : i ≤ l
  have z : ∀ b < 4, ∀ i, Nul b i = 1 → XB b i = 0 := fun b hb i e => by
    --> hb✝ : b✝ < 4;  hi : i✝ < Nx b✝;  h : i✝ ≤ l;  e : Nul b i = 1  ⊢ XB b i = 0
    obtain ⟨e, k | k⟩ := (ite_ne_right_iff.1 (e.trans_ne one_ne_zero)).1 <;> interval_cases b <;> simp at k <;>
      simp [XB, lc, sum_range_succ, gi, rf, e, k, Pcl, Chi] <;> module
  by_cases e : Nul b i = 1 ∨ Nul c l = 1
  --> e : Nul b i = 1 ∨ Nul c l = 1
  · trans 0
    --> ⊢ ((Fm 1 k) (XB b i)) (XB c l) = 0
    · rcases e with e | e; simp [z b hb i e]; /-> e : Nul c l = 1 -/ simp [z c hc l e]
    --> ⊢ 0 = if b = c then MatB k c i l else 0
    · split_ifs with k; subst k; simp only [MatB, MatL, h, e, if_true, ite_self]; /-> hk : k✝ < 11;  k : ¬b = c  ⊢ 0 = 0 -/ rfl
  --> e : ¬(Nul b i = 1 ∨ Nul c l = 1)
  have e0 := e
  --> e0 : ¬(Nul b i = 1 ∨ Nul c l = 1)
  have ok : ∀ b < 4, ∀ i < Nx b, ∀ s, Ok (Xb b i / 2) (Xb b i % 2) (Xp b i) (rf s (Xx b i) (Xy b i) (Xz b i)) := fun b hb i hi s => by
    --> hb✝ : b✝ < 4;  hi✝ : i✝ < Nx b✝;  h : i✝ ≤ l;  e e0 : ¬(Nul b✝ i✝ = 1 ∨ Nul c l = 1);  s : ℕ
    --> ⊢ Ok (Xb b i / 2) (Xb b i % 2) (Xp b i) (rf s (Xx b i) (Xy b i) (Xz b i))
    obtain ⟨p, h⟩ := (F.2.2.2.2.2.2.2.2.1 b hb).2.1 i hi
    --> p : 0 < Xp b i;  h : Xb b i = 0 ∨ Xx b i = 0 ∧ Xy b i = 0
    exact ⟨by omega, p, fun k => by simp [wv, rf, h.resolve_left (by omega)]⟩
  obtain ⟨P, hP⟩ : ∃ P : ℕ → ℝ, ∀ s, P s = Chi (Pcl (Xb c l)) s * Pm k 1 (Xb b i / 2) (Xb b i % 2) (Xp b i) (Xx b i) (Xy b i) (Xz b i)
    (Xb c l / 2) (Xb c l % 2) (Xp c l) (Chi 2 s * Xx c l) (Chi 1 s * Xy c l) (Xz c l) := ⟨_, fun _ => rfl⟩
  have cm : ∀ c < 4, ∀ s < 4, ∀ t < 4, Chi c t = Chi c s * Chi c (s ^^^ t) := fun c _ s _ t _ => by
    --> hc : c✝ < 4;  hl : l < Nx c✝;  e e0 : ¬(Nul b i = 1 ∨ Nul c✝ l = 1)
    --> hP : ∀ (s : ℕ), P s = Chi (Pcl (Xb c✝ l)) s * Pm k 1 (Xb b i / 2) (Xb b i % 2) (Xp b i) (Xx b i) (Xy b i) (Xz b i) (Xb c✝ l / 2) (Xb c✝ l % 2) (Xp c✝ l) (Chi 2 s * Xx c✝ l) (Chi 1 s * Xy c✝ l) (Xz c✝ l)
    --> s : ℕ;  x✝¹ : s < 4;  t : ℕ;  x✝ : t < 4  ⊢ Chi c t = Chi c s * Chi c (s ^^^ t)
    interval_cases c <;> interval_cases s <;> interval_cases t <;> simp [Chi]
  rw [XB, XB, lc_qf (Fm 1 k) (M := fun s t => P (s ^^^ t)) fun s hs t ht => ?_]
  --> ⊢ (qf 4 (fun s t => P (s ^^^ t)) (fun s => Chi b s / 4) fun s => Chi c s / 4) = if b = c then MatB k c i l else 0
  · trans if b = c then (∑ s ∈ range 4, Chi c s * P s) / 4 else 0
    --> ⊢ … = if b = c then (∑ s ∈ range 4, Chi c s * P s) / 4 else 0
    · clear hP hi hl; interval_cases b <;> interval_cases c <;> simp [qf, sum_range_succ, Chi] <;> ring
    --> ⊢ (if b = c then (∑ s ∈ range 4, Chi c s * P s) / 4 else 0) = if b = c then MatB k c i l else 0
    split_ifs with e
    swap; /-> e : ¬b = c  ⊢ 0 = 0 -/ rfl
    --> e : b = c  ⊢ (∑ s ∈ range 4, Chi c s * P s) / 4 = MatB k c i l
    subst e; simp only [MatB, MatL, h, hl, e0, and_self, if_true, if_false, hP, Img, mul_assoc]
    --> hc : b < 4;  hl : l < Nx b;  e e0 : ¬(Nul b i = 1 ∨ Nul b l = 1)
    --> hP : ∀ (s : ℕ), P s = Chi (Pcl (Xb b l)) s * Pm k 1 (Xb b i / 2) (Xb b i % 2) (Xp b i) (Xx b i) (Xy b i) (Xz b i) (Xb b l / 2) (Xb b l % 2) (Xp b l) (Chi 2 s * Xx b l) (Chi 1 s * Xy b l) (Xz b l)
    --> ⊢ (long)
    split_ifs with e
    swap; rfl
    --> e : Xx b l = 0 ∧ Xy b l = 0 ∧ Pcl (Xb b l) = b
    --> ⊢ (∑ x ∈ range 4, Chi b x * (Chi (Pcl (Xb b l)) x * Pm k 1 (Xb b i / 2) (Xb b i % 2) (Xp b i) (Xx b i) (Xy b i) (Xz b i) (Xb b l / 2) (Xb b l % 2) (Xp b l) (Chi 2 x * Xx b l) (Chi 1 x * Xy b l) (Xz b l))) / 4 = Pm k 1 (Xb b i / 2) (Xb b i % 2) (Xp b i) (Xx b i) (Xy b i) (Xz b i) (Xb b l / 2) (Xb b l % 2) (Xp b l) (Chi 2 0 * Xx b l) (Chi 1 0 * Xy b l) (Xz b l)
    have : ∀ s, Chi b s * Chi b s = 1 := fun s => by rcases Chi_sq b s with h | h <;> norm_num [h]
    simp [e, ← mul_assoc, this]
  --> s : ℕ;  hs : s < 4;  t : ℕ;  ht : t < 4  ⊢ ((Fm 1 k) (gi b i s)) (gi c l t) = P (s ^^^ t)
  simp only [gi, map_smul, LinearMap.smul_apply, smul_eq_mul, Pm_eq F (ok b hb i hi s) (ok c hc l hl t) (show 1 < 3 by omega) hk, hP]
  simp only [rf, Matrix.cons_val]
  --> ⊢ Chi (Pcl (Xb c l)) t * (Chi (Pcl (Xb b i)) s * Pm k 1 (Xb b i / 2) (Xb b i % 2) (Xp b i) (Chi 2 s * Xx b i) (Chi 1 s * Xy b i) (Xz b i) (Xb c l / 2) (Xb c l % 2) (Xp c l) (Chi 2 t * Xx c l) (Chi 1 t * Xy c l) (Xz c l)) = Chi (Pcl (Xb c l)) (s ^^^ t) * Pm k 1 (Xb b i / 2) (Xb b i % 2) (Xp b i) (Xx b i) (Xy b i) (Xz b i) (Xb c l / 2) (Xb c l % 2) (Xp c l) (Chi 2 (s ^^^ t) * Xx c l) (Chi 1 (s ^^^ t) * Xy c l) (Xz c l)
  rw [cm 2 (by omega) s hs t ht, cm 1 (by omega) s hs t ht, cm (Pcl _) (by unfold Pcl; omega) s hs t ht, mul_assoc (Chi 2 s), mul_assoc (Chi 1 s), Pm_rf hs]
  --> ⊢ Chi (Pcl (Xb c l)) s * Chi (Pcl (Xb c l)) (s ^^^ t) * (Chi (Pcl (Xb b i)) s * (Chi (Pcl (Xb b i)) s * Chi (Pcl (Xb c l)) s * …)) = Chi (Pcl (Xb c l)) (s ^^^ t) * Pm k 1 (Xb b i / 2) (Xb b i % 2) (Xp b i) (Xx b i) (Xy b i) (Xz b i) (Xb c l / 2) (Xb c l % 2) (Xp c l) (Chi 2 (s ^^^ t) * Xx c l) (Chi 1 (s ^^^ t) * Xy c l) (Xz c l)
  rcases Chi_sq (Pcl (Xb b i)) s with h | h <;> rcases Chi_sq (Pcl (Xb c l)) s with k | k <;> simp [h, k]

lemma Pf_orb {j} (hj : j < M0) : VB Pf j = ob j := by
  rw [ob_short F (hj.trans_le (M01 F)) (hj.trans_le (M0M F))]
  --> ⊢ VB Pf j = lc (Npl M1 (Ob j)) (prim (Ob j)) (Oc j)
  simp only [VB, lc, Pf, hj, if_true, sum_smul, Npl, le_rfl]; rw [sum_comm]
  --> ⊢ ∑ y ∈ range (Np1 (Ob j / 2)), ∑ x ∈ range (Nx (Bl j)), (if Xo j + y = x then Oc j y else 0) • XB (Bl j) x = ∑ x ∈ range (Np1 (Ob j / 2)), Oc j x • prim (Ob j) x
  refine scongr fun a ha => ?_
  --> a : ℕ;  ha : a < Np1 (Ob j / 2)
  --> ⊢ ∑ x ∈ range (Nx (Bl j)), (if Xo j + a = x then Oc j a else 0) • XB (Bl j) x = Oc j a • prim (Ob j) a
  obtain ⟨h0, h1, h2, h3, h4, h5⟩ := F.2.2.2.2.2.2.2.2.2.1 j hj a ha
  --> h0 : Xo j + a < Nx (Bl j);  h1 : Xb (Bl j) (Xo j + a) = Ob j
  --> h2 : Xp (Bl j) (Xo j + a) = Pe (Ob j / 2) a;  h3 : Xx (Bl j) (Xo j + a) = 0
  --> h4 : Xy (Bl j) (Xo j + a) = 0;  h5 : Xz (Bl j) (Xo j + a) = Pz (Ob j / 2) a
  simp only [ite_smul, zero_smul, sum_ite_eq, mem_range, h0, if_true]
  --> ⊢ Oc j a • XB (Bl j) (Xo j + a) = Oc j a • prim (Ob j) a
  rw [XB_ax h3 h4 (by rw [h1, Bl, if_pos hj]), h1, h2, h5, prim]

lemma first (g : Sch) : 0 ≤ NN (1 - Sha 0 - Sha 1) (-1 - Shs 0 - Shs 1) (Kap - Shc 0 - Shc 1) g g +
    ∑ k ∈ range (4 * Nq), Df k * II g (VB Pf (M0 + k)) ^ 2 := by
  have fz : 0 < Fz := by rw [Fz]; linarith [(F.1.1 0 (by omega)).2.1, (F.1.1 1 (by omega)).2.1]
  have h := stage1 5 (4 * Nq) (fun a => Fz * Zc a) Eta (fun a => ax (Rz a)) (fun i => Lw (i / 4)) (fun i => Ra (Lr (i / 4)))
    (fun i => lobe (i / 4) (i % 4)) Tau (Kap - Shc 0 - Shc 1) (fun a ha => ⟨mul_pos fz (Zc_pos a), F.2.2.2.2.2.1.2.2.2.1 a ha⟩)
    (fun k hk => F.2.2.2.2.2.1.2.2.2.2.1 _ (by omega)) (fun x => by simpa only [← sum_grid] using (cover F x).1)
    (fun x => by simpa only [← sum_grid] using (cover F x).2) g
  --> h : ∑ i ∈ range 5, Fz * Zc i * ((VV 0 (ax (Rz i))) g) g ≤ (Tau + ∑ i ∈ range 5, Eta i) * (TT g) g + (Kap - Shc 0 - Shc 1) * (II g) g + ∑ k ∈ range (4 * Nq), Lw (k / 4) / p32 (π / Ra (Lr (k / 4))) * (II g) (gs 0 0 (Ra (Lr (k / 4))) (lobe (k / 4) (k % 4))) ^ 2
  have e : ∑ k ∈ range Nq, ∑ s ∈ range 4, Lw k / p32 (π / Ra (Lr k)) * II g (gs 0 0 (Ra (Lr k)) (lobe k s)) ^ 2 =
      ∑ k ∈ range Nq, ∑ b ∈ range 4, 4 * (Lw k / p32 (π / Ra (Lr k))) * II g (XB b k) ^ 2 := scongr fun k hk => by
    --> k : ℕ;  hk : k < Nq
    --> ⊢ ∑ s ∈ range 4, Lw k / p32 (π / Ra (Lr k)) * (II g) (gs 0 0 (Ra (Lr k)) (lobe k s)) ^ 2 = ∑ b ∈ range 4, 4 * (Lw k / p32 (π / Ra (Lr k))) * (II g) (XB b k) ^ 2
    have : ∀ b < 4, XB b k = lc 4 (fun s => gs 0 0 (Ra (Lr k)) (lobe k s)) fun s => Chi b s / 4 := fun b hb => by
      --> b : ℕ;  hb : b < 4  ⊢ XB b k = lc 4 (fun s => gs 0 0 (Ra (Lr k)) (lobe k s)) fun s => Chi b s / 4
      unfold XB; congr 1; ext1 s; /-> s : ℕ  ⊢ gi b k s = gs 0 0 (Ra (Lr k)) (lobe k s) -/ simp [gi, (F.2.2.2.2.2.2.2.2.1 b hb).2.2 k hk, Pcl, Chi, lobe]
    symm; rw [scongr fun b hb => by rw [this b hb, lc_right]]
    --> ⊢ ∑ i ∈ range 4, 4 * (Lw k / p32 (π / Ra (Lr k))) * (∑ i_1 ∈ range 4, (II g) (gs 0 0 (Ra (Lr k)) (lobe k i_1)) * (Chi i i_1 / 4)) ^ 2 = …
    simp [sum_range_succ, Chi]; ring
  simp only [← sum_grid] at e
  --> e : ∑ i ∈ range (4 * Nq), Lw (i / 4) / p32 (π / Ra (Lr (i / 4))) * (II g) (gs 0 0 (Ra (Lr (i / 4))) (lobe (i / 4) (i % 4))) ^ 2 = ∑ i ∈ range (4 * Nq), 4 * (Lw (i / 4) / p32 (π / Ra (Lr (i / 4)))) * (II g) (XB (i % 4) (i / 4)) ^ 2
  simp only [mul_assoc Fz, ← mul_sum, ← UU_apply] at h
  --> h : Fz * (UU g) g ≤ …
  rw [scongr fun k hk => by
    --> k : ℕ;  hk : k < 4 * Nq  ⊢ Df k * (II g) (VB Pf (M0 + k)) ^ 2 = ?m.523 k
    rw [show VB Pf (M0 + k) = XB (k % 4) (k / 4) by
      have := (F.2.2.2.2.2.2.2.2.1 (k % 4) (by omega)).1
      --> this : Nq ≤ Nx (k % 4)
      simp [VB, lc, Pf, Bl, show k / 4 < Nx (k % 4) by omega]]]
  --> ⊢ 0 ≤ … + ∑ i ∈ range (4 * Nq), Df i * (II g) (XB (i % 4) (i / 4)) ^ 2
  simp only [NN_apply, Df, P32_eq, Pii, Tau, Fz] at h ⊢; /-> h : (1 + Shs 0 + Shs 1) * (UU g) g ≤ (1 - Sha 0 - Sha 1 - ∑ a ∈ range 5, Eta a + ∑ a ∈ range 5, Eta a) * (TT g) g + (Kap - Shc 0 - Shc 1) * (II g) g + …  ⊢ 0 ≤ (1 - Sha 0 - Sha 1) * (TT g) g + (-1 - Shs 0 - Shs 1) * (UU g) g + (Kap - Shc 0 - Shc 1) * (II g) g + ∑ i ∈ range (4 * Nq), 4 * (Lw (i / 4) / p32 (π / Ra (Lr (i / 4)))) * (II g) (XB (i % 4) (i / 4)) ^ 2 -/ linarith

lemma second (f : Sch) : qf M0 A1 (fun j => II f (ob j)) (fun j => II f (ob j)) +
    NN (Sha 0) (Shs 0) (Shc 0) (Qp M0 ob Lmb f) (Qp M0 ob Lmb f) ≤ NN 1 (-1) Kap f f := by
  have m : Mach _ (M0 + 4 * Nq) _ _ _ GamB := blk_mach F (s := 1) (by omega) Ny Bl Nx XB MatB CvB MpB Xc
    (fun j a => Cd 0 j a - Sha 0 * Cd 1 j a) (fun j a => Cd 0 j a + Shs 0 * Cd 1 j a) CwB
    (fun k hk i _ j _ => MatB_eq F hk (Bl_lt i) (Bl_lt j)) (fun _ _ _ => rfl) fun _ _ _ => rfl
  --> m : Mach (NN (Sha 1) (Shs 1) (Shc 1)) (M0 + 4 * Nq) (fun j => lc (Nx (Bl j)) (XB (Bl j)) fun a => Cd 0 j a - Sha 0 * Cd 1 j a) (fun j => lc (Nx (Bl j)) (XB (Bl j)) fun a => Cd 0 j a + Shs 0 * Cd 1 j a) (fun j => lc (Nx (Bl j)) (XB (Bl j)) (CwB j)) GamB
  have q : ∀ t a s c (u : ℕ → ℕ → ℝ) i j, (∀ b i l, a * MatB 1 b i l + s * MatB 2 b i l + c * MatB 0 b i l = MatC t b i l) →
      (∀ a, u i a = if t = 2 then Pf i a else Cd t i a) → NN a s c (VB u i) (VB (Cd t) j) = QC t i j := by
    intro t a s c u i j h k
    --> t : ℕ;  a s c : ℝ;  u : ℕ → ℕ → ℝ;  i j : ℕ
    --> h : ∀ (b i l : ℕ), a * MatB 1 b i l + s * MatB 2 b i l + c * MatB 0 b i l = MatC t b i l
    --> k : ∀ (a : ℕ), u i a = if t = 2 then Pf i a else Cd t i a
    rw [VB, VB, blk (P := Bl i = Bl j) (M := MatC t (Bl j)), QC]
    --> ⊢ (if Bl i = Bl j then ∑ a ∈ range (Nx (Bl i)), u i a * ∑ l ∈ range (Nx (Bl j)), MatC t (Bl j) a l * Cd t j l else 0) = if Bl i = Bl j then ∑ a ∈ range (Nx (Bl j)), (if t = 2 then Pf i a else Cd t i a) * MpC t j a else 0
    · simp only [← k]; split_ifs with e
      --> e : Bl i = Bl j  ⊢ … = ∑ x ∈ range (Nx (Bl j)), u i x * MpC t j x
      · rw [e]; /-> ⊢ ∑ a ∈ range (Nx (Bl j)), … = … -/ exact scongr fun a ha => by simp only [MpC, ha, if_true]
      --> e : ¬Bl i = Bl j  ⊢ 0 = 0
      · rfl
    --> ⊢ ∀ a_1 < Nx (Bl i), ∀ l < Nx (Bl j), ((NN a s c) (XB (Bl i) a_1)) (XB (Bl j) l) = if Bl i = Bl j then MatC t (Bl j) a_1 l else 0
    intro a ha l hl
    --> h : ∀ (b i l : ℕ), a✝ * MatB 1 b i l + s * MatB 2 b i l + c * MatB 0 b i l = MatC t b i l;  a : ℕ
    --> ha : a < Nx (Bl i);  l : ℕ;  hl : l < Nx (Bl j)
    --> ⊢ ((NN a✝ s c) (XB (Bl i) a)) (XB (Bl j) l) = if Bl i = Bl j then MatC t (Bl j) a l else 0
    have := fun k hk => MatB_eq F (k := k) hk (Bl_lt i) (Bl_lt j) a ha l hl
    --> this : ∀ k < 11, ((Fm 1 k) (XB (Bl i) a)) (XB (Bl j) l) = if Bl i = Bl j then MatB k (Bl j) a l else 0
    rw [NN_apply, show TT = Fm 1 1 from rfl, show UU = Fm 1 2 from rfl, show II = Fm 1 0 from rfl, this, this, this, ← h]
    --> ⊢ (((a✝ * if Bl i = Bl j then MatB 1 (Bl j) a l else 0) + s * if Bl i = Bl j then MatB 2 (Bl j) a l else 0) + c * if Bl i = Bl j then MatB 0 (Bl j) a l else 0) = if Bl i = Bl j then a✝ * MatB 1 (Bl j) a l + s * MatB 2 (Bl j) a l + c * MatB 0 (Bl j) a l else 0
    split_ifs <;> ring
    --> ⊢ 0 < 11
    all_goals norm_num
  have := stage2 (Φ := VB Pf) (B := VB (Cd 0)) (d := VB (Cd 1)) (cc := Cm) (E := Ef) (A := A1) (Λ := Lmb) (first F) m (fun j => ?_)
    (fun j => by simp only [lc_sub, lc_mul, VB]) (fun j => by simp only [lc_add, lc_mul, VB]) (fun j => ?_) (fun j k => ?_) ?_ f
  --> this : (qf M0 A1 (fun j => (II f) (VB Pf j)) fun j => (II f) (VB Pf j)) + ((NN (Sha 0) (Shs 0) (Shc 0)) (Qp M0 (VB Pf) Lmb f)) (Qp M0 (VB Pf) Lmb f) ≤ ((NN 1 (-1) Kap) f) f
  · rwa [show Qp M0 (VB Pf) Lmb f = Qp M0 ob Lmb f from congrArg _ (scongr fun j hj => by
        --> j : ℕ;  hj : j < M0
        --> ⊢ (fun p => ∑ j ∈ range M0, Lmb p j * (II f) (VB Pf j)) j • VB Pf j = (fun p => ∑ j ∈ range M0, Lmb p j * (II f) (ob j)) j • ob j
        beta_reduce; /-> ⊢ (∑ j_1 ∈ range M0, Lmb j j_1 * (II f) (VB Pf j_1)) • VB Pf j = (∑ j_1 ∈ range M0, Lmb j j_1 * (II f) (ob j_1)) • ob j -/ rw [Pf_orb F hj, scongr fun j hj => by rw [Pf_orb F hj]]),
      show qf M0 A1 (fun j => II f (VB Pf j)) _ = qf M0 A1 (fun j => II f (ob j)) fun j => II f (ob j) from
        scongr fun j hj => by simp only [Pf_orb F hj]; rw [scongr fun j hj => by rw [Pf_orb F hj]]] at this
  --> j : ℕ  ⊢ VB (Cd 1) j = VB (Cd 0) j - if j < M0 then lc M0 (VB Pf) fun p => Lmb p j else 0
  · by_cases h : j < M0
    swap; unfold VB Cd; /-> h : ¬j < M0  ⊢ (lc (Nx (Bl j)) (XB (Bl j)) fun i => if 1 = 1 ∧ j < M0 then Xc 5 j i - ∑ p ∈ range M0, Lmb p j * Pf p i else Xc 5 j i) = (lc (Nx (Bl j)) (XB (Bl j)) fun i => if 0 = 1 ∧ j < M0 then Xc 5 j i - ∑ p ∈ range M0, Lmb p j * Pf p i else Xc 5 j i) - if j < M0 then lc M0 (fun j => lc (Nx (Bl j)) (XB (Bl j)) (Pf j)) fun p => Lmb p j else 0 -/ simp [h]
    --> h : j < M0
    rw [VB, show Cd 1 j = fun i => Cd 0 j i - ∑ p ∈ range M0, Lmb p j * Pf p i by ext; simp [Cd, h], lc_sub, lc_sum, if_pos h]
    --> ⊢ lc (Nx (Bl j)) (XB (Bl j)) (Cd 0 j) - ∑ k ∈ range M0, Lmb k j • lc (Nx (Bl j)) (XB (Bl j)) (Pf k) = VB (Cd 0) j - lc M0 (VB Pf) fun p => Lmb p j
    refine congrArg _ (scongr fun p _ => ?_)
    --> p : ℕ;  x✝ : p < M0  ⊢ Lmb p j • lc (Nx (Bl j)) (XB (Bl j)) (Pf p) = (fun p => Lmb p j) p • VB Pf p
    unfold Lmb; /-> ⊢ (if Bl p = Bl j then Lmb0 p j else 0) • lc (Nx (Bl j)) (XB (Bl j)) (Pf p) = (fun p => if Bl p = Bl j then Lmb0 p j else 0) p • VB Pf p -/ by_cases e : Bl p = Bl j <;> simp [e, VB]
  --> j : ℕ
  --> ⊢ lc (Nx (Bl j)) (XB (Bl j)) (CwB j) = Kap • VB (Cd 0) j - Shc 0 • VB (Cd 1) j - lc (M0 + 4 * Nq) (VB Pf) (Cm j)
  · unfold CwB; simp only [← ite_zero_mul]; rw [lc_sub, lc_sub, lc_mul, lc_mul, lc_sum]; congr 1
    --> ⊢ ∑ k ∈ range Ny, (if Bl k = Bl j then Xm j k else 0) • lc (Nx (Bl j)) (XB (Bl j)) (Pf k) = lc (M0 + 4 * Nq) (VB Pf) (Cm j)
    refine scongr fun k _ => ?_
    --> k : ℕ;  x✝ : k < Ny
    --> ⊢ (if Bl k = Bl j then Xm j k else 0) • lc (Nx (Bl j)) (XB (Bl j)) (Pf k) = Cm j k • VB Pf k
    unfold Cm; split_ifs with h
    --> h : Bl k = Bl j  ⊢ Xm j k • lc (Nx (Bl j)) (XB (Bl j)) (Pf k) = Xm j k • VB Pf k
    · rw [VB, h]
    --> h : ¬Bl k = Bl j  ⊢ 0 • lc (Nx (Bl j)) (XB (Bl j)) (Pf k) = 0 • VB Pf k
    · simp
  --> j k : ℕ  ⊢ Ef j k = (if j = k then 1 else 0) - (II (VB Pf k)) (VB (Cd 0) j)
  · rw [Ef, ← q 2 0 0 1 Pf k j (by simp [MatC]) (by simp), NN_apply, show Cd 2 = Cd 0 by unfold Cd; simp]; /-> ⊢ (if j = k then 1 else 0) - (0 * (TT (VB Pf k)) (VB (Cd 0) j) + 0 * (UU (VB Pf k)) (VB (Cd 0) j) + 1 * (II (VB Pf k)) (VB (Cd 0) j)) = … -/ simp
  --> ⊢ psd (M0 + 4 * Nq) fun i j => ((NN 1 (-1) Kap) (VB (Cd 0) i)) (VB (Cd 0) j) - ((NN (Sha 0) (Shs 0) (Shc 0)) (VB (Cd 1) i)) (VB (Cd 1) j) - GamB i j + 2 * ∑ k ∈ range (M0 + 4 * Nq), Cm i k * Ef j k - ∑ k ∈ range (4 * Nq), Df k * (Ef i (M0 + k) * Ef j (M0 + k)) - if i < M0 then if j < M0 then A1 i j else 0 else 0
  · refine (congrArg (psd Ny) (funext fun i => funext fun j => ?_)).mpr F.2.2.2.2.2.2.2.2.2.2.1
    --> i j : ℕ
    --> ⊢ (… - …) = ((QC 0 i j - QC 1 i j - GamB i j + 2 * ∑ k ∈ range Ny, if Bl k = Bl j then Cm i k * Ef j k else 0) - ∑ k ∈ range (4 * Nq), if Bl (M0 + k) = Bl j then Df k * (Ef i (M0 + k) * Ef j (M0 + k)) else 0) - if i < M0 then if j < M0 then A1 i j else 0 else 0
    rw [q 0 1 (-1) Kap _ i j (by simp [MatC, sub_eq_add_neg]) (by simp), q 1 _ _ _ _ i j (by simp [MatC]) (by simp)]
    --> ⊢ (QC 0 i j - QC 1 i j - GamB i j + … - … - …) = …
    have z : ∀ k, Bl k ≠ Bl j → Ef j k = 0 := fun k h => by rw [Ef, QC, if_neg h, if_neg (by grind), sub_zero]
    congr 2
    --> ⊢ … = QC 0 i j - QC 1 i j - GamB i j + …
    · congr 2; refine scongr fun k _ => ?_; /-> k : ℕ;  x✝ : k < M0 + 4 * Nq  ⊢ Cm i k * Ef j k = if Bl k = Bl j then Cm i k * Ef j k else 0 -/ split_ifs with h <;> simp [z, h]
    --> ⊢ ∑ k ∈ range (4 * Nq), Df k * (Ef i (M0 + k) * Ef j (M0 + k)) = ∑ k ∈ range (4 * Nq), if Bl (M0 + k) = Bl j then Df k * (Ef i (M0 + k) * Ef j (M0 + k)) else 0
    · refine scongr fun k _ => ?_; /-> k : ℕ;  x✝ : k < 4 * Nq  ⊢ Df k * (Ef i (M0 + k) * Ef j (M0 + k)) = if Bl (M0 + k) = Bl j then Df k * (Ef i (M0 + k) * Ef j (M0 + k)) else 0 -/ split_ifs with h <;> simp [z, h]
end
def dd (M t m a n b : ℕ) : Sch := Mw (Pe m a) (Pz m a) (Pe n b) (Pz n b) •
  gk M t ((m + n - M) / 2) (Pe m a + Pe n b) (ax (Mc (Pe m a) (Pz m a) (Pe n b) (Pz n b)))
lemma dd_symm (M t m a n b) : dd M t m a n b = dd M t n b m a := by
  rw [dd, dd, Mw, Mw, Mc, Mc, add_comm m, add_comm (Pe m a), add_comm (Pe m a * _), mul_comm (Pe m a) (Pe n b), sub_sq_comm]
def d0 (M t u : ℕ) : Sch := dd M t (La 0 M u / 256) (La 0 M u % 256) (Lb 0 M u / 256) (Lb 0 M u % 256)
def d1 (M t g n b : ℕ) : Sch := lc (Np1 (g / 256)) (fun a => dd M t (g / 256) a n b) (Co (g / 256) (g % 256))
def d2 (M t g h : ℕ) : Sch := lc (Np1 (h / 256)) (d1 M t g (h / 256)) (Co (h / 256) (h % 256))
lemma d2_symm (M t g h) : d2 M t g h = d2 M t h g := by
  simp only [d2, d1, lc, smul_sum]; rw [sum_comm]; /-> ⊢ ∑ y ∈ range (Np1 (g / 256)), ∑ x ∈ range (Np1 (h / 256)), Co (h / 256) (h % 256) x • Co (g / 256) (g % 256) y • dd M t (g / 256) y (h / 256) x = ∑ x ∈ range (Np1 (g / 256)), ∑ x_1 ∈ range (Np1 (h / 256)), Co (g / 256) (g % 256) x • Co (h / 256) (h % 256) x_1 • dd M t (h / 256) x_1 (g / 256) x -/ exact scongr fun _ _ => scongr fun _ _ => by rw [smul_comm, dd_symm]
lemma ga_mw {p q : ℝ} (hp : 0 < p) (hq : 0 < q) (A B x) : ga p (ax A) x * ga q (ax B) x = Mw p A q B * ga (p + q) (ax (Mc p A q B)) x :=
  ga_mul_ax (add_pos hp hq).ne' A B x

lemma YY_prod (b c : ℕ) (x) : YY (b / 2) (b % 2) x * YY (c / 2) (c % 2) x =
    ∑ s ∈ range (Bn b c), Sgn (Bp b c s) / Bn b c * (YY (Bm b c s) (Bp b c s % 2) x * rho x ^ ((b / 2 + c / 2 - Bm b c s) / 2)) := by
  simp only [div_mul_eq_mul_div, ← mul_assoc, ← YY_sgn]
  --> ⊢ … = ∑ x_1 ∈ range (Bn b c), YY (Bm b c x_1) (Bp b c x_1) x * rho x ^ ((b / 2 + c / 2 - Bm b c x_1) / 2) / ↑(Bn b c)
  unfold Bn; split_ifs with h
  --> h : b = 0 ∨ c = 0  ⊢ … = ∑ x_1 ∈ range 1, … / ↑1
  · rcases h with rfl | rfl <;> simp [Bm, Bp, YY_zero, cs]
  --> h : ¬(b = 0 ∨ c = 0)  ⊢ … = ∑ x_1 ∈ range 2, … / ↑2
  simp only [sum_range_succ, range_zero, sum_empty, Bm, Bp, if_true, one_ne_zero, if_false, Nat.sub_self, Nat.zero_div, pow_zero]
  --> ⊢ … = 0 + YY (b / 2 + c / 2) (b % 2 + c % 2) x * 1 / ↑2 + YY (b / 2 - c / 2 + (c / 2 - b / 2)) (if c / 2 ≤ b / 2 then b % 2 + 3 * (c % 2) else c % 2 + 3 * (b % 2)) x * rho x ^ ((b / 2 + c / 2 - (b / 2 - c / 2 + (c / 2 - b / 2))) / 2) / ↑2
  generalize b / 2 = m; generalize c / 2 = n
  --> m n : ℕ
  --> ⊢ YY m (b % 2) x * YY n (c % 2) x = 0 + YY (m + n) (b % 2 + c % 2) x * 1 / ↑2 + YY (m - n + (n - m)) (if n ≤ m then b % 2 + 3 * (c % 2) else c % 2 + 3 * (b % 2)) x * rho x ^ ((m + n - (m - n + (n - m))) / 2) / ↑2
  split_ifs with k
  --> k : n ≤ m
  --> ⊢ YY m (b % 2) x * YY n (c % 2) x = … + YY (m - n + (n - m)) (b % 2 + 3 * (c % 2)) x * … / ↑2
  · obtain ⟨d, rfl⟩ := Nat.exists_eq_add_of_le' k
    --> d : ℕ;  k : n ≤ d + n
    --> ⊢ YY (d + n) (b % 2) x * YY n (c % 2) x = 0 + YY (d + n + n) (b % 2 + c % 2) x * 1 / ↑2 + YY (d + n - n + (n - (d + n))) (b % 2 + 3 * (c % 2)) x * rho x ^ ((d + n + n - (d + n - n + (n - (d + n)))) / 2) / ↑2
    rw [YY_mul, show d + n - n + (n - (d + n)) = d by omega, show (d + n + n - d) / 2 = n by omega]; push_cast; /-> ⊢ (YY (d + n + n) (b % 2 + c % 2) x + YY d (b % 2 + 3 * (c % 2)) x * rho x ^ n) / 2 = 0 + … / 2 + YY d (b % 2 + 3 * (c % 2)) x * rho x ^ n / 2 -/ ring
  --> k : ¬n ≤ m
  --> ⊢ YY m (b % 2) x * YY n (c % 2) x = … + YY (m - n + (n - m)) (c % 2 + 3 * (b % 2)) x * … / ↑2
  · obtain ⟨d, rfl⟩ := Nat.exists_eq_add_of_le' (le_of_not_ge k)
    --> d : ℕ;  k : ¬d + m ≤ m
    --> ⊢ YY m (b % 2) x * YY (d + m) (c % 2) x = 0 + YY (m + (d + m)) (b % 2 + c % 2) x * 1 / ↑2 + YY (m - (d + m) + (d + m - m)) (c % 2 + 3 * (b % 2)) x * rho x ^ ((m + (d + m) - (m - (d + m) + (d + m - m))) / 2) / ↑2
    rw [mul_comm, YY_mul, show m - (d + m) + (d + m - m) = d by omega, show (m + (d + m) - d) / 2 = m by omega, add_comm m, add_comm (b % 2)]
    --> ⊢ (YY (d + m + m) (c % 2 + b % 2) x + YY d (c % 2 + 3 * (b % 2)) x * rho x ^ m) / 2 = 0 + YY (d + m + m) (c % 2 + b % 2) x * 1 / ↑2 + YY d (c % 2 + 3 * (b % 2)) x * rho x ^ m / ↑2
    push_cast; /-> ⊢ … = 0 + … / 2 + … / 2 -/ ring

def lsum (n : ℕ) (w : ℕ → ℝ) (P R : ℕ → ℕ) : D2 := lc n (fun k => tp (ob (P k)) (ob (R k))) w
lemma S2_list {V : Type*} [AddCommGroup V] [Module ℝ V] {N n : ℕ} {P R : ℕ → ℕ} (h : ∀ k < n, P k < N ∧ R k < N) (w : ℕ → ℝ) (f : ℕ → ℕ → V) :
    ∑ p ∈ range N, ∑ r ∈ range N, (∑ k ∈ range n, if P k = p ∧ R k = r then w k else 0) • f p r = ∑ k ∈ range n, w k • f (P k) (R k) := by
  simp only [sum_smul, sum_comm (s := range N) (t := range n)]
  --> ⊢ ∑ y ∈ range n, ∑ x ∈ range N, ∑ x_1 ∈ range N, (if P y = x ∧ R y = x_1 then w y else 0) • f x x_1 = ∑ k ∈ range n, w k • f (P k) (R k)
  exact scongr fun k hk => by simp [ite_and, ite_smul, h k hk]
def UT : T4 := fun p r q s => Uc q s (Ui p r)
def wtT (d : ℕ) : T4 := fun p q r s => Wgt d (Cl p) (Cl q) (Cl r) (Cl s)

section
variable (F : Facts)
include F

lemma Mo_eq (op : ℕ) {M t x y} (hM : M < NL) (ht : t < 2) (hx : x < Ln 2 M) (hy : y < Ln 2 M) :
    CC op (d2 M t (La 2 M x) (Lb 2 M x)) (d2 M t (La 2 M y) (Lb 2 M y)) = angc M t M t * Mo op M x y := by
  obtain ⟨lm, pos, A, B⟩ := F.2.2.2.2.2.2.2.2.2.2.2.1.2 M hM
  --> lm : ∀ t < 3, ∀ u < Ln t M, Lm t (Lo t M + u) = M
  --> pos : ∀ u < Ln 0 M, 0 < Pe (La 0 M u / 256) (La 0 M u % 256) ∧ 0 < Pe (Lb 0 M u / 256) (Lb 0 M u % 256)
  --> A : ∀ w < Ln 1 M, ∀ a < Np1 (La 1 M w / 256), a < 256 ∧ Ia M w a < Ln 0 M ∧ (La 0 M (Ia M w a) = La 1 M w / 256 * 256 + a ∧ Lb 0 M (Ia M w a) = Lb 1 M w ∨ La 0 M (Ia M w a) = Lb 1 M w ∧ Lb 0 M (Ia M w a) = La 1 M w / 256 * 256 + a)
  --> B : ∀ x < Ln 2 M, ∀ a < Np1 (Lb 2 M x / 256), a < 256 ∧ Ib M x a < Ln 1 M ∧ La 1 M (Ib M x a) = La 2 M x ∧ Lb 1 M (Ib M x a) = Lb 2 M x / 256 * 256 + a
  have a0 : ∀ u < Ln 0 M, ∀ v < Ln 0 M, Lk 0 M u ≤ Lk 0 M v → CC op (d0 M t u) (d0 M t v) = angc M t M t * Ao1 op M u v := by
    intro u hu v hv h
    --> u : ℕ;  hu : u < Ln 0 M;  v : ℕ;  hv : v < Ln 0 M;  h : Lk 0 M u ≤ Lk 0 M v
    simp only [d0, dd, map_smul, LinearMap.smul_apply, smul_eq_mul]
    rw [CC_gk op M M (by exact h) ht ht (add_pos (pos u hu).1 (pos u hu).2) (add_pos (pos v hv).1 (pos v hv).2)]
    simp +decide only [Ao1, Den, ↓reduceIte, show Radn = Rad by ext; simp only [Radn, Rad, Bin_eq, Ch, Fa], Lk, P32_eq, Pii]
    ac_rfl
  have a1 : ∀ u < Ln 0 M, ∀ v < Ln 0 M, CC op (d0 M t u) (d0 M t v) = angc M t M t * AoL op (Lo 0 M + max u v) (min u v) := by
    intro u hu v hv
    --> u : ℕ;  hu : u < Ln 0 M;  v : ℕ;  hv : v < Ln 0 M
    wlog h : v ≤ u generalizing u v
    --> this : ∀ u < Ln 0 M, ∀ v < Ln 0 M, v ≤ u → ((CC op) (d0 M t u)) (d0 M t v) = angc M t M t * AoL op (Lo 0 M + max u v) (min u v)
    --> h : ¬v ≤ u
    · rw [CC_symm, this v hv u hu (by omega), max_comm, min_comm]
    --> h : v ≤ u
    simp only [max_eq_left h, min_eq_right h, AoL, lm 0 three_pos u hu, Nat.add_sub_cancel_left, h, if_true]
    --> ⊢ ((CC op) (d0 M t u)) (d0 M t v) = angc M t M t * if Lk 0 M u ≤ Lk 0 M v then Ao1 op M u v else Ao1 op M v u
    split_ifs with k
    --> k : Lk 0 M u ≤ Lk 0 M v  ⊢ ((CC op) (d0 M t u)) (d0 M t v) = angc M t M t * Ao1 op M u v
    · exact a0 u hu v hv k
    --> k : ¬Lk 0 M u ≤ Lk 0 M v  ⊢ ((CC op) (d0 M t u)) (d0 M t v) = angc M t M t * Ao1 op M v u
    · rw [CC_symm, a0 v hv u hu (by omega)]
  have e1 : ∀ w < Ln 1 M, ∀ f (v : ℕ → ℝ), (∀ u < Ln 0 M, CC op f (d0 M t u) = angc M t M t * v u) →
      CC op f (d1 M t (La 1 M w) (Lb 1 M w / 256) (Lb 1 M w % 256)) =
      angc M t M t * ∑ a ∈ range (Np1 (La 1 M w / 256)), Co (La 1 M w / 256) (La 1 M w % 256) a * v (Ia M w a) := by
    intro w hw f v h
    --> w : ℕ;  hw : w < Ln 1 M;  f : Sch;  v : ℕ → ℝ
    --> h : ∀ u < Ln 0 M, ((CC op) f) (d0 M t u) = angc M t M t * v u
    rw [d1, lc_right, mul_sum]; refine scongr fun a ha => ?_
    --> a : ℕ;  ha : a < Np1 (La 1 M w / 256)
    --> ⊢ ((CC op) f) (dd M t (La 1 M w / 256) a (Lb 1 M w / 256) (Lb 1 M w % 256)) * … = angc M t M t * (Co (La 1 M w / 256) (La 1 M w % 256) a * v (Ia M w a))
    obtain ⟨s, i, k⟩ := A w hw a ha
    --> s : a < 256;  i : Ia M w a < Ln 0 M
    --> k : La 0 M (Ia M w a) = La 1 M w / 256 * 256 + a ∧ Lb 0 M (Ia M w a) = Lb 1 M w ∨ La 0 M (Ia M w a) = Lb 1 M w ∧ Lb 0 M (Ia M w a) = La 1 M w / 256 * 256 + a
    rw [mul_left_comm, ← h _ i, mul_comm, d0]
    --> ⊢ … * ((CC op) f) (dd M t (La 1 M w / 256) a (Lb 1 M w / 256) (Lb 1 M w % 256)) = … * ((CC op) f) (dd M t (La 0 M (Ia M w a) / 256) (La 0 M (Ia M w a) % 256) (Lb 0 M (Ia M w a) / 256) (Lb 0 M (Ia M w a) % 256))
    rcases k with ⟨k, l⟩ | ⟨k, l⟩ <;> rw [k, l]
    --> k : La 0 M (Ia M w a) = La 1 M w / 256 * 256 + a;  l : Lb 0 M (Ia M w a) = Lb 1 M w
    --> ⊢ … = … * ((CC op) f) (dd M t ((La 1 M w / 256 * 256 + a) / 256) ((La 1 M w / 256 * 256 + a) % 256) (Lb 1 M w / 256) (Lb 1 M w % 256))
    · congr 3 <;> omega
    --> k : La 0 M (Ia M w a) = Lb 1 M w;  l : Lb 0 M (Ia M w a) = La 1 M w / 256 * 256 + a
    --> ⊢ … = … * ((CC op) f) (dd M t (Lb 1 M w / 256) (Lb 1 M w % 256) ((La 1 M w / 256 * 256 + a) / 256) ((La 1 M w / 256 * 256 + a) % 256))
    · rw [dd_symm]; /-> ⊢ … * ((CC op) f) (dd M t (Lb 1 M w / 256) (Lb 1 M w % 256) (La 1 M w / 256) a) = … -/ congr 3 <;> omega
  have e2 : ∀ x < Ln 2 M, ∀ f (v : ℕ → ℝ), (∀ w < Ln 1 M, La 1 M w = La 2 M x →
      CC op f (d1 M t (La 1 M w) (Lb 1 M w / 256) (Lb 1 M w % 256)) = angc M t M t * v w) → CC op f (d2 M t (La 2 M x) (Lb 2 M x)) =
      angc M t M t * ∑ a ∈ range (Np1 (Lb 2 M x / 256)), Co (Lb 2 M x / 256) (Lb 2 M x % 256) a * v (Ib M x a) := by
    intro x hx f v h
    --> hx✝ : x✝ < Ln 2 M;  f : Sch;  v : ℕ → ℝ
    --> h : ∀ w < Ln 1 M, La 1 M w = La 2 M x → ((CC op) f) (d1 M t (La 1 M w) (Lb 1 M w / 256) (Lb 1 M w % 256)) = angc M t M t * v w
    rw [d2, lc_right, mul_sum]; refine scongr fun a ha => ?_
    --> a : ℕ;  ha : a < Np1 (Lb 2 M x / 256)
    --> ⊢ ((CC op) f) (d1 M t (La 2 M x) (Lb 2 M x / 256) a) * … = angc M t M t * (Co (Lb 2 M x / 256) (Lb 2 M x % 256) a * v (Ib M x a))
    obtain ⟨s, i, k, l⟩ := B x hx a ha
    --> s : a < 256;  i : Ib M x a < Ln 1 M;  k : La 1 M (Ib M x a) = La 2 M x
    --> l : Lb 1 M (Ib M x a) = Lb 2 M x / 256 * 256 + a
    rw [mul_left_comm, ← h _ i k, mul_comm, k, l]; /-> ⊢ … * ((CC op) f) (d1 M t (La 2 M x) (Lb 2 M x / 256) a) = … * ((CC op) f) (d1 M t (La 2 M x) ((Lb 2 M x / 256 * 256 + a) / 256) ((Lb 2 M x / 256 * 256 + a) % 256)) -/ congr 3 <;> omega
  have a2 : ∀ x < Ln 2 M, ∀ u < Ln 0 M, CC op (d2 M t (La 2 M x) (Lb 2 M x)) (d0 M t u) = angc M t M t * Tr2 op (Lo 0 M + u) x := by
    intro x hx u hu
    --> hx✝ : x✝ < Ln 2 M;  u : ℕ;  hu : u < Ln 0 M
    rw [CC_symm, e2 x hx _ (Tr1 op (Lo 0 M + u)) fun w hw _ => by
      --> hx✝ : x✝¹ < Ln 2 M;  w : ℕ;  hw : w < Ln 1 M;  x✝ : La 1 M w = La 2 M x
      --> ⊢ ((CC op) (d0 M t u)) (d1 M t (La 1 M w) (Lb 1 M w / 256) (Lb 1 M w % 256)) = angc M t M t * Tr1 op (Lo 0 M + u) w
      rw [e1 w hw _ (AoF op (Lo 0 M + u)) fun v hv => by
        --> v : ℕ;  hv : v < Ln 0 M  ⊢ ((CC op) (d0 M t u)) (d0 M t v) = angc M t M t * AoF op (Lo 0 M + u) v
        rw [a1 u hu v hv]; /-> ⊢ angc M t M t * AoL op (Lo 0 M + max u v) (min u v) = angc M t M t * AoF op (Lo 0 M + u) v -/ simp only [AoF, lm 0 three_pos u hu, Nat.add_sub_cancel_left, hv, if_true]]
      --> ⊢ angc M t M t * ∑ a ∈ range (Np1 (La 1 M w / 256)), Co (La 1 M w / 256) (La 1 M w % 256) a * AoF op (Lo 0 M + u) (Ia M w a) = …
      simp only [Tr1, lm 0 three_pos u hu, Nat.add_sub_cancel_left, hw, if_true]]
    --> ⊢ angc M t M t * ∑ a ∈ range (Np1 (Lb 2 M x / 256)), Co (Lb 2 M x / 256) (Lb 2 M x % 256) a * Tr1 op (Lo 0 M + u) (Ib M x a) = …
    simp only [Tr2, lm 0 three_pos u hu, hx, if_true]
  have a3 : ∀ x < Ln 2 M, ∀ y < Ln 2 M, La 2 M x ≤ La 2 M y →
      CC op (d2 M t (La 2 M x) (Lb 2 M x)) (d2 M t (La 2 M y) (Lb 2 M y)) = angc M t M t * Tr4 op (Lo 2 M + x) y := by
    intro x hx y hy h
    --> hx✝ : x✝ < Ln 2 M;  hy✝ : y✝ < Ln 2 M;  h : La 2 M x ≤ La 2 M y
    rw [e2 y hy _ (Tr3 op (Lo 2 M + x)) fun w hw k => by
      --> w : ℕ;  hw : w < Ln 1 M;  k : La 1 M w = La 2 M y
      --> ⊢ … (d1 M t (La 1 M w) (Lb 1 M w / 256) (Lb 1 M w % 256)) = angc M t M t * Tr3 op (Lo 2 M + x) w
      rw [e1 w hw _ (Tr2T op (Lo 2 M + x)) fun v hv => by
        --> v : ℕ;  hv : v < Ln 0 M
        --> ⊢ ((CC op) (d2 M t (La 2 M x) (Lb 2 M x))) (d0 M t v) = angc M t M t * Tr2T op (Lo 2 M + x) v
        rw [a2 x hx v hv]; /-> ⊢ angc M t M t * Tr2 op (Lo 0 M + v) x = angc M t M t * Tr2T op (Lo 2 M + x) v -/ simp only [Tr2T, lm 2 (by omega) x hx, Nat.add_sub_cancel_left, hv, if_true]]
      --> ⊢ angc M t M t * ∑ a ∈ range (Np1 (La 1 M w / 256)), Co (La 1 M w / 256) (La 1 M w % 256) a * Tr2T op (Lo 2 M + x) (Ia M w a) = …
      simp only [Tr3, lm 2 (by omega) x hx, Nat.add_sub_cancel_left, hw, k, h, and_self, if_true]]
    --> ⊢ angc M t M t * ∑ a ∈ range (Np1 (Lb 2 M y / 256)), Co (Lb 2 M y / 256) (Lb 2 M y % 256) a * Tr3 op (Lo 2 M + x) (Ib M y a) = …
    simp only [Tr4, lm 2 (by omega) x hx, Nat.add_sub_cancel_left, hy, h, and_self, if_true]
  unfold Mo; split_ifs with h
  --> h : La 2 M x ≤ La 2 M y
  --> ⊢ ((CC op) (d2 M t (La 2 M x) (Lb 2 M x))) (d2 M t (La 2 M y) (Lb 2 M y)) = angc M t M t * Tr4 op (Lo 2 M + x) y
  · exact a3 x hx y hy h
  --> h : ¬La 2 M x ≤ La 2 M y
  --> ⊢ ((CC op) (d2 M t (La 2 M x) (Lb 2 M x))) (d2 M t (La 2 M y) (Lb 2 M y)) = angc M t M t * Tr4 op (Lo 2 M + y) x
  · rw [CC_symm, a3 y hy x hx (by omega)]

lemma ob_prod {p q} (hp : p < M1) (hq : q < M1) (x) :
    ob p x * ob q x = (lc (Bn (Ob p) (Ob q)) (fun s => d2 (Key p q s / 2) (Key p q s % 2) (Og p) (Og q)) (Sg1 p q)) x := by
  have g : ∀ p < M1, Og p / 256 = Ob p / 2 ∧ Og p % 256 = Oi p := fun p hp => by have := (F.2.2.2.2.2.2.2.2.2.2.2.2.1 p hp).1; unfold Og; /-> hp✝ : p✝ < M1;  this : Oi p < 256  ⊢ (Ob p / 2 * 256 + Oi p) / 256 = Ob p / 2 ∧ (Ob p / 2 * 256 + Oi p) % 256 = Oi p -/ omega
  have k : ∀ s, Key p q s / 2 = Bm (Ob p) (Ob q) s ∧ Key p q s % 2 = Bp (Ob p) (Ob q) s % 2 := fun s => by unfold Key; /-> s : ℕ  ⊢ (2 * Bm (Ob p) (Ob q) s + Bp (Ob p) (Ob q) s % 2) / 2 = Bm (Ob p) (Ob q) s ∧ (2 * Bm (Ob p) (Ob q) s + Bp (Ob p) (Ob q) s % 2) % 2 = Bp (Ob p) (Ob q) s % 2 -/ omega
  have pos : ∀ p < M1, ∀ a < Np1 (Ob p / 2), 0 < Pe (Ob p / 2) a := fun p hp a ha =>
    have h := Ob_lt F (hp.trans_le (M1M F)); Pe_pos F h (ha.trans_le (F.2.1.2.2.2 _ h).1)
  rw [ob_short F hp (hp.trans_le (M1M F)), ob_short F hq (hq.trans_le (M1M F))]
  --> ⊢ (lc (Npl M1 (Ob p)) (prim (Ob p)) (Oc p)) x * (lc (Npl M1 (Ob q)) (prim (Ob q)) (Oc q)) x = …
  simp only [d2, d1, lc_apply, g p hp, g q hq, k, Npl, le_rfl, if_true]
  --> ⊢ (∑ i ∈ range (Np1 (Ob p / 2)), Oc p i * (prim (Ob p) i) x) * ∑ i ∈ range (Np1 (Ob q / 2)), Oc q i * (prim (Ob q) i) x = ∑ x_1 ∈ range (Bn (Ob p) (Ob q)), Sg1 p q x_1 * ∑ x_2 ∈ range (Np1 (Ob q / 2)), Co (Ob q / 2) (Oi q) x_2 * ∑ i ∈ range (Np1 (Ob p / 2)), Co (Ob p / 2) (Oi p) i * (dd (Bm (Ob p) (Ob q) x_1) (Bp (Ob p) (Ob q) x_1 % 2) (Ob p / 2) i (Ob q / 2) x_2) x
  rw [sum_mul_sum, sum_comm]; simp only [mul_sum, sum_comm (s := range (Bn _ _))]
  --> ⊢ ∑ y ∈ range (Np1 (Ob q / 2)), ∑ x_1 ∈ range (Np1 (Ob p / 2)), Oc p x_1 * (prim (Ob p) x_1) x * (Oc q y * (prim (Ob q) y) x) = ∑ x_1 ∈ range (Np1 (Ob q / 2)), ∑ y ∈ range (Np1 (Ob p / 2)), ∑ x_2 ∈ range (Bn (Ob p) (Ob q)), Sg1 p q x_2 * (Co (Ob q / 2) (Oi q) x_1 * (Co (Ob p / 2) (Oi p) y * (dd (Bm (Ob p) (Ob q) x_2) (Bp (Ob p) (Ob q) x_2 % 2) (Ob p / 2) y (Ob q / 2) x_1) x))
  refine scongr fun b hb => scongr fun a ha => ?_
  --> b : ℕ;  hb : b < Np1 (Ob q / 2);  a : ℕ;  ha : a < Np1 (Ob p / 2)
  --> ⊢ Oc p a * (prim (Ob p) a) x * (Oc q b * (prim (Ob q) b) x) = ∑ x_1 ∈ range (Bn (Ob p) (Ob q)), Sg1 p q x_1 * (Co (Ob q / 2) (Oi q) b * (Co (Ob p / 2) (Oi p) a * (dd (Bm (Ob p) (Ob q) x_1) (Bp (Ob p) (Ob q) x_1 % 2) (Ob p / 2) a (Ob q / 2) b) x))
  have pa := pos p hp a ha; have pb := pos q hq b hb
  --> pa : 0 < Pe (Ob p / 2) a;  pb : 0 < Pe (Ob q / 2) b
  rw [prim, prim, gs_apply _ _ pa, gs_apply _ _ pb, mul_mul_mul_comm, mul_mul_mul_comm (ga _ _ _), ga_mw pa pb, YY_prod]
  --> ⊢ Oc p a * Oc q b * (Mw (Pe (Ob p / 2) a) (Pz (Ob p / 2) a) (Pe (Ob q / 2) b) (Pz (Ob q / 2) b) * ga (Pe (Ob p / 2) a + Pe (Ob q / 2) b) (ax (Mc (Pe (Ob p / 2) a) (Pz (Ob p / 2) a) (Pe (Ob q / 2) b) (Pz (Ob q / 2) b))) x * ∑ s ∈ range (Bn (Ob p) (Ob q)), Sgn (Bp (Ob p) (Ob q) s) / ↑(Bn (Ob p) (Ob q)) * (YY (Bm (Ob p) (Ob q) s) (Bp (Ob p) (Ob q) s % 2) x * rho x ^ ((Ob p / 2 + Ob q / 2 - Bm (Ob p) (Ob q) s) / 2))) = …
  simp only [mul_sum, dd, SchwartzMap.smul_apply, gk_apply _ _ _ (add_pos pa pb), smul_eq_mul, Sg1, Oc]
  exact scongr fun _ _ => by ac_rfl

lemma Eri_eq (op : ℕ) {p r q s} (hp : p < M1) (hr : r < M1) (hq : q < M1) (hs : s < M1) :
    WW op (tp (ob p) (ob r)) (tp (ob q) (ob s)) = Eri op p r q s := by
  have e := fun x y => (mul_mul_mul_comm _ _ _ _).trans (congrArg₂ (· * ·) (ob_prod F hp hq x) (ob_prod F hr hs y))
  --> e : ∀ (x y : Space), (ob p) x * (ob r) y * ((ob q) x * (ob s) y) = (lc (Bn (Ob p) (Ob q)) (fun s => d2 (Key p q s / 2) (Key p q s % 2) (Og p) (Og q)) (Sg1 p q)) x * (lc (Bn (Ob r) (Ob s)) (fun s_1 => d2 (Key r s s_1 / 2) (Key r s s_1 % 2) (Og r) (Og s)) (Sg1 r s)) y
  simp only [WW, wform_apply, tp_apply, e]; rw [← CC_apply]
  --> ⊢ ((CC op) (lc (Bn (Ob p) (Ob q)) (fun s => d2 (Key p q s / 2) (Key p q s % 2) (Og p) (Og q)) (Sg1 p q))) (lc (Bn (Ob r) (Ob s)) (fun s_1 => d2 (Key r s s_1 / 2) (Key r s s_1 % 2) (Og r) (Og s)) (Sg1 r s)) = Eri op p r q s
  rw [blk (P := True) (M := fun i j => if Key p q i = Key r s j then
    angc (Key p q i / 2) (Key p q i % 2) (Key p q i / 2) (Key p q i % 2) * Mo op (Key p q i / 2) (Oid p q i) (Oid r s j) else 0), if_pos trivial]
  --> ⊢ ∑ a ∈ range (Bn (Ob p) (Ob q)), Sg1 p q a * ∑ l ∈ range (Bn (Ob r) (Ob s)), (if Key p q a = Key r s l then angc (Key p q a / 2) (Key p q a % 2) (Key p q a / 2) (Key p q a % 2) * Mo op (Key p q a / 2) (Oid p q a) (Oid r s l) else 0) * Sg1 r s l = Eri op p r q s
  · have : ∀ b c (f : ℕ → ℝ), (if b = 0 ∨ c = 0 then f 0 else f 0 + f 1) = ∑ i ∈ range (Bn b c), f i := fun b c f => by
      --> b c : ℕ;  f : ℕ → ℝ  ⊢ (if b = 0 ∨ c = 0 then f 0 else f 0 + f 1) = ∑ i ∈ range (Bn b c), f i
      unfold Bn; /-> ⊢ (if b = 0 ∨ c = 0 then f 0 else f 0 + f 1) = ∑ i ∈ range (if b = 0 ∨ c = 0 then 1 else 2), f i -/ split_ifs <;> simp [sum_range_succ]
    unfold Eri; extract_lets f g; rw [this]; simp only [g, this, mul_sum]
    --> f : ℕ → ℕ → ℝ;  g : ℕ → ℝ
    --> ⊢ ∑ x ∈ range (Bn (Ob p) (Ob q)), ∑ i ∈ range (Bn (Ob r) (Ob s)), Sg1 p q x * ((if Key p q x = Key r s i then angc (Key p q x / 2) (Key p q x % 2) (Key p q x / 2) (Key p q x % 2) * Mo op (Key p q x / 2) (Oid p q x) (Oid r s i) else 0) * Sg1 r s i) = ∑ i ∈ range (Bn (Ob p) (Ob q)), ∑ i_1 ∈ range (Bn (Ob r) (Ob s)), f i i_1
    refine scongr fun _ _ => scongr fun _ _ => ?_
    --> x✝² : x✝³ < Bn (Ob p) (Ob q);  x✝ : x✝¹ < Bn (Ob r) (Ob s)
    --> ⊢ Sg1 p q x✝³ * ((if Key p q x✝³ = Key r s x✝¹ then angc (Key p q x✝³ / 2) (Key p q x✝³ % 2) (Key p q x✝³ / 2) (Key p q x✝³ % 2) * Mo op (Key p q x✝³ / 2) (Oid p q x✝³) (Oid r s x✝¹) else 0) * Sg1 r s x✝¹) = f x✝³ x✝¹
    simp only [f, Sg2, Angc_eq]; /-> ⊢ … = if Key p q x✝³ = Key r s x✝¹ then Sg1 p q x✝³ * angc (Key p q x✝³ / 2) (Key p q x✝³ % 2) (Key p q x✝³ / 2) (Key p q x✝³ % 2) * Sg1 r s x✝¹ * Mo op (Key p q x✝³ / 2) (Oid p q x✝³) (Oid r s x✝¹) else 0 -/ split_ifs <;> ring
  --> ⊢ ∀ a < Bn (Ob p) (Ob q), ∀ l < Bn (Ob r) (Ob s), ((CC op) (d2 (Key p q a / 2) (Key p q a % 2) (Og p) (Og q))) (d2 (Key r s l / 2) (Key r s l % 2) (Og r) (Og s)) = if True then if Key p q a = Key r s l then angc (Key p q a / 2) (Key p q a % 2) (Key p q a / 2) (Key p q a % 2) * Mo op (Key p q a / 2) (Oid p q a) (Oid r s l) else 0 else 0
  intro i hi j hj
  --> i : ℕ;  hi : i < Bn (Ob p) (Ob q);  j : ℕ;  hj : j < Bn (Ob r) (Ob s)
  --> ⊢ ((CC op) (d2 (Key p q i / 2) (Key p q i % 2) (Og p) (Og q))) (d2 (Key r s j / 2) (Key r s j % 2) (Og r) (Og s)) = if True then if Key p q i = Key r s j then angc (Key p q i / 2) (Key p q i % 2) (Key p q i / 2) (Key p q i % 2) * Mo op (Key p q i / 2) (Oid p q i) (Oid r s j) else 0 else 0
  rw [if_pos trivial]; split_ifs with h
  --> h : Key p q i = Key r s j
  --> ⊢ ((CC op) (d2 (Key p q i / 2) (Key p q i % 2) (Og p) (Og q))) (d2 (Key r s j / 2) (Key r s j % 2) (Og r) (Og s)) = angc (Key p q i / 2) (Key p q i % 2) (Key p q i / 2) (Key p q i % 2) * Mo op (Key p q i / 2) (Oid p q i) (Oid r s j)
  · obtain ⟨a, b, c⟩ := (F.2.2.2.2.2.2.2.2.2.2.2.2.1 p hp).2 q hq i hi
    --> a : Key p q i / 2 < NL;  b : Oid p q i < Ln 2 (Key p q i / 2)
    --> c : La 2 (Key p q i / 2) (Oid p q i) = Og p ∧ Lb 2 (Key p q i / 2) (Oid p q i) = Og q ∨ La 2 (Key p q i / 2) (Oid p q i) = Og q ∧ Lb 2 (Key p q i / 2) (Oid p q i) = Og p
    obtain ⟨-, d, e⟩ := (F.2.2.2.2.2.2.2.2.2.2.2.2.1 r hr).2 s hs j hj
    --> d : Oid r s j < Ln 2 (Key r s j / 2)
    --> e : La 2 (Key r s j / 2) (Oid r s j) = Og r ∧ Lb 2 (Key r s j / 2) (Oid r s j) = Og s ∨ La 2 (Key r s j / 2) (Oid r s j) = Og s ∧ Lb 2 (Key r s j / 2) (Oid r s j) = Og r
    rw [← h] at d e ⊢; rw [← Mo_eq F op a (Nat.mod_lt _ two_pos) b d]
    --> d : Oid r s j < Ln 2 (Key p q i / 2)
    --> e : La 2 (Key p q i / 2) (Oid r s j) = Og r ∧ Lb 2 (Key p q i / 2) (Oid r s j) = Og s ∨ La 2 (Key p q i / 2) (Oid r s j) = Og s ∧ Lb 2 (Key p q i / 2) (Oid r s j) = Og r
    --> ⊢ … (d2 (Key p q i / 2) (Key p q i % 2) (Og r) (Og s)) = ((CC op) (d2 (Key p q i / 2) (Key p q i % 2) (La 2 (Key p q i / 2) (Oid p q i)) (Lb 2 (Key p q i / 2) (Oid p q i)))) (d2 (Key p q i / 2) (Key p q i % 2) (La 2 (Key p q i / 2) (Oid r s j)) (Lb 2 (Key p q i / 2) (Oid r s j)))
    rcases c with c | c <;> rcases e with e | e <;> simp only [c.1, c.2, e.1, e.2, d2_symm]
  --> h : ¬Key p q i = Key r s j
  --> ⊢ ((CC op) (d2 (Key p q i / 2) (Key p q i % 2) (Og p) (Og q))) (d2 (Key r s j / 2) (Key r s j % 2) (Og r) (Og s)) = 0
  · have : ∀ k l a b x y, CC op (gk (Key p q i / 2) (Key p q i % 2) k a (ax x)) (gk (Key r s j / 2) (Key r s j % 2) l b (ax y)) = 0 := by
      intro k l a b x y
      --> k l : ℕ;  a b x y : ℝ
      by_cases ha : 0 < a; swap; /-> ha : ¬0 < a -/ simp [gk, ha]
      --> ha : 0 < a
      by_cases hb : 0 < b; swap; /-> hb : ¬0 < b -/ simp [gk, hb]
      --> hb : 0 < b
      rcases le_total k l with e | e
      --> e : k ≤ l
      · rw [CC_gk _ _ _ e (by omega) (by omega) ha hb, angc_blk, if_neg h]; /-> ⊢ 0 * (p32 (π / a) * p32 (π / b)) * Rad op (Key p q i / 2) k l (1 / a) (1 / b) (x - y) = 0 -/ simp
      --> e : l ≤ k
      · rw [CC_symm, CC_gk _ _ _ e (by omega) (by omega) hb ha, angc_blk, if_neg (Ne.symm h)]; /-> ⊢ 0 * (p32 (π / b) * p32 (π / a)) * Rad op (Key r s j / 2) l k (1 / b) (1 / a) (y - x) = 0 -/ simp
    simp [d2, d1, lc, dd, this]

lemma UT_eq {p r} (hp : p < M0) (hr : r < M0) : tt M0 ob (UT p r) = lsum (Un (Ui p r)) (Uv (Ui p r)) (Uia (Ui p r)) (Uib (Ui p r)) :=
  S2_list (F.2.2.2.2.2.2.2.2.2.2.2.2.2.1 p hp r hr) _ _
lemma RU_eq {p r q s} (hp : p < M0) (hr : r < M0) (hq : q < M1) (hs : s < M1) : WW 1 (tp (ob q) (ob s)) (tt M0 ob (UT p r)) = RU q s (Ui p r) := by
  rw [UT_eq F hp hr, lsum, lc_right]; refine scongr fun t ht => ?_
  --> t : ℕ;  ht : t < Un (Ui p r)
  --> ⊢ ((WW 1) ((tp (ob q)) (ob s))) ((tp (ob (Uia (Ui p r) t))) (ob (Uib (Ui p r) t))) * Uv (Ui p r) t = Uv (Ui p r) t * Eri 1 q s (Uia (Ui p r) t) (Uib (Ui p r) t)
  obtain ⟨a, b⟩ := F.2.2.2.2.2.2.2.2.2.2.2.2.2.1 p hp r hr t ht
  --> a : Uia (Ui p r) t < M0;  b : Uib (Ui p r) t < M0
  rw [Eri_eq F 1 hq hs (a.trans_le (M01 F)) (b.trans_le (M01 F)), mul_comm]

lemma gap2 {d} (hd : d < 2) (n) (hn : n ≥ M0) (C) (hC : Anti C) : (S4 n fun p q r s => (wtT d p q r s + (4 * Kap + Eup)) * C p q r s ^ 2) ≤
    FG M0 A1 (Wform M0 ob UT) n C + FG M0 A1 (Wform M0 ob UT) n (fl C) := by
  refine le_of_eq_of_le ?_ (fin_gap (K := GK) (d := Gd d) (w := fun k => Gw (Kd d k)) (by simp [GK]) (by simp [Gw]) (by simp [Gd]) (fun k hk x => ?_) (F.2.2.2.2.2.2.2.2.2.2.2.2.2.2.2.1 d hd) hn hC)
  --> ⊢ … = S4 n fun p q r s => Sy 1 (fun p q r s => 2 * Gd d q r s p + 2 * Gw (Kd d (ko q s)) p r + Gw (Kd d (ko r s)) p q) (cls M0 p) (cls M0 q) (cls M0 r) (cls M0 s) * C p q r s ^ 2
  · simp only [wtT, Wgt, Base, sub_add_cancel]; /-> ⊢ (S4 n fun p q r s => (Wh d (Cl p) (Cl q) (Cl r) (Cl s) + Wh d (Cl q) (Cl p) (Cl s) (Cl r) + Wh d (Cl r) (Cl s) (Cl p) (Cl q) + Wh d (Cl s) (Cl r) (Cl q) (Cl p) + 1 * (Wh d (Cl q) (Cl p) (Cl r) (Cl s) + Wh d (Cl p) (Cl q) (Cl s) (Cl r) + Wh d (Cl s) (Cl r) (Cl p) (Cl q) + Wh d (Cl r) (Cl s) (Cl q) (Cl p))) / 4 * C p q r s ^ 2) = … -/ rfl
  --> k : ℕ;  hk : k < 3;  x : ℕ → ℕ → ℝ
  --> ⊢ ((S2 M0 fun p r => Gw (Kd d k) (cls M0 p) (cls M0 r) * x p r ^ 2) + ∑ r ∈ range M0, qf M0 (GK k (cls M0 r)) (fun p => x p r) fun p => x p r) + ∑ p ∈ range M0, qf M0 (GK k (cls M0 p)) (x p) (x p) ≤ Wform M0 ob UT x
  have h := psd_qf (F.2.2.2.2.2.2.2.2.2.2.2.2.2.2.1 (Kd d k) (by unfold Kd; split_ifs <;> omega)) fun i => x (i / M0) (i % M0)
  --> h : 0 ≤ qf (M0 * M0) (fun i j => Pair (Kd d k) (i / M0) (i % M0) (j / M0) (j % M0)) (fun i => x (i / M0) (i % M0)) fun i => x (i / M0) (i % M0)
  have h : 0 ≤ S2 M0 fun p r => x p r * S2 M0 fun q s => Pair (Kd d k) p r q s * x q s := by simpa only [S2, ← sum_grid, qf] using h
  rw [sum_congr rfl fun r _ => qf.eq_1 _ _ _ _, sum_comm, ← sub_nonneg]
  --> ⊢ 0 ≤ Wform M0 ob UT x - (… + ∑ y ∈ range M0, ∑ x_1 ∈ range M0, x y x_1 * ∑ l ∈ range M0, GK k (cls M0 x_1) y l * x l x_1 + …)
  refine h.trans_eq ?_
  --> ⊢ (S2 M0 fun p r => x p r * S2 M0 fun q s => Pair (Kd d k) p r q s * x q s) = …
  simp only [Wform, qf]; simp only [S2, ← sum_add_distrib, ← sum_sub_distrib]
  refine S2_congr fun p hp r hr => ?_
  --> p : ℕ;  hp : p < M0;  r : ℕ;  hr : r < M0
  --> ⊢ x p r * ∑ x_1 ∈ range M0, ∑ x_2 ∈ range M0, Pair (Kd d k) p r x_1 x_2 * x x_1 x_2 = x p r * ∑ x_1 ∈ range M0, ∑ x_2 ∈ range M0, x x_1 x_2 * (2 * UT p r x_1 x_2 - ((WW 1) (tt M0 ob (UT x_1 x_2))) (tt M0 ob (UT p r))) - (… + x p r * ∑ l ∈ range M0, GK k (cls M0 r) p l * x l r + x p r * ∑ l ∈ range M0, GK k (cls M0 p) r l * x p l)
  symm; rw [scongr fun q hq => scongr fun s hs => by
    --> q : ℕ;  hq : q < M0;  s : ℕ;  hs : s < M0
    --> ⊢ x q s * (2 * UT p r q s - ((WW 1) (tt M0 ob (UT q s))) (tt M0 ob (UT p r))) = ?m.294 q s
    rw [UT_eq F hq hs, lsum, lc_left, scongr fun t ht => by
      --> t : ℕ;  ht : t < Un (Ui q s)
      --> ⊢ Uv (Ui q s) t * ((WW 1) ((tp (ob (Uia (Ui q s) t))) (ob (Uib (Ui q s) t)))) (tt M0 ob (UT p r)) = ?m.321 t
      rw [RU_eq F hp hr ((F.2.2.2.2.2.2.2.2.2.2.2.2.2.1 q hq s hs t ht).1.trans_le (M01 F)) ((F.2.2.2.2.2.2.2.2.2.2.2.2.2.1 q hq s hs t ht).2.trans_le (M01 F))], ← RUU, mul_comm]]
  --> ⊢ x p r * ∑ i ∈ range M0, ∑ i_1 ∈ range M0, (2 * UT p r i i_1 - RUU (Ui i i_1) (Ui p r)) * x i i_1 - … = x p r * ∑ x_1 ∈ range M0, ∑ x_2 ∈ range M0, Pair (Kd d k) p r x_1 x_2 * x x_1 x_2
  simp only [Pair, sub_mul, add_mul, ite_mul, zero_mul, sum_sub_distrib, sum_add_distrib, sum_ite_irrel, sum_const_zero, sum_ite_eq, mem_range, hp, hr,
    if_true, show Cl = cls M0 from rfl, UT, show min (Kd d k) 2 = k by unfold Kd; split_ifs <;> omega]; ring

def theCtx : Ctx := ⟨MM, ob, _, (exists_bas (ob_orth F)).choose_spec⟩
lemma schur (N : BF) (h : ∀ f, 0 ≤ N f f) (hs : ∀ f g, N f g = N g f) (g : ℕ → Sch) :
    ∑ r ∈ range M0, N (g r + lc M0 g (Lmb r)) (g r + lc M0 g (Lmb r)) ≤ Om * ∑ r ∈ range M0, N (g r) (g r) := by
  have k : ∀ w : ℕ → ℝ, N (lc M0 g w) (lc M0 g w) ≤ ∑ j ∈ range M0, (|w j| * ∑ k ∈ range M0, |w k|) * N (g j) (g j) := fun w => by
    --> w : ℕ → ℝ
    --> ⊢ (N (lc M0 g w)) (lc M0 g w) ≤ ∑ j ∈ range M0, (|w j| * ∑ k ∈ range M0, |w k|) * (N (g j)) (g j)
    have : (S2 M0 fun j k => 2 * (w j * (N (g j) (g k) * w k))) ≤ S2 M0 fun j k => |w j| * |w k| * N (g j) (g j) + |w k| * |w j| * N (g k) (g k) :=
      S2_le fun j _ k _ => by
        --> j : ℕ;  x✝¹ : j < M0;  k : ℕ;  x✝ : k < M0
        --> ⊢ 2 * (w j * ((N (g j)) (g k) * w k)) ≤ |w j| * |w k| * (N (g j)) (g j) + |w k| * |w j| * (N (g k)) (g k)
        have a := h (g j + g k); have b := h (g j - g k)
        --> a : 0 ≤ (N (g j + g k)) (g j + g k);  b : 0 ≤ (N (g j - g k)) (g j - g k)
        simp only [map_add, map_sub, LinearMap.add_apply, LinearMap.sub_apply, hs (g k) (g j)] at a b
        --> a : 0 ≤ (N (g j)) (g j) + (N (g j)) (g k) + ((N (g j)) (g k) + (N (g k)) (g k))
        --> b : 0 ≤ (N (g j)) (g j) - (N (g j)) (g k) - ((N (g j)) (g k) - (N (g k)) (g k))
        rw [mul_comm |w k|, ← abs_mul]
        --> ⊢ 2 * (w j * ((N (g j)) (g k) * w k)) ≤ |w j * w k| * (N (g j)) (g j) + |w j * w k| * (N (g k)) (g k)
        rcases abs_cases (w j * w k) with ⟨e, l⟩ | ⟨e, l⟩ <;> rw [e] <;> nlinarith
    rw [S2_mul, S2_add, show (S2 M0 fun j k => |w k| * |w j| * N (g k) (g k)) = S2 M0 _ from sum_comm] at this
    --> this : (2 * S2 M0 fun j k => w j * ((N (g j)) (g k) * w k)) ≤ (S2 M0 fun j k => |w j| * |w k| * (N (g j)) (g j)) + S2 M0 fun p q => |w p| * |w q| * (N (g p)) (g p)
    rw [lc_qf _ fun _ _ _ _ => rfl]; simp only [qf, mul_sum, sum_mul]; unfold S2 at this; /-> this : 2 * ∑ p ∈ range M0, ∑ q ∈ range M0, (fun j k => w j * ((N (g j)) (g k) * w k)) p q ≤ ∑ p ∈ range M0, ∑ q ∈ range M0, (fun j k => |w j| * |w k| * (N (g j)) (g j)) p q + ∑ p ∈ range M0, ∑ q ∈ range M0, (fun p q => |w p| * |w q| * (N (g p)) (g p)) p q  ⊢ ∑ x ∈ range M0, ∑ i ∈ range M0, w x * ((N (g x)) (g i) * w i) ≤ ∑ x ∈ range M0, ∑ i ∈ range M0, |w x| * |w i| * (N (g x)) (g x) -/ linarith
  refine le_trans (sle fun r hr => le_of_eq_of_le (by simp only [lc_add]; simp [lc, hr]) (k fun j => (if r = j then 1 else 0) + Lmb r j)) ?_
  --> ⊢ ∑ i ∈ range M0, ∑ j ∈ range M0, (|(if i = j then 1 else 0) + Lmb i j| * ∑ k ∈ range M0, |(if i = k then 1 else 0) + Lmb i k|) * (N (g j)) (g j) ≤ …
  rw [sum_comm, mul_sum]; refine sle fun j hj => ?_
  --> j : ℕ;  hj : j < M0
  --> ⊢ ∑ x ∈ range M0, (|(if x = j then 1 else 0) + Lmb x j| * ∑ k ∈ range M0, |(if x = k then 1 else 0) + Lmb x k|) * (N (g j)) (g j) ≤ Om * (N (g j)) (g j)
  rw [← sum_mul]; /-> ⊢ (∑ i ∈ range M0, |(if i = j then 1 else 0) + Lmb i j| * ∑ k ∈ range M0, |(if i = k then 1 else 0) + Lmb i k|) * (N (g j)) (g j) ≤ Om * (N (g j)) (g j) -/ exact mul_le_mul_of_nonneg_right (F.2.2.2.2.2.2.2.2.2.2.2.2.2.2.2.2.1.2.2.2 j hj) (h _)

def theGap {d} (hd : d < 2) : Gap where
  toCtx := theCtx F
  L := Lmb
  om := Om
  hom := F.2.2.2.2.2.2.2.2.2.2.2.2.2.2.2.2.1.2.2.1
  hL := schur F _ (have h := F.1.1 0 three_pos; NN_nonneg h.1 h.2.1.le h.2.2.1.le) (NN_symm _ _ _)
  m := M0
  hm := M0M F
  N := NN (Sha 0) (Shs 0) (Shc 0)
  K := KK 2
  κ := Kap
  E := Eup
  A := A1
  U := UT
  wt := wtT d
  hN := have h := F.1.1 0 three_pos; NN_nonneg h.1 h.2.1.le h.2.2.1.le
  hK f g := by
    --> ⊢ 2 * (II f) g ≤ ((NN (Sha 0) (Shs 0) (Shc 0)) f) f + ((KK 2) g) g
    have h := KK_weak F (s := 2) (by omega) f g
    --> h : 2 * (II f) g ≤ Sha 2 * (TT f) f + Shc 2 * (II f) f + ((KK 2) g) g
    have := NN_nonneg le_rfl (F.1.1 0 three_pos).2.1.le le_rfl f
    --> this : 0 ≤ ((NN 0 (Shs 0) 0) f) f
    rw [F.1.2.1, F.1.2.2] at h; rw [NN_apply] at this ⊢; /-> h : 2 * (II f) g ≤ Sha 0 * (TT f) f + Shc 0 * (II f) f + ((KK 2) g) g;  this : 0 ≤ 0 * (TT f) f + Shs 0 * (UU f) f + 0 * (II f) f  ⊢ 2 * (II f) g ≤ Sha 0 * (TT f) f + Shs 0 * (UU f) f + Shc 0 * (II f) f + ((KK 2) g) g -/ linarith
  h1 := second F
  h2 := gap2 F hd

lemma wt_ok {d} (hd : d < 2) {C} (h : Anti C) (p q r s) : C p q r s = 0 ∨ -100 ≤ wtT d p q r s ∧ (C 0 1 0 1 = 0 → 1 / 10 ≤ wtT d p q r s ∧
    Gl d (Nv p q + Nv r s) + Sl d (Cv p + Cv q + Cv r + Cv s) ≤ wtT d p q r s) := by
  have c : ∀ p, Cl p < 4 ∧ (Cl p < 2 ↔ p < 2) ∧ (p < 2 → Cl p = p) := fun p => by have := F.2.1.1; unfold Cl; /-> this : 2 ≤ M0  ⊢ (if p < M0 then min p 2 else 3) < 4 ∧ ((if p < M0 then min p 2 else 3) < 2 ↔ p < 2) ∧ (p < 2 → (if p < M0 then min p 2 else 3) = p) -/ split_ifs <;> omega
  by_cases z : C p q r s = 0
  --> z : C p q r s = 0
  · exact .inl z
  --> z : ¬C p q r s = 0
  right
  --> ⊢ -100 ≤ wtT d p q r s ∧ (C 0 1 0 1 = 0 → 1 / 10 ≤ wtT d p q r s ∧ Gl d (Nv p q + Nv r s) + Sl d (Cv p + Cv q + Cv r + Cv s) ≤ wtT d p q r s)
  rcases F.2.2.2.2.2.2.2.2.2.2.2.2.2.2.2.2.1.1 d hd _ (c p).1 _ (c q).1 _ (c r).1 _ (c s).1 with k | k | ⟨a, k⟩
  --> k : Cl p = Cl q ∧ Cl p < 2
  · obtain rfl : p = q := by have := c p; have := c q; /-> this✝ : Cl p < 4 ∧ (Cl p < 2 ↔ p < 2) ∧ (p < 2 → Cl p = p);  this : Cl q < 4 ∧ (Cl q < 2 ↔ q < 2) ∧ (q < 2 → Cl q = q) -/ omega
    --> ⊢ -100 ≤ wtT d p p r s ∧ (C 0 1 0 1 = 0 → 1 / 10 ≤ wtT d p p r s ∧ Gl d (Nv p p + Nv r s) + Sl d (Cv p + Cv p + Cv r + Cv s) ≤ wtT d p p r s)
    exact absurd (by linarith [h.a p p r s]) z
  --> k : Cl r = Cl s ∧ Cl r < 2
  · obtain rfl : r = s := by have := c r; have := c s; /-> this✝ : Cl r < 4 ∧ (Cl r < 2 ↔ r < 2) ∧ (r < 2 → Cl r = r);  this : Cl s < 4 ∧ (Cl s < 2 ↔ s < 2) ∧ (s < 2 → Cl s = s) -/ omega
    --> ⊢ -100 ≤ wtT d p q r r ∧ (C 0 1 0 1 = 0 → 1 / 10 ≤ wtT d p q r r ∧ Gl d (Nv p q + Nv r r) + Sl d (Cv p + Cv q + Cv r + Cv r) ≤ wtT d p q r r)
    exact absurd (by linarith [h.c p q r r]) z
  --> a : -100 ≤ Wgt d (Cl p) (Cl q) (Cl r) (Cl s)
  --> k : Cl p < 2 ∧ Cl q < 2 ∧ Cl r < 2 ∧ Cl s < 2 ∨ 1 / 10 ≤ Wgt d (Cl p) (Cl q) (Cl r) (Cl s) ∧ Gl d (Nv (Cl p) (Cl q) + Nv (Cl r) (Cl s)) + Sl d (Cw (Cl p) + Cw (Cl q) + Cw (Cl r) + Cw (Cl s)) ≤ Wgt d (Cl p) (Cl q) (Cl r) (Cl s)
  refine ⟨a, fun z0 => ?_⟩
  --> z0 : C 0 1 0 1 = 0
  --> ⊢ 1 / 10 ≤ wtT d p q r s ∧ Gl d (Nv p q + Nv r s) + Sl d (Cv p + Cv q + Cv r + Cv s) ≤ wtT d p q r s
  simp only [Nv, (c _).2.1] at k
  --> k : p < 2 ∧ q < 2 ∧ r < 2 ∧ s < 2 ∨ … ∧ Gl d ((if p < 2 ∧ q < 2 then 0 else if p < 2 ∨ q < 2 then 1 else 3) + if r < 2 ∧ s < 2 then 0 else if r < 2 ∨ s < 2 then 1 else 3) + … ≤ Wgt d (Cl p) (Cl q) (Cl r) (Cl s)
  exact k.resolve_left fun k => z (ref_zero h z0 k.1 k.2.1 k.2.2.1 k.2.2.2)
end
lemma zg_dom (a A g : ℝ) : (fun z : Space × Space => gs 0 0 a (ax A) z.1 * gs 0 0 a (ax A) z.2 * ga |g| z.2 z.1) ∈ D2 := by
  obtain ⟨m, C, h⟩ := tp_dom (gs 0 0 a (ax A)) (gs 0 0 a (ax A))
  --> m : Measurable fun p => (gs 0 0 a (ax A)) p.1 * (gs 0 0 a (ax A)) p.2;  C : ℝ
  --> h : ∀ (x : Space × Space), |(fun p => (gs 0 0 a (ax A)) p.1 * (gs 0 0 a (ax A)) p.2) x| ≤ C * w2 x
  exact ⟨m.mul (by unfold ga; fun_prop), C, fun z => le_trans (by
    --> z : Space × Space  ⊢ |… z| ≤ |(fun p => (gs 0 0 a (ax A)) p.1 * (gs 0 0 a (ax A)) p.2) z|
    rw [abs_mul]; exact mul_le_of_le_one_right (abs_nonneg _) (ga_le (abs_nonneg g) _ _)) (h z)⟩
def zg (a A g : ℝ) : D2 := ⟨_, zg_dom a A g⟩
lemma gs0 {a} (h : 0 < a) (A x) : gs 0 0 a A x = ga a A x := by simp [gs_apply _ _ h, YY]
lemma zg_apply {a g} (ha : 0 < a) (hg : 0 < g) (A z) : (zg a A g).1 z = ga a (ax A) z.1 * ga a (ax A) z.2 * ga g z.2 z.1 := by
  simp only [zg, gs0 ha, abs_of_pos hg]
lemma ga_symm (g x y) : ga g x y = ga g y x := by rw [ga, ga, norm_sub_rev]
lemma ga_gs {p q : ℝ} (hp : 0 < p) (hq : 0 < q) (m t A B x) :
    ga p (ax A) x * gs m t q (ax B) x = Mw p A q B * gs m t (p + q) (ax (Mc p A q B)) x := by
  rw [gs_apply _ _ hq, gs_apply _ _ (add_pos hp hq), ← mul_assoc, ga_mw hp hq, mul_assoc]
def W2 (k : ℕ) : LinearMap.BilinForm ℝ D2 := if k = 0 then I2 else WW 1
lemma Two_eq (k b c : ℕ) {p q g : ℝ} (hp : 0 < p) (hq : 0 < q) (hg : 0 < g) (x y w : ℝ) (f f' : D2)
    (h : ∀ z, f.1 z * f'.1 z = w * (gs (b / 2) (b % 2) p (ax x) z.1 * gs (c / 2) (c % 2) q (ax y) z.2 * ga g z.2 z.1)) :
    W2 k f f' = if b = c then w * Two k c p x q y g else 0 := by
  by_cases e : k = 0 <;> simp only [W2, Two, e, if_true, if_false, I2, WW, wform_apply, h, one_mul, mul_left_comm _ w, integral_const_mul, ga]
  --> e : k = 0
  --> ⊢ w * ∫ (a : Space × Space), (gs (b / 2) (b % 2) p (ax x)) a.1 * (gs (c / 2) (c % 2) q (ax y)) a.2 * rexp (-g * ‖a.1 - a.2‖ ^ 2) = if b = c then w * (Angc (c / 2) (c % 2) (c / 2) (c % 2) * (P32 (Pii * Pii / (p * q + g * (p + q))) * rexp (-(p * q * g / (p * q + g * (p + q))) * (x - y) ^ 2) * Fa (c / 2)) * (g / (p * q + g * (p + q))) ^ (c / 2)) else 0
  · rw [two_gs' _ _ (by omega) (by omega) hp hq hg, angc_blk]; split_ifs with e
    --> e : b = c
    --> ⊢ w * (angc (c / 2) (c % 2) (c / 2) (c % 2) * Eg (b / 2) p q g (x - y) * (g / (p * q + g * (p + q))) ^ (b / 2)) = …
    · rw [e]; /-> ⊢ w * (… * Eg (c / 2) p q g (x - y) * …) = w * (Angc (c / 2) (c % 2) (c / 2) (c % 2) * (P32 (Pii * Pii / (p * q + g * (p + q))) * rexp (-(p * q * g / (p * q + g * (p + q))) * (x - y) ^ 2) * Fa (c / 2)) * (g / (p * q + g * (p + q))) ^ (c / 2)) -/ simp only [Eg, Angc_eq, P32_eq, Pii, Fa]
    --> e : ¬b = c  ⊢ w * (0 * Eg (b / 2) p q g (x - y) * (g / (p * q + g * (p + q))) ^ (b / 2)) = 0
    · simp
  --> e : ¬k = 0  ⊢ (long)
  · rw [two_r' _ _ (by omega) (by omega) hp hq hg, angc_blk]; split_ifs with e
    --> e : b = c  ⊢ (long)
    · rw [e]; simp only [Eg, Angc_eq, P32_eq, Pii, Fa, Bin_eq]
    --> e : ¬b = c
    --> ⊢ w * (0 * Eg (b / 2) p q g (x - y) * Bi 1 ((p + q) / (p * q + g * (p + q))) (p * q / ((p + q) * (p * q + g * (p + q))) * p * q * (x - y) ^ 2) 0 0 (b / 2) (g / (p * q + g * (p + q))) (p * q / ((p + q) * (p * q + g * (p + q))))) = 0
    · simp

def HI (F : Space → ℝ) (v : ℝ) : Prop := Integrable F ∧ ∫ x, F x = v
lemma HI.add {F G a b} (h : HI F a) (k : HI G b) : HI (fun x => F x + G x) (a + b) :=
  ⟨h.1.add k.1, by rw [integral_add h.1 k.1, h.2, k.2]⟩
lemma HI.mul {F a} (h : HI F a) (c : ℝ) : HI (fun x => c * F x) (c * a) := ⟨h.1.const_mul c, by rw [integral_const_mul, h.2]⟩
lemma HI.sum {n : ℕ} {F : ℕ → Space → ℝ} {a : ℕ → ℝ} (h : ∀ i < n, HI (F i) (a i)) :
    HI (fun x => ∑ i ∈ range n, F i x) (∑ i ∈ range n, a i) :=
  ⟨integrable_finset_sum _ fun i hi => (h i (mem_range.1 hi)).1, by
    rw [integral_finset_sum _ fun i hi => (h i (mem_range.1 hi)).1]; exact scongr fun i hi => (h i hi).2⟩
lemma HI.congr {F G a b} (h : HI F a) (e : ∀ x, G x = F x) (k : b = a) : HI G b := by rwa [funext e, k]

lemma G3_eq (b c : ℕ) {p q t : ℝ} (hp : 0 < p) (hq : 0 < q) (ht : 0 < t) (A B l d : ℝ) :
    HI (fun y => ga p (ax A) y * ga q (ax B) y * exp (-t * ‖l • y + ax d‖ ^ 2) * (YY (b / 2) (b % 2) y * YY (c / 2) (c % 2) y))
      (if b = c then G3 c p A q B t l d else 0) := by
  have hs : 0 < p + q + t * l * l := by nlinarith [mul_self_nonneg l]
  have h := YY_int (b / 2) (c / 2) 0 (Nat.mod_lt b two_pos) (Nat.mod_lt c two_pos) hs (wv_ax ((p * A + q * B - t * l * d) / (p + q + t * l * l)))
  --> h : ∫ (x : Space), ga (p + q + t * l * l) (ax ((p * A + q * B - t * l * d) / (p + q + t * l * l))) x * (YY (b / 2) (b % 2) x * YY (c / 2) (c % 2) x * rho x ^ 0) = angc (b / 2) (b % 2) (c / 2) (c % 2) * (↑(b / 2 + 0).factorial / (p + q + t * l * l) ^ (b / 2 + 0) * p32 (π / (p + q + t * l * l)))
  simp only [pow_zero, mul_one, add_zero] at h
  --> h : ∫ (x : Space), … * (YY (b / 2) (b % 2) x * YY (c / 2) (c % 2) x) = … * (↑(b / 2).factorial / (p + q + t * l * l) ^ (b / 2) * p32 (π / (p + q + t * l * l)))
  refine (HI.mul ⟨temp_int ((YY_temp _ _).mul (YY_temp _ _)) hs _, h⟩
    (exp (-(p * q * (A - B) ^ 2 + t * (p * (l * A + d) ^ 2 + q * (l * B + d) ^ 2)) / (p + q + t * l * l)))).congr (fun y => ?_) ?_
  --> y : Space
  --> ⊢ … = rexp (-(p * q * (A - B) ^ 2 + t * (p * (l * A + d) ^ 2 + q * (l * B + d) ^ 2)) / (p + q + t * l * l)) * ga (p + q + t * l * l) (ax ((p * A + q * B - t * l * d) / (p + q + t * l * l))) y • (YY (b / 2) (b % 2) * YY (c / 2) (c % 2)) y
  · simp only [Pi.mul_apply, smul_eq_mul, ← mul_assoc, ga, ← exp_add, nsq]; congr 3
    simp only [PiLp.add_apply, PiLp.sub_apply, PiLp.smul_apply, smul_eq_mul, ax0, ax1, ax2]
    --> ⊢ -p * ((y.ofLp 0 - 0) ^ 2 + (y.ofLp 1 - 0) ^ 2 + (y.ofLp 2 - A) ^ 2) + -q * ((y.ofLp 0 - 0) ^ 2 + (y.ofLp 1 - 0) ^ 2 + (y.ofLp 2 - B) ^ 2) + -t * ((l * y.ofLp 0 + 0) ^ 2 + (l * y.ofLp 1 + 0) ^ 2 + (l * y.ofLp 2 + d) ^ 2) = … / (p + q + t * l * l) + -(p + q + t * l * l) * ((y.ofLp 0 - 0) ^ 2 + (y.ofLp 1 - 0) ^ 2 + (y.ofLp 2 - (p * A + q * B - t * l * d) / (p + q + t * l * l)) ^ 2)
    obtain ⟨s, rfl⟩ : ∃ s, p = s - t * l * l - q := ⟨p + q + t * l * l, by ring⟩
    --> ⊢ -(s - t * l * l - q) * … + … + … = -((s - t * l * l - q) * q * (A - B) ^ 2 + t * ((s - t * l * l - q) * (l * A + d) ^ 2 + q * (l * B + d) ^ 2)) / (s - t * l * l - q + q + t * l * l) + -(s - t * l * l - q + q + t * l * l) * (… + (y.ofLp 2 - ((s - t * l * l - q) * A + q * B - t * l * d) / (s - t * l * l - q + q + t * l * l)) ^ 2)
    simp only [sub_add_cancel] at hs ⊢; field_simp; /-> hs : 0 < s  ⊢ s * (-((s - t * l ^ 2 - q) * …) + -(q * …) + -(t * …)) = -(q * (s - t * l ^ 2 - q) * (A - B) ^ 2 + t * ((s - t * l ^ 2 - q) * (l * A + d) ^ 2 + q * (l * B + d) ^ 2)) + -(s ^ 2 * ((y.ofLp 0 - 0) ^ 2 + (y.ofLp 1 - 0) ^ 2) + (s * y.ofLp 2 - ((s - t * l ^ 2 - q) * A + q * B - t * l * d)) ^ 2) -/ ring
  --> ⊢ … = rexp (-(p * q * (A - B) ^ 2 + t * (p * (l * A + d) ^ 2 + q * (l * B + d) ^ 2)) / (p + q + t * l * l)) * (angc (b / 2) (b % 2) (c / 2) (c % 2) * (↑(b / 2).factorial / (p + q + t * l * l) ^ (b / 2) * p32 (π / (p + q + t * l * l))))
  · rw [angc_blk]; split_ifs with e
    --> e : b = c  ⊢ G3 c p A q B t l d = … * (angc (c / 2) (c % 2) (c / 2) (c % 2) * …)
    · rw [e]; /-> ⊢ G3 c p A q B t l d = … * (… * (↑(c / 2).factorial / (p + q + t * l * l) ^ (c / 2) * p32 (π / (p + q + t * l * l)))) -/ rfl
    --> e : ¬b = c
    --> ⊢ 0 = rexp (-(p * q * (A - B) ^ 2 + t * (p * (l * A + d) ^ 2 + q * (l * B + d) ^ 2)) / (p + q + t * l * l)) * (0 * (↑(b / 2).factorial / (p + q + t * l * l) ^ (b / 2) * p32 (π / (p + q + t * l * l))))
    · simp

lemma HH_lobe (m : ℕ) {a p q t} (ha : a < 2) (hp : 0 < p) (hq : 0 < q) (ht : 0 ≤ t) (l l' d d' : ℝ) (y : Space) (h : m = 0 ∨ l' = 0) :
    HH t (gs 0 0 p (l • y + ax d)) (gs m a q (l' • y + ax d')) = p32 (π / (p * q) * (1 / (1 / p + 1 / q + t))) * (l / q * (1 / (1 / p + 1 / q + t))) ^ m *
      (exp (-(1 / (1 / p + 1 / q + t)) * ‖(l - l') • y + ax (d - d')‖ ^ 2) * YY m a y) := by
  rw [HH_gs0 ⟨two_pos, hp, by simp⟩ ⟨ha, hq, fun k => by simp [h.resolve_left k]⟩ ht, H0, ang, if_pos (.inl rfl), hf, if_pos rfl,
    ← p32_mul (by positivity), show ‖l' • y + ax d' - (l • y + ax d)‖ ^ 2 = ‖(l - l') • y + ax (d - d')‖ ^ 2 by simp [nsq]; /-> ⊢ (l' * y.ofLp 0 - l * y.ofLp 0) ^ 2 + (l' * y.ofLp 1 - l * y.ofLp 1) ^ 2 + (l' * y.ofLp 2 + d' - (l * y.ofLp 2 + d)) ^ 2 = ((l - l') * y.ofLp 0) ^ 2 + ((l - l') * y.ofLp 1) ^ 2 + ((l - l') * y.ofLp 2 + (d - d')) ^ 2 -/ ring,
    show YY m a _ = (l / q) ^ m * YY m a y by
      rcases h with rfl | rfl
      --> ⊢ YY 0 a ((1 / q) • (l • y + ax d) + (1 / p) • (l' • y + ax d')) = (l / q) ^ 0 * YY 0 a y
      · simp [YY_zero]
      --> ⊢ YY m a ((1 / q) • (l • y + ax d) + (1 / p) • (0 • y + ax d')) = (l / q) ^ m * YY m a y
      · exact YY_scale (by simp; ring) _ _, YY_zero, show cs 0 = 1 by simp [cs], Nat.zero_max, mul_pow]
  --> ⊢ p32 (π / (p * q)) * (1 * ((l / q) ^ m * YY m a y)) * (p32 (1 / (1 / p + 1 / q + t)) * (1 / (1 / p + 1 / q + t)) ^ m * … * 1) = p32 (π / (p * q)) * p32 (1 / (1 / p + 1 / q + t)) * ((l / q) ^ m * (1 / (1 / p + 1 / q + t)) ^ m) * (rexp (-(1 / (1 / p + 1 / q + t)) * ‖(l - l') • y + ax (d - d')‖ ^ 2) * YY m a y)
  simp only [one_mul, mul_one]; /-> ⊢ p32 (π / (p * q)) * ((l / q) ^ m * YY m a y) * (… * …) = … -/ ac_rfl

def ZF (u : ℕ) : D2 := lc (Zk u) (fun j => zg (Za u j) (Zz u j) (Zg u j)) (Zw u)
def ZL (u : ℕ) (y : Space) : Sch := lc (Zk u) (fun j => gs 0 0 (Zq u j 0) (Zq u j 2 • y + ax (Zq u j 3))) fun j => Zw u j * ga (Zq u j 1) (ax (Zz u j)) y
def ZP (u b a : ℕ) : Sch := lc (Zk u) (fun j => gs (b / 2) (b % 2) (Zp u (b / 2) a j 3) (ax (Zp u (b / 2) a j 4))) fun j => Zp u (b / 2) a j 5
def ZQ (u : ℕ) : D2 := ZF u - tt (Zl u) ob (Zo u 0)

section
variable (F : Facts) {u : ℕ} (hu : u < NZ)
include F
lemma Kax_eq (b c : ℕ) {p q} (hp : 0 < p) (hq : 0 < q) (x y) :
    KK 2 (gs (b / 2) (b % 2) p (ax x)) (gs (c / 2) (c % 2) q (ax y)) = if b = c then Kax c p x q y else 0 := by
  refine (Pm_eq F (ok_ax b hp x) (ok_ax c hq y) (s := 2) (k := 8) (by omega) (by omega)).trans ?_
  --> ⊢ Pm 8 2 (b / 2) (b % 2) p ((ax x).ofLp 0) ((ax x).ofLp 1) ((ax x).ofLp 2) (c / 2) (c % 2) q ((ax y).ofLp 0) ((ax y).ofLp 1) ((ax y).ofLp 2) = if b = c then Kax c p x q y else 0
  simp +decide only [Pm, ax0, ax1, ax2, mul_zero, add_zero, Ang_ax, angc_blk b c, ↓reduceIte]
  --> ⊢ P32 (Pii / (p * q)) * ((if b = c then angc (c / 2) (c % 2) (c / 2) (c % 2) else 0) * Fa (b / 2) * (1 / (p * q)) ^ (b / 2)) * ∑ j ∈ range (Hn 2), Hw 2 j * Hf (8 - 8) (max (b / 2) (c / 2)) (1 / (1 / p + 1 / q + Ht 2 j)) ((0 - 0) ^ 2 + (0 - 0) ^ 2 + (y - x) ^ 2) = if b = c then Kax c p x q y else 0
  split_ifs with e <;> simp [e, Kax, Angc_eq]
lemma Pe_pos' {n p a} (hp : p < MM) (ha : a < Npl n (Ob p)) : 0 < Pe (Ob p / 2) a :=
  Pe_pos F (Ob_lt F hp) (ha.trans_le (Npl_le F _ (Ob_lt F hp)))

lemma Zo_eq {k p r} (hp : p < Zv u k 0) (hr : r < Zv u k 1) (h : r < MM) : Zo u k p r = if Ob p = Ob r then
    ∑ a ∈ range (Npl (Zv u k 0) (Ob p)), Oc p a * ∑ c ∈ range (Npl (Zv u k 1) (Ob r)), Zt0 u k (Ob r) a c * Oc r c else 0 := by
  simp only [Zo, hp, hr, and_true]; split_ifs with e
  swap; /-> e : ¬Ob p = Ob r  ⊢ 0 = 0 -/ rfl
  --> e : Ob p = Ob r  ⊢ ∑ a ∈ range (Npl (Zv u k 0) (Ob r)), Oc p a * Zh u k r a = …
  rw [e]; refine scongr fun a ha => ?_
  --> a : ℕ;  ha : a < Npl (Zv u k 0) (Ob r)
  --> ⊢ Oc p a * Zh u k r a = Oc p a * ∑ c ∈ range (Npl (Zv u k 1) (Ob r)), Zt0 u k (Ob r) a c * Oc r c
  rw [Zh, if_pos ⟨hr, ha⟩]; congr 1; refine scongr fun c hc => ?_
  --> c : ℕ;  hc : c < Npl (Zv u k 1) (Ob r)
  --> ⊢ Zt u k (Ob r / 2) a c * Oc r c = Zt0 u k (Ob r) a c * Oc r c
  have e : 2 * (Ob r / 2) / 2 = Ob r / 2 := by omega
  have z : 0 < Zu u k (Ob r) := sum_pos' (by simp) ⟨r, mem_range.2 hr, by simp⟩
  have y : 0 < Zu u k (2 * (Ob r / 2)) + Zu u k (2 * (Ob r / 2) + 1) := by
    rcases (by omega : 2 * (Ob r / 2) = Ob r ∨ 2 * (Ob r / 2) + 1 = Ob r) with k | k <;> rw [k] <;> omega
  rcases em' (k = 4 ∧ a < c) with sy | ⟨rfl, l⟩
  swap
  --> l : a < c;  hp : p < Zv u 4 0;  hr : r < Zv u 4 1;  ha : a < Npl (Zv u 4 0) (Ob r)
  --> hc : c < Npl (Zv u 4 1) (Ob r);  z : 0 < Zu u 4 (Ob r)
  --> y : 0 < Zu u 4 (2 * (Ob r / 2)) + Zu u 4 (2 * (Ob r / 2) + 1)
  --> ⊢ Zt u 4 (Ob r / 2) a c * Oc r c = Zt0 u 4 (Ob r) a c * Oc r c
  · have ks : ∀ p x q y, Kax (2 * (Ob r / 2)) p x q y = Kax (Ob r) q y p x := fun p x q y => by
      --> e✝ : Ob p✝ = Ob r;  hp : p✝ < Zv u 4 0;  p x q y : ℝ
      --> ⊢ Kax (2 * (Ob r / 2)) p x q y = Kax (Ob r) q y p x
      simp only [Kax, e, Angc_eq, angc_cos (F.2.2.1 r h).2.1, Nat.mul_mod_right]; /-> ⊢ P32 (Pii / (p * q)) * (angc (Ob r / 2) 0 (Ob r / 2) 0 * Fa (Ob r / 2) * (1 / (p * q)) ^ (Ob r / 2)) * ∑ x_1 ∈ range (Hn 2), Hw 2 x_1 * Hf 0 (Ob r / 2) (1 / (1 / p + 1 / q + Ht 2 x_1)) ((y - x) ^ 2) = P32 (Pii / (q * p)) * (angc (Ob r / 2) 0 (Ob r / 2) 0 * Fa (Ob r / 2) * (1 / (q * p)) ^ (Ob r / 2)) * ∑ j ∈ range (Hn 2), Hw 2 j * Hf 0 (Ob r / 2) (1 / (1 / q + 1 / p + Ht 2 j)) ((x - y) ^ 2) -/ rw [mul_comm p, add_comm (1 / p), sub_sq_comm]
    rw [Zt, if_pos ⟨rfl, l⟩, Zt1, if_neg (by omega), if_pos ⟨y, by rwa [Npl, e], by rwa [Npl, e]⟩]
    --> ⊢ Zt0 u 4 (2 * (Ob r / 2)) c a * Oc r c = Zt0 u 4 (Ob r) a c * Oc r c
    simp +decide only [Zt0, ↓reduceIte, e, ks, mul_sum]; rw [sum_comm]; congr 1
    --> ⊢ ∑ y ∈ range (Zk u), ∑ x ∈ range (Zk u), Zp u (Ob r / 2) c x 5 * (Kax (Ob r) (Zp u (Ob r / 2) a y 3) (Zp u (Ob r / 2) a y 4) (Zp u (Ob r / 2) c x 3) (Zp u (Ob r / 2) c x 4) * Zp u (Ob r / 2) a y 5) = ∑ x ∈ range (Zk u), ∑ i ∈ range (Zk u), Zp u (Ob r / 2) a x 5 * (Kax (Ob r) (Zp u (Ob r / 2) a x 3) (Zp u (Ob r / 2) a x 4) (Zp u (Ob r / 2) c i 3) (Zp u (Ob r / 2) c i 4) * Zp u (Ob r / 2) c i 5)
    exact scongr fun _ _ => scongr fun _ _ => by ring
  --> sy : ¬(k = 4 ∧ a < c)
  have n4 : ¬(k = 4 ∧ a < c) := by assumption
  rw [Zt, if_neg n4, Zt1, if_neg n4, if_pos ⟨y, by rwa [Npl, e], by rwa [Npl, e]⟩]
  --> ⊢ Zt0 u k (2 * (Ob r / 2)) a c * Oc r c = Zt0 u k (Ob r) a c * Oc r c
  simp only [Zt0, Two, Zx, G3, Kax, e, Angc_eq, angc_cos (F.2.2.1 r h).2.1, Nat.mul_mod_right]

include hu
lemma Zpos {j} (h : j < Zk u) : 0 < Za u j ∧ 0 < Zg u j := (F.2.2.2.2.2.2.2.2.2.2.2.2.2.2.2.2.2.1.2.2 u hu).2.2 j h
lemma ZF_ob {k p r} (hk : k < 2) (hp : p < Zv u k 0) (hr : r < Zv u k 1) : W2 k (ZF u) (tp (ob p) (ob r)) = Zo u k p r := by
  have le : ∀ e, Zv u k e ≤ MM := fun e => by have := M1M F; /-> e : ℕ;  this : M1 ≤ MM  ⊢ Zv u k e ≤ MM -/ interval_cases k <;> simp [Zv, this]
  have p' := hp.trans_le (le _); have r' := hr.trans_le (le _)
  --> p' : p < MM;  r' : r < MM
  rw [Zo_eq F hp hr r', ob_short F hp p', ob_short F hr r']
  --> ⊢ ((W2 k) (ZF u)) ((tp (lc (Npl (Zv u k 0) (Ob p)) (prim (Ob p)) (Oc p))) (lc (Npl (Zv u k 1) (Ob r)) (prim (Ob r)) (Oc r))) = if Ob p = Ob r then ∑ a ∈ range (Npl (Zv u k 0) (Ob p)), Oc p a * ∑ c ∈ range (Npl (Zv u k 1) (Ob r)), Zt0 u k (Ob r) a c * Oc r c else 0
  refine blk (tp.compr₂ (W2 k (ZF u))) (fun a ha c hc => ?_) _ _
  --> a : ℕ;  ha : a < Npl (Zv u k 0) (Ob p);  c : ℕ;  hc : c < Npl (Zv u k 1) (Ob r)
  --> ⊢ ((tp.compr₂ ((W2 k) (ZF u))) (prim (Ob p) a)) (prim (Ob r) c) = if Ob p = Ob r then Zt0 u k (Ob r) a c else 0
  have pa := Pe_pos' F p' ha; have pc := Pe_pos' F r' hc
  --> pa : 0 < Pe (Ob p / 2) a;  pc : 0 < Pe (Ob r / 2) c
  rw [LinearMap.compr₂_apply, ZF, lc_left, scongr fun j hj => by
    --> j : ℕ;  hj : j < Zk u
    --> ⊢ Zw u j * ((W2 k) (zg (Za u j) (Zz u j) (Zg u j))) ((tp (prim (Ob p) a)) (prim (Ob r) c)) = ?m.193 j
    rw [Two_eq k (Ob p) (Ob r) (add_pos (Zpos F hu hj).1 pa) (add_pos (Zpos F hu hj).1 pc) (Zpos F hu hj).2
      (Zp u (Ob p / 2) a j 1) (Zp u (Ob r / 2) c j 1) (Zp u (Ob p / 2) a j 2 * Zp u (Ob r / 2) c j 2) _ _ fun z => by
        --> z : Space × Space
        --> ⊢ ↑(zg (Za u j) (Zz u j) (Zg u j)) z * ↑… z = Zp u (Ob p / 2) a j 2 * Zp u (Ob r / 2) c j 2 * ((gs (Ob p / 2) (Ob p % 2) (Za u j + Pe (Ob p / 2) a) (ax (Zp u (Ob p / 2) a j 1))) z.1 * (gs (Ob r / 2) (Ob r % 2) (Za u j + Pe (Ob r / 2) c) (ax (Zp u (Ob r / 2) c j 1))) z.2 * ga (Zg u j) z.2 z.1)
        rw [zg_apply (Zpos F hu hj).1 (Zpos F hu hj).2, tp_apply, mul_right_comm, mul_mul_mul_comm, prim, prim,
          ga_gs (Zpos F hu hj).1 pa, ga_gs (Zpos F hu hj).1 pc, mul_mul_mul_comm, mul_assoc]; /-> ⊢ Mw (Za u j) (Zz u j) (Pe (Ob p / 2) a) (Pz (Ob p / 2) a) * Mw (Za u j) (Zz u j) (Pe (Ob r / 2) c) (Pz (Ob r / 2) c) * ((gs (Ob p / 2) (Ob p % 2) (Za u j + Pe (Ob p / 2) a) (ax (Mc (Za u j) (Zz u j) (Pe (Ob p / 2) a) (Pz (Ob p / 2) a)))) z.1 * (gs (Ob r / 2) (Ob r % 2) (Za u j + Pe (Ob r / 2) c) (ax (Mc (Za u j) (Zz u j) (Pe (Ob r / 2) c) (Pz (Ob r / 2) c)))) z.2 * ga (Zg u j) z.2 z.1) = … -/ rfl]]
  --> ⊢ (∑ i ∈ range (Zk u), Zw u i * if Ob p = Ob r then Zp u (Ob p / 2) a i 2 * Zp u (Ob r / 2) c i 2 * Two k (Ob r) (Za u i + Pe (Ob p / 2) a) (Zp u (Ob p / 2) a i 1) (Za u i + Pe (Ob r / 2) c) (Zp u (Ob r / 2) c i 1) (Zg u i) else 0) = …
  split_ifs with e
  --> e : Ob p = Ob r
  --> ⊢ ∑ x ∈ range (Zk u), Zw u x * (Zp u (Ob p / 2) a x 2 * Zp u (Ob r / 2) c x 2 * Two k (Ob r) (Za u x + Pe (Ob p / 2) a) (Zp u (Ob p / 2) a x 1) (Za u x + Pe (Ob r / 2) c) (Zp u (Ob r / 2) c x 1) (Zg u x)) = Zt0 u k (Ob r) a c
  · rw [e]; simp only [Zt0, hk, if_true]; /-> ⊢ ∑ x ∈ range (Zk u), Zw u x * (Zp u (Ob r / 2) a x 2 * Zp u (Ob r / 2) c x 2 * Two k (Ob r) (Za u x + Pe (Ob r / 2) a) (Zp u (Ob r / 2) a x 1) (Za u x + Pe (Ob r / 2) c) (Zp u (Ob r / 2) c x 1) (Zg u x)) = ∑ j ∈ range (Zk u), Zw u j * (Zp u (Ob r / 2) a j 2 * Zp u (Ob r / 2) c j 2 * Two k (Ob r) (Zp u (Ob r / 2) a j 0) (Zp u (Ob r / 2) a j 1) (Zp u (Ob r / 2) c j 0) (Zp u (Ob r / 2) c j 1) (Zg u j)) -/ rfl
  --> e : ¬Ob p = Ob r  ⊢ ∑ x ∈ range (Zk u), Zw u x * 0 = 0
  · simp

lemma Zrr_eq : WW 1 (ZF u) (ZF u) = Zrr u := by
  refine lc_qf _ (fun j hj l hl => ?_) _ _
  --> j : ℕ;  hj : j < Zk u;  l : ℕ;  hl : l < Zk u
  --> ⊢ ((WW 1) (zg (Za u j) (Zz u j) (Zg u j))) (zg (Za u l) (Zz u l) (Zg u l)) = Zr1 u j l
  obtain ⟨a, g⟩ := Zpos F hu hj; obtain ⟨b, h⟩ := Zpos F hu hl
  --> a : 0 < Za u j;  g : 0 < Zg u j;  b : 0 < Za u l;  h : 0 < Zg u l
  refine (Two_eq 1 0 0 (add_pos a b) (add_pos a b) (add_pos g h) _ _ _ _ _ fun z => ?_).trans (if_pos rfl)
  --> z : Space × Space
  --> ⊢ ↑(zg (Za u j) (Zz u j) (Zg u j)) z * ↑(zg (Za u l) (Zz u l) (Zg u l)) z = Mw (Za u j) (Zz u j) (Za u l) (Zz u l) * Mw (Za u j) (Zz u j) (Za u l) (Zz u l) * ((gs (0 / 2) (0 % 2) (Za u j + Za u l) (ax (Mc (Za u j) (Zz u j) (Za u l) (Zz u l)))) z.1 * (gs (0 / 2) (0 % 2) (Za u j + Za u l) (ax (Mc (Za u j) (Zz u j) (Za u l) (Zz u l)))) z.2 * ga (Zg u j + Zg u l) z.2 z.1)
  rw [zg_apply a g, zg_apply b h, mul_mul_mul_comm, mul_mul_mul_comm (ga _ _ _), ga_mw a b, ga_mw a b, mul_mul_mul_comm (Mw _ _ _ _), mul_assoc]
  --> ⊢ … * (ga (Za u j + Za u l) … z.1 * ga (Za u j + Za u l) … z.2 * (ga (Zg u j) z.2 z.1 * ga (Zg u l) z.2 z.1)) = Mw (Za u j) (Zz u j) (Za u l) (Zz u l) * Mw (Za u j) (Zz u j) (Za u l) (Zz u l) * ((gs (0 / 2) (0 % 2) (Za u j + Za u l) (ax (Mc (Za u j) (Zz u j) (Za u l) (Zz u l)))) z.1 * (gs (0 / 2) (0 % 2) (Za u j + Za u l) (ax (Mc (Za u j) (Zz u j) (Za u l) (Zz u l)))) z.2 * ga (Zg u j + Zg u l) z.2 z.1)
  simp only [Nat.zero_div, Nat.zero_mod, gs0 (add_pos a b)]; congr 2; simp only [ga, ← exp_add]; congr 1; /-> ⊢ -Zg u j * ‖z.1 - z.2‖ ^ 2 + -Zg u l * ‖z.1 - z.2‖ ^ 2 = -(Zg u j + Zg u l) * ‖z.1 - z.2‖ ^ 2 -/ ring

lemma ZL_apply (x y) : ZL u y x = (ZF u).1 (x, y) := by
  simp only [ZL, lc_apply, ZF]; simp only [lc, Submodule.coe_sum, Finset.sum_apply, Submodule.coe_smul, Pi.smul_apply, smul_eq_mul]
  --> ⊢ ∑ i ∈ range (Zk u), Zw u i * ga (Zq u i 1) (ax (Zz u i)) y * (gs 0 0 (Zq u i 0) (Zq u i 2 • y + ax (Zq u i 3))) x = ∑ x_1 ∈ range (Zk u), Zw u x_1 * ↑(zg (Za u x_1) (Zz u x_1) (Zg u x_1)) (x, y)
  refine scongr fun j hj => ?_
  --> j : ℕ;  hj : j < Zk u
  --> ⊢ Zw u j * ga (Zq u j 1) (ax (Zz u j)) y * (gs 0 0 (Zq u j 0) (Zq u j 2 • y + ax (Zq u j 3))) x = Zw u j * ↑(zg (Za u j) (Zz u j) (Zg u j)) (x, y)
  obtain ⟨a, g⟩ := Zpos F hu hj
  --> a : 0 < Za u j;  g : 0 < Zg u j
  simp +decide only [Zq, ↓reduceIte]
  --> ⊢ Zw u j * ga (Za u j + Za u j * Zg u j / (Za u j + Zg u j)) (ax (Zz u j)) y * (gs 0 0 (Za u j + Zg u j) ((Zg u j / (Za u j + Zg u j)) • y + ax (Za u j / (Za u j + Zg u j) * Zz u j))) x = …
  rw [zg_apply a g, gs0 (add_pos a g), mul_assoc]; simp only [ga, ← exp_add, nsq]; congr 2; simp; field_simp; ring

lemma ZP_eq {b a} (h : 0 < Pe (b / 2) a) (x) : HI (fun y => prim b a y * (ZF u).1 (x, y)) (ZP u b a x) := by
  simp only [ZP, lc_apply, ZF]; simp only [lc, Submodule.coe_sum, Finset.sum_apply, Submodule.coe_smul, Pi.smul_apply, smul_eq_mul, mul_sum]
  --> ⊢ HI (fun y => ∑ i ∈ range (Zk u), (prim b a) y * (Zw u i * ↑(zg (Za u i) (Zz u i) (Zg u i)) (x, y))) (∑ i ∈ range (Zk u), Zp u (b / 2) a i 5 * (gs (b / 2) (b % 2) (Zp u (b / 2) a i 3) (ax (Zp u (b / 2) a i 4))) x)
  refine HI.sum fun j hj => ?_
  --> j : ℕ;  hj : j < Zk u
  --> ⊢ HI (fun y => (prim b a) y * (Zw u j * ↑(zg (Za u j) (Zz u j) (Zg u j)) (x, y))) (Zp u (b / 2) a j 5 * (gs (b / 2) (b % 2) (Zp u (b / 2) a j 3) (ax (Zp u (b / 2) a j 4))) x)
  obtain ⟨p, g⟩ := Zpos F hu hj
  --> p : 0 < Za u j;  g : 0 < Zg u j
  refine (HI.mul ⟨(SchwartzMap.integrable _).mul_bdd (ga_cont _ _).aestronglyMeasurable (ae_of_all _ (ga_le g.le x)),
    conv_gs (ok_ax b (add_pos p h) (Zp u (b / 2) a j 1)) g x⟩ (Zw u j * Zp u (b / 2) a j 2 * ga (Za u j) (ax (Zz u j)) x)).congr (fun y => ?_) ?_
  --> y : Space
  --> ⊢ … = Zw u j * Zp u (b / 2) a j 2 * ga (Za u j) (ax (Zz u j)) x * ((gs (b / 2) (b % 2) (Za u j + Pe (b / 2) a) (ax (Zp u (b / 2) a j 1))) y * ga (Zg u j) x y)
  all_goals simp +decide only [Zp, ↓reduceIte]
  --> ⊢ … = Zw u j * Mw (Za u j) (Zz u j) (Pe (b / 2) a) (Pz (b / 2) a) * ga (Za u j) (ax (Zz u j)) x * ((gs (b / 2) (b % 2) (Za u j + Pe (b / 2) a) (ax (Mc (Za u j) (Zz u j) (Pe (b / 2) a) (Pz (b / 2) a)))) y * ga (Zg u j) x y)
  · rw [zg_apply p g, prim, ga_symm (Zg u j)]
    --> ⊢ (gs (b / 2) (b % 2) (Pe (b / 2) a) (ax (Pz (b / 2) a))) y * (Zw u j * (ga (Za u j) (ax (Zz u j)) (x, y).1 * ga (Za u j) (ax (Zz u j)) (x, y).2 * ga (Zg u j) (x, y).1 (x, y).2)) = …
    linear_combination Zw u j * ga (Za u j) (ax (Zz u j)) x * ga (Zg u j) x y * ga_gs p h (b / 2) (b % 2) (Zz u j) (Pz (b / 2) a) y
  · conv_rhs => rw [mul_mul_mul_comm, ga_gs p (by positivity)]
    simp only [P32_eq, Pii]; ac_rfl

lemma ZQ_ok : ZOk M0 ob (KK 2) (ZQ u) (Zkt u) (Zkl u) := by
  obtain ⟨l0, l1, -⟩ := F.2.2.2.2.2.2.2.2.2.2.2.2.2.2.2.2.2.1.2.2 u hu
  --> l0 : M0 ≤ Zl u;  l1 : Zl u ≤ MM
  have ht := fun j hj => ((F.1.1 2 (by omega)).2.2.2.2.2.1 j hj).2
  --> ht : ∀ j < Hn 2, 0 ≤ Ht 2 j
  have qp : ∀ j < Zk u, 0 < Zq u j 0 ∧ 0 < Zq u j 1 := fun j hj => by
    --> j : ℕ;  hj : j < Zk u  ⊢ 0 < Zq u j 0 ∧ 0 < Zq u j 1
    obtain ⟨a, g⟩ := Zpos F hu hj; simp +decide only [Zq, ↓reduceIte]; /-> a : 0 < Za u j;  g : 0 < Zg u j  ⊢ 0 < Za u j + Zg u j ∧ 0 < Za u j + Za u j * Zg u j / (Za u j + Zg u j) -/ constructor <;> positivity
  have pp : ∀ {m a}, 0 < Pe m a → ∀ j < Zk u, 0 < Zp u m a j 3 := fun h j hj => by
    --> h : 0 < Pe m✝ a✝;  j : ℕ;  hj : j < Zk u  ⊢ 0 < Zp u m✝ a✝ j 3
    obtain ⟨a, g⟩ := Zpos F hu hj; simp +decide only [Zp, ↓reduceIte]; /-> a : 0 < Za u j;  g : 0 < Zg u j  ⊢ 0 < Za u j + (Za u j + Pe m✝ a✝) * Zg u j / (Za u j + Pe m✝ a✝ + Zg u j) -/ positivity
  have W : ∀ p < Zl u, ∀ r < Zl u, I2 (ZF u) (tp (ob p) (ob r)) = Zo u 0 p r := fun p a r b =>
    ZF_ob F hu (k := 0) two_pos (a.trans_le l1) (b.trans_le l1)
  have sy : ∀ z : Space × Space, (ZF u).1 z.swap = (ZF u).1 z := fun z => by
    --> z : Space × Space  ⊢ ↑(ZF u) z.swap = ↑(ZF u) z
    simp only [ZF, lc, Submodule.coe_sum, Finset.sum_apply, Submodule.coe_smul, Pi.smul_apply, zg, Prod.swap, ga_symm _ z.1, mul_comm (gs _ _ _ _ z.1)]
  let V := fun r => lc (Zl u) ob fun p => Zo u 0 p r
  have ap : ∀ x y, (ZQ u).1 (x, y) = (ZF u).1 (x, y) - ∑ r ∈ range (Zl u), ob r y * V r x := fun x y => by
    --> x y : Space  ⊢ ↑(ZQ u) (x, y) = ↑(ZF u) (x, y) - ∑ r ∈ range (Zl u), (ob r) y * (V r) x
    simp only [V, lc_apply, ZQ, tt, Submodule.coe_sub, Pi.sub_apply, Submodule.coe_sum, Finset.sum_apply, Submodule.coe_smul, Pi.smul_apply, smul_eq_mul, tp_apply, mul_sum]
    --> ⊢ ↑(ZF u) (x, y) - ∑ c ∈ range (Zl u), ∑ c_1 ∈ range (Zl u), Zo u 0 c c_1 * ((ob c) x * (ob c_1) y) = ↑(ZF u) (x, y) - ∑ x_1 ∈ range (Zl u), ∑ i ∈ range (Zl u), (ob x_1) y * (Zo u 0 i x_1 * (ob i) x)
    rw [sum_comm]; congr 1; /-> ⊢ ∑ y_1 ∈ range (Zl u), ∑ x_1 ∈ range (Zl u), Zo u 0 x_1 y_1 * ((ob x_1) x * (ob y_1) y) = … -/ exact S2_congr fun _ _ _ _ => by ring
  have oo : ∀ r < Zl u, ∀ s < Zl u, HI (fun y => ob r y * ob s y) (if r = s then 1 else 0) := fun r a s b =>
    ⟨sch_int _ _, by rw [← II_apply, ob_orth F r (by omega) s (by omega)]⟩
  have k3 : ∀ p < Zl u, ∀ r < Zl u, KK 2 (ob p) (ob r) = Zo u 3 p r := fun p a r b => by
    --> p : ℕ;  a : p < Zl u;  r : ℕ;  b : r < Zl u  ⊢ ((KK 2) (ob p)) (ob r) = Zo u 3 p r
    rw [Zo_eq F (k := 3) a b (by omega), ob_short F a (by omega), ob_short F b (by omega)]
    --> ⊢ ((KK 2) (lc (Npl (Zl u) (Ob p)) (prim (Ob p)) (Oc p))) (lc (Npl (Zl u) (Ob r)) (prim (Ob r)) (Oc r)) = if Ob p = Ob r then ∑ a ∈ range (Npl (Zv u 3 0) (Ob p)), Oc p a * ∑ c ∈ range (Npl (Zv u 3 1) (Ob r)), Zt0 u 3 (Ob r) a c * Oc r c else 0
    refine blk _ (fun i hi l hl => ?_) _ _
    --> i : ℕ;  hi : i < Npl (Zl u) (Ob p);  l : ℕ;  hl : l < Npl (Zl u) (Ob r)
    --> ⊢ ((KK 2) (prim (Ob p) i)) (prim (Ob r) l) = if Ob p = Ob r then Zt0 u 3 (Ob r) i l else 0
    rw [prim, prim, Kax_eq F _ _ (Pe_pos' F (by omega) hi) (Pe_pos' F (by omega) hl)]
    --> ⊢ (if Ob p = Ob r then Kax (Ob r) (Pe (Ob p / 2) i) (Pz (Ob p / 2) i) (Pe (Ob r / 2) l) (Pz (Ob r / 2) l) else 0) = …
    split_ifs with e; rw [e]; rfl; rfl
  have kv : ∀ r, KK 2 (V r) (V r) = Zkv u r := fun r => by
    --> r : ℕ  ⊢ ((KK 2) (V r)) (V r) = Zkv u r
    rw [lc_qf _ k3]; refine scongr fun p _ => ?_
    --> p : ℕ;  x✝ : p < Zl u
    --> ⊢ (fun p => Zo u 0 p r) p * ∑ l ∈ range (Zl u), Zo u 3 p l * (fun p => Zo u 0 p r) l = if Ob p = Ob r then Zo u 0 p r * ∑ q ∈ range (Zl u), Zo u 3 p q * Zo u 0 q r else 0
    split_ifs with e; rfl; beta_reduce; /-> e : ¬Ob p = Ob r  ⊢ Zo u 0 p r * ∑ l ∈ range (Zl u), Zo u 3 p l * Zo u 0 l r = 0 -/ rw [Zo, if_neg (by tauto), zero_mul]
  refine ⟨fun z => ?_, fun p hp r hr => ?_, ⟨fun y => ZL u y - lc (Zl u) V fun r => ob r y, fun x y => ?_, ?_⟩,
    ⟨fun r => lc (Npl M0 (Ob r)) (ZP u (Ob r)) (Oc r) - V r, fun r hr x => ?_, scongr fun r hr => ?_⟩⟩
  --> z : Space × Space  ⊢ ↑(ZQ u) z.swap = ↑(ZQ u) z
  · simp only [ZQ, tt, Submodule.coe_sub, Pi.sub_apply, Submodule.coe_sum, Finset.sum_apply, Submodule.coe_smul, Pi.smul_apply, tp_apply, sy]
    --> ⊢ ↑(ZF u) z - ∑ c ∈ range (Zl u), ∑ c_1 ∈ range (Zl u), Zo u 0 c c_1 • ((ob c) z.swap.1 * (ob c_1) z.swap.2) = ↑(ZF u) z - ∑ c ∈ range (Zl u), ∑ c_1 ∈ range (Zl u), Zo u 0 c c_1 • ((ob c) z.1 * (ob c_1) z.2)
    rw [sum_comm]; congr 1; refine S2_congr fun p a r b => ?_
    --> p : ℕ;  a : p < Zl u;  r : ℕ;  b : r < Zl u
    --> ⊢ Zo u 0 r p • ((ob r) z.swap.1 * (ob p) z.swap.2) = Zo u 0 p r • ((ob p) z.1 * (ob r) z.2)
    rw [← W p a r b, ← W r b p a, I2_apply, I2_apply, ip, Measure.volume_eq_prod, ← integral_prod_swap]
    --> ⊢ (∫ (z : Space × Space), ↑(ZF u) z.swap * ↑((tp (ob r)) (ob p)) z.swap ∂volume.prod volume) • ((ob r) z.swap.1 * (ob p) z.swap.2) = ip ↑(ZF u) ↑((tp (ob p)) (ob r)) • ((ob p) z.1 * (ob r) z.2)
    simp only [sy, ip, tp_apply, Prod.fst_swap, Prod.snd_swap, mul_comm (ob r _)]; /-> ⊢ (∫ (z : Space × Space), ↑(ZF u) z * ((ob p) z.1 * (ob r) z.2) ∂volume.prod volume) • ((ob p) z.1 * (ob r) z.2) = (∫ (x : Space × Space), ↑(ZF u) x * ((ob p) x.1 * (ob r) x.2)) • ((ob p) z.1 * (ob r) z.2) -/ rfl
  --> p : ℕ;  hp : p < M0;  r : ℕ;  hr : r < M0  ⊢ (I2 (ZQ u)) ((tp (ob p)) (ob r)) = 0
  · have := (theCtx F).c2_tt (n := Zl u) l1 (Zo u 0) p r
    --> this : ((theCtx F).c2 p r) (tt (Zl u) (theCtx F).o (Zo u 0)) = if p < Zl u ∧ r < Zl u then Zo u 0 p r else 0
    rw [← Ctx.c2_I2 _ (show p < MM by omega) (show r < MM by omega), if_pos (by omega)] at this
    --> this : (I2 (tt (Zl u) (theCtx F).o (Zo u 0))) ((tp ((theCtx F).o p)) ((theCtx F).o r)) = Zo u 0 p r
    rw [ZQ, map_sub, LinearMap.sub_apply, W p (by omega) r (by omega), sub_eq_zero]; /-> ⊢ Zo u 0 p r = (I2 (tt (Zl u) ob (Zo u 0))) ((tp (ob p)) (ob r)) -/ exact this.symm
  --> x y : Space  ⊢ ((fun y => ZL u y - lc (Zl u) V fun r => (ob r) y) y) x = ↑(ZQ u) (x, y)
  · rw [ap, SchwartzMap.sub_apply, ZL_apply F hu, lc_apply]
  --> ⊢ Integrable (fun y => ((KK 2) ((fun y => ZL u y - lc (Zl u) V fun r => (ob r) y) y)) ((fun y => ZL u y - lc (Zl u) V fun r => (ob r) y) y)) volume ∧ ∫ (y : Space), ((KK 2) ((fun y => ZL u y - lc (Zl u) V fun r => (ob r) y) y)) ((fun y => ZL u y - lc (Zl u) V fun r => (ob r) y) y) = Zkt u
  · have h1 : HI (fun y => KK 2 (ZL u y) (ZL u y)) (∑ j ∈ range (Zk u), Zw u j * ∑ l ∈ range (Zk u), Zw u l *
        ∑ i ∈ range (Hn 2), Hw 2 i * Zy u j l (1 / (1 / Zq u j 0 + 1 / Zq u l 0 + Ht 2 i))) := by
      simp only [ZL, lc_left]; simp only [lc_right]; simp only [KK_apply, mul_sum, sum_mul]
      refine HI.sum fun j hj => HI.sum fun l hl => HI.sum fun i hi => ?_
      --> j : ℕ;  hj : j < Zk u;  l : ℕ;  hl : l < Zk u;  i : ℕ;  hi : i < Hn 2
      --> ⊢ HI (fun y => Zw u j * ga (Zq u j 1) (ax (Zz u j)) y * (Hw 2 i * ((HH (Ht 2 i)) (gs 0 0 (Zq u j 0) (Zq u j 2 • y + ax (Zq u j 3)))) (gs 0 0 (Zq u l 0) (Zq u l 2 • y + ax (Zq u l 3))) * (Zw u l * ga (Zq u l 1) (ax (Zz u l)) y))) (Zw u j * (Zw u l * (Hw 2 i * …)))
      obtain ⟨a, b⟩ := qp j hj; obtain ⟨c, d⟩ := qp l hl; have t := ht i hi
      --> a : 0 < Zq u j 0;  b : 0 < Zq u j 1;  c : 0 < Zq u l 0;  d : 0 < Zq u l 1;  t : 0 ≤ Ht 2 i
      refine (((((G3_eq 0 0 b d (t := 1 / (1 / Zq u j 0 + 1 / Zq u l 0 + Ht 2 i)) (by positivity) _ _ _ _).mul _).mul _).mul _).mul _).congr (fun y => ?_) rfl
      --> y : Space
      --> ⊢ … = Zw u j * (Zw u l * (Hw 2 i * (P32 (Pii / (Zq u j 0 * Zq u l 0) * …) * (ga (Zq u j 1) (ax (Zz u j)) y * ga (Zq u l 1) (ax (Zz u l)) y * rexp (-(1 / (1 / Zq u j 0 + 1 / Zq u l 0 + Ht 2 i)) * ‖(Zq u j 2 - Zq u l 2) • y + ax (Zq u j 3 - Zq u l 3)‖ ^ 2) * (YY (0 / 2) (0 % 2) y * YY (0 / 2) (0 % 2) y)))))
      rw [HH_lobe 0 two_pos a c t _ _ _ _ _ (.inl rfl)]
      simp only [Nat.zero_div, Nat.zero_mod, YY_zero, show cs 0 = 1 by simp [cs], pow_zero, mul_one, P32_eq, Pii]; /-> ⊢ … * (Hw 2 i * (p32 (π / (Zq u j 0 * Zq u l 0) * …) * …) * (Zw u l * ga (Zq u l 1) (ax (Zz u l)) y)) = Zw u j * (Zw u l * (Hw 2 i * (p32 (π / (Zq u j 0 * Zq u l 0) * (1 / (1 / Zq u j 0 + 1 / Zq u l 0 + Ht 2 i))) * (ga (Zq u j 1) (ax (Zz u j)) y * ga (Zq u l 1) (ax (Zz u l)) y * rexp (-(1 / (1 / Zq u j 0 + 1 / Zq u l 0 + Ht 2 i)) * ‖(Zq u j 2 - Zq u l 2) • y + ax (Zq u j 3 - Zq u l 3)‖ ^ 2))))) -/ ac_rfl
    have h2 : ∀ r < Zl u, ∀ p < Zl u, HI (fun y => KK 2 (ZL u y) (ob p) * ob r y) (Zo u 2 p r) := by
      intro r hr p hp
      --> r : ℕ;  hr : r < Zl u;  p : ℕ;  hp : p < Zl u
      have : ∀ a < Npl (Zl u) (Ob p), ∀ c < Npl (Zl u) (Ob r), HI (fun y => KK 2 (ZL u y) (prim (Ob p) a) * prim (Ob r) c y)
          (if Ob p = Ob r then Zt0 u 2 (Ob r) a c else 0) := by
        intro a ha c hc
        --> a : ℕ;  ha : a < Npl (Zl u) (Ob p);  c : ℕ;  hc : c < Npl (Zl u) (Ob r)
        have pa := Pe_pos' F (by omega) ha; have pc := Pe_pos' F (by omega) hc
        --> pa : 0 < Pe (Ob p / 2) a;  pc : 0 < Pe (Ob r / 2) c
        let τ := fun j i => 1 / (1 / Zq u j 0 + 1 / Pe (Ob p / 2) a + Ht 2 i)
        refine (HI.sum fun j hj => (HI.sum fun i hi => ((G3_eq (Ob p) (Ob r) (qp j hj).2 pc (t := τ j i) (by have := (qp j hj).1; have := ht i hi; /-> j : ℕ;  hj : j < Zk u;  i : ℕ;  hi : i < Hn 2;  this✝ : 0 < Zq u j 0;  this : 0 ≤ Ht 2 i  ⊢ 0 < τ j i -/ positivity)
          (Zz u j) (Pz (Ob r / 2) c) (Zq u j 2) (Zq u j 3 - Pz (Ob p / 2) a)).mul
          (p32 (π / (Zq u j 0 * Pe (Ob p / 2) a) * τ j i) * (Zq u j 2 / Pe (Ob p / 2) a * τ j i) ^ (Ob p / 2))).mul (Hw 2 i)).mul (Zw u j)).congr (fun y => ?_) ?_
        --> y : Space
        --> ⊢ … = ∑ i ∈ range (Zk u), Zw u i * ∑ i_1 ∈ range (Hn 2), Hw 2 i_1 * (p32 (π / (Zq u i 0 * Pe (Ob p / 2) a) * τ i i_1) * (Zq u i 2 / Pe (Ob p / 2) a * τ i i_1) ^ (Ob p / 2) * (ga (Zq u i 1) (ax (Zz u i)) y * ga (Pe (Ob r / 2) c) (ax (Pz (Ob r / 2) c)) y * rexp (-τ i i_1 * ‖Zq u i 2 • y + ax (Zq u i 3 - Pz (Ob p / 2) a)‖ ^ 2) * (YY (Ob p / 2) (Ob p % 2) y * YY (Ob r / 2) (Ob r % 2) y)))
        · rw [ZL, lc_left]; simp only [KK_apply, mul_sum, sum_mul]
          refine scongr fun j hj => scongr fun i hi => ?_
          --> j : ℕ;  hj : j < Zk u;  i : ℕ;  hi : i < Hn 2
          --> ⊢ Zw u j * ga (Zq u j 1) (ax (Zz u j)) y * (Hw 2 i * ((HH (Ht 2 i)) (gs 0 0 (Zq u j 0) (Zq u j 2 • y + ax (Zq u j 3)))) (prim (Ob p) a)) * (prim (Ob r) c) y = Zw u j * (Hw 2 i * (p32 (π / (Zq u j 0 * Pe (Ob p / 2) a) * τ j i) * (Zq u j 2 / Pe (Ob p / 2) a * τ j i) ^ (Ob p / 2) * (ga (Zq u j 1) (ax (Zz u j)) y * … * rexp (-τ j i * ‖Zq u j 2 • y + ax (Zq u j 3 - Pz (Ob p / 2) a)‖ ^ 2) * …)))
          have := HH_lobe (Ob p / 2) (Nat.mod_lt (Ob p) two_pos) (qp j hj).1 pa (ht i hi) (Zq u j 2) 0 (Zq u j 3) (Pz (Ob p / 2) a) y (.inr rfl)
          rw [zero_smul, zero_add, sub_zero] at this
          rw [prim, this, prim, gs_apply _ _ pc]; simp only [τ]; ac_rfl
        --> ⊢ … = ∑ i ∈ range (Zk u), Zw u i * ∑ i_1 ∈ range (Hn 2), Hw 2 i_1 * (p32 (π / (Zq u i 0 * Pe (Ob p / 2) a) * τ i i_1) * (Zq u i 2 / Pe (Ob p / 2) a * τ i i_1) ^ (Ob p / 2) * if Ob p = Ob r then G3 (Ob r) (Zq u i 1) (Zz u i) (Pe (Ob r / 2) c) (Pz (Ob r / 2) c) (τ i i_1) (Zq u i 2) (Zq u i 3 - Pz (Ob p / 2) a) else 0)
        · split_ifs with e
          --> e : Ob p = Ob r
          --> ⊢ Zt0 u 2 (Ob r) a c = ∑ x ∈ range (Zk u), Zw u x * ∑ x_1 ∈ range (Hn 2), Hw 2 x_1 * (p32 (π / (Zq u x 0 * Pe (Ob p / 2) a) * τ x x_1) * (Zq u x 2 / Pe (Ob p / 2) a * τ x x_1) ^ (Ob p / 2) * G3 (Ob r) (Zq u x 1) (Zz u x) (Pe (Ob r / 2) c) (Pz (Ob r / 2) c) (τ x x_1) (Zq u x 2) (Zq u x 3 - Pz (Ob p / 2) a))
          · simp only [τ, e]; rfl
          --> e : ¬Ob p = Ob r
          --> ⊢ 0 = ∑ x ∈ range (Zk u), Zw u x * ∑ x_1 ∈ range (Hn 2), Hw 2 x_1 * (p32 (π / (Zq u x 0 * Pe (Ob p / 2) a) * τ x x_1) * (Zq u x 2 / Pe (Ob p / 2) a * τ x x_1) ^ (Ob p / 2) * 0)
          · simp
      refine (HI.sum fun a ha => (HI.sum fun c hc => (this a ha c hc).mul (Oc r c)).mul (Oc p a)).congr (fun y => ?_) ?_
      --> y : Space
      --> ⊢ ((KK 2) (ZL u y)) (ob p) * (ob r) y = ∑ i ∈ range (Npl (Zl u) (Ob p)), Oc p i * ∑ i_1 ∈ range (Npl (Zl u) (Ob r)), Oc r i_1 * (((KK 2) (ZL u y)) (prim (Ob p) i) * (prim (Ob r) i_1) y)
      · rw [ob_short F hp (by omega), ob_short F hr (by omega), lc_right, lc_apply, sum_mul_sum]
        --> ⊢ ∑ i ∈ range (Npl (Zl u) (Ob p)), ∑ j ∈ range (Npl (Zl u) (Ob r)), ((KK 2) (ZL u y)) (prim (Ob p) i) * Oc p i * (Oc r j * (prim (Ob r) j) y) = …
        simp only [mul_sum]; /-> ⊢ … = ∑ x ∈ range (Npl (Zl u) (Ob p)), ∑ i ∈ range (Npl (Zl u) (Ob r)), Oc p x * (Oc r i * (((KK 2) (ZL u y)) (prim (Ob p) x) * (prim (Ob r) i) y)) -/ exact scongr fun _ _ => scongr fun _ _ => by ring
      --> ⊢ Zo u 2 p r = ∑ i ∈ range (Npl (Zl u) (Ob p)), Oc p i * ∑ i_1 ∈ range (Npl (Zl u) (Ob r)), Oc r i_1 * if Ob p = Ob r then Zt0 u 2 (Ob r) i i_1 else 0
      · rw [Zo_eq F (k := 2) hp hr (by omega)]; split_ifs with e
        --> e : Ob p = Ob r
        --> ⊢ ∑ a ∈ range (Npl (Zv u 2 0) (Ob p)), Oc p a * ∑ c ∈ range (Npl (Zv u 2 1) (Ob r)), Zt0 u 2 (Ob r) a c * Oc r c = ∑ x ∈ range (Npl (Zl u) (Ob p)), Oc p x * ∑ x_1 ∈ range (Npl (Zl u) (Ob r)), Oc r x_1 * Zt0 u 2 (Ob r) x x_1
        · simp only [mul_comm (Oc r _)]; /-> ⊢ … = ∑ x ∈ range (Npl (Zl u) (Ob p)), Oc p x * ∑ x_1 ∈ range (Npl (Zl u) (Ob r)), Zt0 u 2 (Ob r) x x_1 * Oc r x_1 -/ rfl
        --> e : ¬Ob p = Ob r
        --> ⊢ 0 = ∑ x ∈ range (Npl (Zl u) (Ob p)), Oc p x * ∑ x ∈ range (Npl (Zl u) (Ob r)), Oc r x * 0
        · simp
    refine ((h1.add ((HI.sum fun r hr => HI.sum fun p hp => (h2 r hr p hp).mul (Zo u 0 p r)).mul (-2))).add
      (HI.sum fun r hr => HI.sum fun s hs => (oo r hr s hs).mul (KK 2 (V r) (V s)))).congr (fun y => ?_) ?_
    --> y : Space
    --> ⊢ … = ((KK 2) (ZL u y)) (ZL u y) + -2 * ∑ i ∈ range (Zl u), ∑ i_1 ∈ range (Zl u), Zo u 0 i_1 i * (((KK 2) (ZL u y)) (ob i_1) * (ob i) y) + ∑ i ∈ range (Zl u), ∑ i_1 ∈ range (Zl u), ((KK 2) (V i)) (V i_1) * ((ob i) y * (ob i_1) y)
    · beta_reduce
      --> ⊢ ((KK 2) (ZL u y - lc (Zl u) V fun r => (ob r) y)) (ZL u y - lc (Zl u) V fun r => (ob r) y) = …
      rw [sub_eq_add_neg, bil_sq _ (KK_symm 2)]; simp only [map_neg, LinearMap.neg_apply, neg_neg, mul_neg, neg_mul]
      --> ⊢ ((KK 2) (ZL u y)) (ZL u y) + -(2 * ((KK 2) (ZL u y)) (lc (Zl u) V fun r => (ob r) y)) + ((KK 2) (lc (Zl u) V fun r => (ob r) y)) (lc (Zl u) V fun r => (ob r) y) = ((KK 2) (ZL u y)) (ZL u y) + -(2 * …) + …
      congr 1
      --> ⊢ ((KK 2) (ZL u y)) (ZL u y) + -(2 * ((KK 2) (ZL u y)) (lc (Zl u) V fun r => (ob r) y)) = ((KK 2) (ZL u y)) (ZL u y) + -(2 * ∑ i ∈ range (Zl u), ∑ i_1 ∈ range (Zl u), Zo u 0 i_1 i * (((KK 2) (ZL u y)) (ob i_1) * (ob i) y))
      · congr 3; simp only [V, lc_right, sum_mul]; /-> ⊢ ∑ x ∈ range (Zl u), ∑ i ∈ range (Zl u), ((KK 2) (ZL u y)) (ob i) * Zo u 0 i x * (ob x) y = … -/ exact S2_congr fun _ _ _ _ => by ring
      --> ⊢ ((KK 2) (lc (Zl u) V fun r => (ob r) y)) (lc (Zl u) V fun r => (ob r) y) = ∑ i ∈ range (Zl u), ∑ i_1 ∈ range (Zl u), ((KK 2) (V i)) (V i_1) * ((ob i) y * (ob i_1) y)
      · rw [lc_qf _ fun _ _ _ _ => rfl]; simp only [qf, mul_sum]; /-> ⊢ ∑ x ∈ range (Zl u), ∑ i ∈ range (Zl u), (ob x) y * (((KK 2) (V x)) (V i) * (ob i) y) = … -/ exact S2_congr fun _ _ _ _ => by ring
    --> ⊢ Zkt u = ∑ j ∈ range (Zk u), Zw u j * ∑ l ∈ range (Zk u), Zw u l * ∑ i ∈ range (Hn 2), Hw 2 i * Zy u j l (1 / (1 / Zq u j 0 + 1 / Zq u l 0 + Ht 2 i)) + -2 * ∑ i ∈ range (Zl u), ∑ i_1 ∈ range (Zl u), Zo u 0 i_1 i * Zo u 2 i_1 i + ∑ i ∈ range (Zl u), ∑ i_1 ∈ range (Zl u), ((KK 2) (V i)) (V i_1) * if i = i_1 then 1 else 0
    · rw [Zkt, neg_mul, sub_eq_add_neg]; congr 1; /-> ⊢ ∑ r ∈ range (Zl u), Zkv u r = … -/ exact scongr fun r hr => by simp [hr, kv]
  --> r : ℕ;  hr : r < M0;  x : Space
  --> ⊢ ((fun r => lc (Npl M0 (Ob r)) (ZP u (Ob r)) (Oc r) - V r) r) x = ∫ (y : Space), (ob r) y * ↑(ZQ u) (x, y)
  · have hr' : r < MM := by omega
    refine (((HI.sum fun a ha => (ZP_eq F hu (Pe_pos' F (n := M0) hr' ha) x).mul (Oc r a)).add
      ((HI.sum fun s hs => (oo r (by omega) s hs).mul (V s x)).mul (-1))).congr (fun y => ?_) ?_).2.symm
    --> y : Space
    --> ⊢ (ob r) y * ↑(ZQ u) (x, y) = ∑ i ∈ range (Npl M0 (Ob r)), Oc r i * ((prim (Ob r) i) y * ↑(ZF u) (x, y)) + -1 * ∑ i ∈ range (Zl u), (V i) x * ((ob r) y * (ob i) y)
    · rw [ap, mul_sub, neg_one_mul, sub_eq_add_neg]; congr 1
      --> ⊢ (ob r) y * ↑(ZF u) (x, y) = ∑ i ∈ range (Npl M0 (Ob r)), Oc r i * ((prim (Ob r) i) y * ↑(ZF u) (x, y))
      · rw [ob_short F hr hr', lc_apply, sum_mul]; /-> ⊢ ∑ i ∈ range (Npl M0 (Ob r)), Oc r i * (prim (Ob r) i) y * ↑(ZF u) (x, y) = … -/ simp only [mul_assoc]
      --> ⊢ -((ob r) y * ∑ r ∈ range (Zl u), (ob r) y * (V r) x) = -∑ i ∈ range (Zl u), (V i) x * ((ob r) y * (ob i) y)
      · rw [mul_sum]; congr 1; /-> ⊢ ∑ i ∈ range (Zl u), (ob r) y * ((ob i) y * (V i) x) = ∑ i ∈ range (Zl u), (V i) x * ((ob r) y * (ob i) y) -/ exact scongr fun _ _ => by ring
    --> ⊢ … = ∑ i ∈ range (Npl M0 (Ob r)), Oc r i * (ZP u (Ob r) i) x + -1 * ∑ i ∈ range (Zl u), (V i) x * if r = i then 1 else 0
    · simp [lc_apply, hr.trans_le l0, sub_eq_add_neg]
  --> r : ℕ;  hr : r < M0
  --> ⊢ ((KK 2) ((fun r => lc (Npl M0 (Ob r)) (ZP u (Ob r)) (Oc r) - V r) r)) ((fun r => lc (Npl M0 (Ob r)) (ZP u (Ob r)) (Oc r) - V r) r) = Zo u 4 r r - 2 * ∑ p ∈ range (Zl u), Zo u 0 p r * Zo u 5 p r + Zkv u r
  · have hr' : r < MM := by omega
    beta_reduce
    --> ⊢ ((KK 2) (… - V r)) (… - V r) = …
    rw [sub_eq_add_neg, bil_sq _ (KK_symm 2)]; simp only [map_neg, LinearMap.neg_apply, neg_neg, mul_neg, ← sub_eq_add_neg, kv]
    --> ⊢ ((KK 2) (lc (Npl M0 (Ob r)) (ZP u (Ob r)) (Oc r))) (lc (Npl M0 (Ob r)) (ZP u (Ob r)) (Oc r)) - 2 * ((KK 2) (lc (Npl M0 (Ob r)) (ZP u (Ob r)) (Oc r))) (V r) + Zkv u r = …
    congr 2
    --> ⊢ ((KK 2) (lc (Npl M0 (Ob r)) (ZP u (Ob r)) (Oc r))) (lc (Npl M0 (Ob r)) (ZP u (Ob r)) (Oc r)) = Zo u 4 r r
    · rw [Zo_eq F (k := 4) hr hr hr']
      --> ⊢ … = if Ob r = Ob r then ∑ a ∈ range (Npl (Zv u 4 0) (Ob r)), Oc r a * ∑ c ∈ range (Npl (Zv u 4 1) (Ob r)), Zt0 u 4 (Ob r) a c * Oc r c else 0
      refine blk _ (fun a ha c hc => ?_) _ _
      --> a : ℕ;  ha : a < Npl M0 (Ob r);  c : ℕ;  hc : c < Npl M0 (Ob r)
      --> ⊢ ((KK 2) (ZP u (Ob r) a)) (ZP u (Ob r) c) = if Ob r = Ob r then Zt0 u 4 (Ob r) a c else 0
      exact blk _ (fun j hj l hl => Kax_eq F _ _ (pp (Pe_pos' F hr' ha) j hj) (pp (Pe_pos' F hr' hc) l hl) _ _) _ _
    --> ⊢ 2 * ((KK 2) (lc (Npl M0 (Ob r)) (ZP u (Ob r)) (Oc r))) (V r) = 2 * ∑ p ∈ range (Zl u), Zo u 0 p r * Zo u 5 p r
    · rw [KK_symm, lc_left]; congr 1; refine scongr fun p hp => ?_
      --> p : ℕ;  hp : p < Zl u
      --> ⊢ Zo u 0 p r * ((KK 2) (ob p)) (lc (Npl M0 (Ob r)) (ZP u (Ob r)) (Oc r)) = Zo u 0 p r * Zo u 5 p r
      congr 1; rw [Zo_eq F (k := 5) hp hr hr', ob_short F hp (by omega)]
      --> ⊢ ((KK 2) (lc (Npl (Zl u) (Ob p)) (prim (Ob p)) (Oc p))) … = if Ob p = Ob r then ∑ a ∈ range (Npl (Zv u 5 0) (Ob p)), Oc p a * ∑ c ∈ range (Npl (Zv u 5 1) (Ob r)), Zt0 u 5 (Ob r) a c * Oc r c else 0
      refine blk _ (fun a ha c hc => ?_) _ _
      --> a : ℕ;  ha : a < Npl (Zl u) (Ob p);  c : ℕ;  hc : c < Npl M0 (Ob r)
      --> ⊢ ((KK 2) (prim (Ob p) a)) (ZP u (Ob r) c) = if Ob p = Ob r then Zt0 u 5 (Ob r) a c else 0
      rw [ZP, lc_right, scongr fun l hl => by rw [prim, Kax_eq F _ _ (Pe_pos' F (by omega) ha) (pp (Pe_pos' F hr' hc) l hl)]]
      --> ⊢ ∑ i ∈ range (Zk u), (if Ob p = Ob r then Kax (Ob r) (Pe (Ob p / 2) a) (Pz (Ob p / 2) a) (Zp u (Ob r / 2) c i 3) (Zp u (Ob r / 2) c i 4) else 0) * Zp u (Ob r / 2) c i 5 = …
      split_ifs with e
      --> e : Ob p = Ob r
      --> ⊢ ∑ x ∈ range (Zk u), Kax (Ob r) (Pe (Ob p / 2) a) (Pz (Ob p / 2) a) (Zp u (Ob r / 2) c x 3) (Zp u (Ob r / 2) c x 4) * Zp u (Ob r / 2) c x 5 = Zt0 u 5 (Ob r) a c
      · rw [e]; /-> ⊢ ∑ x ∈ range (Zk u), Kax (Ob r) (Pe (Ob r / 2) a) (Pz (Ob r / 2) a) (Zp u (Ob r / 2) c x 3) (Zp u (Ob r / 2) c x 4) * Zp u (Ob r / 2) c x 5 = Zt0 u 5 (Ob r) a c -/ rfl
      --> e : ¬Ob p = Ob r  ⊢ ∑ x ∈ range (Zk u), 0 * Zp u (Ob r / 2) c x 5 = 0
      · simp
end
lemma Get_eq (v t p a b c) : Get v t p a b c = ∑ k ∈ range (Fn t a b c), if Tp (Fs t a b c + k) = p then Tv v (Fs t a b c + k) else 0 := by
  simp only [Get, Find]; generalize Fn t a b c = n; generalize Fs t a b c = o
  --> n o : ℕ
  --> ⊢ (if n = 0 then 0 else if (∑ k ∈ range n, if Tp (o + k) = p then 1 else 0) = 0 then 0 else if (∑ k ∈ range n, if Tp (o + k) = p then 1 else 0) = 1 then Tv v (o + ∑ k ∈ range n, if Tp (o + k) = p then k else 0) else ∑ k ∈ range n, if Tp (o + k) = p then Tv v (o + k) else 0) = ∑ k ∈ range n, if Tp (o + k) = p then Tv v (o + k) else 0
  simp only [← card_filter]; simp only [← sum_filter]
  --> ⊢ (if n = 0 then 0 else if #({i ∈ range n | Tp (o + i) = p}) = 0 then 0 else if #({i ∈ range n | Tp (o + i) = p}) = 1 then Tv v (o + ∑ a ∈ range n with Tp (o + a) = p, a) else ∑ a ∈ range n with Tp (o + a) = p, Tv v (o + a)) = ∑ a ∈ range n with Tp (o + a) = p, Tv v (o + a)
  split_ifs with h k l
  --> h : n = 0  ⊢ 0 = ∑ a ∈ range n with Tp (o + a) = p, Tv v (o + a)
  · simp [h]
  --> h : ¬n = 0;  k : #({i ∈ range n | Tp (o + i) = p}) = 0
  --> ⊢ 0 = ∑ a ∈ range n with Tp (o + a) = p, Tv v (o + a)
  · rw [card_eq_zero.1 k]; /-> ⊢ 0 = ∑ a ∈ ∅, Tv v (o + a) -/ rfl
  --> h : ¬n = 0;  k : ¬#({i ∈ range n | Tp (o + i) = p}) = 0;  l : #({i ∈ range n | Tp (o + i) = p}) = 1
  --> ⊢ Tv v (o + ∑ a ∈ range n with Tp (o + a) = p, a) = ∑ a ∈ range n with Tp (o + a) = p, Tv v (o + a)
  · obtain ⟨i, e⟩ := card_eq_one.1 l; /-> i : ℕ;  e : {i ∈ range n | Tp (o + i) = p} = {i} -/ simp only [e, sum_singleton]
  --> h : ¬n = 0;  k : ¬#({i ∈ range n | Tp (o + i) = p}) = 0;  l : ¬#({i ∈ range n | Tp (o + i) = p}) = 1
  --> ⊢ ∑ a ∈ range n with Tp (o + a) = p, Tv v (o + a) = ∑ a ∈ range n with Tp (o + a) = p, Tv v (o + a)
  · rfl
lemma row_sum {M : Type} [AddCommMonoid M] (t b c) (f : ℕ → M) :
    ∑ k ∈ range (Rsize t b c), f (Fs t 0 b c + k) = ∑ a ∈ range (Tlen t b c), ∑ k ∈ range (Fn t a b c), f (Fs t a b c + k) :=
  (sum_blocks (fun a => Fs t a b c) (fun a => Fn t a b c) f _ fun a h => by
    --> ⊢ Fs t (a + 1) b c = Fs t a b c + Fn t a b c
    simp only [Fs, Fn, h, if_true, ← add_assoc]; rw [Tptr]; simp).2
lemma Get_nz {v t p a b c} (h : Get v t p a b c ≠ 0) : a < Tlen t b c ∧ ∃ k < Fn t a b c, Tp (Fs t a b c + k) = p := by
  rw [Get_eq] at h; obtain ⟨k, hk, h⟩ := exists_ne_zero_of_sum_ne_zero h
  --> h✝ : (∑ k ∈ range (Fn t a b c), if Tp (Fs t a b c + k) = p then Tv v (Fs t a b c + k) else 0) ≠ 0
  --> k : ℕ;  hk : k ∈ range (Fn t a b c)
  --> h : (if Tp (Fs t a b c + k) = p then Tv v (Fs t a b c + k) else 0) ≠ 0
  exact ⟨by by_contra e; simp [Fn, e] at hk, k, mem_range.1 hk, (ite_ne_right_iff.1 h).1⟩
def TG (v t : ℕ) : T4 := fun p a b c => if b < MM ∧ c < MM then Get v t p a b c else 0
def TZ (v t : ℕ) : T4 := fun p q r s => TG v t p r q s
lemma TG_eq {b c} (hb : b < MM) (hc : c < MM) (v t p a) : TG v t p a b c = Get v t p a b c := if_pos ⟨hb, hc⟩
lemma S4_congr {N f g} (h : ∀ p < N, ∀ q < N, ∀ r < N, ∀ s < N, f p q r s = g p q r s) : S4 N f = S4 N g :=
  S2_congr fun p a q b => S2_congr (h p a q b)
def GG (d : ℕ) : T4 := fun p q r s => Gl d (Nv p q + Nv r s)
lemma Nv_symm (p q) : Nv p q = Nv q p := by simp only [Nv, and_comm, or_comm]

lemma pay {n : ℕ} {C t X ζ ζ' sl : T4} {φ : ℝ} (hC : Anti C) (h0 : 0 < φ) (h1 : φ < 1) (hX : ∀ p q r s, X r s p q = X p q r s)
    (pos : ∀ p q r s, 0 < sl p q r s) (sa : ∀ p q r s, sl q p r s = sl p q r s) (sf : ∀ p q r s, sl r s p q = sl p q r s) (R : T4)
    (hR : ∀ p < n, ∀ q < n, ∀ r < n, ∀ s < n, p ≠ q → r ≠ s → t p q r s = R p q r s + X p q r s / 2 + (2 * ζ p q r s + ζ' p q r s)) :
    2 * (S4 n fun p q r s => X p q r s * C p q r s) ≤ 2 * (S4 n fun p q r s => Sy (-1) t p q r s * C p q r s) + (S4 n fun p q r s => sl p q r s * C p q r s ^ 2) +
      2 / (1 - φ) * (S4 n fun p q r s => R p q r s * (1 / sl p q r s * Sy (-1) R p q r s)) +
      4 / φ * (6 * (S4 n fun p q r s => 1 / sl p q r s * ζ p q r s ^ 2) + 3 * S4 n fun p q r s => 1 / sl p q r s * ζ' p q r s ^ 2) := by
  have sy := fun t => Sy_sum (σ := -1) (X := C) (by norm_num) (fun p q r s => by rw [hC.a]; ring) (fun p q r s => by rw [hC.c]; ring) n t
  --> sy : ∀ (t : T4), (S4 n fun p q r s => Sy (-1) t p q r s * C p q r s) = (S4 n fun p q r s => t p q r s * C p q r s) + S4 n fun p q r s => t p q r s * C r s p q
  have e : ∀ C, Anti C → (S4 n fun p q r s => t p q r s * C p q r s) = S4 n fun p q r s =>
      R p q r s * C p q r s + 1 / 2 * (X p q r s * C p q r s) + (2 * ζ p q r s + ζ' p q r s) * C p q r s := fun C h => S4_congr fun p a q b r c s d => by
    --> hC : Anti C✝
    --> sy : ∀ (t : T4), (S4 n fun p q r s => Sy (-1) t p q r s * C✝ p q r s) = (S4 n fun p q r s => t p q r s * C✝ p q r s) + S4 n fun p q r s => t p q r s * C✝ r s p q
    --> h : Anti C;  p : ℕ;  a : p < n;  q : ℕ;  b : q < n;  r : ℕ;  c : r < n;  s : ℕ;  d : s < n
    --> ⊢ t p q r s * C p q r s = R p q r s * C p q r s + 1 / 2 * (X p q r s * C p q r s) + (2 * ζ p q r s + ζ' p q r s) * C p q r s
    by_cases z : C p q r s = 0; /-> z : C p q r s = 0 -/ simp [z]
    --> z : ¬C p q r s = 0
    rw [hR p a q b r c s d (by rintro rfl; exact z (by linarith [h.a p p r s])) (by rintro rfl; exact z (by linarith [h.c p q r r]))]; /-> ⊢ (R p q r s + X p q r s / 2 + (2 * ζ p q r s + ζ' p q r s)) * C p q r s = … -/ ring
  have y : ∀ (u C : T4) (a : ℝ), 0 < a → 0 ≤ S4 n fun p q r s => 2 * (u p q r s * C p q r s) + a * (sl p q r s * C p q r s ^ 2) +
      1 / a * (u p q r s * (1 / sl p q r s * u p q r s)) := fun u C a ha => le_of_eq_of_le (by simp [S4]) (S4_le (f := fun _ _ _ _ => 0) fun p q r s => by
    --> hC : Anti C✝
    --> sy : ∀ (t : T4), (S4 n fun p q r s => Sy (-1) t p q r s * C✝ p q r s) = (S4 n fun p q r s => t p q r s * C✝ p q r s) + S4 n fun p q r s => t p q r s * C✝ r s p q
    --> u : T4;  a : ℝ;  ha : 0 < a;  p q r s : ℕ
    --> ⊢ 0 ≤ 2 * (u p q r s * C p q r s) + a * (sl p q r s * C p q r s ^ 2) + 1 / a * (u p q r s * (1 / sl p q r s * u p q r s))
    have := pos p q r s; field_simp; /-> this : 0 < sl p q r s  ⊢ 0 * a * sl p q r s ≤ C p q r s * a * sl p q r s * (2 * u p q r s + C p q r s * a * sl p q r s) + u p q r s ^ 2 -/ nlinarith [sq_nonneg (u p q r s + a * sl p q r s * C p q r s)])
  have e1 := e C hC; have e2 := e _ hC.fl
  --> e1 : (S4 n fun p q r s => t p q r s * C p q r s) = S4 n fun p q r s => R p q r s * C p q r s + 1 / 2 * (X p q r s * C p q r s) + (2 * ζ p q r s + ζ' p q r s) * C p q r s
  --> e2 : (S4 n fun p q r s => t p q r s * fl C p q r s) = S4 n fun p q r s => R p q r s * fl C p q r s + 1 / 2 * (X p q r s * fl C p q r s) + (2 * ζ p q r s + ζ' p q r s) * fl C p q r s
  have y1 := y (Sy (-1) R) C _ (sub_pos.2 h1)
  --> y1 : 0 ≤ S4 n fun p q r s => 2 * (Sy (-1) R p q r s * C p q r s) + (1 - φ) * (sl p q r s * C p q r s ^ 2) + 1 / (1 - φ) * (Sy (-1) R p q r s * (1 / sl p q r s * Sy (-1) R p q r s))
  have y2 := y (fun p q r s => 2 * ζ p q r s + ζ' p q r s) C _ (half_pos h0)
  --> y2 : 0 ≤ S4 n fun p q r s => 2 * ((2 * ζ p q r s + ζ' p q r s) * C p q r s) + φ / 2 * (sl p q r s * C p q r s ^ 2) + 1 / (φ / 2) * ((2 * ζ p q r s + ζ' p q r s) * (1 / sl p q r s * (2 * ζ p q r s + ζ' p q r s)))
  have y3 := y (fun p q r s => 2 * ζ p q r s + ζ' p q r s) (fl C) _ (half_pos h0)
  --> y3 : 0 ≤ S4 n fun p q r s => 2 * ((2 * ζ p q r s + ζ' p q r s) * fl C p q r s) + φ / 2 * (sl p q r s * fl C p q r s ^ 2) + 1 / (φ / 2) * ((2 * ζ p q r s + ζ' p q r s) * (1 / sl p q r s * (2 * ζ p q r s + ζ' p q r s)))
  have y4 := mul_le_mul_of_nonneg_left (S4_le (N := n) (f := fun p q r s => (2 * ζ p q r s + ζ' p q r s) * (1 / sl p q r s * (2 * ζ p q r s + ζ' p q r s)))
    (g := fun p q r s => 6 * (1 / sl p q r s * ζ p q r s ^ 2) + 3 * (1 / sl p q r s * ζ' p q r s ^ 2)) fun p q r s => by
      --> p q r s : ℕ
      --> ⊢ (2 * ζ p q r s + ζ' p q r s) * (1 / sl p q r s * (2 * ζ p q r s + ζ' p q r s)) ≤ 6 * (1 / sl p q r s * ζ p q r s ^ 2) + 3 * (1 / sl p q r s * ζ' p q r s ^ 2)
      have := pos p q r s; field_simp; nlinarith [sq_nonneg (ζ p q r s - ζ' p q r s)]) (show 0 ≤ 4 / φ by positivity)
  --> y4 : (4 / φ * S4 n fun p q r s => (2 * ζ p q r s + ζ' p q r s) * (1 / sl p q r s * (2 * ζ p q r s + ζ' p q r s))) ≤ 4 / φ * S4 n fun p q r s => 6 * (1 / sl p q r s * ζ p q r s ^ 2) + 3 * (1 / sl p q r s * ζ' p q r s ^ 2)
  simp only [S4_add, S4_mul, fl] at e1 e2 y1 y2 y3 y4
  --> e1 : … = ((S4 n fun p q r s => R p q r s * C p q r s) + 1 / 2 * S4 n fun p q r s => X p q r s * C p q r s) + S4 n fun p q r s => …
  --> e2 : (S4 n fun p q r s => t p q r s * C r s p q) = ((S4 n fun p q r s => R p q r s * C r s p q) + 1 / 2 * S4 n fun p q r s => X p q r s * C r s p q) + S4 n fun p q r s => (2 * ζ p q r s + ζ' p q r s) * C r s p q
  --> y1 : 0 ≤ ((2 * S4 n fun p q r s => Sy (-1) R p q r s * C p q r s) + (1 - φ) * S4 n fun p q r s => sl p q r s * C p q r s ^ 2) + 1 / (1 - φ) * S4 n fun p q r s => Sy (-1) R p q r s * …
  --> y2 : 0 ≤ ((2 * S4 n fun p q r s => (2 * ζ p q r s + ζ' p q r s) * C p q r s) + φ / 2 * S4 n fun p q r s => sl p q r s * C p q r s ^ 2) + 1 / (φ / 2) * S4 n fun p q r s => (2 * ζ p q r s + ζ' p q r s) * …
  --> y3 : 0 ≤ ((2 * S4 n fun p q r s => (2 * ζ p q r s + ζ' p q r s) * C r s p q) + φ / 2 * S4 n fun p q r s => sl p q r s * C r s p q ^ 2) + 1 / (φ / 2) * S4 n fun p q r s => (2 * ζ p q r s + ζ' p q r s) * …
  --> y4 : … ≤ 4 / φ * ((6 * S4 n fun p q r s => 1 / sl p q r s * ζ p q r s ^ 2) + 3 * S4 n fun p q r s => 1 / sl p q r s * ζ' p q r s ^ 2)
  rw [S4_f n fun p q r s => X p q r s * C r s p q] at e2; rw [S4_f n fun p q r s => sl p q r s * C r s p q ^ 2] at y3
  --> e2 : … = (… + 1 / 2 * S4 n fun p q r s => X r s p q * C p q r s) + …
  --> y3 : 0 ≤ (… + φ / 2 * S4 n fun p q r s => sl r s p q * C p q r s ^ 2) + …
  rw [S4_congr fun p _ q _ r _ s _ => congrArg (· * C p q r s) (hX p q r s)] at e2
  --> e2 : … = (… + 1 / 2 * S4 n fun p q r s => X p q r s * C p q r s) + …
  rw [S4_congr fun p _ q _ r _ s _ => congrArg (· * C p q r s ^ 2) (sf p q r s)] at y3
  --> y3 : 0 ≤ (… + φ / 2 * S4 n fun p q r s => sl p q r s * C p q r s ^ 2) + …
  rw [Sy_sum (σ := -1) (X := fun p q r s => 1 / sl p q r s * Sy (-1) R p q r s) (by norm_num) (fun p q r s => by rw [sa p q]; unfold Sy; /-> p q r s : ℕ  ⊢ 1 / sl p q r s * ((R q p r s + R p q s r + R r s q p + R s r p q + -1 * (R p q r s + R q p s r + R s r q p + R r s p q)) / 4) = -1 * (1 / sl p q r s * ((R p q r s + R q p s r + R r s p q + R s r q p + -1 * (R q p r s + R p q s r + R s r p q + R r s q p)) / 4)) -/ ring)
    (fun p q r s => by rw [← sf p q s r, sa r s, sf p q r s]; unfold Sy; /-> p q r s : ℕ  ⊢ 1 / sl p q r s * ((R p q s r + R q p r s + R s r p q + R r s q p + -1 * (R q p s r + R p q r s + R r s p q + R s r q p)) / 4) = -1 * (1 / sl p q r s * ((R p q r s + R q p s r + R r s p q + R s r q p + -1 * (R q p r s + R p q s r + R s r p q + R r s q p)) / 4)) -/ ring),
    S4_congr (f := fun p q r s => R p q r s * (1 / sl r s p q * Sy (-1) R r s p q)) (g := fun p q r s => R p q r s * (1 / sl p q r s * Sy (-1) R p q r s))
      fun p _ q _ r _ s _ => by rw [sf p q r s]; unfold Sy; ring] at y1
  --> y1 : 0 ≤ … + 1 / (1 - φ) * ((S4 n fun p q r s => R p q r s * …) + S4 n fun p q r s => R p q r s * (1 / sl p q r s * Sy (-1) R p q r s))
  linear_combination y1 + y2 + y3 + y4 - 2 * (sy t - sy R + e1 + e2)

section
variable (F : Facts)
include F
lemma Tm_le (t) : Tm t ≤ MM := by have := M1M F; unfold Tm; /-> this : M1 ≤ MM  ⊢ (if t / 2 = 1 then MM else M1) ≤ MM -/ split_ifs <;> omega
section
variable {t b c : ℕ} (ht : t < 6) (hb : b < MM) (hc : c < MM)
include ht hb hc
lemma row_lt : ∀ k < Rsize t b c, Tp (Fs t 0 b c + k) < Tm t ∧ Ta (Fs t 0 b c + k) < Tm t := by
  obtain ⟨l, h⟩ := F.2.2.2.2.2.2.2.2.2.2.2.2.2.2.2.2.2.2.1 t ht b hb c hc
  --> l : Tlen t b c ≤ Tm t
  --> h : ∀ a < Tlen t b c, ∀ k < Fn t a b c, Ta (Fs t a b c + k) = a ∧ Tp (Fs t a b c + k) < Tm t
  have := row_sum t b c fun k => if Tp k < Tm t ∧ Ta k < Tm t then 0 else 1
  --> this : (∑ k ∈ range (Rsize t b c), if Tp (Fs t 0 b c + k) < Tm t ∧ Ta (Fs t 0 b c + k) < Tm t then 0 else 1) = ∑ a ∈ range (Tlen t b c), ∑ k ∈ range (Fn t a b c), if Tp (Fs t a b c + k) < Tm t ∧ Ta (Fs t a b c + k) < Tm t then 0 else 1
  rw [scongr (n := Tlen t b c) fun a ha => scongr fun k hk => if_pos (by have := h a ha k hk; omega)] at this
  --> this : … = ∑ i ∈ range (Tlen t b c), ∑ i ∈ range (Fn t i b c), 0
  simp only [sum_const_zero] at this; intro k hk
  --> this : (∑ k ∈ range (Rsize t b c), if Tp (Fs t 0 b c + k) < Tm t ∧ Ta (Fs t 0 b c + k) < Tm t then 0 else 1) = 0
  --> k : ℕ;  hk : k < Rsize t b c
  by_contra e; /-> e : ¬(Tp (Fs t 0 b c + k) < Tm t ∧ Ta (Fs t 0 b c + k) < Tm t)  ⊢ False -/ simpa [e] using sum_eq_zero_iff.1 this k (mem_range.2 hk)
lemma rowS {V : Type} [AddCommGroup V] [Module ℝ V] (v) (f : ℕ → ℕ → V) : ∑ p ∈ range MM, ∑ a ∈ range MM, TG v t p a b c • f p a =
    ∑ k ∈ range (Rsize t b c), Tv v (Fs t 0 b c + k) • f (Tp (Fs t 0 b c + k)) (Ta (Fs t 0 b c + k)) := by
  obtain ⟨l, h⟩ := F.2.2.2.2.2.2.2.2.2.2.2.2.2.2.2.2.2.2.1 t ht b hb c hc
  --> l : Tlen t b c ≤ Tm t
  --> h : ∀ a < Tlen t b c, ∀ k < Fn t a b c, Ta (Fs t a b c + k) = a ∧ Tp (Fs t a b c + k) < Tm t
  rw [row_sum t b c fun k => Tv v k • f (Tp k) (Ta k), sum_comm]; simp only [TG_eq hb hc, Get_eq, sum_smul]
  --> ⊢ ∑ x ∈ range MM, ∑ x_1 ∈ range MM, ∑ i ∈ range (Fn t x b c), (if Tp (Fs t x b c + i) = x_1 then Tv v (Fs t x b c + i) else 0) • f x_1 x = ∑ a ∈ range (Tlen t b c), ∑ k ∈ range (Fn t a b c), Tv v (Fs t a b c + k) • f (Tp (Fs t a b c + k)) (Ta (Fs t a b c + k))
  rw [sum_ext (l.trans (Tm_le F t)) fun a _ k => by simp [Fn, not_lt.2 k]]
  --> ⊢ ∑ i ∈ range (Tlen t b c), ∑ x ∈ range MM, ∑ i_1 ∈ range (Fn t i b c), (if Tp (Fs t i b c + i_1) = x then Tv v (Fs t i b c + i_1) else 0) • f x i = …
  refine scongr fun a ha => sum_comm.trans (scongr fun k hk => ?_)
  --> a : ℕ;  ha : a < Tlen t b c;  k : ℕ;  hk : k < Fn t a b c
  --> ⊢ ∑ x ∈ range MM, (if Tp (Fs t a b c + k) = x then Tv v (Fs t a b c + k) else 0) • f x a = …
  simp [ite_smul, (h a ha k hk).1, (h a ha k hk).2.trans_le (Tm_le F t)]
lemma fibS (v a) (f : ℕ → ℝ) : ∑ p ∈ range MM, f p * TG v t p a b c = ∑ k ∈ range (Fn t a b c), f (Tp (Fs t a b c + k)) * Tv v (Fs t a b c + k) := by
  simp only [TG_eq hb hc, Get_eq, mul_sum]; refine sum_comm.trans (scongr fun k hk => ?_)
  --> k : ℕ;  hk : k < Fn t a b c
  --> ⊢ (∑ x ∈ range MM, f x * if Tp (Fs t a b c + k) = x then Tv v (Fs t a b c + k) else 0) = …
  simp [((F.2.2.2.2.2.2.2.2.2.2.2.2.2.2.2.2.2.2.1 t ht b hb c hc).2 a (by by_contra e; simp [Fn, e] at hk) k hk).2.trans_le (Tm_le F t)]
lemma tt_row (v) : (tt MM ob fun p a => TG v t p a b c) =
    lc (Rsize t b c) (fun k => tp (ob (Tp (Fs t 0 b c + k))) (ob (Ta (Fs t 0 b c + k)))) fun k => Tv v (Fs t 0 b c + k) := rowS F ht hb hc v _
end

lemma TG_nz {v t p a b c} (ht : t < 6) (h : TG v t p a b c ≠ 0) :
    p < MM ∧ a < MM ∧ b < MM ∧ c < MM ∧ a < Tlen t b c ∧ ∃ k < Fn t a b c, Tp (Fs t a b c + k) = p := by
  obtain ⟨⟨hb, hc⟩, h⟩ := ite_ne_right_iff.1 h
  --> h : Get v t p a b c ≠ 0;  hb : b < MM;  hc : c < MM
  obtain ⟨ha, k, hk, e⟩ := Get_nz h
  --> ha : a < Tlen t b c;  k : ℕ;  hk : k < Fn t a b c;  e : Tp (Fs t a b c + k) = p
  obtain ⟨l, m⟩ := F.2.2.2.2.2.2.2.2.2.2.2.2.2.2.2.2.2.2.1 t ht b hb c hc
  --> l : Tlen t b c ≤ Tm t
  --> m : ∀ a < Tlen t b c, ∀ k < Fn t a b c, Ta (Fs t a b c + k) = a ∧ Tp (Fs t a b c + k) < Tm t
  have := m a ha k hk; have := Tm_le F t
  --> this✝ : Ta (Fs t a b c + k) = a ∧ Tp (Fs t a b c + k) < Tm t;  this : Tm t ≤ MM
  exact ⟨by omega, by omega, hb, hc, ha, k, hk, e⟩

lemma TZ_trial {v} (t) (ht : t < 2) (hv : v < 3 - t) : Trial MM (TZ v (2 * t)) ∧ TG v (2 * t + 1) = TZ v (2 * t) := by
  have k : ∀ p q r s, TZ v (2 * t) p q r s ≠ 0 → TZ v (2 * t) q p r s = -TZ v (2 * t) p q r s ∧ TZ v (2 * t) r s p q = TZ v (2 * t) p q r s ∧
      TG v (2 * t + 1) p q r s = TZ v (2 * t) p q r s := fun p q r s h => by
    --> p q r s : ℕ;  h : TZ v (2 * t) p q r s ≠ 0
    --> ⊢ TZ v (2 * t) q p r s = -TZ v (2 * t) p q r s ∧ TZ v (2 * t) r s p q = TZ v (2 * t) p q r s ∧ TG v (2 * t + 1) p q r s = TZ v (2 * t) p q r s
    obtain ⟨a, b, c, d, e, k, hk, l⟩ := TG_nz F (by omega) h
    --> a : p < MM;  b : r < MM;  c : q < MM;  d : s < MM;  e : r < Tlen (2 * t) q s;  k : ℕ
    --> hk : k < Fn (2 * t) r q s;  l : Tp (Fs (2 * t) r q s + k) = p
    have := (F.2.2.2.2.2.2.2.2.2.2.2.2.2.2.2.2.2.2.2.1 t ht v hv q c s d).1 r e k hk
    --> this : Sym0 v (2 * t) (Tp (Fs (2 * t) r q s + k)) q r s = 1
    simpa [TZ, TG, a, b, c, d, l, Sym0] using this
  have a : ∀ p q r s, TZ v (2 * t) q p r s = -TZ v (2 * t) p q r s := fun p q r s => by have := k p q r s; have := k q p r s; clear k; /-> p q r s : ℕ;  this✝ : TZ v (2 * t) p q r s ≠ 0 → TZ v (2 * t) q p r s = -TZ v (2 * t) p q r s ∧ TZ v (2 * t) r s p q = TZ v (2 * t) p q r s ∧ TG v (2 * t + 1) p q r s = TZ v (2 * t) p q r s;  this : TZ v (2 * t) q p r s ≠ 0 → TZ v (2 * t) p q r s = -TZ v (2 * t) q p r s ∧ TZ v (2 * t) r s q p = TZ v (2 * t) q p r s ∧ TG v (2 * t + 1) q p r s = TZ v (2 * t) q p r s  ⊢ TZ v (2 * t) q p r s = -TZ v (2 * t) p q r s -/ grind
  have f : ∀ p q r s, TZ v (2 * t) r s p q = TZ v (2 * t) p q r s := fun p q r s => by have := k p q r s; have := k r s p q; clear k a; /-> p q r s : ℕ;  this✝ : TZ v (2 * t) p q r s ≠ 0 → TZ v (2 * t) q p r s = -TZ v (2 * t) p q r s ∧ TZ v (2 * t) r s p q = TZ v (2 * t) p q r s ∧ TG v (2 * t + 1) p q r s = TZ v (2 * t) p q r s;  this : TZ v (2 * t) r s p q ≠ 0 → TZ v (2 * t) s r p q = -TZ v (2 * t) r s p q ∧ TZ v (2 * t) p q r s = TZ v (2 * t) r s p q ∧ TG v (2 * t + 1) r s p q = TZ v (2 * t) r s p q  ⊢ TZ v (2 * t) r s p q = TZ v (2 * t) p q r s -/ grind
  refine ⟨⟨fun p q r s h => ?_, ⟨a, fun p q r s => by rw [← f, a, f]⟩, by ext; apply f⟩, ?_⟩
  --> p q r s : ℕ;  h : MM ≤ p ∨ MM ≤ q ∨ MM ≤ r ∨ MM ≤ s  ⊢ TZ v (2 * t) p q r s = 0
  · by_contra z; obtain ⟨_, _, _, _, -⟩ := TG_nz F (by omega) z; /-> z : ¬TZ v (2 * t) p q r s = 0;  left✝³ : p < MM;  left✝² : r < MM;  left✝¹ : q < MM;  left✝ : s < MM  ⊢ False -/ omega
  --> ⊢ TG v (2 * t + 1) = TZ v (2 * t)
  · ext p q r s
    --> p q r s : ℕ  ⊢ TG v (2 * t + 1) p q r s = TZ v (2 * t) p q r s
    by_cases z : TZ v (2 * t) p q r s = 0
    swap; /-> z : ¬TZ v (2 * t) p q r s = 0 -/ exact (k p q r s z).2.2
    --> z : TZ v (2 * t) p q r s = 0
    rw [z]; by_contra h
    --> h : ¬TG v (2 * t + 1) p q r s = 0  ⊢ False
    obtain ⟨a, b, c, d, e, k, hk, l⟩ := TG_nz F (by omega) h
    --> a : p < MM;  b : q < MM;  c : r < MM;  d : s < MM;  e : q < Tlen (2 * t + 1) r s;  k : ℕ
    --> hk : k < Fn (2 * t + 1) q r s;  l : Tp (Fs (2 * t + 1) q r s + k) = p
    exact (F.2.2.2.2.2.2.2.2.2.2.2.2.2.2.2.2.2.2.2.1 t ht v hv r c s d).2 q e k hk (by rwa [l, ← TG_eq b d])

lemma Quad_eq (op v) {t} (ht : t < 6) (h : Tm t = M1) :
    (S2 MM fun b c => WW op (tt MM ob fun p a => TG v t p a b c) (tt MM ob fun p a => TG v t p a b c)) = Quad op v t := by
  rw [Quad]; simp only [sum_comm (s := range 64)]; refine S2_congr fun b hb c hc => ?_
  --> b : ℕ;  hb : b < MM;  c : ℕ;  hc : c < MM
  --> ⊢ … = ∑ x ∈ range 64, if Tlen t b c = 0 then 0 else Qpart op v (Fs t 0 b c) (Rsize t b c) x
  have l := row_lt F ht hb hc; rw [h] at l; rw [tt_row F ht hb hc]
  --> l : ∀ k < Rsize t b c, Tp (Fs t 0 b c + k) < M1 ∧ Ta (Fs t 0 b c + k) < M1
  --> ⊢ ((WW op) (lc (Rsize t b c) (fun k => (tp (ob (Tp (Fs t 0 b c + k)))) (ob (Ta (Fs t 0 b c + k)))) fun k => Tv v (Fs t 0 b c + k))) (lc (Rsize t b c) (fun k => (tp (ob (Tp (Fs t 0 b c + k)))) (ob (Ta (Fs t 0 b c + k)))) fun k => Tv v (Fs t 0 b c + k)) = …
  split_ifs with z; /-> z : Tlen t b c = 0  ⊢ … = ∑ x ∈ range 64, 0 -/ simp [Rsize, z, lc]
  --> z : ¬Tlen t b c = 0  ⊢ … = ∑ x ∈ range 64, …
  generalize Rsize t b c = n at *; generalize Fs t 0 b c = o at *
  --> n o : ℕ;  l : ∀ k < n, Tp (o + k) < M1 ∧ Ta (o + k) < M1
  --> ⊢ ((WW op) (lc n (fun k => (tp (ob (Tp (o + k)))) (ob (Ta (o + k)))) fun k => Tv v (o + k))) (lc n (fun k => (tp (ob (Tp (o + k)))) (ob (Ta (o + k)))) fun k => Tv v (o + k)) = ∑ x ∈ range 64, Qpart op v o n x
  trans ∑ i ∈ range n, Qrow op v o i
  --> ⊢ … = ∑ i ∈ range n, Qrow op v o i
  · induction n with
    --> l : ∀ k < 0, Tp (o + k) < M1 ∧ Ta (o + k) < M1
    --> ⊢ ((WW op) (lc 0 … fun k => Tv v (o + k))) (lc 0 … fun k => Tv v (o + k)) = ∑ i ∈ range 0, Qrow op v o i
    | zero => simp [lc]
    | succ n ih =>
      --> ih : (∀ k < n, Tp (o + k) < M1 ∧ Ta (o + k) < M1) → ((WW op) (lc n (fun k => (tp (ob (Tp (o + k)))) (ob (Ta (o + k)))) fun k => Tv v (o + k))) (lc n (fun k => (tp (ob (Tp (o + k)))) (ob (Ta (o + k)))) fun k => Tv v (o + k)) = ∑ i ∈ range n, Qrow op v o i
      --> l : ∀ k < n + 1, Tp (o + k) < M1 ∧ Ta (o + k) < M1
      --> ⊢ ((WW op) (lc (n + 1) … fun k => Tv v (o + k))) (lc (n + 1) … fun k => Tv v (o + k)) = ∑ i ∈ range (n + 1), Qrow op v o i
      obtain ⟨a, b⟩ := l n (by omega)
      --> hb : b✝ < MM;  z : ¬Tlen t b✝ c = 0;  a : Tp (o + n) < M1;  b : Ta (o + n) < M1
      rw [lc, sum_range_succ, ← lc, bil_sq (WW op) (wform_symm _), ih fun k hk => l k (by omega), sum_range_succ, add_assoc, Qrow]; congr 1
      rw [show ∀ f g, WW op (lc n f g) _ = WW op _ (lc n f g) from fun _ _ => wform_symm _ _ _]
      simp only [map_smul, LinearMap.smul_apply, smul_eq_mul, lc_right, Eri_eq F op a b a b]
      rw [scongr fun k hk => by rw [Eri_eq F op a b (l k (by omega)).1 (l k (by omega)).2, mul_comm]]; /-> ⊢ 2 * (Tv v (o + n) * ∑ i ∈ range n, Tv v (o + i) * Eri op (Tp (o + n)) (Ta (o + n)) (Tp (o + i)) (Ta (o + i))) + Tv v (o + n) * (Tv v (o + n) * Eri op (Tp (o + n)) (Ta (o + n)) (Tp (o + n)) (Ta (o + n))) = Tv v (o + n) * (Tv v (o + n) * Eri op (Tp (o + n)) (Ta (o + n)) (Tp (o + n)) (Ta (o + n)) + 2 * ∑ j ∈ range n, Tv v (o + j) * Eri op (Tp (o + n)) (Ta (o + n)) (Tp (o + j)) (Ta (o + j))) -/ ring
  --> ⊢ ∑ i ∈ range n, Qrow op v o i = ∑ x ∈ range 64, Qpart op v o n x
  · simp only [Qpart]; rw [sum_sigma']
    --> ⊢ ∑ i ∈ range n, Qrow op v o i = ∑ x ∈ (range 64).sigma fun x => range ((n + 63 - x) / 64), Qrow op v o (64 * x.snd + x.fst)
    refine sum_nbij' (fun i => ⟨i % 64, i / 64⟩) (fun x => 64 * x.2 + x.1) ?_ ?_ ?_ ?_ ?_ <;>
      simp [Nat.div_add_mod, Sigma.forall] <;> intros <;> omega

lemma Sum1_eq (w v) {t} (ht : t < 6) :
    (S3 MM fun q r s => qf MM (H1 (if w = 0 then Flev q r s else w)) (fun p => TZ v t p q r s) fun p => TZ v t p q r s) = Sum1 w v t := by
  rw [S3_b]; refine S2_congr fun q hq s hs => ?_
  --> q : ℕ;  hq : q < MM;  s : ℕ;  hs : s < MM
  --> ⊢ ∑ r ∈ range MM, (fun p q r => qf MM (H1 (if w = 0 then Flev p r q else w)) (fun p_1 => TZ v t p_1 p r q) fun p_1 => TZ v t p_1 p r q) q s r = ∑ r ∈ range (Tlen t q s), Fq (if w = 0 then Flev q r s else w) v (Fs t r q s) (Fn t r q s)
  rw [← sum_ext ((F.2.2.2.2.2.2.2.2.2.2.2.2.2.2.2.2.2.2.1 t ht q hq s hs).1.trans (Tm_le F t)) fun a _ k => by simp [Fq, Fn, not_lt.2 k]]
  --> ⊢ … = ∑ i ∈ range MM, Fq (if w = 0 then Flev q i s else w) v (Fs t i q s) (Fn t i q s)
  refine scongr fun r _ => ?_
  --> r : ℕ;  x✝ : r < MM  ⊢ … = Fq (if w = 0 then Flev q r s else w) v (Fs t r q s) (Fn t r q s)
  simp only [qf, TZ, Fq, fibS F ht hq hs]; /-> ⊢ ∑ i ∈ range MM, TG v t i r q s * ∑ k ∈ range (Fn t r q s), H1 (if w = 0 then Flev q r s else w) i (Tp (Fs t r q s + k)) * Tv v (Fs t r q s + k) = ∑ i ∈ range (Fn t r q s), Tv v (Fs t r q s + i) * ∑ j ∈ range (Fn t r q s), H1 (if w = 0 then Flev q r s else w) (Tp (Fs t r q s + i)) (Tp (Fs t r q s + j)) * Tv v (Fs t r q s + j) -/ simp only [mul_comm _ (Finset.sum _ _), fibS F ht hq hs]

lemma y_eq {v} (hv : v < 3) : ∃ y ∈ PS, (theCtx F).co y = TZ v 0 ∧ En y y - Eup * I4 y y = Ey v ∧ I4 y y = Sum1 3 v 0 := by
  obtain ⟨T, e⟩ : Trial MM (TZ v 0) ∧ TG v 1 = TZ v 0 := TZ_trial F 0 two_pos hv
  obtain ⟨y, a, b, c⟩ := (theCtx F).trial T Eup
  --> y : SX;  a : y ∈ PS;  b : (theCtx F).co y = TZ v 0
  refine ⟨y, a, b, c.trans ?_, ?_⟩
  · rw [Ey, ← Quad_eq F _ _ (by omega) rfl, ← Quad_eq F _ _ (by omega) rfl, ← Sum1_eq F _ _ (by omega), e]
    congr 4; ext q r s
    --> q r s : ℕ
    --> ⊢ ((NN 1 (-1) (-Eup / 4)) (lc (theCtx F).M (theCtx F).o fun p => TZ v 0 p q r s)) (lc (theCtx F).M (theCtx F).o fun p => TZ v 0 p q r s) = qf MM (H1 (if 4 = 0 then Flev q r s else 4)) (fun p => TZ v 0 p q r s) fun p => TZ v 0 p q r s
    refine lc_qf (n := MM) (X := ob) (Y := ob) _ (fun i hi j hj => ?_) _ _
    --> i : ℕ;  hi : i < MM;  j : ℕ;  hj : j < MM
    --> ⊢ ((NN 1 (-1) (-Eup / 4)) (ob i)) (ob j) = H1 (if 4 = 0 then Flev q r s else 4) i j
    simp +decide only [H1, ↓reduceIte, ← Hk_eq F hi hj, ← ob_orth F i hi j hj, NN_apply, Base]; /-> ⊢ 1 * (TT (ob i)) (ob j) + -1 * (UU (ob i)) (ob j) + -Eup / 4 * (II (ob i)) (ob j) = 1 * (TT (ob i)) (ob j) + -1 * (UU (ob i)) (ob j) + Kap * (II (ob i)) (ob j) - (4 * Kap + Eup) / 4 * (II (ob i)) (ob j) -/ ring
  --> ⊢ (I4 y) y = Sum1 3 v 0
  · rw [← Sum1_eq F _ _ (by omega)]
    --> ⊢ (I4 y) y = S3 MM fun q r s => qf MM (H1 (if 3 = 0 then Flev q r s else 3)) (fun p => TZ v 0 p q r s) fun p => TZ v 0 p q r s
    refine tendsto_nhds_unique (S4_tend (f := fun p q r s => (theCtx F).co y p q r s ^ 2) ((theCtx F).co_sum y)) (tendsto_atTop_of_eventually_const (i₀ := MM) fun n hn => ?_)
    --> n : ℕ;  hn : n ≥ MM  ⊢ (S4 n fun p q r s => (theCtx F).co y p q r s ^ 2) = …
    rw [b, S4_ext hn fun p q r s h => by simp [T.s p q r s h], S4_3]; congr 1; ext q r s
    --> q r s : ℕ  ⊢ ∑ p ∈ range MM, TZ v 0 p q r s ^ 2 = …
    exact scongr fun p hp => by simp [H1, hp, sq]

def cert {d} (hd : d < 2) : Gap.Cert MM M0 ob (NN (Sha 0) (Shs 0) (Shc 0)) (KK 2) Kap Lmb where
  θ := Theta
  hθ := F.2.2.2.2.2.2.2.2.2.2.2.2.2.2.2.2.2.1.1
  θ1 := F.2.2.2.2.2.2.2.2.2.2.2.2.2.2.2.2.2.1.2.1.le
  z := TZ d 2
  hz := (TZ_trial F 1 one_lt_two hd).1
  t1 p q r s := if p < Lev (Flev q r s) then ∑ j ∈ range MM, Hk p j * TZ d 2 j q r s else 0
  L1 q r s := qf MM (H1 (Flev q r s)) (fun p => TZ d 2 p q r s) fun p => TZ d 2 p q r s
  one q _ r _ s _ g := by
    have := tail F (Flev q r s) (sub_pos.2 F.2.2.2.2.2.2.2.2.2.2.2.2.2.2.2.2.2.1.2.1) (fun p => TZ d 2 p q r s) g
    --> this : (2 * ∑ p ∈ range (Lev (Flev q r s)), (∑ j ∈ range MM, Hk p j * TZ d 2 j q r s) * (II g) (ob p) - 1 / (1 - Theta) * qf MM (GamA (Flev q r s)) (fun p => TZ d 2 p q r s) fun p => TZ d 2 p q r s) ≤ (1 - Theta) * ((NN (Sha 0) (Shs 0) (Shc 0)) (Qp M0 ob Lmb g)) (Qp M0 ob Lmb g) + 2 * ((NN 1 (-1) Kap) g) (lc MM ob fun p => TZ d 2 p q r s)
    --> ⊢ (long)
    rw [show H1 (Flev q r s) = fun i j => Hk i j - 1 / (1 - Theta) * GamA (Flev q r s) i j from
      funext₂ fun _ _ => if_pos (by unfold Flev; split_ifs <;> omega), qf_sub, qf_mul, lc_qf (NN 1 (-1) Kap) fun i hi j hj => Hk_eq F hi hj]
    simp only [ite_mul, zero_mul, sum_lt (Lev_le F _).2]; linarith
  us := TG d 5
  t2 p q r s := TG d 4 p r q s + if q < M0 ∧ s < M0 ∧ p < Zl (Ymu q s) ∧ r < Zl (Ymu q s) then Y0 d q s * Zo (Ymu q s) 0 p r else 0
  uo q s := (tt MM ob fun p r => TG d 4 p r q s) + Yq d q s • ZF (Ymu q s)
  Y := Yq d
  Z q s := ZQ (Ymu q s)
  Kt q s := Zkt (Ymu q s)
  Kl q s := Zkl (Ymu q s)
  hY q s h := if_neg (by omega)
  hZ q hq s hs := by
    --> ⊢ Yq d s q = Yq d q s ∧ ZQ (Ymu s q) = ZQ (Ymu q s) ∧ ZOk M0 ob (KK 2) (ZQ (Ymu q s)) (Zkt (Ymu q s)) (Zkl (Ymu q s))
    obtain ⟨a, b, c⟩ := F.2.2.2.2.2.2.2.2.2.2.2.2.2.2.2.2.2.2.2.2.2.1 q hq s hs
    --> a : Ymu q s < NZ;  b : Ymu s q = Ymu q s
    --> c : ∀ d < 2, Y0 d s q = Y0 d q s ∧ (Y0 d q s = 0 ∨ ∀ p < Zl (Ymu q s), ∀ r < Zl (Ymu q s), Ob p ≠ Ob r ∨ p = q ∨ r = s ∨ 0 < Act p q r s)
    exact ⟨by simp [Yq, hq, hs, (c d hd).1], by rw [b], ZQ_ok F a⟩
  hu q s := by
    --> ⊢ ((tt MM ob fun p r => TG d 4 p r q s) + Yq d q s • ZF (Ymu q s) - tt MM ob fun p r => TG d 4 p r q s + if q < M0 ∧ s < M0 ∧ p < Zl (Ymu q s) ∧ r < Zl (Ymu q s) then Y0 d q s * Zo (Ymu q s) 0 p r else 0) = Yq d q s • ZQ (Ymu q s)
    by_cases h : q < M0 ∧ s < M0
    --> h : q < M0 ∧ s < M0
    · have l := (F.2.2.2.2.2.2.2.2.2.2.2.2.2.2.2.2.2.1.2.2 _ (F.2.2.2.2.2.2.2.2.2.2.2.2.2.2.2.2.2.2.2.2.2.1 q h.1 s h.2).1).2.1
      --> l : Zl (Ymu q s) ≤ MM
      simp only [tt, Yq, ZQ, h, true_and, if_true, add_smul, sum_add_distrib, ite_and, ite_smul, zero_smul, sum_ite_irrel, sum_const_zero, sum_lt l,
        smul_sub, smul_sum, mul_smul]; abel
    --> h : ¬(q < M0 ∧ s < M0)
    · simp only [← and_assoc, h, Yq]; /-> ⊢ (… + (if False then Y0 d q s else 0) • ZF (Ymu q s) - tt MM ob fun p r => TG d 4 p r q s + if (False ∧ p < Zl (Ymu q s)) ∧ r < Zl (Ymu q s) then Y0 d q s * Zo (Ymu q s) 0 p r else 0) = (if False then Y0 d q s else 0) • ZQ (Ymu q s) -/ simp

lemma I2_row (f : D2) (v) {t b c} (ht : t < 6) (hb : b < MM) (hc : c < MM) : I2 f (tt MM ob fun p a => TG v t p a b c) =
    ∑ k ∈ range (Rsize t b c), Tv v (Fs t 0 b c + k) * (theCtx F).c2 (Tp (Fs t 0 b c + k)) (Ta (Fs t 0 b c + k)) f :=
  ((theCtx F).I2_tt le_rfl f _).trans (rowS F ht hb hc v fun p a => (theCtx F).c2 p a f)
lemma c2_row (v) {t b c} (ht : t < 6) (hb : b < MM) (hc : c < MM) (p a) : (theCtx F).c2 p a (tt MM ob fun p a => TG v t p a b c) = Get v t p a b c := by
  refine ((theCtx F).c2_tt (n := MM) le_rfl _ p a).trans ?_
  --> ⊢ (if p < MM ∧ a < MM then TG v t p a b c else 0) = Get v t p a b c
  rw [← TG_eq hb hc, ite_eq_left_iff]; intro h; by_contra z; obtain ⟨x, y, -⟩ := TG_nz F ht (Ne.symm z); /-> h : ¬(p < MM ∧ a < MM);  z : ¬0 = TG v t p a b c;  x : p < MM;  y : a < MM  ⊢ False -/ exact h ⟨x, y⟩

lemma LT_eq {d} (hd : d < 2) : Gap.LT (c := theGap F hd) (cert F hd) = Low d := by
  have lin : ∀ t < 2, (S2 MM fun b c => I2 (tt MM ob fun p a => TG d (t + 2) p a b c) (tt MM ob fun p a => TG d (t + 4) p a b c)) = Lin d t :=
    fun t ht => S2_congr fun b hb c hc => by rw [I2_row F _ _ (by omega) hb hc]; /-> t : ℕ;  ht : t < 2;  b : ℕ;  hb : b < MM;  c : ℕ;  hc : c < MM  ⊢ ∑ k ∈ range (Rsize (t + 4) b c), Tv d (Fs (t + 4) 0 b c + k) * ((theCtx F).c2 (Tp (Fs (t + 4) 0 b c + k)) (Ta (Fs (t + 4) 0 b c + k))) (tt MM ob fun p a => TG d (t + 2) p a b c) = (fun b c o => ∑ k ∈ range (Rsize (t + 4) b c), Tv d (o + k) * Get d (t + 2) (Tp (o + k)) (Ta (o + k)) b c) b c (Fs (t + 4) 0 b c) -/ simp only [c2_row F d (t := t + 2) (by omega) hb hc]
  rw [Low, ← lin 0 two_pos, ← lin 1 one_lt_two, ← Quad_eq F _ _ (by omega) rfl, ← Quad_eq F _ _ (by omega) rfl, ← Sum1_eq F _ _ (by omega),
    show TG d (1 + 2) = TZ d 2 from (TZ_trial F 1 one_lt_two hd).2, ← S2, ← S2_ext (M0M F) fun q s h => by simp [Zterm, show Yq d q s = 0 from if_neg (by omega)]]
  unfold Gap.LT
  congr 1; congr 1
  swap
  · simp only [S2, mul_sum, ← sum_sub_distrib]; rfl
  congr 2; simp only [S2, mul_sum, ← sum_sub_distrib, ← sum_add_distrib]
  refine S2_congr (N := MM) fun q hq s hs => ?_
  --> q : ℕ;  hq : q < MM;  s : ℕ;  hs : s < MM
  --> ⊢ 2 * (I2 (tt (theGap F hd).M (theGap F hd).o fun p r => (cert F hd).z p q r s)) ((cert F hd).uo q s) - ((WW 1) ((cert F hd).uo q s)) ((cert F hd).uo q s) = 2 * (I2 (tt MM ob fun p a => TG d (0 + 2) p a q s)) (tt MM ob fun p a => TG d (0 + 4) p a q s) - ((WW 1) (tt MM ob fun p a => TG d 4 p a q s)) (tt MM ob fun p a => TG d 4 p a q s) + Zterm d q s
  change 2 * I2 (tt MM ob fun p r => TG d 2 p r q s) (_ + _) - WW 1 (_ + _) (_ + _) = _
  --> ⊢ 2 * (I2 (tt MM ob fun p r => TG d 2 p r q s)) ((tt MM ob fun p r => TG d 4 p r q s) + Yq d q s • ZF (Ymu q s)) - ((WW 1) ((tt MM ob fun p r => TG d 4 p r q s) + Yq d q s • ZF (Ymu q s))) ((tt MM ob fun p r => TG d 4 p r q s) + Yq d q s • ZF (Ymu q s)) = …
  by_cases h : q < M0 ∧ s < M0
  swap; /-> h : ¬(q < M0 ∧ s < M0) -/ simp [Zterm, Yq, h]
  --> h : q < M0 ∧ s < M0
  have hu := (F.2.2.2.2.2.2.2.2.2.2.2.2.2.2.2.2.2.2.2.2.2.1 q h.1 s h.2).1
  --> hu : Ymu q s < NZ
  have e1 : I2 (tt MM ob fun p r => TG d 2 p r q s) (ZF (Ymu q s)) = Zdot d 2 0 q s := by
    rw [tt_row F (by omega) hq hs, lc_left]; refine scongr fun k hk => congrArg _ ?_
    --> k : ℕ;  hk : k < Rsize 2 q s
    --> ⊢ (I2 ((tp (ob (Tp (Fs 2 0 q s + k)))) (ob (Ta (Fs 2 0 q s + k))))) (ZF (Ymu q s)) = Zo (Ymu q s) 0 (Tp (Fs 2 0 q s + k)) (Ta (Fs 2 0 q s + k))
    obtain ⟨a, b⟩ := row_lt F (by omega) hq hs k hk
    --> a : Tp (Fs 2 0 q s + k) < Tm 2;  b : Ta (Fs 2 0 q s + k) < Tm 2
    exact (wform_symm _ _ _).trans (ZF_ob F hu (k := 0) two_pos a b)
  have e2 : WW 1 (tt MM ob fun p r => TG d 4 p r q s) (ZF (Ymu q s)) = Zdot d 4 1 q s := by
    rw [tt_row F (by omega) hq hs, lc_left]; refine scongr fun k hk => congrArg _ ?_
    --> k : ℕ;  hk : k < Rsize 4 q s
    --> ⊢ ((WW 1) ((tp (ob (Tp (Fs 4 0 q s + k)))) (ob (Ta (Fs 4 0 q s + k))))) (ZF (Ymu q s)) = Zo (Ymu q s) 1 (Tp (Fs 4 0 q s + k)) (Ta (Fs 4 0 q s + k))
    obtain ⟨a, b⟩ := row_lt F (by omega) hq hs k hk
    --> a : Tp (Fs 4 0 q s + k) < Tm 4;  b : Ta (Fs 4 0 q s + k) < Tm 4
    exact (wform_symm _ _ _).trans (ZF_ob F hu (k := 1) one_lt_two a b)
  rw [bil_sq (WW 1) (wform_symm _)]
  --> ⊢ … - (((WW 1) …) … + 2 * ((WW 1) (tt MM ob fun p r => TG d 4 p r q s)) (Yq d q s • ZF (Ymu q s)) + ((WW 1) (Yq d q s • ZF (Ymu q s))) (Yq d q s • ZF (Ymu q s))) = …
  simp only [map_add, map_smul, LinearMap.smul_apply, smul_eq_mul, e1, e2, Zrr_eq F hu, Zterm, zero_add]; /-> ⊢ 2 * (… … + Yq d q s * Zdot d 2 0 q s) - (… + 2 * (Yq d q s * Zdot d 4 1 q s) + Yq d q s * (Yq d q s * Zrr (Ymu q s))) = 2 * (I2 (tt MM ob fun p r => TG d 2 p r q s)) … - ((WW 1) (tt MM ob fun p r => TG d 4 p r q s)) (tt MM ob fun p r => TG d 4 p r q s) + Yq d q s * (2 * Zdot d 2 0 q s - 2 * Zdot d 4 1 q s - Yq d q s * Zrr (Ymu q s)) -/ ring

lemma Zeta_eq (d) {t b c p r} (ht : t < 2) (hb : b < MM) (hc : c < MM) (hp : p < M0) (hr : r < M0) :
    zeta MM M0 ob UT (fun p a => TG d (t + 2) p a b c) ((tt MM ob fun p a => TG d (t + 4) p a b c) + if t = 0 then Yq d b c • ZF (Ymu b c) else 0) p r =
    Zeta d t b c (Ui p r) := by
  rw [zeta, if_pos ⟨hp, hr⟩, map_add, LinearMap.add_apply, ← sub_sub, Zeta]; congr 1; congr 1
  --> ⊢ (I2 (tt MM ob fun p a => TG d (t + 2) p a b c)) (tt M0 ob (UT p r)) = ∑ k ∈ range (Rsize (t + 2) b c), if Tp (Fs (t + 2) 0 b c + k) < M0 ∧ Ta (Fs (t + 2) 0 b c + k) < M0 then Tv d (Fs (t + 2) 0 b c + k) * Uc (Tp (Fs (t + 2) 0 b c + k)) (Ta (Fs (t + 2) 0 b c + k)) (Ui p r) else 0
  · refine (wform_symm _ _ _).trans ((I2_row F _ _ (by omega) hb hc).trans (scongr fun k _ => ?_))
    --> k : ℕ;  x✝ : k < Rsize (t + 2) b c
    --> ⊢ Tv d (Fs (t + 2) 0 b c + k) * ((theCtx F).c2 (Tp (Fs (t + 2) 0 b c + k)) (Ta (Fs (t + 2) 0 b c + k))) (tt M0 ob (UT p r)) = …
    erw [(theCtx F).c2_tt (M0M F)]; rw [mul_ite, mul_zero]; /-> ⊢ (if … then Tv d (Fs (t + 2) 0 b c + k) * UT p r (Tp (Fs (t + 2) 0 b c + k)) (Ta (Fs (t + 2) 0 b c + k)) else 0) = if Tp (Fs (t + 2) 0 b c + k) < M0 ∧ Ta (Fs (t + 2) 0 b c + k) < M0 then … else 0 -/ rfl
  --> ⊢ ((WW 1) …) (tt M0 ob (UT p r)) = ∑ k ∈ range (Rsize (t + 4) b c), Tv d (Fs (t + 4) 0 b c + k) * RU (Tp (Fs (t + 4) 0 b c + k)) (Ta (Fs (t + 4) 0 b c + k)) (Ui p r)
  · rw [tt_row F (by omega) hb hc, lc_left]; refine scongr fun k hk => congrArg _ ?_
    --> k : ℕ;  hk : k < Rsize (t + 4) b c
    --> ⊢ ((WW 1) ((tp (ob (Tp (Fs (t + 4) 0 b c + k)))) (ob (Ta (Fs (t + 4) 0 b c + k))))) (tt M0 ob (UT p r)) = …
    have := row_lt F (by omega) hb hc k hk; rw [Tm, if_neg (by omega)] at this
    --> this : Tp (Fs (t + 4) 0 b c + k) < M1 ∧ Ta (Fs (t + 4) 0 b c + k) < M1
    exact RU_eq F hp hr this.1 this.2
  --> ⊢ ((WW 1) (if t = 0 then Yq d b c • ZF (Ymu b c) else 0)) (tt M0 ob (UT p r)) = if t = 0 ∧ Yq d b c ≠ 0 then Yq d b c * ∑ k ∈ range (Un (Ui p r)), Uv (Ui p r) k * Zo (Ymu b c) 1 (Uia (Ui p r) k) (Uib (Ui p r) k) else 0
  · by_cases z : t = 0; swap; /-> z : ¬t = 0 -/ simp [z]
    --> z : t = 0
    by_cases y : Yq d b c = 0; /-> y : Yq d b c = 0 -/ simp [y]
    --> y : ¬Yq d b c = 0
    obtain ⟨h, -⟩ := ite_ne_right_iff.1 y
    --> h : b < M0 ∧ c < M0
    rw [if_pos z, if_pos ⟨z, y⟩, map_smul, LinearMap.smul_apply, smul_eq_mul, UT_eq F hp hr, lsum, lc_right]
    --> ⊢ Yq d b c * ∑ i ∈ range (Un (Ui p r)), ((WW 1) (ZF (Ymu b c))) ((tp (ob (Uia (Ui p r) i))) (ob (Uib (Ui p r) i))) * Uv (Ui p r) i = …
    refine congrArg _ (scongr fun k hk => ?_)
    --> k : ℕ;  hk : k < Un (Ui p r)
    --> ⊢ ((WW 1) (ZF (Ymu b c))) ((tp (ob (Uia (Ui p r) k))) (ob (Uib (Ui p r) k))) * Uv (Ui p r) k = …
    obtain ⟨x, y⟩ := F.2.2.2.2.2.2.2.2.2.2.2.2.2.1 p hp r hr k hk
    --> x : Uia (Ui p r) k < M0;  y : Uib (Ui p r) k < M0
    rw [mul_comm]; /-> ⊢ Uv (Ui p r) k * … = … -/ exact congrArg _ (ZF_ob F (F.2.2.2.2.2.2.2.2.2.2.2.2.2.2.2.2.2.2.2.2.2.1 b h.1 c h.2).1 (k := 1) one_lt_two (x.trans_le (M01 F)) (y.trans_le (M01 F)))

lemma Znorm_eq (d) {t} (ht : t < 2) : (S4 MM fun p r b c => Isl d p r b c * zeta MM M0 ob UT (fun p a => TG d (t + 2) p a b c)
    ((tt MM ob fun p a => TG d (t + 4) p a b c) + if t = 0 then Yq d b c • ZF (Ymu b c) else 0) p r ^ 2) = Znorm d t := by
  rw [S4_2]; refine S2_congr fun b hb c hc => ?_
  --> b : ℕ;  hb : b < MM;  c : ℕ;  hc : c < MM
  --> ⊢ (S2 MM fun p q => Isl d p q b c * zeta MM M0 ob UT (fun p a => TG d (t + 2) p a b c) … p q ^ 2) = if Tlen (t + 2) b c = 0 ∧ Tlen (t + 4) b c = 0 ∧ (M0 ≤ b ∨ M0 ≤ c) then 0 else ∑ p ∈ range M0, ∑ r ∈ range (Ul p), Isl d p r b c * Zeta d t b c (Ui p r) ^ 2
  rw [S2_ext (M0M F) fun p r h => by rw [zeta, if_neg (by omega)]; simp, S2_congr fun p hp r hr => by rw [Zeta_eq F d ht hb hc hp hr]]
  --> ⊢ (S2 M0 fun p r => …) = if Tlen (t + 2) b c = 0 ∧ Tlen (t + 4) b c = 0 ∧ (M0 ≤ b ∨ M0 ≤ c) then 0 else ∑ p ∈ range M0, ∑ r ∈ range (Ul p), Isl d p r b c * Zeta d t b c (Ui p r) ^ 2
  split_ifs with h
  --> h : Tlen (t + 2) b c = 0 ∧ Tlen (t + 4) b c = 0 ∧ (M0 ≤ b ∨ M0 ≤ c)
  --> ⊢ (S2 M0 fun p r => Isl d p r b c * Zeta d t b c (Ui p r) ^ 2) = 0
  · simp [S2, Zeta, Rsize, h.1, h.2.1, show Yq d b c = 0 from if_neg (by omega)]
  --> h : ¬(Tlen (t + 2) b c = 0 ∧ Tlen (t + 4) b c = 0 ∧ (M0 ≤ b ∨ M0 ≤ c))
  --> ⊢ (S2 M0 fun p r => Isl d p r b c * Zeta d t b c (Ui p r) ^ 2) = ∑ p ∈ range M0, ∑ r ∈ range (Ul p), Isl d p r b c * Zeta d t b c (Ui p r) ^ 2
  · exact scongr fun p hp => sum_ext (F.2.2.2.2.2.2.2.2.2.2.2.2.2.2.2.2.2.2.2.2.2.2.2.1.2.2 p hp).1 fun r hr k => by simp [Zeta, Uc, RU, ((F.2.2.2.2.2.2.2.2.2.2.2.2.2.2.2.2.2.2.2.2.2.2.2.1.2.2 p hp).2 r hr).resolve_left (by omega)]

lemma Res1_zero {d p q r s} (hd : d < 2) (hq : q < MM) (hr : r < MM) (hs : s < MM) (pq : p ≠ q) (rs : r ≠ s) (h : Act p q r s = 0) : Res1 d p q r s = 0 := by
  have k : ∀ k < Fn 2 r q s, ¬(Tp (Fs 2 r q s + k) = p ∨ p < Lev (Flev q r s) ∧ Ob p = Ob (Tp (Fs 2 r q s + k))) := fun k hk e => by
    --> k : ℕ;  hk : k < Fn 2 r q s
    --> e : Tp (Fs 2 r q s + k) = p ∨ p < Lev (Flev q r s) ∧ Ob p = Ob (Tp (Fs 2 r q s + k))  ⊢ False
    have := sum_eq_zero_iff.1 h k (mem_range.2 hk); rw [if_pos e] at this; /-> this : 1 = 0 -/ cases this
  have z2 : Get d 2 p r q s = 0 := by by_contra z; obtain ⟨-, i, a, b⟩ := Get_nz z; /-> z : ¬Get d 2 p r q s = 0;  i : ℕ;  a : i < Fn 2 r q s;  b : Tp (Fs 2 r q s + i) = p  ⊢ False -/ exact k i a (.inl b)
  have z4 : ∀ t < 2, Get d (4 * t) p r q s = 0 := fun t ht => by
    --> t : ℕ;  ht : t < 2  ⊢ Get d (4 * t) p r q s = 0
    by_contra z; obtain ⟨l, i, a, b⟩ := Get_nz z; have := (F.2.2.2.2.2.2.2.2.2.2.2.2.2.2.2.2.2.2.2.2.2.2.1 q hq s hs).1 t ht r l i a; rw [b] at this; /-> z : ¬Get d (4 * t) p r q s = 0;  l : r < Tlen (4 * t) q s;  i : ℕ;  a : i < Fn (4 * t) r q s;  b : Tp (Fs (4 * t) r q s + i) = p;  this : p = q ∨ r = s ∨ 0 < Act p q r s  ⊢ False -/ omega
  have z5 : Get d 5 p q r s = 0 := by
    by_contra z; obtain ⟨l, i, a, b⟩ := Get_nz z; have := (F.2.2.2.2.2.2.2.2.2.2.2.2.2.2.2.2.2.2.2.2.2.2.1 r hr s hs).2 q l i a; rw [b] at this; /-> z : ¬Get d 5 p q r s = 0;  l : q < Tlen 5 r s;  i : ℕ;  a : i < Fn 5 q r s;  b : Tp (Fs 5 q r s + i) = p;  this : 0 < Act p q r s  ⊢ False -/ omega
  have z6 : (if q < M0 ∧ s < M0 ∧ p < Zl (Ymu q s) ∧ r < Zl (Ymu q s) then Y0 d q s * Zo (Ymu q s) 0 p r else 0) = 0 := ite_eq_right_iff.2 fun ⟨a, b, c, e⟩ => by
    --> x✝ : q < M0 ∧ s < M0 ∧ p < Zl (Ymu q s) ∧ r < Zl (Ymu q s);  a : q < M0;  b : s < M0
    --> c : p < Zl (Ymu q s);  e : r < Zl (Ymu q s)  ⊢ Y0 d q s * Zo (Ymu q s) 0 p r = 0
    rcases ((F.2.2.2.2.2.2.2.2.2.2.2.2.2.2.2.2.2.2.2.2.2.1 q a s b).2.2 d hd).2 with y | y
    --> y : Y0 d q s = 0
    · simp [y]
    --> y : ∀ p < Zl (Ymu q s), ∀ r < Zl (Ymu q s), Ob p ≠ Ob r ∨ p = q ∨ r = s ∨ 0 < Act p q r s
    · have := y p c r e; /-> this : Ob p ≠ Ob r ∨ p = q ∨ r = s ∨ 0 < Act p q r s -/ rw [Zo, if_neg (by omega), mul_zero]
  simp only [Res1, z2, z4 0 two_pos, z4 1 one_lt_two, z5, z6]
  --> ⊢ 2 * ((if p < Lev (Flev q r s) then ∑ k ∈ range (Fn 2 r q s), if Ob p = Ob (Tp (Fs 2 r q s + k)) then Hk p (Tp (Fs 2 r q s + k)) * Tv d (Fs 2 r q s + k) else 0 else 0) + 0 + 0) + 0 - (Base * 0 + Gt d (Nv p q + Nv r s) * (0 + 0)) * 0.5 = 0
  rw [ite_eq_right_iff.2 fun l => sum_eq_zero fun i hi => if_neg fun e => k i (mem_range.1 hi) (.inr ⟨l, e⟩)]; /-> ⊢ 2 * (0 + 0 + 0) + 0 - (Base * 0 + Gt d (Nv p q + Nv r s) * (0 + 0)) * 0.5 = 0 -/ simp

lemma side_ok {d} (hd : d < 2) : ∃ y ∈ PS, Gap.Bnd (theCtx F) (GG d) y Eup := by
  obtain ⟨y, a, b, e, n⟩ := y_eq F (v := d) (by omega)
  --> y : SX;  a : y ∈ PS;  b : (theCtx F).co y = TZ d 0;  e : (En y) y - Eup * (I4 y) y = Ey d
  --> n : (I4 y) y = Sum1 3 d 0
  replace b : (theGap F hd).co y = TZ d 0 := b
  have m1 : 1 < MM := F.2.1.1.trans (M0M F)
  have sl := fun p q r s => F.2.2.2.2.2.2.2.2.2.2.2.2.2.2.2.2.1.2.1 d hd (Cv p + Cv q + Cv r + Cv s) (by
    --> p q r s : ℕ  ⊢ Cv p + Cv q + Cv r + Cv s < 101
    have : ∀ p, Cv p ≤ 25 := fun p => by unfold Cv Cw; /-> ⊢ (if Cl p = 0 then 0 else if Cl p = 1 then 1 else if Cl p = 2 then 5 else 25) ≤ 25 -/ split_ifs <;> omega
    linarith [this p, this q, this r, this s])
  --> sl : ∀ (p q r s : ℕ), 0 < Sl d (Cv p + Cv q + Cv r + Cv s)
  have Ty : Trial MM (TZ d 0) := (TZ_trial F 0 two_pos (by omega)).1
  refine ⟨y, a, Gap.side (c := theGap F hd) (cert F hd) a (b ▸ Ty.s) ?_ ?_ (fun C h z p q r s => ?_) fun C h z => ?_⟩
  --> ⊢ (theGap F hd).co y 0 1 0 1 + (cert F hd).z 0 1 0 1 = 1 / 2
  · rw [b]; /-> ⊢ TZ d 0 0 1 0 1 + (cert F hd).z 0 1 0 1 = 1 / 2 -/ exact (congrArg₂ _ (TG_eq m1 m1 _ _ _ _) (TG_eq m1 m1 _ _ _ _)).trans (F.2.2.2.2.2.2.2.2.2.2.2.2.2.2.2.2.2.2.2.2.2.2.2.2.1 d hd).1
  --> ⊢ (I4 y) y ≤ 4 * (cert F hd).z 0 1 0 1 ^ 2
  · rw [n]; refine (F.2.2.2.2.2.2.2.2.2.2.2.2.2.2.2.2.2.2.2.2.2.2.2.2.1 d hd).2.trans_eq ?_; rw [← TG_eq m1 m1]; /-> ⊢ 4 * TG d 2 0 0 1 1 ^ 2 = 4 * (cert F hd).z 0 1 0 1 ^ 2 -/ rfl
  --> C : T4;  h : Anti C;  z : C 0 1 0 1 = 0;  p q r s : ℕ
  --> ⊢ C p q r s = 0 ∨ GG d p q r s ≤ (theGap F hd).wt p q r s
  · exact (wt_ok F hd h p q r s).imp id fun k => le_trans (le_add_of_nonneg_right (sl p q r s).le) (k.2 z).2
  --> C : T4;  h : Anti C;  z : C 0 1 0 1 = 0
  --> ⊢ (En y) y - (theGap F hd).E * (I4 y) y ≤ 2 * Gap.LT (cert F hd) + S4 (theGap F hd).M fun p q r s => 2 * (Sy (-1) (Gap.tT (cert F hd)) p q r s * C p q r s) + -(4 * (theGap F hd).κ + (theGap F hd).E) * ((cert F hd).z p q r s * (2 * C p q r s + (cert F hd).z p q r s)) + ((theGap F hd).wt p q r s * C p q r s ^ 2 + -1 * (GG d p q r s * (C p q r s + (theGap F hd).co y p q r s + (cert F hd).z p q r s) ^ 2))
  rw [LT_eq, b]; refine e.trans_le ?_
  --> ⊢ Ey d ≤ 2 * Low d + S4 (theGap F hd).M fun p q r s => … + (… + -1 * (GG d p q r s * (C p q r s + TZ d 0 p q r s + (cert F hd).z p q r s) ^ 2))
  have z0 := Znorm_eq F d two_pos; have z1 := Znorm_eq F d one_lt_two
  --> z0 : (S4 MM fun p r b c => Isl d p r b c * zeta MM M0 ob UT (fun p a => TG d (0 + 2) p a b c) ((tt MM ob fun p a => TG d (0 + 4) p a b c) + if 0 = 0 then Yq d b c • ZF (Ymu b c) else 0) p r ^ 2) = Znorm d 0
  --> z1 : (S4 MM fun p r b c => Isl d p r b c * zeta MM M0 ob UT (fun p a => TG d (1 + 2) p a b c) ((tt MM ob fun p a => TG d (1 + 4) p a b c) + if 1 = 0 then Yq d b c • ZF (Ymu b c) else 0) p r ^ 2) = Znorm d 1
  rw [S4_b] at z0; rw [show TG d (1 + 2) = TZ d 2 from (TZ_trial F 1 one_lt_two hd).2] at z1
  --> z0 : (S4 MM fun p q r s => Isl d p r q s * zeta MM M0 ob UT (fun p a => TG d (0 + 2) p a q s) ((tt MM ob fun p a => TG d (0 + 4) p a q s) + if 0 = 0 then Yq d q s • ZF (Ymu q s) else 0) p r ^ 2) = Znorm d 0
  --> z1 : (S4 MM fun p r b c => Isl d p r b c * zeta MM M0 ob UT (fun p a => TZ d 2 p a b c) … p r ^ 2) = Znorm d 1
  simp only [one_ne_zero, if_true, if_false, add_zero, zero_add, Nat.reduceAdd, Isl, Isl0] at z0 z1
  --> z0 : (S4 MM fun p q r s => 1 / Sl d (Cv p + Cv r + Cv q + Cv s) * zeta MM M0 ob UT (fun p a => TG d 2 p a q s) ((tt MM ob fun p a => TG d 4 p a q s) + Yq d q s • ZF (Ymu q s)) p r ^ 2) = Znorm d 0
  --> z1 : (S4 MM fun p r b c => 1 / Sl d (Cv p + Cv r + Cv b + Cv c) * zeta MM M0 ob UT (fun p a => TZ d 2 p a b c) (tt MM ob fun p a => TG d 5 p a b c) p r ^ 2) = Znorm d 1
  rw [S4_congr fun p _ q _ r _ s _ => by rw [add_right_comm (Cv p) (Cv r)]] at z0
  --> z0 : (S4 MM fun p q r s => 1 / Sl d (Cv p + Cv q + Cv r + Cv s) * …) = Znorm d 0
  have P := pay (n := MM) (t := Gap.tT (c := theGap F hd) (cert F hd)) (X := fun p q r s => Base * TZ d 2 p q r s + GG d p q r s * (TZ d 0 p q r s + TZ d 2 p q r s))
    (ζ := fun p q r s => zeta MM M0 ob UT (fun p a => TG d 2 p a q s) ((tt MM ob fun p a => TG d 4 p a q s) + Yq d q s • ZF (Ymu q s)) p r)
    (ζ' := fun p q r s => zeta MM M0 ob UT (fun p a => TZ d 2 p a r s) (tt MM ob fun p a => TG d 5 p a r s) p q)
    h F.2.2.2.2.2.2.2.2.2.2.2.2.2.2.2.2.2.2.2.2.2.2.2.1.1 F.2.2.2.2.2.2.2.2.2.2.2.2.2.2.2.2.2.2.2.2.2.2.2.1.2.1 (fun p q r s => by
      --> p q r s : ℕ
      --> ⊢ Base * TZ d 2 r s p q + GG d r s p q * (TZ d 0 r s p q + TZ d 2 r s p q) = Base * TZ d 2 p q r s + GG d p q r s * (TZ d 0 p q r s + TZ d 2 p q r s)
      conv_rhs => rw [← Ty.f, ← show fl (TZ d 2) = TZ d 2 from (cert F hd).hz.f, GG, add_comm (Nv p q)]
      --> ⊢ … = Base * fl (TZ d 2) p q r s + Gl d (Nv r s + Nv p q) * (fl (TZ d 0) p q r s + fl (TZ d 2) p q r s)
      rfl) sl (fun p q r s => by congr 1; omega) (fun p q r s => by congr 1; omega) (Res d) fun p hp q hq r hr s hs pq rs => by
    --> p : ℕ;  hp : p < MM;  q : ℕ;  hq : q < MM;  r : ℕ;  hr : r < MM;  s : ℕ;  hs : s < MM;  pq : p ≠ q
    --> rs : r ≠ s
    --> ⊢ Gap.tT (cert F hd) p q r s = Res d p q r s + (Base * TZ d 2 p q r s + GG d p q r s * (TZ d 0 p q r s + TZ d 2 p q r s)) / 2 + (2 * zeta MM M0 ob UT (fun p a => TG d 2 p a q s) ((tt MM ob fun p a => TG d 4 p a q s) + Yq d q s • ZF (Ymu q s)) p r + zeta MM M0 ob UT (fun p a => TZ d 2 p a r s) (tt MM ob fun p a => TG d 5 p a r s) p q)
    rw [show Res d p q r s = Res1 d p q r s from ite_eq_right_iff.2 fun k => (Res1_zero F hd hq hr hs pq rs (by simp [Act, show Fn 2 r q s = 0 by omega])).symm]
    --> ⊢ Gap.tT (cert F hd) p q r s = Res1 d p q r s + … + …
    have : ∀ j x, (if Ob p = Ob j then Hk p j * x else 0) = Hk p j * x := fun j x => ite_eq_left_iff.2 fun k => by simp [Hk, k]
    simp only [Gap.tT, theGap, theCtx, cert, Res1, TZ, fibS F (t := 2) (by omega) hq hs, this, Gt, GG, ← TG_eq hq hs, ← TG_eq hr hs]; ring
  rw [z0, z1, show (S4 MM fun p q r s => Res d p q r s * _) = 1 / 4 * S2 MM (Rrow d) by
    rw [S4_3, S3_b, ← S2_mul]; refine S2_congr fun q hq s hs => ?_
    --> q : ℕ;  hq : q < MM;  s : ℕ;  hs : s < MM
    --> ⊢ ∑ r ∈ range MM, (fun p q r => ∑ p_1 ∈ range MM, Res d p_1 p r q * (1 / Sl d (Cv p_1 + Cv p + Cv r + Cv q) * Sy (-1) (Res d) p_1 p r q)) q s r = 1 / 4 * Rrow d q s
    rw [Rrow, ← sum_ext (n := MM) (F.2.2.2.2.2.2.2.2.2.2.2.2.2.2.2.2.2.2.1 2 (by omega) q hq s hs).1 fun a _ k => by simp [Fn, not_lt.2 k], mul_sum]
    --> ⊢ … = ∑ i ∈ range MM, 1 / 4 * if Fn 2 i q s = 0 then 0 else ∑ p ∈ range MM, if Act p q i s = 0 then 0 else Rterm d p q i s
    refine scongr fun r hr => ?_
    --> r : ℕ;  hr : r < MM
    --> ⊢ … = 1 / 4 * if Fn 2 r q s = 0 then 0 else ∑ p ∈ range MM, if Act p q r s = 0 then 0 else Rterm d p q r s
    split_ifs with k; /-> k : Fn 2 r q s = 0  ⊢ … = 1 / 4 * 0 -/ simp [Res, k]
    --> k : ¬Fn 2 r q s = 0
    --> ⊢ (fun p q r => ∑ p_1 ∈ range MM, Res d p_1 p r q * (1 / Sl d (Cv p_1 + Cv p + Cv r + Cv q) * Sy (-1) (Res d) p_1 p r q)) q s r = 1 / 4 * ∑ p ∈ range MM, if Act p q r s = 0 then 0 else Rterm d p q r s
    rw [mul_sum]; refine scongr fun p hp => ?_
    --> p : ℕ;  hp : p < MM
    --> ⊢ Res d p q r s * (1 / Sl d (Cv p + Cv q + Cv r + Cv s) * Sy (-1) (Res d) p q r s) = 1 / 4 * …
    split_ifs with k
    --> k : Act p q r s = 0
    --> ⊢ Res d p q r s * (1 / Sl d (Cv p + Cv q + Cv r + Cv s) * Sy (-1) (Res d) p q r s) = 1 / 4 * 0
    · rw [show Res d p q r s = 0 from ite_eq_left_iff.2 fun e => Res1_zero F hd hq hr hs (by omega) (by omega) k]; /-> ⊢ 0 * (1 / Sl d (Cv p + Cv q + Cv r + Cv s) * Sy (-1) (Res d) p q r s) = 1 / 4 * 0 -/ simp
    --> k : ¬Act p q r s = 0
    --> ⊢ Res d p q r s * (1 / Sl d (Cv p + Cv q + Cv r + Cv s) * Sy (-1) (Res d) p q r s) = 1 / 4 * Rterm d p q r s
    · simp only [Rterm, Sy, Isl, Isl0]; ring] at P
  --> P : (2 * S4 MM fun p q r s => (Base * TZ d 2 p q r s + GG d p q r s * (TZ d 0 p q r s + TZ d 2 p q r s)) * C p q r s) ≤ ((2 * S4 MM fun p q r s => Sy (-1) (Gap.tT (cert F hd)) p q r s * C p q r s) + S4 MM fun p q r s => Sl d (Cv p + Cv q + Cv r + Cv s) * C p q r s ^ 2) + 2 / (1 - Phi) * (1 / 4 * S2 MM (Rrow d)) + 4 / Phi * (6 * Znorm d 0 + 3 * Znorm d 1)
  have D : ∀ t < 6, (S4 MM fun p q r s => TZ d t p q r s * ((if t = 2 then Base * TZ d 2 p q r s else 0) + GG d p q r s * (TZ d 0 p q r s + TZ d 2 p q r s))) = Diag d t :=
    fun t ht => by
      --> t : ℕ;  ht : t < 6
      --> ⊢ (S4 MM fun p q r s => TZ d t p q r s * ((if t = 2 then Base * TZ d 2 p q r s else 0) + GG d p q r s * (TZ d 0 p q r s + TZ d 2 p q r s))) = Diag d t
      rw [S4_b, S4_2]; refine S2_congr fun q hq s hs => (rowS F ht hq hs d _).trans ?_
      --> q : ℕ;  hq : q < MM;  s : ℕ;  hs : s < MM  ⊢ (long)
      simp only [TZ, TG_eq hq hs]; rfl
  have L := S4_le (N := MM) (f := fun p q r s => 2 * (Sy (-1) (Gap.tT (c := theGap F hd) (cert F hd)) p q r s * C p q r s) + Sl d (Cv p + Cv q + Cv r + Cv s) * C p q r s ^ 2 +
      -2 * ((Base * TZ d 2 p q r s + GG d p q r s * (TZ d 0 p q r s + TZ d 2 p q r s)) * C p q r s) +
      -1 * (TZ d 0 p q r s * (0 + GG d p q r s * (TZ d 0 p q r s + TZ d 2 p q r s))) +
      -1 * (TZ d 2 p q r s * (Base * TZ d 2 p q r s + GG d p q r s * (TZ d 0 p q r s + TZ d 2 p q r s))))
    (g := fun p q r s => (2 * (Sy (-1) (Gap.tT (c := theGap F hd) (cert F hd)) p q r s * C p q r s) + -Base * (TZ d 2 p q r s * (2 * C p q r s + TZ d 2 p q r s))) +
      (wtT d p q r s * C p q r s ^ 2 + -1 * (GG d p q r s * (C p q r s + TZ d 0 p q r s + TZ d 2 p q r s) ^ 2))) fun p q r s => by
    --> p q r s : ℕ  ⊢ (long)
    rcases wt_ok F hd h p q r s with k | k
    --> k : C p q r s = 0  ⊢ (long)
    · rw [k]; linarith
    --> k : -100 ≤ wtT d p q r s ∧ (C 0 1 0 1 = 0 → 1 / 10 ≤ wtT d p q r s ∧ Gl d (Nv p q + Nv r s) + Sl d (Cv p + Cv q + Cv r + Cv s) ≤ wtT d p q r s)
    --> ⊢ (long)
    · unfold GG; linarith [mul_le_mul_of_nonneg_right (k.2 z).2 (sq_nonneg (C p q r s))]
  refine le_trans ?_ (add_le_add le_rfl L)
  --> ⊢ Ey d ≤ 2 * Low d + S4 MM fun p q r s => … + Sl d (Cv p + Cv q + Cv r + Cv s) * C p q r s ^ 2 + -2 * ((Base * TZ d 2 p q r s + GG d p q r s * (TZ d 0 p q r s + TZ d 2 p q r s)) * C p q r s) + -1 * (TZ d 0 p q r s * (0 + GG d p q r s * (TZ d 0 p q r s + TZ d 2 p q r s))) + -1 * (TZ d 2 p q r s * (Base * TZ d 2 p q r s + GG d p q r s * (TZ d 0 p q r s + TZ d 2 p q r s)))
  have D0 := D 0 (by omega); have D2 := D 2 (by omega); have M := F.2.2.2.2.2.2.2.2.2.2.2.2.2.2.2.2.2.2.2.2.2.2.2.2.2.1 d hd
  --> D0 : (S4 MM fun p q r s => TZ d 0 p q r s * ((if 0 = 2 then Base * TZ d 2 p q r s else 0) + GG d p q r s * (TZ d 0 p q r s + TZ d 2 p q r s))) = Diag d 0
  --> D2 : (S4 MM fun p q r s => TZ d 2 p q r s * ((if 2 = 2 then Base * TZ d 2 p q r s else 0) + GG d p q r s * (TZ d 0 p q r s + TZ d 2 p q r s))) = Diag d 2
  --> M : 0 ≤ Margin d
  simp +decide only [↓reduceIte] at D0 D2
  --> D0 : (S4 MM fun p q r s => TZ d 0 p q r s * (0 + GG d p q r s * (TZ d 0 p q r s + TZ d 2 p q r s))) = Diag d 0
  --> D2 : (S4 MM fun p q r s => TZ d 2 p q r s * (Base * TZ d 2 p q r s + …)) = Diag d 2
  simp only [S4_add, S4_mul]; rw [D0, D2]; rw [Margin, ← S2] at M
  --> M : 0 ≤ 2 * Low d - Ey d - (Diag d 0 + Diag d 2) - S2 MM (Rrow d) / 2 / (1 - Phi) - 4 * (6 * Znorm d 0 + 3 * Znorm d 1) / Phi
  --> ⊢ Ey d ≤ 2 * Low d + ((((2 * S4 MM fun p q r s => … * C p q r s) + S4 MM fun p q r s => …) + -2 * S4 MM fun p q r s => … * C p q r s) + -1 * Diag d 0 + -1 * Diag d 2)
  linear_combination M + P
end
def WL (n : ℕ) (C : T4) (k l : ℕ) : ℝ := S4 n fun p q r s => (if Nv p q = k ∧ Nv r s = l then 1 else 0) * C p q r s ^ 2
lemma WL_nonneg (n C k l) : 0 ≤ WL n C k l := by unfold WL S4; /-> ⊢ 0 ≤ ∑ p ∈ range n, ∑ q ∈ range n, ∑ r ∈ range n, ∑ s ∈ range n, (fun p q r s => (if Nv p q = k ∧ Nv r s = l then 1 else 0) * C p q r s ^ 2) p q r s -/ positivity
lemma WL_fl (n C k l) : WL n (fl C) k l = WL n C l k := by rw [WL, S4_f]; /-> ⊢ (S4 n fun p q r s => (if Nv r s = k ∧ Nv p q = l then 1 else 0) * fl C r s p q ^ 2) = WL n C l k -/ simp only [fl, WL, and_comm]
lemma WL_sum (n C) (g : ℕ → ℕ → ℝ) : (S4 n fun p q r s => g (Nv p q) (Nv r s) * C p q r s ^ 2) =
    g 0 0 * WL n C 0 0 + g 0 1 * WL n C 0 1 + g 0 3 * WL n C 0 3 + g 1 0 * WL n C 1 0 + g 1 1 * WL n C 1 1 + g 1 3 * WL n C 1 3 +
    g 3 0 * WL n C 3 0 + g 3 1 * WL n C 3 1 + g 3 3 * WL n C 3 3 := by
  simp only [WL, ← S4_mul, ← S4_add]; congr 1; ext p q r s
  --> p q r s : ℕ  ⊢ (long)
  have : ∀ p q, Nv p q = 0 ∨ Nv p q = 1 ∨ Nv p q = 3 := fun p q => by unfold Nv; /-> ⊢ (if p < 2 ∧ q < 2 then 0 else if p < 2 ∨ q < 2 then 1 else 3) = 0 ∨ (if p < 2 ∧ q < 2 then 0 else if p < 2 ∨ q < 2 then 1 else 3) = 1 ∨ (if p < 2 ∧ q < 2 then 0 else if p < 2 ∨ q < 2 then 1 else 3) = 3 -/ split_ifs <;> simp
  rcases this p q with h | h | h <;> rcases this r s with k | k | k <;> simp [h, k]
lemma sum2 (n) (f : ℕ → ℝ) : ∑ i ∈ range (n + 2), f i = f 0 + f 1 + ∑ i ∈ range n, f (i + 2) := by
  rw [sum_range_succ', sum_range_succ']; ring
lemma cs_sum {ι : Type} (n : ℕ) (s : Finset ι) (f : ℕ → ι → ℝ) (g : ι → ℝ) :
    ∑ a ∈ range n, (∑ x ∈ s, f a x * g x) ^ 2 ≤ (∑ a ∈ range n, ∑ x ∈ s, f a x ^ 2) * ∑ x ∈ s, g x ^ 2 := by
  rw [sum_mul]; /-> ⊢ ∑ a ∈ range n, (∑ x ∈ s, f a x * g x) ^ 2 ≤ ∑ i ∈ range n, (∑ x ∈ s, f i x ^ 2) * ∑ x ∈ s, g x ^ 2 -/ exact sle fun _ _ => sum_mul_sq_le_sq_mul_sq _ _ _

lemma young3 {l m : ℝ} (hl : 0 < l) (hm : 0 < m) {n : ℕ} (x : ℕ → ℝ) {y u : ℕ → ℝ} {Y U : ℝ} (hy : ∑ a ∈ range n, y a ^ 2 ≤ Y)
    (hu : ∑ a ∈ range n, u a ^ 2 ≤ U) : ∑ a ∈ range n, (x a + y a - u a) ^ 2 ∈ Set.Icc ((1 - l - m) * ∑ a ∈ range n, x a ^ 2 - 1 / l * Y - 1 / m * U)
      ((1 + l + m) * ∑ a ∈ range n, x a ^ 2 + (3 / 2 + 1 / l) * Y + (3 + 1 / m) * U) := by
  have yg : ∀ l > (0 : ℝ), ∀ x y, 2 * x * y ≤ l * x ^ 2 + 1 / l * y ^ 2 := fun l hl x y => by field_simp; /-> hl✝ : 0 < l✝;  hy : ∑ a ∈ range n, y✝ a ^ 2 ≤ Y;  hl : l > 0;  x y : ℝ  ⊢ 2 * x * y * l ≤ x ^ 2 * l ^ 2 + y ^ 2 -/ nlinarith [sq_nonneg (l * x - y)]
  constructor
  --> ⊢ (1 - l - m) * ∑ a ∈ range n, x a ^ 2 - 1 / l * Y - 1 / m * U ≤ ∑ a ∈ range n, (x a + y a - u a) ^ 2
  · grw [← hy, ← hu]; simp only [mul_sum, ← sum_sub_distrib]
    --> ⊢ ∑ x_1 ∈ range n, ((1 - l - m) * x x_1 ^ 2 - 1 / l * y x_1 ^ 2 - 1 / m * u x_1 ^ 2) ≤ …
    exact sle fun a _ => by linarith [yg l hl (x a) (-y a), yg m hm (x a) (u a), sq_nonneg (y a - u a)]
  --> ⊢ … ≤ … + (3 + 1 / m) * U
  · grw [← hy, ← hu]; simp only [mul_sum, ← sum_add_distrib]
    --> ⊢ … ≤ ∑ x_1 ∈ range n, ((1 + l + m) * x x_1 ^ 2 + (3 / 2 + 1 / l) * y x_1 ^ 2 + (3 + 1 / m) * u x_1 ^ 2)
    exact sle fun a _ => by linarith [yg l hl (x a) (y a), yg m hm (x a) (-u a), sq_nonneg (y a + 2 * u a)]

lemma spin_half (n : ℕ) {C : T4} (h : Anti C) : ∃ A0 A1 B0 B1 D E F : ℝ, 2 * A0 = WL (n + 2) C 0 0 ∧ 2 * A1 = WL (n + 2) C 0 1 + WL (n + 2) C 0 3 ∧
    2 * B0 = WL (n + 2) C 1 0 ∧ 2 * B1 = WL (n + 2) C 1 1 + WL (n + 2) C 1 3 ∧ D = WL (n + 2) C 3 0 + WL (n + 2) C 3 1 + WL (n + 2) C 3 3 ∧
    E = D + 8 * WL (n + 2) C 3 1 ∧ F = B0 + B1 - 4 / 9 * WL (n + 2) C 1 1 ∧
    ∀ l > 0, ∀ m > 0, (S2 (n + 2) fun p q => GN (n + 2) C p q ^ 2) - 2 * (A0 + A1) * (A0 + A1 + (B0 + B1)) ∈
      Set.Icc ((B0 + B1) ^ 2 / 2 + 2 * ((1 - l - m) * (A0 * B0) - 1 / l * (A1 * B1) - 1 / m * (E * F)))
        ((B0 + B1) ^ 2 + (B0 + B1 + D) ^ 2 + 2 * ((1 + l + m) * (A0 * B0) + (3 / 2 + 1 / l) * (A1 * B1) + (3 + 1 / m) * (E * F))) := by
  let X := range (n + 2) ×ˢ range (n + 2)
  let X' := X.filter fun x => Nv x.1 x.2 ≠ 0
  let X1 := X.filter fun x => Nv x.1 x.2 = 1
  let R := fun (Y : Finset (ℕ × ℕ)) p q => ∑ x ∈ Y, C p q x.1 x.2 ^ 2
  let B := fun Y o => ∑ a ∈ range n, R Y (a + 2) o
  let D := fun Y => ∑ a ∈ range n, ∑ b ∈ range n, R Y (a + 2) (b + 2)
  have z : ∀ p r s, C p p r s = 0 := fun p r s => by linarith [h.a p p r s]
  have z' : ∀ p q r, C p q r r = 0 := fun p q r => by linarith [h.c p q r r]
  have a10 := h.a 0 1
  --> a10 : ∀ (r s : ℕ), C 1 0 r s = -C 0 1 r s
  have a0 := fun a => h.a (a + 2) 0
  --> a0 : ∀ (a r s : ℕ), C 0 (a + 2) r s = -C (a + 2) 0 r s
  have a1 := fun a => h.a (a + 2) 1
  --> a1 : ∀ (a r s : ℕ), C 1 (a + 2) r s = -C (a + 2) 1 r s
  have W : ∀ (f : ℕ → ℝ) (P : ℕ → Prop) [DecidablePred P], (S4 (n + 2) fun p q r s => (if P (Nv r s) then f (Nv p q) else 0) * C p q r s ^ 2) =
      let Y := X.filter fun x => P (Nv x.1 x.2); 2 * f 0 * R Y 0 1 + 2 * f 1 * (B Y 0 + B Y 1) + f 3 * D Y := fun f P _ => by
    --> f : ℕ → ℝ;  P : ℕ → Prop;  x✝ : DecidablePred P
    --> ⊢ (S4 (n + 2) fun p q r s => (if P (Nv r s) then f (Nv p q) else 0) * C p q r s ^ 2) = let Y := {x ∈ X | P (Nv x.1 x.2)}; 2 * f 0 * R Y 0 1 + 2 * f 1 * (B Y 0 + B Y 1) + f 3 * D Y
    trans S2 (n + 2) fun p q => f (Nv p q) * R (X.filter fun x => P (Nv x.1 x.2)) p q
    --> ⊢ … = S2 (n + 2) fun p q => f (Nv p q) * R ({x ∈ X | P (Nv x.1 x.2)}) p q
    · exact S2_congr fun p _ q _ => by simp [R, sum_filter, X, sum_product, mul_sum]
    --> ⊢ (S2 (n + 2) fun p q => f (Nv p q) * R ({x ∈ X | P (Nv x.1 x.2)}) p q) = …
    generalize (X.filter fun x => P (Nv x.1 x.2)) = Y
    --> Y : Finset (ℕ × ℕ)  ⊢ (S2 (n + 2) fun p q => f (Nv p q) * R Y p q) = let Y := Y; …
    simp only [S2, sum2, R, B, D, z, a10, a0, a1]; simp [Nv, sum_add_distrib, ← mul_sum]; ring
  have w := fun k (P : ℕ → Prop) (_ : DecidablePred P) => (W (fun j => if j = k then 1 else 0) P).symm.trans
    (WL_sum (n + 2) C fun j l => if P l then if j = k then 1 else 0 else 0)
  have w0 := w 0 (fun _ => True) inferInstance; have w1 := w 1 (fun _ => True) inferInstance; have w3 := w 3 (fun _ => True) inferInstance
  have v0 := w 0 (· ≠ 0) inferInstance; have v1 := w 1 (· ≠ 0) inferInstance
  have u1 := w 1 (· = 1) inferInstance; have u3 := w 3 (· = 1) inferInstance
  simp +decide only [filter_true, ↓reduceIte] at w0 w1 w3 v0 v1 u1 u3
  --> w0 : 2 * 1 * R X 0 1 + 2 * 0 * (B X 0 + B X 1) + 0 * D X = 1 * WL (n + 2) C 0 0 + 1 * WL (n + 2) C 0 1 + 1 * WL (n + 2) C 0 3 + 0 * WL (n + 2) C 1 0 + 0 * WL (n + 2) C 1 1 + 0 * WL (n + 2) C 1 3 + 0 * WL (n + 2) C 3 0 + 0 * WL (n + 2) C 3 1 + 0 * WL (n + 2) C 3 3
  --> w1 : 2 * 0 * R X 0 1 + 2 * 1 * (B X 0 + B X 1) + 0 * D X = 0 * WL (n + 2) C 0 0 + 0 * WL (n + 2) C 0 1 + 0 * WL (n + 2) C 0 3 + 1 * WL (n + 2) C 1 0 + 1 * WL (n + 2) C 1 1 + 1 * WL (n + 2) C 1 3 + 0 * WL (n + 2) C 3 0 + 0 * WL (n + 2) C 3 1 + 0 * WL (n + 2) C 3 3
  --> w3 : 2 * 0 * R X 0 1 + 2 * 0 * (B X 0 + B X 1) + 1 * D X = 0 * WL (n + 2) C 0 0 + 0 * WL (n + 2) C 0 1 + 0 * WL (n + 2) C 0 3 + 0 * WL (n + 2) C 1 0 + 0 * WL (n + 2) C 1 1 + 0 * WL (n + 2) C 1 3 + 1 * WL (n + 2) C 3 0 + 1 * WL (n + 2) C 3 1 + 1 * WL (n + 2) C 3 3
  --> v0 : 2 * 1 * R ({x ∈ X | Nv x.1 x.2 ≠ 0}) 0 1 + 2 * 0 * (B ({x ∈ X | Nv x.1 x.2 ≠ 0}) 0 + B ({x ∈ X | Nv x.1 x.2 ≠ 0}) 1) + 0 * D ({x ∈ X | Nv x.1 x.2 ≠ 0}) = 0 * WL (n + 2) C 0 0 + 1 * WL (n + 2) C 0 1 + 1 * WL (n + 2) C 0 3 + 0 * WL (n + 2) C 1 0 + 0 * WL (n + 2) C 1 1 + 0 * WL (n + 2) C 1 3 + 0 * WL (n + 2) C 3 0 + 0 * WL (n + 2) C 3 1 + 0 * WL (n + 2) C 3 3
  --> v1 : 2 * 0 * R ({x ∈ X | Nv x.1 x.2 ≠ 0}) 0 1 + 2 * 1 * (B ({x ∈ X | Nv x.1 x.2 ≠ 0}) 0 + B ({x ∈ X | Nv x.1 x.2 ≠ 0}) 1) + 0 * D ({x ∈ X | Nv x.1 x.2 ≠ 0}) = 0 * WL (n + 2) C 0 0 + 0 * WL (n + 2) C 0 1 + 0 * WL (n + 2) C 0 3 + 0 * WL (n + 2) C 1 0 + 1 * WL (n + 2) C 1 1 + 1 * WL (n + 2) C 1 3 + 0 * WL (n + 2) C 3 0 + 0 * WL (n + 2) C 3 1 + 0 * WL (n + 2) C 3 3
  --> u1 : 2 * 0 * R ({x ∈ X | Nv x.1 x.2 = 1}) 0 1 + 2 * 1 * (B ({x ∈ X | Nv x.1 x.2 = 1}) 0 + B ({x ∈ X | Nv x.1 x.2 = 1}) 1) + 0 * D ({x ∈ X | Nv x.1 x.2 = 1}) = 0 * WL (n + 2) C 0 0 + 0 * WL (n + 2) C 0 1 + 0 * WL (n + 2) C 0 3 + 0 * WL (n + 2) C 1 0 + 1 * WL (n + 2) C 1 1 + 0 * WL (n + 2) C 1 3 + 0 * WL (n + 2) C 3 0 + 0 * WL (n + 2) C 3 1 + 0 * WL (n + 2) C 3 3
  --> u3 : 2 * 0 * R ({x ∈ X | Nv x.1 x.2 = 1}) 0 1 + 2 * 0 * (B ({x ∈ X | Nv x.1 x.2 = 1}) 0 + B ({x ∈ X | Nv x.1 x.2 = 1}) 1) + 1 * D ({x ∈ X | Nv x.1 x.2 = 1}) = 0 * WL (n + 2) C 0 0 + 0 * WL (n + 2) C 0 1 + 0 * WL (n + 2) C 0 3 + 0 * WL (n + 2) C 1 0 + 0 * WL (n + 2) C 1 1 + 0 * WL (n + 2) C 1 3 + 0 * WL (n + 2) C 3 0 + 1 * WL (n + 2) C 3 1 + 0 * WL (n + 2) C 3 3
  refine ⟨R X 0 1 - R X' 0 1, R X' 0 1, B X 0 + B X 1 - (B X' 0 + B X' 1), B X' 0 + B X' 1, D X,
    D X + 8 * D X1, B X 0 + B X 1 - 8 / 9 * (B X1 0 + B X1 1), by linear_combination w0 - v0, by linear_combination v0,
    by linear_combination w1 - v1, by linear_combination v1, by linear_combination w3, by linear_combination 8 * u3, by linear_combination -4 / 9 * u1,
    fun l hl m hm => ?_⟩
  --> l : ℝ;  hl : l > 0;  m : ℝ;  hm : m > 0  ⊢ (long)
  clear W w w0 w1 w3 v0 v1 u1 u3
  simp only [sub_add_cancel]
  have sp : ∀ p q p' q', ∑ x ∈ X, C p q x.1 x.2 * C p' q' x.1 x.2 = 2 * C p q 0 1 * C p' q' 0 1 + ∑ x ∈ X', C p q x.1 x.2 * C p' q' x.1 x.2 := fun p q p' q' => by
    --> p q p' q' : ℕ
    --> ⊢ ∑ x ∈ X, C p q x.1 x.2 * C p' q' x.1 x.2 = 2 * C p q 0 1 * C p' q' 0 1 + ∑ x ∈ X', C p q x.1 x.2 * C p' q' x.1 x.2
    simp only [X', X, sum_filter, sum_product, sum2, z', h.c _ _ 0 1]; simp [Nv]; ring
  have G : ∀ p p', GN (n + 2) C p p' = ∑ q ∈ range (n + 2), ∑ x ∈ X, C p q x.1 x.2 * C p' q x.1 x.2 := fun p p' => by simp only [X, sum_product, GN, S3]
  have sy : ∀ p q, GN (n + 2) C p q = GN (n + 2) C q p := fun p q => by simp only [G, mul_comm]
  have g0 : GN (n + 2) C 0 0 = R X 0 1 + B X 0 := by simp only [G, sum2, z, a0]; /-> ⊢ ∑ x ∈ X, 0 * 0 + ∑ x ∈ X, C 0 1 x.1 x.2 * C 0 1 x.1 x.2 + ∑ x ∈ range n, ∑ x_1 ∈ X, -C (x + 2) 0 x_1.1 x_1.2 * -C (x + 2) 0 x_1.1 x_1.2 = R X 0 1 + B X 0 -/ simp [R, B, sq]
  have g1 : GN (n + 2) C 1 1 = R X 0 1 + B X 1 := by simp only [G, sum2, z, a1, a10]; /-> ⊢ ∑ x ∈ X, -C 0 1 x.1 x.2 * -C 0 1 x.1 x.2 + ∑ x ∈ X, 0 * 0 + ∑ x ∈ range n, ∑ x_1 ∈ X, -C (x + 2) 1 x_1.1 x_1.2 * -C (x + 2) 1 x_1.1 x_1.2 = R X 0 1 + B X 1 -/ simp [R, B, sq]
  have g2 : GN (n + 2) C 0 1 ^ 2 ≤ B X 0 * B X 1 := by
    simp only [G, sum2, z, a0, a1]
    --> ⊢ (∑ x ∈ X, 0 * C 1 0 x.1 x.2 + ∑ x ∈ X, C 0 1 x.1 x.2 * 0 + ∑ x ∈ range n, ∑ x_1 ∈ X, -C (x + 2) 0 x_1.1 x_1.2 * -C (x + 2) 1 x_1.1 x_1.2) ^ 2 ≤ B X 0 * B X 1
    simpa [sum_product] using sum_mul_sq_le_sq_mul_sq (range n ×ˢ X) (fun x => C (x.1 + 2) 0 x.2.1 x.2.2) fun x => C (x.1 + 2) 1 x.2.1 x.2.2
  have g3 : ∑ a ∈ range n, ∑ b ∈ range n, GN (n + 2) C (a + 2) (b + 2) ^ 2 ≤ (B X 0 + B X 1 + D X) ^ 2 := by
    simp only [B, D, ← sum_add_distrib, ← sum2 n (R X _)]; rw [sq (Finset.sum _ _), sum_mul_sum]
    --> ⊢ … ≤ ∑ i ∈ range n, ∑ j ∈ range n, (∑ i_1 ∈ range (n + 2), R X (i + 2) i_1) * ∑ i ∈ range (n + 2), R X (j + 2) i
    refine S2_le fun a _ b _ => ?_
    --> a : ℕ;  x✝¹ : a < n;  b : ℕ;  x✝ : b < n
    --> ⊢ GN (n + 2) C (a + 2) (b + 2) ^ 2 ≤ (∑ i ∈ range (n + 2), R X (a + 2) i) * ∑ i ∈ range (n + 2), R X (b + 2) i
    simp only [G, R, ← sum_product']; /-> ⊢ (∑ x ∈ range (n + 2) ×ˢ X, C (a + 2) x.1 x.2.1 x.2.2 * C (b + 2) x.1 x.2.1 x.2.2) ^ 2 ≤ (∑ x ∈ range (n + 2) ×ˢ X, C (a + 2) x.1 x.2.1 x.2.2 ^ 2) * ∑ x ∈ range (n + 2) ×ˢ X, C (b + 2) x.1 x.2.1 x.2.2 ^ 2 -/ exact sum_mul_sq_le_sq_mul_sq _ _ _
  have g4 : ∀ o o' (σ : ℝ), σ ^ 2 = 1 → (∀ a, GN (n + 2) C (a + 2) o' = σ * ∑ x ∈ X, C (a + 2) o x.1 x.2 * C 0 1 x.1 x.2 -
      ∑ b ∈ range n, ∑ x ∈ X, C (a + 2) (b + 2) x.1 x.2 * C (b + 2) o' x.1 x.2) → ∑ a ∈ range n, GN (n + 2) C (a + 2) o' ^ 2 ∈
      Set.Icc ((1 - l - m) * ((R X 0 1 - R X' 0 1) * (B X o - B X' o)) - 1 / l * (B X' o * R X' 0 1) - 1 / m * ((D X + 8 * D X1) * (B X o' - 8 / 9 * B X1 o')))
        ((1 + l + m) * ((R X 0 1 - R X' 0 1) * (B X o - B X' o)) + (3 / 2 + 1 / l) * (B X' o * R X' 0 1) + (3 + 1 / m) * ((D X + 8 * D X1) * (B X o' - 8 / 9 * B X1 o'))) := by
    intro o o' σ hσ e
    --> o o' : ℕ;  σ : ℝ;  hσ : σ ^ 2 = 1
    --> e : ∀ (a : ℕ), GN (n + 2) C (a + 2) o' = σ * ∑ x ∈ X, C (a + 2) o x.1 x.2 * C 0 1 x.1 x.2 - ∑ b ∈ range n, ∑ x ∈ X, C (a + 2) (b + 2) x.1 x.2 * C (b + 2) o' x.1 x.2
    have c0 : (R X 0 1 - R X' 0 1) * (B X o - B X' o) = ∑ a ∈ range n, (σ * (2 * C (a + 2) o 0 1 * C 0 1 0 1)) ^ 2 := by
      simp only [mul_pow σ, hσ]; simp only [B, R, sq, sp, add_sub_cancel_right]
      --> ⊢ 2 * C 0 1 0 1 * C 0 1 0 1 * (∑ x ∈ range n, (2 * C (x + 2) o 0 1 * C (x + 2) o 0 1 + ∑ x_1 ∈ X', C (x + 2) o x_1.1 x_1.2 * C (x + 2) o x_1.1 x_1.2) - ∑ x ∈ range n, ∑ x_1 ∈ X', C (x + 2) o x_1.1 x_1.2 * C (x + 2) o x_1.1 x_1.2) = ∑ x ∈ range n, 1 * (2 * C (x + 2) o 0 1 * C 0 1 0 1 * (2 * C (x + 2) o 0 1 * C 0 1 0 1))
      rw [← sum_sub_distrib, mul_sum]; /-> ⊢ ∑ i ∈ range n, 2 * C 0 1 0 1 * C 0 1 0 1 * (2 * C (i + 2) o 0 1 * C (i + 2) o 0 1 + ∑ x ∈ X', C (i + 2) o x.1 x.2 * C (i + 2) o x.1 x.2 - ∑ x ∈ X', C (i + 2) o x.1 x.2 * C (i + 2) o x.1 x.2) = … -/ exact scongr fun _ _ => by ring
    have c1 : ∑ a ∈ range n, (σ * ∑ x ∈ X', C (a + 2) o x.1 x.2 * C 0 1 x.1 x.2) ^ 2 ≤ B X' o * R X' 0 1 := by
      simp only [mul_pow σ, hσ, one_mul]; /-> ⊢ ∑ x ∈ range n, (∑ x_1 ∈ X', C (x + 2) o x_1.1 x_1.2 * C 0 1 x_1.1 x_1.2) ^ 2 ≤ B X' o * R X' 0 1 -/ exact cs_sum _ _ _ _
    have c2 : ∑ a ∈ range n, (∑ b ∈ range n, ∑ x ∈ X, C (a + 2) (b + 2) x.1 x.2 * C (b + 2) o' x.1 x.2) ^ 2 ≤ (D X + 8 * D X1) * (B X o' - 8 / 9 * B X1 o') := by
      have k := cs_sum n (range n ×ˢ X) (fun a x => (if Nv x.2.1 x.2.2 = 1 then 3 else 1) * C (a + 2) (x.1 + 2) x.2.1 x.2.2)
        fun x => (if Nv x.2.1 x.2.2 = 1 then 1 / 3 else 1) * C (x.1 + 2) o' x.2.1 x.2.2
      --> k : ∑ a ∈ range n, (∑ x ∈ range n ×ˢ X, (if Nv x.2.1 x.2.2 = 1 then 3 else 1) * C (a + 2) (x.1 + 2) x.2.1 x.2.2 * ((if Nv x.2.1 x.2.2 = 1 then 1 / 3 else 1) * C (x.1 + 2) o' x.2.1 x.2.2)) ^ 2 ≤ (∑ a ∈ range n, ∑ x ∈ range n ×ˢ X, ((if Nv x.2.1 x.2.2 = 1 then 3 else 1) * C (a + 2) (x.1 + 2) x.2.1 x.2.2) ^ 2) * ∑ x ∈ range n ×ˢ X, ((if Nv x.2.1 x.2.2 = 1 then 1 / 3 else 1) * C (x.1 + 2) o' x.2.1 x.2.2) ^ 2
      have k1 : ∀ (w : ℝ) (f : ℕ × ℕ → ℝ), ∑ x ∈ X, ((if Nv x.1 x.2 = 1 then w else 1) * f x) ^ 2 = ∑ x ∈ X, f x ^ 2 + (w ^ 2 - 1) * ∑ x ∈ X1, f x ^ 2 := fun w f => by
        --> w : ℝ;  f : ℕ × ℕ → ℝ
        --> ⊢ ∑ x ∈ X, ((if Nv x.1 x.2 = 1 then w else 1) * f x) ^ 2 = ∑ x ∈ X, f x ^ 2 + (w ^ 2 - 1) * ∑ x ∈ X1, f x ^ 2
        rw [sum_filter, mul_sum, ← sum_add_distrib]; /-> ⊢ … = ∑ x ∈ X, (f x ^ 2 + (w ^ 2 - 1) * if Nv x.1 x.2 = 1 then f x ^ 2 else 0) -/ exact sum_congr rfl fun x _ => by split_ifs <;> ring
      have k2 : ∀ (i : ℕ) (u v : ℝ), (if i = 1 then 3 else 1) * u * ((if i = 1 then 1 / 3 else 1) * v) = u * v := fun i u v => by split_ifs <;> ring
      simp only [sum_product (range n), k1, k2, sum_add_distrib, ← mul_sum] at k
      --> k : ∑ x ∈ range n, (∑ x_1 ∈ range n, ∑ x_2 ∈ X, C (x + 2) (x_1 + 2) x_2.1 x_2.2 * C (x_1 + 2) o' x_2.1 x_2.2) ^ 2 ≤ (∑ x ∈ range n, ∑ x_1 ∈ range n, ∑ x_2 ∈ X, C (x + 2) (x_1 + 2) x_2.1 x_2.2 ^ 2 + (3 ^ 2 - 1) * ∑ i ∈ range n, ∑ i_1 ∈ range n, ∑ x ∈ X1, C (i + 2) (i_1 + 2) x.1 x.2 ^ 2) * (∑ x ∈ range n, ∑ x_1 ∈ X, C (x + 2) o' x_1.1 x_1.2 ^ 2 + ((1 / 3) ^ 2 - 1) * ∑ i ∈ range n, ∑ x ∈ X1, C (i + 2) o' x.1 x.2 ^ 2)
      refine k.trans_eq ?_; simp only [D, B, R]; ring
    simp only [e, sp _ o 0 1, mul_add σ, c0]; /-> ⊢ ∑ x ∈ range n, (σ * (2 * C (x + 2) o 0 1 * C 0 1 0 1) + σ * ∑ x_1 ∈ X', C (x + 2) o x_1.1 x_1.2 * C 0 1 x_1.1 x_1.2 - ∑ b ∈ range n, ∑ x_1 ∈ X, C (x + 2) (b + 2) x_1.1 x_1.2 * C (b + 2) o' x_1.1 x_1.2) ^ 2 ∈ Set.Icc ((1 - l - m) * ∑ a ∈ range n, (σ * (2 * C (a + 2) o 0 1 * C 0 1 0 1)) ^ 2 - 1 / l * (B X' o * R X' 0 1) - …) ((1 + l + m) * ∑ a ∈ range n, (σ * (2 * C (a + 2) o 0 1 * C 0 1 0 1)) ^ 2 + … + …) -/ exact young3 hl hm _ c1 c2
  obtain ⟨k1, k2⟩ := g4 1 0 1 (by simp) fun a => by simp only [G, sum2, z, a0]; /-> a : ℕ  ⊢ ∑ x ∈ X, C (a + 2) 0 x.1 x.2 * 0 + ∑ x ∈ X, C (a + 2) 1 x.1 x.2 * C 0 1 x.1 x.2 + ∑ x ∈ range n, ∑ x_1 ∈ X, C (a + 2) (x + 2) x_1.1 x_1.2 * -C (x + 2) 0 x_1.1 x_1.2 = 1 * ∑ x ∈ X, C (a + 2) 1 x.1 x.2 * C 0 1 x.1 x.2 - ∑ b ∈ range n, ∑ x ∈ X, C (a + 2) (b + 2) x.1 x.2 * C (b + 2) 0 x.1 x.2 -/ simp [sub_eq_add_neg]
  --> k1 : (1 - l - m) * ((R X 0 1 - R X' 0 1) * (B X 1 - B X' 1)) - 1 / l * (B X' 1 * R X' 0 1) - 1 / m * ((D X + 8 * D X1) * (B X 0 - 8 / 9 * B X1 0)) ≤ ∑ a ∈ range n, GN (n + 2) C (a + 2) 0 ^ 2
  --> k2 : ∑ a ∈ range n, GN (n + 2) C (a + 2) 0 ^ 2 ≤ (1 + l + m) * ((R X 0 1 - R X' 0 1) * (B X 1 - B X' 1)) + (3 / 2 + 1 / l) * (B X' 1 * R X' 0 1) + (3 + 1 / m) * ((D X + 8 * D X1) * (B X 0 - 8 / 9 * B X1 0))
  --> ⊢ (long)
  obtain ⟨k3, k4⟩ := g4 0 1 (-1) (by simp) fun a => by simp only [G, sum2, z, a1, a10]; /-> a : ℕ  ⊢ ∑ x ∈ X, C (a + 2) 0 x.1 x.2 * -C 0 1 x.1 x.2 + ∑ x ∈ X, C (a + 2) 1 x.1 x.2 * 0 + ∑ x ∈ range n, ∑ x_1 ∈ X, C (a + 2) (x + 2) x_1.1 x_1.2 * -C (x + 2) 1 x_1.1 x_1.2 = -1 * ∑ x ∈ X, C (a + 2) 0 x.1 x.2 * C 0 1 x.1 x.2 - ∑ b ∈ range n, ∑ x ∈ X, C (a + 2) (b + 2) x.1 x.2 * C (b + 2) 1 x.1 x.2 -/ simp [sub_eq_add_neg]
  --> k3 : (1 - l - m) * ((R X 0 1 - R X' 0 1) * (B X 0 - B X' 0)) - 1 / l * (B X' 0 * R X' 0 1) - 1 / m * ((D X + 8 * D X1) * (B X 1 - 8 / 9 * B X1 1)) ≤ ∑ a ∈ range n, GN (n + 2) C (a + 2) 1 ^ 2
  --> k4 : ∑ a ∈ range n, GN (n + 2) C (a + 2) 1 ^ 2 ≤ (1 + l + m) * ((R X 0 1 - R X' 0 1) * (B X 0 - B X' 0)) + (3 / 2 + 1 / l) * (B X' 0 * R X' 0 1) + (3 + 1 / m) * ((D X + 8 * D X1) * (B X 1 - 8 / 9 * B X1 1))
  --> ⊢ (long)
  simp only [S2, sum2, sum_add_distrib, fun a => sy 0 (a + 2), fun a => sy 1 (a + 2), sy 1 0, g0, g1]
  have p : 0 ≤ ∑ a ∈ range n, ∑ b ∈ range n, GN (n + 2) C (a + 2) (b + 2) ^ 2 := sum_nonneg fun _ _ => sum_nonneg fun _ _ => sq_nonneg _
  clear_value D B R X1 X' X
  constructor
  · linarith only [sq_nonneg (B X 0 - B X 1), sq_nonneg (GN (n + 2) C 0 1), p, k1, k3]
  · linarith only [k2, k4, g2, g3]

lemma UN_split (n : ℕ) (C : T4) : UN n C - (8 - 8 * (S2 n fun p q => GN n C p q ^ 2) - 8 * S2 n fun p q => GN n (fl C) p q ^ 2) ∈
    Set.Icc 0 (16 * ((S4 n fun p q r s => C p q r s ^ 2) * S4 n fun p q r s => (C p q r s - fl C p q r s) ^ 2)) := by
  have cs : ∀ A B : T4, (S2 n fun p p' => (S3 n fun q r s => A p q r s * B p' q r s) ^ 2) ≤ (S4 n fun p q r s => A p q r s ^ 2) * S4 n fun p q r s => B p q r s ^ 2 := fun A B => by
    --> A B : T4
    --> ⊢ (S2 n fun p p' => (S3 n fun q r s => A p q r s * B p' q r s) ^ 2) ≤ (S4 n fun p q r s => A p q r s ^ 2) * S4 n fun p q r s => B p q r s ^ 2
    rw [S4, S4, sum_mul_sum]; refine S2_le fun p _ q _ => ?_
    --> p : ℕ;  x✝¹ : p < n;  q : ℕ;  x✝ : q < n
    --> ⊢ (S3 n fun q_1 r s => A p q_1 r s * B q q_1 r s) ^ 2 ≤ (∑ q ∈ range n, ∑ r ∈ range n, ∑ s ∈ range n, A p q r s ^ 2) * ∑ q_1 ∈ range n, ∑ r ∈ range n, ∑ s ∈ range n, B q q_1 r s ^ 2
    simp only [S3, ← sum_product']; /-> ⊢ (∑ x ∈ range n ×ˢ range n ×ˢ range n, A p x.1 x.2.1 x.2.2 * B q x.1 x.2.1 x.2.2) ^ 2 ≤ (∑ x ∈ range n ×ˢ range n ×ˢ range n, A p x.1 x.2.1 x.2.2 ^ 2) * ∑ x ∈ range n ×ˢ range n ×ˢ range n, B q x.1 x.2.1 x.2.2 ^ 2 -/ exact sum_mul_sq_le_sq_mul_sq _ _ _
  have e : (S2 n fun p q => (GN n C p q + GN n (fl C) p q) ^ 2 + (GN n C p q - GN n (fl C) p q) ^ 2) = S2 n fun p q => 2 * GN n C p q ^ 2 + 2 * GN n (fl C) p q ^ 2 :=
    S2_congr fun _ _ _ _ => by ring
  have k : (S2 n fun p q => (GN n C p q - GN n (fl C) p q) ^ 2) ≤ S2 n fun p p' => 2 * (S3 n fun q r s => (C p q r s - fl C p q r s) * C p' q r s) ^ 2 +
      2 * (S3 n fun q r s => fl C p q r s * (C p' q r s - fl C p' q r s)) ^ 2 := S2_le fun p _ p' _ => by
    --> p : ℕ;  x✝¹ : p < n;  p' : ℕ;  x✝ : p' < n
    --> ⊢ (GN n C p p' - GN n (fl C) p p') ^ 2 ≤ 2 * (S3 n fun q r s => (C p q r s - fl C p q r s) * C p' q r s) ^ 2 + 2 * (S3 n fun q r s => fl C p q r s * (C p' q r s - fl C p' q r s)) ^ 2
    rw [← mul_add]; refine le_of_eq_of_le ?_ add_sq_le
    --> ⊢ … = (… + S3 n …) ^ 2
    simp only [GN, S3, sub_mul, mul_sub, sum_sub_distrib, sub_add_sub_cancel]
  have c1 := cs (fun p q r s => C p q r s - fl C p q r s) C
  --> c1 : (S2 n fun p p' => (S3 n fun q r s => (C p q r s - fl C p q r s) * C p' q r s) ^ 2) ≤ (S4 n fun p q r s => (C p q r s - fl C p q r s) ^ 2) * S4 n fun p q r s => C p q r s ^ 2
  have c2 := cs (fl C) fun p q r s => C p q r s - fl C p q r s
  --> c2 : (S2 n fun p p' => (S3 n fun q r s => fl C p q r s * (C p' q r s - fl C p' q r s)) ^ 2) ≤ (S4 n fun p q r s => fl C p q r s ^ 2) * S4 n fun p q r s => (C p q r s - fl C p q r s) ^ 2
  rw [show (S4 n fun p q r s => fl C p q r s ^ 2) = S4 n fun p q r s => C p q r s ^ 2 from S4_f _ _] at c2
  --> c2 : … ≤ (S4 n fun p q r s => C p q r s ^ 2) * …
  simp only [S2_add, S2_mul] at e k
  --> e : ((S2 n fun p q => (GN n C p q + GN n (fl C) p q) ^ 2) + S2 n fun p q => (GN n C p q - GN n (fl C) p q) ^ 2) = (2 * S2 n fun p q => GN n C p q ^ 2) + 2 * S2 n fun p q => GN n (fl C) p q ^ 2
  --> k : … ≤ (2 * S2 n fun p q => (S3 n fun q_1 r s => (C p q_1 r s - fl C p q_1 r s) * C q q_1 r s) ^ 2) + 2 * S2 n fun p q => (S3 n fun q_1 r s => fl C p q_1 r s * (C q q_1 r s - fl C q q_1 r s)) ^ 2
  have : 0 ≤ S2 n fun p q => (GN n C p q - GN n (fl C) p q) ^ 2 := by unfold S2; /-> ⊢ 0 ≤ ∑ p ∈ range n, ∑ q ∈ range n, (fun p q => (GN n C p q - GN n (fl C) p q) ^ 2) p q -/ positivity
  rw [UN]; /-> ⊢ (8 - 4 * S2 n fun p p' => (GN n C p p' + GN n (fl C) p p') ^ 2) - … ∈ … -/ constructor <;> linarith
lemma scalar {A0 A1 B0 B1 D E F S : ℝ} (e : 0 ≤ E) (uf : 0 ≤ (2393 / 1000000) - F) (a1 : 0 ≤ A1) (b0 : 0 ≤ B0) (b1 : 0 ≤ B1) (d : 0 ≤ D)
    (n0 : 0 ≤ 2 * (A0 + A1 + B0 + B1) + D - (1 - 1e-12)) (n1 : 0 ≤ 1 + 1e-12 - (2 * (A0 + A1 + B0 + B1) + D))
    (ua : 0 ≤ A0 - (493351 / 1000000)) (u0 : 0 ≤ (1861 / 1000000) - B0) (u1 : 0 ≤ (2553 / 500000) - B1) (ud : 0 ≤ (3297 / 1000000) - D)
    (h : ∀ l > (0 : ℝ), ∀ m > (0 : ℝ), S - 2 * (A0 + A1) * (A0 + A1 + (B0 + B1)) ∈
      Set.Icc ((B0 + B1) ^ 2 / 2 + 2 * ((1 - l - m) * (A0 * B0) - 1 / l * (A1 * B1) - 1 / m * (E * F)))
        ((B0 + B1) ^ 2 + (B0 + B1 + D) ^ 2 + 2 * ((1 + l + m) * (A0 * B0) + (3 / 2 + 1 / l) * (A1 * B1) + (3 + 1 / m) * (E * F)))) :
    (-196952887 / 109156250) * A1 + (-19801601 / 7812500) * B0 + (247447 / 15625) * B1 + (1948307 / 125000) * D + (0) + (-10411943 / 3656250) * E - 1e-9 ≤ 8 - 16 * S ∧ 8 - 16 * S ≤ (81696 / 52255) * A1 + (11929152499 / 3125000000) * B0 + (9949 / 625) * B1 + (16) * D + (2601 / 12500000) + (19144 / 32245) * E + 1e-9 := by
  have t := add_nonneg (add_nonneg b0 b1) d
  --> t : 0 ≤ B0 + B1 + D
  constructor
  --> ⊢ -196952887 / 109156250 * A1 + -19801601 / 7812500 * B0 + 247447 / 15625 * B1 + 1948307 / 125000 * D + 0 + -10411943 / 3656250 * E - 1e-9 ≤ 8 - 16 * S
  · have h := (h (10479 / 100000) (by norm_num) (117 / 4000) (by norm_num)).2
    --> h : … ≤ (B0 + B1) ^ 2 + (B0 + B1 + D) ^ 2 + 2 * ((1 + 10479 / 100000 + 117 / 4000) * (A0 * B0) + (3 / 2 + 1 / (10479 / 100000)) * (A1 * B1) + (3 + 1 / (117 / 4000)) * (E * F))
    linarith [mul_nonneg uf e, mul_nonneg n0 n1, mul_nonneg n0 t, mul_nonneg u1 b1, mul_nonneg u1 b0, mul_nonneg u1 a1, mul_nonneg u1 d, mul_nonneg u0 b0,
      mul_nonneg u0 d, mul_nonneg ud d, mul_nonneg (show 0 ≤ 0.5001 - A0 by linarith) b0]
  --> ⊢ 8 - 16 * S ≤ 81696 / 52255 * A1 + 11929152499 / 3125000000 * B0 + 9949 / 625 * B1 + 16 * D + 2601 / 12500000 + 19144 / 32245 * E + 1e-9
  · have h := (h (10451 / 100000) (by norm_num) (6449 / 50000) (by norm_num)).1
    --> h : (B0 + B1) ^ 2 / 2 + 2 * ((1 - 10451 / 100000 - 6449 / 50000) * (A0 * B0) - 1 / (10451 / 100000) * (A1 * B1) - 1 / (6449 / 50000) * (E * F)) ≤ …
    linarith [mul_nonneg uf e, mul_nonneg n0 n0, mul_nonneg n1 t, mul_nonneg b0 d, mul_nonneg b1 d, mul_nonneg d d, sq_nonneg (B0 + B1 - (51 / 10000)), mul_nonneg ua b0,
      mul_nonneg u1 a1, mul_nonneg u1 d, mul_nonneg u0 d]

attribute [local irreducible] WL S2 S4 UN GN
set_option maxHeartbeats 2000000 in
theorem main : Facts → Claim (0.0717888) ∧ ¬Claim (0.0814862) := by
  intro F
  --> F : Facts
  obtain ⟨y, hy, h⟩ := side_ok F two_pos
  --> y : SX;  hy : y ∈ PS;  h : Gap.Bnd (theCtx F) (GG 0) y Eup
  obtain ⟨y', hy', h'⟩ := side_ok F one_lt_two
  --> y' : SX;  hy' : y' ∈ PS;  h' : Gap.Bnd (theCtx F) (GG 1) y' Eup
  obtain ⟨y0, h0, -, e, n⟩ := y_eq F (v := 2) (by omega)
  --> y0 : SX;  h0 : y0 ∈ PS;  e : (En y0) y0 - Eup * (I4 y0) y0 = Ey 2;  n : (I4 y0) y0 = Sum1 3 2 0
  obtain ⟨e0, n0⟩ := F.2.2.2.2.2.2.2.2.2.2.2.2.2.2.2.2.2.2.2.2.1
  --> e0 : Ey 2 ≤ 0;  n0 : 0 < Sum1 3 2 0
  refine abstract (theGap F two_pos) (hi := 0.0814862 - 1e-9) (δ := 1e-12) (by norm_num) (by norm_num)
    (fun C hC p q r s => (wt_ok F two_pos hC p q r s).imp id fun k => ⟨k.1, fun z => (k.2 z).1⟩) h hy h' hy' h0 (n ▸ n0) (e.trans_le e0) ?_
  --> ⊢ ∀ n ≥ 2, ∀ (C : T4), Anti C → (1 - 1e-12 ≤ S4 n fun p q r s => C p q r s ^ 2) → (S4 n fun p q r s => C p q r s ^ 2) ≤ 1 + 1e-12 → (S4 n fun p q r s => (C p q r s - fl C p q r s) ^ 2) ≤ 1e-12 → (S4 n fun p q r s => GG 0 p q r s * C p q r s ^ 2) ≤ 1e-12 → (S4 n fun p q r s => GG 1 p q r s * C p q r s ^ 2) ≤ 1e-12 → 717888e-7 ≤ UN n C ∧ UN n C ≤ 814862e-7 - 1e-9
  clear * -
  intro n hn C hC n0 n1 fd g0 g1
  --> n : ℕ;  hn : n ≥ 2;  C : T4;  hC : Anti C;  n0 : 1 - 1e-12 ≤ S4 n fun p q r s => C p q r s ^ 2
  --> n1 : (S4 n fun p q r s => C p q r s ^ 2) ≤ 1 + 1e-12
  --> fd : (S4 n fun p q r s => (C p q r s - fl C p q r s) ^ 2) ≤ 1e-12
  --> g0 : (S4 n fun p q r s => GG 0 p q r s * C p q r s ^ 2) ≤ 1e-12
  --> g1 : (S4 n fun p q r s => GG 1 p q r s * C p q r s ^ 2) ≤ 1e-12
  obtain ⟨n, rfl⟩ := Nat.exists_eq_add_of_le' hn
  --> hn : n + 2 ≥ 2;  n0 : 1 - 1e-12 ≤ S4 (n + 2) fun p q r s => C p q r s ^ 2
  --> n1 : (S4 (n + 2) fun p q r s => C p q r s ^ 2) ≤ 1 + 1e-12
  --> fd : (S4 (n + 2) fun p q r s => (C p q r s - fl C p q r s) ^ 2) ≤ 1e-12
  --> g0 : (S4 (n + 2) fun p q r s => GG 0 p q r s * C p q r s ^ 2) ≤ 1e-12
  --> g1 : (S4 (n + 2) fun p q r s => GG 1 p q r s * C p q r s ^ 2) ≤ 1e-12
  --> ⊢ 717888e-7 ≤ UN (n + 2) C ∧ UN (n + 2) C ≤ 814862e-7 - 1e-9
  obtain ⟨s0, s1⟩ := UN_split (n + 2) C
  --> s0 : 0 ≤ UN (n + 2) C - ((8 - 8 * S2 (n + 2) fun p q => GN (n + 2) C p q ^ 2) - 8 * S2 (n + 2) fun p q => GN (n + 2) (fl C) p q ^ 2)
  --> s1 : UN (n + 2) C - ((8 - 8 * S2 (n + 2) fun p q => GN (n + 2) C p q ^ 2) - 8 * S2 (n + 2) fun p q => GN (n + 2) (fl C) p q ^ 2) ≤ 16 * ((S4 (n + 2) fun p q r s => C p q r s ^ 2) * S4 (n + 2) fun p q r s => (C p q r s - fl C p q r s) ^ 2)
  have s1 := s1.trans (mul_le_mul_of_nonneg_left (mul_le_mul n1 fd (by unfold S4; positivity) (by norm_num)) (by norm_num))
  --> s1 : … ≤ 16 * ((1 + 1e-12) * 1e-12)
  have w := WL_sum (n + 2) C fun _ _ => 1
  --> w : (S4 (n + 2) fun p q r s => 1 * C p q r s ^ 2) = 1 * WL (n + 2) C 0 0 + 1 * WL (n + 2) C 0 1 + 1 * WL (n + 2) C 0 3 + 1 * WL (n + 2) C 1 0 + 1 * WL (n + 2) C 1 1 + 1 * WL (n + 2) C 1 3 + 1 * WL (n + 2) C 3 0 + 1 * WL (n + 2) C 3 1 + 1 * WL (n + 2) C 3 3
  simp only [one_mul] at w; rw [w] at n0 n1
  --> n0 : 1 - 1e-12 ≤ WL (n + 2) C 0 0 + WL (n + 2) C 0 1 + WL (n + 2) C 0 3 + WL (n + 2) C 1 0 + WL (n + 2) C 1 1 + WL (n + 2) C 1 3 + WL (n + 2) C 3 0 + WL (n + 2) C 3 1 + WL (n + 2) C 3 3
  --> n1 : WL (n + 2) C 0 0 + WL (n + 2) C 0 1 + WL (n + 2) C 0 3 + WL (n + 2) C 1 0 + WL (n + 2) C 1 1 + WL (n + 2) C 1 3 + WL (n + 2) C 3 0 + WL (n + 2) C 3 1 + WL (n + 2) C 3 3 ≤ 1 + 1e-12
  --> w : (S4 (n + 2) fun p q r s => C p q r s ^ 2) = WL (n + 2) C 0 0 + WL (n + 2) C 0 1 + WL (n + 2) C 0 3 + WL (n + 2) C 1 0 + WL (n + 2) C 1 1 + WL (n + 2) C 1 3 + WL (n + 2) C 3 0 + WL (n + 2) C 3 1 + WL (n + 2) C 3 3
  replace g0 := (WL_sum (n + 2) C fun k l => Gl 0 (k + l)).symm.trans_le g0
  --> g0 : Gl 0 (0 + 0) * WL (n + 2) C 0 0 + Gl 0 (0 + 1) * WL (n + 2) C 0 1 + Gl 0 (0 + 3) * WL (n + 2) C 0 3 + Gl 0 (1 + 0) * WL (n + 2) C 1 0 + Gl 0 (1 + 1) * WL (n + 2) C 1 1 + Gl 0 (1 + 3) * WL (n + 2) C 1 3 + Gl 0 (3 + 0) * WL (n + 2) C 3 0 + Gl 0 (3 + 1) * WL (n + 2) C 3 1 + Gl 0 (3 + 3) * WL (n + 2) C 3 3 ≤ 1e-12
  replace g1 := (WL_sum (n + 2) C fun k l => Gl 1 (k + l)).symm.trans_le g1
  --> g1 : Gl 1 (0 + 0) * WL (n + 2) C 0 0 + Gl 1 (0 + 1) * WL (n + 2) C 0 1 + Gl 1 (0 + 3) * WL (n + 2) C 0 3 + Gl 1 (1 + 0) * WL (n + 2) C 1 0 + Gl 1 (1 + 1) * WL (n + 2) C 1 1 + Gl 1 (1 + 3) * WL (n + 2) C 1 3 + Gl 1 (3 + 0) * WL (n + 2) C 3 0 + Gl 1 (3 + 1) * WL (n + 2) C 3 1 + Gl 1 (3 + 3) * WL (n + 2) C 3 3 ≤ 1e-12
  simp +decide only [Gl, ↓reduceIte] at g0 g1
  --> g0 : -156373e-7 * WL (n + 2) C 0 0 + 0.2457320 * WL (n + 2) C 0 1 + 1.6572030 * WL (n + 2) C 0 3 + 0.2457320 * WL (n + 2) C 1 0 + 1.5156540 * WL (n + 2) C 1 1 + 2.8104700 * WL (n + 2) C 1 3 + 1.6572030 * WL (n + 2) C 3 0 + 2.8104700 * WL (n + 2) C 3 1 + 3.1774760 * WL (n + 2) C 3 3 ≤ 1e-12
  --> g1 : 245022e-7 * WL (n + 2) C 0 0 + 0.3955170 * WL (n + 2) C 0 1 + -1.9885910 * WL (n + 2) C 0 3 + 0.3955170 * WL (n + 2) C 1 0 + -2.6780890 * WL (n + 2) C 1 1 + 0.3901710 * WL (n + 2) C 1 3 + -1.9885910 * WL (n + 2) C 3 0 + 0.3901710 * WL (n + 2) C 3 1 + -4.3191350 * WL (n + 2) C 3 3 ≤ 1e-12
  obtain ⟨A0, A1, B0, B1, D, E, F, e1, e2, e3, e4, e5, e6, e7, k⟩ := spin_half n hC
  --> A0 A1 B0 B1 D E F : ℝ;  e1 : 2 * A0 = WL (n + 2) C 0 0
  --> e2 : 2 * A1 = WL (n + 2) C 0 1 + WL (n + 2) C 0 3;  e3 : 2 * B0 = WL (n + 2) C 1 0
  --> e4 : 2 * B1 = WL (n + 2) C 1 1 + WL (n + 2) C 1 3
  --> e5 : D = WL (n + 2) C 3 0 + WL (n + 2) C 3 1 + WL (n + 2) C 3 3;  e6 : E = D + 8 * WL (n + 2) C 3 1
  --> e7 : F = B0 + B1 - 4 / 9 * WL (n + 2) C 1 1
  --> k : ∀ l > 0, ∀ m > 0, (S2 (n + 2) fun p q => GN (n + 2) C p q ^ 2) - 2 * (A0 + A1) * (A0 + A1 + (B0 + B1)) ∈ Set.Icc ((B0 + B1) ^ 2 / 2 + 2 * ((1 - l - m) * (A0 * B0) - 1 / l * (A1 * B1) - 1 / m * (E * F))) ((B0 + B1) ^ 2 + (B0 + B1 + D) ^ 2 + 2 * ((1 + l + m) * (A0 * B0) + (3 / 2 + 1 / l) * (A1 * B1) + (3 + 1 / m) * (E * F)))
  obtain ⟨A0', A1', B0', B1', D', E', F', f1, f2, f3, f4, f5, f6, f7, k'⟩ := spin_half n hC.fl
  --> A0' A1' B0' B1' D' E' F' : ℝ;  f1 : 2 * A0' = WL (n + 2) (fl C) 0 0
  --> f2 : 2 * A1' = WL (n + 2) (fl C) 0 1 + WL (n + 2) (fl C) 0 3;  f3 : 2 * B0' = WL (n + 2) (fl C) 1 0
  --> f4 : 2 * B1' = WL (n + 2) (fl C) 1 1 + WL (n + 2) (fl C) 1 3
  --> f5 : D' = WL (n + 2) (fl C) 3 0 + WL (n + 2) (fl C) 3 1 + WL (n + 2) (fl C) 3 3
  --> f6 : E' = D' + 8 * WL (n + 2) (fl C) 3 1;  f7 : F' = B0' + B1' - 4 / 9 * WL (n + 2) (fl C) 1 1
  --> k' : ∀ l > 0, ∀ m > 0, (S2 (n + 2) fun p q => GN (n + 2) (fl C) p q ^ 2) - 2 * (A0' + A1') * (A0' + A1' + (B0' + B1')) ∈ Set.Icc ((B0' + B1') ^ 2 / 2 + 2 * ((1 - l - m) * (A0' * B0') - 1 / l * (A1' * B1') - 1 / m * (E' * F'))) ((B0' + B1') ^ 2 + (B0' + B1' + D') ^ 2 + 2 * ((1 + l + m) * (A0' * B0') + (3 / 2 + 1 / l) * (A1' * B1') + (3 + 1 / m) * (E' * F')))
  simp only [WL_fl] at f1 f2 f3 f4 f5 f6 f7
  --> f1 : 2 * A0' = WL (n + 2) C 0 0;  f2 : 2 * A1' = WL (n + 2) C 1 0 + WL (n + 2) C 3 0
  --> f3 : 2 * B0' = WL (n + 2) C 0 1;  f4 : 2 * B1' = WL (n + 2) C 1 1 + WL (n + 2) C 3 1
  --> f5 : D' = WL (n + 2) C 0 3 + WL (n + 2) C 1 3 + WL (n + 2) C 3 3;  f6 : E' = D' + 8 * WL (n + 2) C 1 3
  --> f7 : F' = B0' + B1' - 4 / 9 * WL (n + 2) C 1 1
  have := WL_nonneg (n + 2) C 0 0; have := WL_nonneg (n + 2) C 0 1; have := WL_nonneg (n + 2) C 0 3; have := WL_nonneg (n + 2) C 1 0; have := WL_nonneg (n + 2) C 1 1; have := WL_nonneg (n + 2) C 1 3; have := WL_nonneg (n + 2) C 3 0; have := WL_nonneg (n + 2) C 3 1; have := WL_nonneg (n + 2) C 3 3
  --> this✝⁷ : 0 ≤ WL (n + 2) C 0 0;  this✝⁶ : 0 ≤ WL (n + 2) C 0 1;  this✝⁵ : 0 ≤ WL (n + 2) C 0 3
  --> this✝⁴ : 0 ≤ WL (n + 2) C 1 0;  this✝³ : 0 ≤ WL (n + 2) C 1 1;  this✝² : 0 ≤ WL (n + 2) C 1 3
  --> this✝¹ : 0 ≤ WL (n + 2) C 3 0;  this✝ : 0 ≤ WL (n + 2) C 3 1;  this : 0 ≤ WL (n + 2) C 3 3
  obtain ⟨a, b⟩ := scalar (by linarith) (by linarith) (by linarith) (by linarith) (by linarith) (by linarith) (by linarith) (by linarith) (by linarith) (by linarith) (by linarith) (by linarith) k
  --> a : -196952887 / 109156250 * A1 + -19801601 / 7812500 * B0 + 247447 / 15625 * B1 + 1948307 / 125000 * D + 0 + -10411943 / 3656250 * E - 1e-9 ≤ 8 - 16 * S2 (n + 2) fun p q => GN (n + 2) C p q ^ 2
  --> b : (8 - 16 * S2 (n + 2) fun p q => GN (n + 2) C p q ^ 2) ≤ 81696 / 52255 * A1 + 11929152499 / 3125000000 * B0 + 9949 / 625 * B1 + 16 * D + 2601 / 12500000 + 19144 / 32245 * E + 1e-9
  obtain ⟨a', b'⟩ := scalar (by linarith) (by linarith) (by linarith) (by linarith) (by linarith) (by linarith) (by linarith) (by linarith) (by linarith) (by linarith) (by linarith) (by linarith) k'
  --> a' : -196952887 / 109156250 * A1' + -19801601 / 7812500 * B0' + 247447 / 15625 * B1' + 1948307 / 125000 * D' + 0 + -10411943 / 3656250 * E' - 1e-9 ≤ 8 - 16 * S2 (n + 2) fun p q => GN (n + 2) (fl C) p q ^ 2
  --> b' : (8 - 16 * S2 (n + 2) fun p q => GN (n + 2) (fl C) p q ^ 2) ≤ 81696 / 52255 * A1' + 11929152499 / 3125000000 * B0' + 9949 / 625 * B1' + 16 * D' + 2601 / 12500000 + 19144 / 32245 * E' + 1e-9
  constructor <;> linarith
```
